# BeH₆: mass polarisation: bounds proved in Lean

## Problem

I want rigorous lower and upper bounds on the correlation of the electrons' momenta, which sets the specific mass shift, in the ground state of the complex (H₂)₂·BeH₂. That is the mean of pᵢ · pⱼ summed over the pairs of electrons, in atomic units. The Hamiltonian is the nonrelativistic Coulomb one, with fixed point nuclei, whose positions the Lean file below gives in bohr. If the lowest level is degenerate, I want the least value over its real wave functions.

## Result

The exact value is between -5.066547 and 9.525122.

## The claim in Lean 4

```lean
import Mathlib

open MeasureTheory

abbrev Space := EuclideanSpace ℝ (Fin 3)

/-- `N` quantum particles: their masses, their potential energy, and a condition on their wave function. -/
structure Particles (N : ℕ) where
  mass : Fin N → ℝ
  potential : (Fin N → Space) → ℝ
  Allowed : ((Fin N → Space) → ℝ) → Prop

def Particles.IsState {N : ℕ} (S : Particles N) (ψ : (Fin N → Space) → ℝ) : Prop :=
  ContDiff ℝ (⊤ : ℕ∞) ψ ∧ HasCompactSupport ψ ∧ S.Allowed ψ ∧ ∫ x, ψ x ^ 2 = 1

noncomputable def kinetic {N : ℕ} (mass : Fin N → ℝ) (ψ : (Fin N → Space) → ℝ)
    (x : Fin N → Space) : ℝ :=
  ∑ i, ∑ k, fderiv ℝ ψ x (Pi.single i (EuclideanSpace.single k 1)) ^ 2 / (2 * mass i)

noncomputable def Particles.energy {N : ℕ} (S : Particles N) (ψ : (Fin N → Space) → ℝ) : ℝ :=
  ∫ x, (kinetic S.mass ψ x + S.potential x * ψ x ^ 2)

noncomputable def Particles.groundEnergy {N : ℕ} (S : Particles N) : ℝ :=
  sInf (S.energy '' {ψ | S.IsState ψ})

/-- The Pauli principle for electrons, of which the first `up` have spin up and the rest spin down. -/
def Pauli {N : ℕ} (up : ℕ) (ψ : (Fin N → Space) → ℝ) : Prop :=
  ∀ i j : Fin N, i ≠ j → (i.val < up ↔ j.val < up) → ∀ x, ψ (x ∘ Equiv.swap i j) = -ψ x

/-- The Coulomb energy of electrons at `x`, among nuclei given as (charge, position). -/
noncomputable def coulomb {N : ℕ} (nuclei : List (ℝ × Space)) (x : Fin N → Space) : ℝ :=
  ∑ i, ((∑ j ∈ Finset.Iio i, 1 / ‖x i - x j‖) - (nuclei.map fun n => n.1 / ‖x i - n.2‖).sum)

/-- The Coulomb repulsion of the nuclei, with each pair counted once. -/
noncomputable def nuclearRepulsion : List (ℝ × Space) → ℝ
  | [] => 0
  | n :: rest => (rest.map fun m => n.1 * m.1 / ‖n.2 - m.2‖).sum + nuclearRepulsion rest

/-- `N` electrons, `up` of them with spin up, among fixed nuclei. -/
noncomputable def molecule (N up : ℕ) (nuclei : List (ℝ × Space)) : Particles N where
  mass _ := 1
  potential x := coulomb nuclei x + nuclearRepulsion nuclei
  Allowed := Pauli up

/-- The same particles, with a further condition on their wave function. -/
def Particles.restrict {N : ℕ} (S : Particles N) (P : ((Fin N → Space) → ℝ) → Prop) : Particles N :=
  { S with Allowed := fun ψ => S.Allowed ψ ∧ P ψ }

/-- The same particles, with `V` added to their potential energy. -/
def Particles.perturb {N : ℕ} (S : Particles N) (V : (Fin N → Space) → ℝ) : Particles N :=
  { S with potential := fun x => S.potential x + V x }

/-- The energy levels, by the min-max principle. They are counted from 0, with multiplicity. -/
noncomputable def Particles.level {N : ℕ} (S : Particles N) (k : ℕ) : ℝ :=
  sInf {E | ∃ ψ : Fin (k + 1) → (Fin N → Space) → ℝ, ∀ c : Fin (k + 1) → ℝ, ∑ a, c a ^ 2 = 1 →
    S.IsState (∑ a, c a • ψ a) ∧ S.energy (∑ a, c a • ψ a) ≤ E}

noncomputable def mean {N : ℕ} (f ψ : (Fin N → Space) → ℝ) : ℝ :=
  ∫ x, f x * ψ x ^ 2

/-- The value of `A` in the ground state, or its least value if there are several: the lower limit of
`A ψ` as the energy of `ψ` tends to the lowest. -/
noncomputable def Particles.groundValue {N : ℕ} (S : Particles N) (A : ((Fin N → Space) → ℝ) → ℝ) : ℝ :=
  sSup {a | ∃ ε > 0, ∀ ψ, S.IsState ψ → S.energy ψ ≤ S.groundEnergy + ε → a ≤ A ψ}

/-- The mean of pᵢ · pⱼ, summed over the pairs of electrons. -/
noncomputable def momentumCorrelation {N : ℕ} (ψ : (Fin N → Space) → ℝ) : ℝ :=
  ∫ x, ∑ i, ∑ j ∈ Finset.Iio i, ∑ k,
    fderiv ℝ ψ x (Pi.single i (EuclideanSpace.single k 1)) *
      fderiv ℝ ψ x (Pi.single j (EuclideanSpace.single k 1))

noncomputable def nuclei : List (ℝ × Space) :=
  [(1, !₂[-0.067, -3.563, -4.252]), (1, !₂[-0.067, -2.826, -2.977]), (1, !₂[0.067, 3.563, -4.252]),
   (1, !₂[0.067, 2.826, -2.977]), (4, !₂[0, 0, 2.414]), (1, !₂[-0.178, 2.411, 2.401]),
   (1, !₂[0.178, -2.411, 2.401])]

noncomputable def quantity : ℝ :=
  (molecule 10 5 nuclei).groundValue momentumCorrelation

def Claim (bound : ℝ) : Prop :=
  bound ≤ quantity
```

## Numerical facts

These assertions were checked in ball arithmetic. The proof assumes them, as the proposition `Facts` about exact real numbers, with their definitions in the namespace `Numerics`. A body of `...` stands for an array in the certificate.

```python
bits = 96
PI = pi
def n3(x: Real, y: Real, z: Real) -> Real:
    return x * x + y * y + z * z
def gv(p: Real) -> Real:
    q = PI / p
    return q * sqrt(q)
def rm(a: Real, b: Real) -> Real:
    return a * b / (a + b)
def md(a: Real, b: Real, x: Real, y: Real) -> Real:
    return (a * x + b * y) / (a + b)
def ov(a: Real, b: Real, d: Real) -> Real:
    return gv(a + b) * exp(-(rm(a, b) * d))
def lp1(m: Real, d: Real) -> Real:
    return m * (4 * m * d - 6)
def lp2(m: Real, d: Real) -> Real:
    return m * m * ((16 * m * d - 80) * m * d + 60)
def ovl(a: Real, b: Real, d: Real) -> Real:
    return ov(a, b, d) * lp1(rm(a, b), d)
def ovc(a: Real, b: Real, d: Real, x: Real, y: Real) -> Real:
    return ov(a, b, d) * (x * lp1(rm(a, b), d) + y * lp2(rm(a, b), d))
def fz(x: Real) -> Real:
    return boys(0, x) if x < 0.00000123 else erf(sqrt(x)) * sqrt(PI / x) / 2
def cou(p: Real, d: Real) -> Real:
    return 2 * sqrt(p / PI) * fz(p * d)
def dot3(x: Real, y: Real, z: Real, u: Real, v: Real, w: Real) -> Real:
    return x * u + y * v + z * w
def lov(a: Real, b: Real, x: Real, y: Real, z: Real, c: Real, u: Real, v: Real, w: Real, d: Real, p: Real, q: Real, r: Real) -> Real:
    return ov(a, b, n3(x, y, z)) * ((c - b / (a + b) * dot3(x, y, z, u, v, w)) * (d + a / (a + b) * dot3(x, y, z, p, q, r)) + dot3(u, v, w, p, q, r) / (2 * (a + b)))
def kin1(s: Real, x: Real, y: Real, z: Real, u: Real, v: Real, w: Real) -> Real:
    return 3 * s + dot3(x, y, z, u, v, w)
def kin2(s: Real, x: Real, y: Real, z: Real, u: Real, v: Real, w: Real, p: Real, q: Real, r: Real) -> Real:
    return 6 * s * s + s * dot3(x + p, y + q, z + r, u + p, v + q, w + r) + kin1(s, x, y, z, p, q, r) * kin1(s, u, v, w, p, q, r)
def NZ(A: Nat) -> Real:
    return real(4) if A == 4 else real(1)
@table(7, 3)
def NX(A: Nat, k: Nat) -> Real:
    return (-0.067 if A < 2 else 0.067 if A < 4 else 0 if A == 4 else -0.178 if A == 5 else 0.178) if k == 0 else (-3.563 if A == 0 else -2.826 if A == 1 else 3.563 if A == 2 else 2.826 if A == 3 else 0 if A == 4 else 2.411 if A == 5 else -2.411) if k == 1 else ((-4.252 if A % 2 == 0 else -2.977) if A < 4 else 2.414 if A == 4 else 2.401)
@table(7, 7)
def ND(A: Nat, B: Nat) -> Real:
    return n3(NX(A, 0) - NX(B, 0), NX(A, 1) - NX(B, 1), NX(A, 2) - NX(B, 2))
def pk(a: Nat, b: Nat) -> Nat:
    return max(a, b) * (max(a, b) + 1) // 2 + min(a, b)
def iv(b: Nat, x: Real, y: Real) -> Real:
    return x if b == 0 else y
def imul(b: Nat, x: Real, y: Real, u: Real, v: Real) -> Real:
    return min(min(x * u, x * v), min(y * u, y * v)) if b == 0 else max(max(x * u, x * v), max(y * u, y * v))
def isq(b: Nat, x: Real, y: Real) -> Real:
    return max(0, max(x, -y)) ** 2 if b == 0 else max(-x, y) ** 2
def ipos(b: Nat, x: Real, u: Real, v: Real) -> Real:
    return min(x * u, x * v) if b == 0 else max(x * u, x * v)
def lowc(p: Real, q: Real) -> Real:
    return 0 if 1.999 < abs(q - p) else exp(-((p + q) / 2)) * (1 + (q - p) / 2)
def envl(a: Real, c: Real, u: Real, x: Real, v: Real) -> Real:
    return min(lowc(a * (x - c) ** 2, a * (u - c) ** 2), lowc(a * (x - c) ** 2, a * (v - c) ** 2))
def envu(a: Real, c: Real, u: Real, x: Real, v: Real) -> Real:
    return exp(a * (max((x - u) ** 2, (v - x) ** 2) / 4 - (x - c) ** 2))
def tid2(a: Real, b: Real) -> Real:
    return 2 / 5 * a * sqrt(3 * a / (5 * b)) ** 3
def tid(l: Real, d: Real, q: Real) -> Real:
    return tid2(1 + 3 * l, 3 * l * (d - q - l * q))
def ob(n: Nat, d: Real, q: Real) -> Real:
    return 1 / (sqrt(d) - sqrt(q)) if n == 0 else sqrt(q) / (d - q) if n == 1 else sqrt(q) / (sqrt(d) - sqrt(q)) ** 2 if n == 2 else tid((d - q) / (2 * d), d, q) if n == 3 else 2 / (sqrt(d) - sqrt(q)) ** 3
RT = sqrt(1 / 2)
def tal(p: Nat, q: Nat) -> Real:
    return 1 if p == q else RT if q < p else -RT
def tbe(p: Nat, q: Nat) -> Real:
    return 0 if p == q else RT

# Sums of exponentials. C = 7 * instance + nucleus, or 14 + instance for the two-body kernels.
def PAR(i: Nat) -> Real: ...
lam = PAR(0)
mu = PAR(1)
assert 0 < lam and 0 < mu
def dSN(C: Nat, j: Nat) -> Nat: ...
def dSA(C: Nat, j: Nat, t: Nat) -> Real: ...
def dSC(C: Nat, j: Nat, t: Nat) -> Real: ...
def SN(C: Nat, j: Nat) -> Nat:
    return dSN(C, min(j, 16))
def DIM(i: Nat) -> Nat: ...
NT = DIM(0)
NJ = DIM(2)
def UC(k: Nat, i: Nat) -> Real: ...
def PA(C: Nat, j: Nat, t: Nat) -> Real:
    return abs(dSA(C, min(j, 16), t)) + 1e-30
def wb(s: Nat, k: Nat) -> Real:
    return PA(14 + s, 2, k)
def wd(s: Nat, k: Nat) -> Real:
    return dSC(14 + s, 2, k)
def wg(s: Nat, k: Nat) -> Real:
    return wd(s, k) / gv(2 * wb(s, k) + 2 * wb(s, k))
@table(16, 48, NT)
def SA(C: Nat, j: Nat, t: Nat) -> Real:
    return rm(2 * wb(C // 7 % 2, t % 4), PA(C, 0, t)) if j == 0 else PA(C, j, t)
@table(16, 48, NT)
def SC(C: Nat, j: Nat, t: Nat) -> Real:
    return dSC(C, 0, t) * wg(C // 7 % 2, t % 4) * gv(2 * wb(C // 7 % 2, t % 4) + PA(C, 0, t)) if j == 0 else dSC(C, j, t) if j < 16 else sum(UC(j - 16, i + 1) * dSC(i, 16, t) for i in range(NJ))
assert all(SN(14 + s, 2) == 4 and all(0 <= wd(s, k) for k in range(4)) for s in range(2))
assert all(0 <= SC(C, 5, t) for C in range(14) for t in range(SN(C, 5)))
assert all(0 <= SC(C, 6, t) for C in range(14) for t in range(SN(C, 6)))
assert all(0 <= SC(C, 11, t) for C in range(14) for t in range(SN(C, 11)))
assert all(0 <= SC(C, 12, t) for C in range(14) for t in range(SN(C, 12)))
assert all(0 <= SC(15, 1, t) for t in range(SN(15, 1)))
assert SN(14, 1) == 0 and all(SN(C, 10) == 0 and SN(C, 11) == 0 and SN(C, 12) == 0 for C in range(7))
def SD(s: Nat) -> Real:
    return sum(dSC(7 * s + A, 0, t) * sum(dSC(7 * s + B, 0, u) * (wg(s, t % 4) * ov(PA(7 * s + A, 0, t), PA(7 * s + B, 0, u), ND(A, B)) if t % 4 == u % 4 else 0) for B in range(7) for u in range(SN(7 * s + B, 0))) for A in range(7) for t in range(SN(7 * s + A, 0)))
def ezt(C: Nat, j: Nat, p: Nat, k: Nat, o: Real, lo: Real) -> Real:
    return sum(abs(SC(C, j, t) * SA(C, j, t) ** p) * ((o + lo + k / SA(C, j, t)) ** k * exp(-(SA(C, j, t) * lo))) for t in range(SN(C, j)))
def SO(C: Nat, j: Nat) -> Nat: ...
@table(16, 48, 7, NT)
def SP(C: Nat, j: Nat, m: Nat, t: Nat) -> Real:
    return SA(C, j, t) ** m / factorial(m)
def ezf(C: Nat, j: Nat, p: Nat, b: Nat, lo: Real, h: Real) -> Real:
    @table(SN(C, j))
    def e(t: Nat) -> Real:
        return SC(C, j, t) * SA(C, j, t) ** p * exp(-(SA(C, j, t) * lo))
    f = -(sum(e(t) * SA(C, j, t) for t in range(SN(C, j))) * h)
    r = sum(abs(sum(e(t) * SP(C, j, m + 2, t) for t in range(SN(C, j)))) * h ** (m + 2) for m in range(SO(C, j))) + sum(abs(e(t)) * SP(C, j, SO(C, j) + 2, t) for t in range(SN(C, j))) * h ** (SO(C, j) + 2)
    return sum(e(t) for t in range(SN(C, j))) + iv(b, min(0, f) - r, max(0, f) + r)
def ez(C: Nat, j: Nat, p: Nat, k: Nat, b: Nat, o: Real, lo: Real, hi: Real) -> Real:
    return iv(b, -1, 1) * ezt(C, j, p, k, o, lo) if hi < 0 else ipos(b, ezf(C, j, p, b, lo, hi - lo), (o + lo) ** k, (o + hi) ** k)
def dR2(C: Nat) -> Real: ...
def R2(C: Nat) -> Real:
    return abs(dR2(C)) + 1e-30
def bny(C: Nat, j: Nat, n: Nat, b: Nat, lo: Real, hi: Real) -> Real:
    return (2 / R2(C)) ** n * (ez(C, j, 0, 0, b, 1, lo, hi) if n == 0 else -ez(C, j, 1, 2, 1 - b, 1, lo, hi) if n == 1 else ez(C, j, 2, 4, b, 1, lo, hi) - 2 * ez(C, j, 1, 3, 1 - b, 1, lo, hi) if n == 2 else 6 * ez(C, j, 2, 5, b, 1, lo, hi) - ez(C, j, 3, 6, 1 - b, 1, lo, hi) - 6 * ez(C, j, 1, 4, 1 - b, 1, lo, hi))
def bn(C: Nat, j: Nat, n: Nat, lo: Real, hi: Real, b: Nat) -> Real:
    return bny(C, j, n, b, 1 / (1 - min(lo / R2(C), 0.999)) - 1, -1 if hi < 0 or 0.999 < hi / R2(C) or 1 / (1 - lo / R2(C)) + 3.3 < 1 / (1 - hi / R2(C)) else 1 / (1 - hi / R2(C)) - 1)
# Radial cells.
def OF(C: Nat) -> Nat: ...
def CT(C: Nat) -> Nat: ...
def CN(c: Nat) -> Nat: ...
def RL(c: Nat) -> Real: ...
def RH(c: Nat) -> Real: ...
def CC(C: Nat, i: Nat) -> Real: ...
def U0(k: Nat) -> Real:
    return UC(k, 0)
NK = DIM(1)
NC = OF(14)
def nk(C: Nat) -> Nat:
    return NK if C == 11 else 0
assert all(RL(OF(C)) <= 0 and RH(OF(C) + CT(C)) < 0 and all(CN(OF(C) + i) == C and 0 <= RL(OF(C) + i) for i in range(CT(C) + 1)) and all(RL(OF(C) + (i + 1)) <= RH(OF(C) + i) for i in range(CT(C))) for C in range(16))
def ge(c: Nat, j: Nat, b: Nat) -> Real:
    return ez(CN(c), j, 0, 0, b, 0, RL(c), RH(c))
def RI(c: Nat) -> Real:
    return 0 if RH(c) < 0 else 1 / sqrt(RH(c) + 1e-20)
def kern(f: Real, u: Real, i: Real, w: Real) -> Real:
    return min(min(1 - f, u), (1 - f) * i - 1 / u - w)
assert all(0 < kern(ge(OF(14 + s) + i, 1, 1), CC(14 + s, 0) + ge(OF(14 + s) + i, 3, 0), RI(OF(14 + s) + i), ge(OF(14 + s) + i, 2, 1) - CC(14 + s, 1)) for s in range(2) for i in range(CT(14 + s) + 1))
@table(NC, 2)
def RB(c: Nat, b: Nat) -> Real:
    return iv(b, min(RL(c), R2(CN(c))), R2(CN(c)) if RH(c) < 0 else min(RH(c), R2(CN(c))))
@table(NC, 2)
def RW(c: Nat, b: Nat) -> Real:
    return iv(b, RI(c) / (1 + RI(c)), 1 / (1 + sqrt(RL(c))))
def RZ(c: Nat, b: Nat) -> Real:
    return iv(b, RL(c) / (RL(c) + 1e-20), 1)
@table(NC, 5)
def OB(c: Nat, n: Nat) -> Real:
    return sum(0 if B == CN(c) % 7 else NZ(B) * ob(n, ND(CN(c) % 7, B), RB(c, 1)) for B in range(7))
assert all(B == C % 7 or R2(C) < ND(C % 7, B) for C in range(14) for B in range(7))
@table(CT(11) + 1, NK, 4, 2)
def MP(c: Nat, k: Nat, n: Nat, b: Nat) -> Real:
    return bn(CN(c), 16 + k, n, RL(c), RH(c), b)
@table(CT(11) + 1, NK, 2, 2)
def MF(c: Nat, k: Nat, n: Nat, b: Nat) -> Real:
    return bn(CN(c), 16 + (16 + k), n, RL(c), RH(c), b)
@table(NC, 3, 3, 2)
def BP(c: Nat, j: Nat, n: Nat, b: Nat) -> Real:
    return bn(CN(c), 10 + j, n, RL(c), RH(c), b)
@table(NC, 2)
def Smt(c: Nat, b: Nat) -> Real:
    return sum((3 * imul(b, RB(c, 0), RB(c, 1), isq(0, MP(c, k, 1, 0), MP(c, k, 1, 1)), isq(1, MP(c, k, 1, 0), MP(c, k, 1, 1)))) for k in range(nk(CN(c))))
@table(NC, 2)
def Smk(c: Nat, b: Nat) -> Real:
    return sum(((3 * isq(b, ((3 * MP(c, k, 1, 0)) + imul(0, RB(c, 0), RB(c, 1), MP(c, k, 2, 0), MP(c, k, 2, 1))), ((3 * MP(c, k, 1, 1)) + imul(1, RB(c, 0), RB(c, 1), MP(c, k, 2, 0), MP(c, k, 2, 1))))) / 2) for k in range(nk(CN(c))))
@table(NC, 2)
def Smp(c: Nat, b: Nat) -> Real:
    return sum(((imul(b, ((3 * MP(c, k, 1, 0)) + imul(0, RB(c, 0), RB(c, 1), MP(c, k, 2, 0), MP(c, k, 2, 1))), ((3 * MP(c, k, 1, 1)) + imul(1, RB(c, 0), RB(c, 1), MP(c, k, 2, 0), MP(c, k, 2, 1))), (((13 * MP(c, k, 1, 0)) + (22 * imul(0, RB(c, 0), RB(c, 1), MP(c, k, 2, 0), MP(c, k, 2, 1)))) + (3 * imul(0, RB(c, 0), RB(c, 1), imul(0, RB(c, 0), RB(c, 1), MP(c, k, 3, 0), MP(c, k, 3, 1)), imul(1, RB(c, 0), RB(c, 1), MP(c, k, 3, 0), MP(c, k, 3, 1))))), (((13 * MP(c, k, 1, 1)) + (22 * imul(1, RB(c, 0), RB(c, 1), MP(c, k, 2, 0), MP(c, k, 2, 1)))) + (3 * imul(1, RB(c, 0), RB(c, 1), imul(0, RB(c, 0), RB(c, 1), MP(c, k, 3, 0), MP(c, k, 3, 1)), imul(1, RB(c, 0), RB(c, 1), MP(c, k, 3, 0), MP(c, k, 3, 1)))))) + imul(b, MP(c, k, 1, 0), MP(c, k, 1, 1), ((26 * MP(c, k, 1, 0)) + (10 * imul(0, RB(c, 0), RB(c, 1), MP(c, k, 2, 0), MP(c, k, 2, 1)))), ((26 * MP(c, k, 1, 1)) + (10 * imul(1, RB(c, 0), RB(c, 1), MP(c, k, 2, 0), MP(c, k, 2, 1)))))) / 4) for k in range(nk(CN(c))))
@table(NC, 2)
def Smw(c: Nat, b: Nat) -> Real:
    return sum((((isq(b, (((5 * MP(c, k, 1, 0)) + (8 * imul(0, RB(c, 0), RB(c, 1), MP(c, k, 2, 0), MP(c, k, 2, 1)))) + imul(0, RB(c, 0), RB(c, 1), imul(0, RB(c, 0), RB(c, 1), MP(c, k, 3, 0), MP(c, k, 3, 1)), imul(1, RB(c, 0), RB(c, 1), MP(c, k, 3, 0), MP(c, k, 3, 1)))), (((5 * MP(c, k, 1, 1)) + (8 * imul(1, RB(c, 0), RB(c, 1), MP(c, k, 2, 0), MP(c, k, 2, 1)))) + imul(1, RB(c, 0), RB(c, 1), imul(0, RB(c, 0), RB(c, 1), MP(c, k, 3, 0), MP(c, k, 3, 1)), imul(1, RB(c, 0), RB(c, 1), MP(c, k, 3, 0), MP(c, k, 3, 1))))) + (2 * isq(b, ((5 * MP(c, k, 1, 0)) + imul(0, RB(c, 0), RB(c, 1), MP(c, k, 2, 0), MP(c, k, 2, 1))), ((5 * MP(c, k, 1, 1)) + imul(1, RB(c, 0), RB(c, 1), MP(c, k, 2, 0), MP(c, k, 2, 1)))))) / 8) + (isq(b, (U0(16 + k) + MF(c, k, 0, 0)), (U0(16 + k) + MF(c, k, 0, 1))) + ((isq(b, ((U0(16 + k) + MF(c, k, 0, 0)) + imul(0, RB(c, 0), RB(c, 1), MF(c, k, 1, 0), MF(c, k, 1, 1))), ((U0(16 + k) + MF(c, k, 0, 1)) + imul(1, RB(c, 0), RB(c, 1), MF(c, k, 1, 0), MF(c, k, 1, 1)))) - (3 * isq((1 - b), U0(16 + k), U0(16 + k)))) / 2))) for k in range(nk(CN(c))))
@table(NC, 2)
def Sm1(c: Nat, b: Nat) -> Real:
    return sum(imul(b, MP(c, k, 1, 0), MP(c, k, 1, 1), ((2 * (U0(k) + MP(c, k, 0, 0))) + imul(0, RB(c, 0), RB(c, 1), MP(c, k, 1, 0), MP(c, k, 1, 1))), ((2 * (U0(k) + MP(c, k, 0, 1))) + imul(1, RB(c, 0), RB(c, 1), MP(c, k, 1, 0), MP(c, k, 1, 1)))) for k in range(nk(CN(c))))

def TB(c: Nat) -> Real:
    return min(8, max(0, BP(c, 1, 0, 0)) * RI(c) / 2)
@table(NC, 2)
def CTt(c: Nat, b: Nat) -> Real:
    return ((BP(c, 0, 0, b) - Smt(c, (1 - b))) + TB(c))
@table(NC, 2)
def CKk(c: Nat, b: Nat) -> Real:
    return imul(b, (BP(c, 0, 1, 0) - Smk(c, (1 - 0))), (BP(c, 0, 1, 1) - Smk(c, (1 - 1))), (RB(c, 0) + iv(0, 0, 1e-20)), (RB(c, 1) + iv(1, 0, 1e-20)))
@table(NC, 2)
def CPp(c: Nat, b: Nat) -> Real:
    return imul(b, imul(0, ((((5 * BP(c, 0, 1, 0)) + imul(0, RB(c, 0), RB(c, 1), BP(c, 0, 2, 0), BP(c, 0, 2, 1))) / 4) - Smp(c, (1 - 0))), ((((5 * BP(c, 0, 1, 1)) + imul(1, RB(c, 0), RB(c, 1), BP(c, 0, 2, 0), BP(c, 0, 2, 1))) / 4) - Smp(c, (1 - 1))), (RB(c, 0) + iv(0, 0, 1e-20)), (RB(c, 1) + iv(1, 0, 1e-20))), imul(1, ((((5 * BP(c, 0, 1, 0)) + imul(0, RB(c, 0), RB(c, 1), BP(c, 0, 2, 0), BP(c, 0, 2, 1))) / 4) - Smp(c, (1 - 0))), ((((5 * BP(c, 0, 1, 1)) + imul(1, RB(c, 0), RB(c, 1), BP(c, 0, 2, 0), BP(c, 0, 2, 1))) / 4) - Smp(c, (1 - 1))), (RB(c, 0) + iv(0, 0, 1e-20)), (RB(c, 1) + iv(1, 0, 1e-20))), RW(c, 0), RW(c, 1))
@table(NC, 2)
def CVv(c: Nat, b: Nat) -> Real:
    return (-((imul((1 - b), ((Smw(c, 0) + (9 * BP(c, 2, 0, 0))) + ((max(imul(0, imul(0, RB(c, 0), RB(c, 1), Sm1(c, 0), Sm1(c, 1)), imul(1, RB(c, 0), RB(c, 1), Sm1(c, 0), Sm1(c, 1)), OB(c, 3), OB(c, 3)), (-imul((1 - 0), imul(0, RB(c, 0), RB(c, 1), Sm1(c, 0), Sm1(c, 1)), imul(1, RB(c, 0), RB(c, 1), Sm1(c, 0), Sm1(c, 1)), OB(c, 4), OB(c, 4)))) / 2) + max(imul(0, BP(c, 0, 0, 0), BP(c, 0, 0, 1), OB(c, 1), OB(c, 1)), (-imul((1 - 0), BP(c, 0, 0, 0), BP(c, 0, 0, 1), OB(c, 2), OB(c, 2)))))), ((Smw(c, 1) + (9 * BP(c, 2, 0, 1))) + ((max(imul(1, imul(0, RB(c, 0), RB(c, 1), Sm1(c, 0), Sm1(c, 1)), imul(1, RB(c, 0), RB(c, 1), Sm1(c, 0), Sm1(c, 1)), OB(c, 3), OB(c, 3)), (-imul((1 - 1), imul(0, RB(c, 0), RB(c, 1), Sm1(c, 0), Sm1(c, 1)), imul(1, RB(c, 0), RB(c, 1), Sm1(c, 0), Sm1(c, 1)), OB(c, 4), OB(c, 4)))) / 2) + max(imul(1, BP(c, 0, 0, 0), BP(c, 0, 0, 1), OB(c, 1), OB(c, 1)), (-imul((1 - 1), BP(c, 0, 0, 0), BP(c, 0, 0, 1), OB(c, 2), OB(c, 2)))))), isq(0, (real(1) - RW(c, (1 - 0))), (real(1) - RW(c, (1 - 1)))), isq(1, (real(1) - RW(c, (1 - 0))), (real(1) - RW(c, (1 - 1))))) + imul((1 - b), ((imul(0, imul(0, NZ(CN(c) % 7), NZ(CN(c) % 7), RZ(c, 0), RZ(c, 1)), imul(1, NZ(CN(c) % 7), NZ(CN(c) % 7), RZ(c, 0), RZ(c, 1)), ((imul(0, Sm1(c, 0), Sm1(c, 1), (real(1) - (3 * RZ(c, (1 - 0)))), (real(1) - (3 * RZ(c, (1 - 1))))) / 2) + BP(c, 0, 0, 0)), ((imul(1, Sm1(c, 0), Sm1(c, 1), (real(1) - (3 * RZ(c, (1 - 0)))), (real(1) - (3 * RZ(c, (1 - 1))))) / 2) + BP(c, 0, 0, 1))) + ((imul(0, (real(3) - (2 * RZ(c, (1 - 0)))), (real(3) - (2 * RZ(c, (1 - 1)))), BP(c, 1, 1, 0), BP(c, 1, 1, 1)) + imul(0, RB(c, 0), RB(c, 1), BP(c, 1, 2, 0), BP(c, 1, 2, 1))) / 4)) + imul(0, BP(c, 1, 0, 0), BP(c, 1, 0, 1), OB(c, 0), OB(c, 0))), ((imul(1, imul(0, NZ(CN(c) % 7), NZ(CN(c) % 7), RZ(c, 0), RZ(c, 1)), imul(1, NZ(CN(c) % 7), NZ(CN(c) % 7), RZ(c, 0), RZ(c, 1)), ((imul(0, Sm1(c, 0), Sm1(c, 1), (real(1) - (3 * RZ(c, (1 - 0)))), (real(1) - (3 * RZ(c, (1 - 1))))) / 2) + BP(c, 0, 0, 0)), ((imul(1, Sm1(c, 0), Sm1(c, 1), (real(1) - (3 * RZ(c, (1 - 0)))), (real(1) - (3 * RZ(c, (1 - 1))))) / 2) + BP(c, 0, 0, 1))) + ((imul(1, (real(3) - (2 * RZ(c, (1 - 0)))), (real(3) - (2 * RZ(c, (1 - 1)))), BP(c, 1, 1, 0), BP(c, 1, 1, 1)) + imul(1, RB(c, 0), RB(c, 1), BP(c, 1, 2, 0), BP(c, 1, 2, 1))) / 4)) + imul(1, BP(c, 1, 0, 0), BP(c, 1, 0, 1), OB(c, 0), OB(c, 0))), imul(0, (real(1) - RW(c, (1 - 0))), (real(1) - RW(c, (1 - 1))), RW(c, 0), RW(c, 1)), imul(1, (real(1) - RW(c, (1 - 0))), (real(1) - RW(c, (1 - 1))), RW(c, 0), RW(c, 1)))) + imul((1 - b), imul(0, NZ(CN(c) % 7), NZ(CN(c) % 7), BP(c, 1, 0, 0), BP(c, 1, 0, 1)), imul(1, NZ(CN(c) % 7), NZ(CN(c) % 7), BP(c, 1, 0, 0), BP(c, 1, 0, 1)), isq(0, RW(c, 0), RW(c, 1)), isq(1, RW(c, 0), RW(c, 1)))))

@table(NC, 10, 2)
def GE(c: Nat, j: Nat, b: Nat) -> Real:
    return ge(c, j, b)
@table(NC, 3, 2)
def GD(c: Nat, j: Nat, b: Nat) -> Real:
    return ez(CN(c), 7 + j, 1, 0, b, 0, RL(c), RH(c))
@table(NC, 3, 2, 2)
def GJ(c: Nat, j: Nat, k: Nat, b: Nat) -> Real:
    return ez(CN(c), 13 + j, 0, k, b, 0, RL(c), RH(c))
def GK(c: Nat, b: Nat) -> Real:
    return ez(CN(c), 3, 0, 1, b, 0, RL(c), RH(c))
@table(NC, 2)
def E00(c: Nat, b: Nat) -> Real:
    return (((CVv(c, b) + imul(b, CC(CN(c), 4), CC(CN(c), 4), imul(0, (real(1) - RW(c, (1 - 0))), (real(1) - RW(c, (1 - 1))), RW(c, 0), RW(c, 1)), imul(1, (real(1) - RW(c, (1 - 0))), (real(1) - RW(c, (1 - 1))), RW(c, 0), RW(c, 1)))) + imul(b, (CC(CN(c), 0) - GE(c, 1, (1 - 0))), (CC(CN(c), 0) - GE(c, 1, (1 - 1))), isq(0, (real(1) - RW(c, (1 - 0))), (real(1) - RW(c, (1 - 1)))), isq(1, (real(1) - RW(c, (1 - 0))), (real(1) - RW(c, (1 - 1)))))) + (imul(b, GE(c, 7, 0), GE(c, 7, 1), imul(0, (real(3) - (2 * RZ(c, (1 - 0)))), (real(3) - (2 * RZ(c, (1 - 1)))), isq(0, RW(c, 0), RW(c, 1)), isq(1, RW(c, 0), RW(c, 1))), imul(1, (real(3) - (2 * RZ(c, (1 - 0)))), (real(3) - (2 * RZ(c, (1 - 1)))), isq(0, RW(c, 0), RW(c, 1)), isq(1, RW(c, 0), RW(c, 1)))) - (2 * imul((1 - b), imul(0, RZ(c, 0), RZ(c, 1), GD(c, 0, 0), GD(c, 0, 1)), imul(1, RZ(c, 0), RZ(c, 1), GD(c, 0, 0), GD(c, 0, 1)), isq(0, (real(1) - RW(c, (1 - 0))), (real(1) - RW(c, (1 - 1)))), isq(1, (real(1) - RW(c, (1 - 0))), (real(1) - RW(c, (1 - 1))))))))
@table(NC, 2)
def E01(c: Nat, b: Nat) -> Real:
    return (CPp(c, b) + imul(b, GE(c, 7, 0), GE(c, 7, 1), RW(c, 0), RW(c, 1)))
@table(NC, 2)
def E11(c: Nat, b: Nat) -> Real:
    return (((((CTt(c, b) + CKk(c, b)) - GE(c, 2, (1 - b))) + CC(CN(c), 1)) - GK(c, (1 - b))) - imul((1 - b), iv(0, 0, 1e-20), iv(1, 0, 1e-20), GE(c, 3, 0), GE(c, 3, 1)))
@table(NC, 2)
def E02(c: Nat, b: Nat) -> Real:
    return (((CVv(c, b) - imul((1 - b), NZ(CN(c) % 7), NZ(CN(c) % 7), imul(0, (real(1) - RW(c, (1 - 0))), (real(1) - RW(c, (1 - 1))), RW(c, 0), RW(c, 1)), imul(1, (real(1) - RW(c, (1 - 0))), (real(1) - RW(c, (1 - 1))), RW(c, 0), RW(c, 1)))) + imul(b, (GE(c, 0, 0) - GE(c, 4, (1 - 0))), (GE(c, 0, 1) - GE(c, 4, (1 - 1))), isq(0, (real(1) - RW(c, (1 - 0))), (real(1) - RW(c, (1 - 1)))), isq(1, (real(1) - RW(c, (1 - 0))), (real(1) - RW(c, (1 - 1)))))) + (imul(b, GE(c, 8, 0), GE(c, 8, 1), imul(0, (real(3) - (2 * RZ(c, (1 - 0)))), (real(3) - (2 * RZ(c, (1 - 1)))), isq(0, RW(c, 0), RW(c, 1)), isq(1, RW(c, 0), RW(c, 1))), imul(1, (real(3) - (2 * RZ(c, (1 - 0)))), (real(3) - (2 * RZ(c, (1 - 1)))), isq(0, RW(c, 0), RW(c, 1)), isq(1, RW(c, 0), RW(c, 1)))) - (2 * imul((1 - b), imul(0, RZ(c, 0), RZ(c, 1), GD(c, 1, 0), GD(c, 1, 1)), imul(1, RZ(c, 0), RZ(c, 1), GD(c, 1, 0), GD(c, 1, 1)), isq(0, (real(1) - RW(c, (1 - 0))), (real(1) - RW(c, (1 - 1)))), isq(1, (real(1) - RW(c, (1 - 0))), (real(1) - RW(c, (1 - 1))))))))
@table(NC, 2)
def E03(c: Nat, b: Nat) -> Real:
    return (CPp(c, b) + imul(b, GE(c, 8, 0), GE(c, 8, 1), RW(c, 0), RW(c, 1)))
@table(NC, 2)
def E13(c: Nat, b: Nat) -> Real:
    return (CTt(c, b) + CKk(c, b))
@table(NC, 2)
def E22(c: Nat, b: Nat) -> Real:
    return (((CVv(c, b) - imul((1 - b), NZ(CN(c) % 7), NZ(CN(c) % 7), imul(0, (real(1) - RW(c, (1 - 0))), (real(1) - RW(c, (1 - 1))), RW(c, 0), RW(c, 1)), imul(1, (real(1) - RW(c, (1 - 0))), (real(1) - RW(c, (1 - 1))), RW(c, 0), RW(c, 1)))) + imul(b, ((GE(c, 0, 0) + GE(c, 5, 0)) + CC(CN(c), 2)), ((GE(c, 0, 1) + GE(c, 5, 1)) + CC(CN(c), 2)), isq(0, (real(1) - RW(c, (1 - 0))), (real(1) - RW(c, (1 - 1)))), isq(1, (real(1) - RW(c, (1 - 0))), (real(1) - RW(c, (1 - 1)))))) + (imul(b, GE(c, 9, 0), GE(c, 9, 1), imul(0, (real(3) - (2 * RZ(c, (1 - 0)))), (real(3) - (2 * RZ(c, (1 - 1)))), isq(0, RW(c, 0), RW(c, 1)), isq(1, RW(c, 0), RW(c, 1))), imul(1, (real(3) - (2 * RZ(c, (1 - 0)))), (real(3) - (2 * RZ(c, (1 - 1)))), isq(0, RW(c, 0), RW(c, 1)), isq(1, RW(c, 0), RW(c, 1)))) - (2 * imul((1 - b), imul(0, RZ(c, 0), RZ(c, 1), GD(c, 2, 0), GD(c, 2, 1)), imul(1, RZ(c, 0), RZ(c, 1), GD(c, 2, 0), GD(c, 2, 1)), isq(0, (real(1) - RW(c, (1 - 0))), (real(1) - RW(c, (1 - 1)))), isq(1, (real(1) - RW(c, (1 - 0))), (real(1) - RW(c, (1 - 1))))))))
@table(NC, 2)
def E23(c: Nat, b: Nat) -> Real:
    return (CPp(c, b) + imul(b, GE(c, 9, 0), GE(c, 9, 1), RW(c, 0), RW(c, 1)))
@table(NC, 2)
def E33(c: Nat, b: Nat) -> Real:
    return (((CTt(c, b) + CKk(c, b)) + GE(c, 6, b)) + CC(CN(c), 3))
@table(NC, 2)
def E44(c: Nat, b: Nat) -> Real:
    return ((CTt(c, b) - GE(c, 2, (1 - b))) + CC(CN(c), 1))
@table(NC, 2)
def E45(c: Nat, b: Nat) -> Real:
    return CTt(c, b)
@table(NC, 2)
def E55(c: Nat, b: Nat) -> Real:
    return ((CTt(c, b) + GE(c, 6, b)) + CC(CN(c), 3))
@table(NC, 2)
def E06(c: Nat, b: Nat) -> Real:
    return (-imul((1 - b), (GJ(c, 2, 1, 0) + imul(0, iv(0, 0, 1e-20), iv(1, 0, 1e-20), GJ(c, 2, 0, 0), GJ(c, 2, 0, 1))), (GJ(c, 2, 1, 1) + imul(1, iv(0, 0, 1e-20), iv(1, 0, 1e-20), GJ(c, 2, 0, 0), GJ(c, 2, 0, 1))), RW(c, 0), RW(c, 1)))
@table(NC, 2)
def E16(c: Nat, b: Nat) -> Real:
    return (-((GJ(c, 0, 0, (1 - b)) + GJ(c, 1, 1, (1 - b))) + imul((1 - b), iv(0, 0, 1e-20), iv(1, 0, 1e-20), GJ(c, 1, 0, 0), GJ(c, 1, 0, 1))))
@table(NC, 2)
def E36(c: Nat, b: Nat) -> Real:
    return (-CC(CN(c), 5))
@table(NC, 2)
def E66(c: Nat, b: Nat) -> Real:
    return CC(CN(c), 6)
@table(NC, 2)
def E47(c: Nat, b: Nat) -> Real:
    return (-GJ(c, 0, 0, (1 - b)))
@table(NC, 2)
def E57(c: Nat, b: Nat) -> Real:
    return (-CC(CN(c), 5))
@table(NC, 2)
def E77(c: Nat, b: Nat) -> Real:
    return CC(CN(c), 6)
def RE(c: Nat, k: Nat, b: Nat) -> Real:
    return E00(c, b) if k == 0 else E01(c, b) if k == 1 else E11(c, b) if k == 11 else E02(c, b) if k == 2 else E03(c, b) if k == 3 else E13(c, b) if k == 13 else E22(c, b) if k == 22 else E23(c, b) if k == 23 else E33(c, b) if k == 33 else E44(c, b) if k == 44 else E45(c, b) if k == 45 else E55(c, b) if k == 55 else E06(c, b) if k == 6 else E16(c, b) if k == 16 else E36(c, b) if k == 36 else E66(c, b) if k == 66 else E47(c, b) if k == 47 else E57(c, b) if k == 57 else E77(c, b) if k == 77 else E03(c, b) if k == 12 else 0
def RM(c: Nat, i: Nat, j: Nat, b: Nat) -> Real:
    return RE(c, 10 * min(i, j) + max(i, j), b)
@table(NC, 8)
def RQ(c: Nat, i: Nat) -> Real:
    return sqrt(abs(RM(c, i, i, 0))) + 1e-30
assert all(psd(8, lambda i, j: (RM(c, i, j, 0) + RM(c, i, j, 1)) / 2 - (sum((RM(c, i, l, 1) - RM(c, i, l, 0)) / 2 * (RQ(c, i) / RQ(c, l)) for l in range(8)) if i == j else 0)) for c in range(NC))
assert all(OF(C) + CT(C) < NC for C in range(14))
# The modes add up to a translation, and the delta functions at the nuclei are dominated.
assert psd(NJ + 1, lambda i, j: sum(2 * (UC(k, i) * UC(16 + k, j)) for k in range(NK)) - (mu / 2 if i + j == 0 else 0))
assert all(2 * NZ(A) * sum((U0(k) + (sum(SC(11, 16 + k, t) for t in range(SN(11, 16 + k))) if A == 4 else 0)) ** 2 for k in range(NK)) < sum(SC(7 + A, 11, t) for t in range(SN(7 + A, 11))) for A in range(7))
# The variation of the repulsion, along lines at distance h from nucleus A.
def WN(A: Nat, i: Nat) -> Nat: ...
def WP(A: Nat, i: Nat) -> Real: ...
def WH(A: Nat, l: Nat) -> Real: ...
def ZR(A: Nat) -> Real: ...
def ZT(A: Nat) -> Real: ...
cW = abs(PAR(2))
assert all(0 <= ZT(A) and 0 <= ZR(A) and ZR(A) <= 6 for A in range(8))
assert all(A == B or (ZR(A) + ZR(B)) ** 2 <= ND(A, B) for A in range(7) for B in range(7))
assert ZT(7) <= 1 / 2 and all(ZT(A) + ZT(7) <= 1 / 2 or (ZT(A) <= 1 / 2 and (ZR(A) + ZR(7)) ** 2 <= ND(A, 4)) for A in range(7))
assert all(R2(7 + A) <= 36 and WP(A, 0) <= -6 and 6 <= WP(A, WN(A, 0) + 1) and WH(A, 0) <= 0 and sqrt(R2(7 + A)) <= WH(A, WN(A, 1) + 1) and all(WP(A, i) <= WP(A, i + 1) for i in range(WN(A, 0) + 1)) for A in range(7))
def zone(A: Nat, q: Real) -> Real:
    return (ZT(A) if q < ZR(A) ** 2 else 0) + (ZT(7) if A == 4 and q < ZR(7) ** 2 else 0)
def hull(b: Nat, x: Real, y: Real) -> Real:
    return iv(b, min(x, y), max(x, y))
def bs(d: Nat, C: Nat, j: Nat, n: Nat, b: Nat, lo: Real, hi: Real) -> Real:
    return bn(C, j, n, lo, hi, b) if d == 0 else hull(b, bs(d - 1, C, j, n, b, lo, (lo + hi) / 2), bs(d - 1, C, j, n, b, (lo + hi) / 2, hi))
def bh(C: Nat, j: Nat, n: Nat, lo: Real, hi: Real, b: Nat) -> Real:
    return bs(0 if R2(C) < lo or hi < 0.5 * R2(C) else 1 if hi < 0.62 * R2(C) else 2 if hi < 0.8 * R2(C) else 3, C, j, n, b, lo, hi)
NP = WN(4, 0) + 1
NH = WN(4, 1) + 1
@table(7, NH, NP, 2)
def WR(A: Nat, l: Nat, i: Nat, b: Nat) -> Real:
    return isq(b, WP(A, i), WP(A, i + 1)) + isq(b, WH(A, l), WH(A, l + 1))
@table(NH, NP, NK, 3, 2)
def WM(l: Nat, i: Nat, k: Nat, n: Nat, b: Nat) -> Real:
    return bh(11, 16 + k, n, WR(4, l, i, 0), WR(4, l, i, 1), b)
@table(NH, NP, NK, 2)
def Wnn(l: Nat, i: Nat, k: Nat, b: Nat) -> Real:
    return (WM(l, i, k, 0, b) + imul(b, WM(l, i, k, 1, 0), WM(l, i, k, 1, 1), isq(0, iv(0, WP(4, i), WP(4, i + 1)), iv(1, WP(4, i), WP(4, i + 1))), isq(1, iv(0, WP(4, i), WP(4, i + 1)), iv(1, WP(4, i), WP(4, i + 1)))))
@table(NH, NP, NK, 2)
def Wnb(l: Nat, i: Nat, k: Nat, b: Nat) -> Real:
    return imul(b, WM(l, i, k, 1, 0), WM(l, i, k, 1, 1), imul(0, iv(0, WP(4, i), WP(4, i + 1)), iv(1, WP(4, i), WP(4, i + 1)), iv(0, WH(4, l), WH(4, l + 1)), iv(1, WH(4, l), WH(4, l + 1))), imul(1, iv(0, WP(4, i), WP(4, i + 1)), iv(1, WP(4, i), WP(4, i + 1)), iv(0, WH(4, l), WH(4, l + 1)), iv(1, WH(4, l), WH(4, l + 1))))
@table(NH, NP, NK, 2)
def Wbb(l: Nat, i: Nat, k: Nat, b: Nat) -> Real:
    return (WM(l, i, k, 0, b) + imul(b, WM(l, i, k, 1, 0), WM(l, i, k, 1, 1), isq(0, iv(0, WH(4, l), WH(4, l + 1)), iv(1, WH(4, l), WH(4, l + 1))), isq(1, iv(0, WH(4, l), WH(4, l + 1)), iv(1, WH(4, l), WH(4, l + 1)))))

@table(7, NH, NP, 2)
def WW(A: Nat, l: Nat, i: Nat, b: Nat) -> Real:
    return 0 if WN(A, 1) < l or WN(A, 0) < i else imul(b, bh(7 + A, 10, 0, WR(A, l, i, 0), WR(A, l, i, 1), 0), bh(7 + A, 10, 0, WR(A, l, i, 0), WR(A, l, i, 1), 1), iv(0, WP(A, i), WP(A, i + 1)), iv(1, WP(A, i), WP(A, i + 1)))
@table(7, NH, NP)
def WL(A: Nat, l: Nat, i: Nat) -> Real:
    return 0 if WN(A, 1) < l or WN(A, 0) < i else sum((isq(1, imul(0, ((3 * WM(l, i, k, 1, 0)) + imul(0, WM(l, i, k, 2, 0), WM(l, i, k, 2, 1), isq(0, iv(0, WP(4, i), WP(4, i + 1)), iv(1, WP(4, i), WP(4, i + 1))), isq(1, iv(0, WP(4, i), WP(4, i + 1)), iv(1, WP(4, i), WP(4, i + 1))))), ((3 * WM(l, i, k, 1, 1)) + imul(1, WM(l, i, k, 2, 0), WM(l, i, k, 2, 1), isq(0, iv(0, WP(4, i), WP(4, i + 1)), iv(1, WP(4, i), WP(4, i + 1))), isq(1, iv(0, WP(4, i), WP(4, i + 1)), iv(1, WP(4, i), WP(4, i + 1))))), iv(0, WP(4, i), WP(4, i + 1)), iv(1, WP(4, i), WP(4, i + 1))), imul(1, ((3 * WM(l, i, k, 1, 0)) + imul(0, WM(l, i, k, 2, 0), WM(l, i, k, 2, 1), isq(0, iv(0, WP(4, i), WP(4, i + 1)), iv(1, WP(4, i), WP(4, i + 1))), isq(1, iv(0, WP(4, i), WP(4, i + 1)), iv(1, WP(4, i), WP(4, i + 1))))), ((3 * WM(l, i, k, 1, 1)) + imul(1, WM(l, i, k, 2, 0), WM(l, i, k, 2, 1), isq(0, iv(0, WP(4, i), WP(4, i + 1)), iv(1, WP(4, i), WP(4, i + 1))), isq(1, iv(0, WP(4, i), WP(4, i + 1)), iv(1, WP(4, i), WP(4, i + 1))))), iv(0, WP(4, i), WP(4, i + 1)), iv(1, WP(4, i), WP(4, i + 1)))) + (isq(1, imul(0, (WM(l, i, k, 1, 0) + imul(0, WM(l, i, k, 2, 0), WM(l, i, k, 2, 1), isq(0, iv(0, WP(4, i), WP(4, i + 1)), iv(1, WP(4, i), WP(4, i + 1))), isq(1, iv(0, WP(4, i), WP(4, i + 1)), iv(1, WP(4, i), WP(4, i + 1))))), (WM(l, i, k, 1, 1) + imul(1, WM(l, i, k, 2, 0), WM(l, i, k, 2, 1), isq(0, iv(0, WP(4, i), WP(4, i + 1)), iv(1, WP(4, i), WP(4, i + 1))), isq(1, iv(0, WP(4, i), WP(4, i + 1)), iv(1, WP(4, i), WP(4, i + 1))))), iv(0, WH(4, l), WH(4, l + 1)), iv(1, WH(4, l), WH(4, l + 1))), imul(1, (WM(l, i, k, 1, 0) + imul(0, WM(l, i, k, 2, 0), WM(l, i, k, 2, 1), isq(0, iv(0, WP(4, i), WP(4, i + 1)), iv(1, WP(4, i), WP(4, i + 1))), isq(1, iv(0, WP(4, i), WP(4, i + 1)), iv(1, WP(4, i), WP(4, i + 1))))), (WM(l, i, k, 1, 1) + imul(1, WM(l, i, k, 2, 0), WM(l, i, k, 2, 1), isq(0, iv(0, WP(4, i), WP(4, i + 1)), iv(1, WP(4, i), WP(4, i + 1))), isq(1, iv(0, WP(4, i), WP(4, i + 1)), iv(1, WP(4, i), WP(4, i + 1))))), iv(0, WH(4, l), WH(4, l + 1)), iv(1, WH(4, l), WH(4, l + 1)))) / 2)) for k in range(nk(7 + A))) - (bh(7 + A, 10, 0, WR(A, l, i, 0), WR(A, l, i, 1), 0) + imul(0, bh(7 + A, 10, 1, WR(A, l, i, 0), WR(A, l, i, 1), 0), bh(7 + A, 10, 1, WR(A, l, i, 0), WR(A, l, i, 1), 1), isq(0, iv(0, WP(A, i), WP(A, i + 1)), iv(1, WP(A, i), WP(A, i + 1))), isq(1, iv(0, WP(A, i), WP(A, i + 1)), iv(1, WP(A, i), WP(A, i + 1)))))

@table(7, NH, NP)
def WA(A: Nat, l: Nat, i: Nat) -> Real:
    return 0 if WN(A, 1) < l or WN(A, 0) < i else max(0, bn(7 + A, 12, 0, WR(A, l, i, 0), WR(A, l, i, 1), 0))
@table(7, NH, NP)
def WT(A: Nat, l: Nat, i: Nat) -> Real:
    return zone(A, WR(A, l, i, 1))
@table(7, NH, NP)
def WO(A: Nat, l: Nat, i: Nat) -> Nat:
    return 1 if R2(7 + A) < WR(A, l, i, 0) else 0
@table(7, NP, NP)
def WF(A: Nat, i: Nat, j: Nat) -> Real:
    return 0 if j == 0 or WN(A, 0) <= i or i < j else sum(SC(15, 1, t) * exp(-(SA(15, 1, t) * (WP(A, i + 1) - WP(A, j)) ** 2)) for t in range(SN(15, 1)))
@table(7, NP, NP)
def WI(A: Nat, i: Nat, j: Nat) -> Real:
    return 0 if j == 0 or WN(A, 0) <= i or i < j else 1 / (WP(A, i + 1) - WP(A, j))
def wrhs(A: Nat, l: Nat, i: Nat, j: Nat) -> Real:
    return (WT(A, l, i) + WT(A, l, j)) * WF(A, i, j) + (WA(A, l, i) + WA(A, l, j) + cW) * (WP(A, i) - WP(A, j + 1))
@table(NH, NP, NK, 2)
def Vnn(l: Nat, i: Nat, k: Nat, b: Nat) -> Real:
    return (Wnn(l, i, k, 1) + iv(b, 1, -1) * Wnn(l, i, k, 0)) / 2
@table(NH, NP, NK, 2)
def Vnb(l: Nat, i: Nat, k: Nat, b: Nat) -> Real:
    return (Wnb(l, i, k, 1) + iv(b, 1, -1) * Wnb(l, i, k, 0)) / 2
@table(NH, NP, NK, 2)
def Vbb(l: Nat, i: Nat, k: Nat, b: Nat) -> Real:
    return (Wbb(l, i, k, 1) + iv(b, 1, -1) * Wbb(l, i, k, 0)) / 2
@table(NH, NP, NK, 2)
def Vcc(l: Nat, i: Nat, k: Nat, b: Nat) -> Real:
    return (WM(l, i, k, 0, 1) + iv(b, 1, -1) * WM(l, i, k, 0, 0)) / 2
@table(NH, NP)
def Vr1(l: Nat, i: Nat) -> Real:
    return sqrt(sum(2 * Vnn(l, i, k, 1) ** 2 + Vnb(l, i, k, 1) ** 2 for k in range(NK)))
@table(NH, NP)
def Vr2(l: Nat, i: Nat) -> Real:
    return sqrt(sum(Vbb(l, i, k, 1) ** 2 + Vcc(l, i, k, 1) ** 2 for k in range(NK)))
def wq(l: Nat, i: Nat, j: Nat) -> Real:
    return ((sqrt(sum(2 * (Vnn(l, i, k, 0) - Vnn(l, j, k, 0)) ** 2 + (Vnb(l, i, k, 0) - Vnb(l, j, k, 0)) ** 2 for k in range(NK))) + Vr1(l, i) + Vr1(l, j)) ** 2 - max(0, sqrt(sum((Vbb(l, i, k, 0) - Vbb(l, j, k, 0)) ** 2 + (Vcc(l, i, k, 0) - Vcc(l, j, k, 0)) ** 2 for k in range(NK))) - Vr2(l, i) - Vr2(l, j)) ** 2) / 2
def wlhs(q: Real, d: Real, u: Real, v: Real) -> Real:
    return ipos(1, ipos(1, q, u, v) - d, u, v)
assert all((WO(A, l, i) == 1 and WO(A, l, j) == 1) or (WP(A, j + 1) < WP(A, i) and wlhs(wq(l, i, j) if A == 4 else 0, WW(A, l, i, 0) - WW(A, l, j, 1), WI(A, i, j), 1 / (WP(A, i) - WP(A, j + 1))) < wrhs(A, l, i, j)) or (0 < j and i < WN(A, 0) and all(WL(A, l, j + k) < wrhs(A, l, i, j) for k in range(i - j + 1))) for A in range(7) for l in range(WN(A, 1) + 1) for i in range(WN(A, 0) + 1) for j in range(i + 1))
def LAM(s: Nat) -> Real:
    return lam if s == 0 else 0
def KAP(s: Nat) -> Real:
    return (1 - lam) / 2 if s == 0 else (1 + mu) / 2

# Packed pairs of indices.
def UA(k: Nat) -> Nat: ...
def UB(k: Nat) -> Nat: ...
def FI(h: Nat, k: Nat, l: Nat) -> Nat:
    return max(k, l) if max(k, l) < h else 2 * h - 1 - max(k, l)
def FJ(h: Nat, k: Nat, l: Nat) -> Nat:
    return min(k, l) if max(k, l) < h else 2 * h - min(k, l)
# The half turn about the z axis, which halves some of the work.
def SG(k: Nat) -> Real:
    return -1 if k < 2 else 1
def MA(A: Nat) -> Nat:
    return A + 2 if A < 2 else A - 2 if A < 4 else 4 if A == 4 else 11 - A
# The trial function: a product of five strongly orthogonal geminals.
def Adim(i: Nat) -> Nat: ...
An = Adim(0)
Am = Adim(1)
Ah = Adim(2)
def Ada(a: Nat) -> Real: ...
def Agx(a: Nat, k: Nat) -> Real: ...
def Adc(t: Nat, a: Nat) -> Real: ...
def Adw(i: Nat, k: Nat) -> Real: ...
@table(An)
def Aga(a: Nat) -> Real:
    return abs(Ada(a)) + 1e-30
def Add(a: Nat, b: Nat) -> Real:
    return n3(Agx(a, 0) - Agx(b, 0), Agx(a, 1) - Agx(b, 1), Agx(a, 2) - Agx(b, 2))
@table(An, An)
def AGS(a: Nat, b: Nat) -> Real:
    return ov(Aga(a), Aga(b), Add(a, b))
@table(An, An)
def Apa(a: Nat, b: Nat) -> Real:
    return Aga(a) + Aga(b)
@table(An, An, 3)
def Apx(a: Nat, b: Nat, k: Nat) -> Real:
    return md(Aga(a), Aga(b), Agx(a, k), Agx(b, k))
@table(5 * Am, 5 * Am)
def AS(t: Nat, u: Nat) -> Real:
    return sum(Adc(t, a) * sum(Adc(u, b) * AGS(a, b) for b in range(An)) for a in range(An))
@table(5 * Am, 5 * Am)
def AX(t: Nat, v: Nat) -> Real:
    return (1 if t == v else real(0)) - sum(sum(AX(q, a) * AS(a, t) for a in range(5 * Am)) / sum(AX(q, a) * AS(a, q) for a in range(5 * Am)) * AX(q, v) for q in range(t))
@table(5 * Am)
def AN(q: Nat) -> Real:
    return sum(AX(q, a) * AS(a, q) for a in range(5 * Am))
assert all(0 < AN(q) for q in range(5 * Am))
@table(5 * Am, An)
def AO(t: Nat, a: Nat) -> Real:
    return sum(AX(t, v) * Adc(v, a) for v in range(5 * Am)) / sqrt(AN(t))
assert all(0 < sum(Adw(i, k) ** 2 for k in range(Am)) for i in range(5))
@table(5, Am)
def Aw(i: Nat, k: Nat) -> Real:
    return Adw(i, k) / sqrt(sum(Adw(i, l) ** 2 for l in range(Am)))
@table(An, An, 5)
def AD(a: Nat, b: Nat, i: Nat) -> Real:
    return sum(Aw(i, k) ** 2 * (AO(i * Am + k, a) * AO(i * Am + k, b)) for k in range(Am))
@table(An, An, 5)
def AG(a: Nat, b: Nat, i: Nat) -> Real:
    return sum(Aw(i, k) * (AO(i * Am + k, a) * AO(i * Am + k, b)) for k in range(Am))
@table(An, An, 5)
def AR(a: Nat, b: Nat, i: Nat) -> Real:
    return sum(0 if i == j else AD(a, b, j) for j in range(5))
assert all(pk(a, b) < 2 * Ah and UA(pk(a, b)) == max(a, b) and UB(pk(a, b)) == min(a, b) for a in range(An) for b in range(An))
def Au2(a: Nat, b: Nat, c: Nat, d: Nat) -> Real:
    return AGS(a, b) * AGS(c, d) * cou(rm(Apa(a, b), Apa(c, d)), n3(Apx(a, b, 0) - Apx(c, d, 0), Apx(a, b, 1) - Apx(c, d, 1), Apx(a, b, 2) - Apx(c, d, 2)))
def Au3(k: Nat, l: Nat) -> Real:
    return Au2(UA(k), UB(k), UA(l), UB(l))
@table(Ah, 2 * Ah + 1)
def Au4(i: Nat, j: Nat) -> Real:
    return Au3(i, j) if j <= i else Au3(2 * Ah - 1 - i, 2 * Ah - j)
def Ah1(a: Nat, b: Nat) -> Real:
    return -ovl(Aga(a), Aga(b), Add(a, b)) / 2 - sum(NZ(A) * (AGS(a, b) * cou(Apa(a, b), n3(Apx(a, b, 0) - NX(A, 0), Apx(a, b, 1) - NX(A, 1), Apx(a, b, 2) - NX(A, 2)))) for A in range(7))
AE = show(sum(2 * sum(AD(a, b, i) for i in range(5)) * Ah1(a, b) + sum(sum(AG(a, c, i) * AG(b, d, i) + AD(a, b, i) * AR(c, d, i) * 2 - AD(a, d, i) * AR(b, c, i) for i in range(5)) * Au4(FI(Ah, pk(a, b), pk(c, d)), FJ(Ah, pk(a, b), pk(c, d))) for c in range(An) for d in range(An)) for a in range(An) for b in range(An)))

# Instance 0: a lower bound on an energy.
def L_dim(i: Nat) -> Nat: ...
def L_par(i: Nat) -> Real: ...
L_n = L_dim(0)
L_nc = L_dim(1) * 8
L_m = L_dim(2)
L_M = L_dim(3)
L_ne = L_dim(4)
L_ns = L_dim(5)
L_nw = L_dim(14)
def L_dex(c: Nat) -> Real: ...
def L_cl(a: Nat) -> Nat: ...
def L_gx(a: Nat, k: Nat) -> Real: ...
def L_ex(c: Nat) -> Real:
    return abs(L_dex(c)) + 1e-30
@table(L_n + L_nc)
def L_ga(a: Nat) -> Real:
    return L_ex(L_cl(a))
def L_dd(a: Nat, b: Nat) -> Real:
    return n3(L_gx(a, 0) - L_gx(b, 0), L_gx(a, 1) - L_gx(b, 1), L_gx(a, 2) - L_gx(b, 2))
@table(L_n, L_n)
def L_pk(a: Nat, b: Nat) -> Real:
    return exp(-(rm(L_ga(a), L_ga(b)) * L_dd(a, b)))
@table(L_n, L_n)
def L_pa(a: Nat, b: Nat) -> Real:
    return L_ga(a) + L_ga(b)
@table(L_n, L_n, 3)
def L_px(a: Nat, b: Nat, k: Nat) -> Real:
    return md(L_ga(a), L_ga(b), L_gx(a, k), L_gx(b, k))
@table(L_n, L_n)
def L_GS(a: Nat, b: Nat) -> Real:
    return ov(L_ga(a), L_ga(b), L_dd(a, b))
def L_fn(q: Nat) -> Nat: ...
def L_dfi(q: Nat, t: Nat) -> Nat: ...
def L_fi(q: Nat, t: Nat) -> Nat:
    return min(L_dfi(q, t), L_ne - 1)
def L_fc(q: Nat, t: Nat) -> Real: ...
def L_Xo(p: Nat, q: Nat) -> Real: ...
def L_dE(p: Nat, a: Nat) -> Real: ...
@table(L_M, L_n)
def L_Fc(q: Nat, a: Nat) -> Real:
    return sum(L_fc(q, t) if L_fi(q, t) == a else 0 for t in range(L_fn(q)))
@table(L_M, L_n)
def L_Ep(p: Nat, a: Nat) -> Real:
    return sum(L_Xo(p, q) * L_Fc(q, a) for q in range(L_M))
@table(L_m, L_n)
def L_Ec(p: Nat, a: Nat) -> Real:
    return L_Ep(p, a) if p < L_M else L_dE(p - L_M, a)
@table(L_n, L_m)
def L_ZE(a: Nat, p: Nat) -> Real:
    return sum(L_Ec(p, b) * L_GS(a, b) for b in range(L_n))
@table(L_M, L_M)
def L_S(p: Nat, q: Nat) -> Real:
    return sum(L_Ec(p, a) * L_ZE(a, q) for a in range(L_n))
L_h = L_dim(6)
def L_mi(a: Nat) -> Nat: ...
def L_mk(k: Nat) -> Nat: ...
def L_cf(a: Nat, b: Nat) -> Nat:
    return 0 if max(a, b) < L_n and L_mi(a) + L_mi(b) < a + b else 1
assert (all(L_mi(L_mi(a)) == a and L_cl(L_mi(a)) == L_cl(a) and all(L_gx(L_mi(a), k) == SG(k) * L_gx(a, k) for k in range(3)) for a in range(L_n)) and all(all(CC(7 * 0 + MA(A), i) == CC(7 * 0 + A, i) for i in range(5)) and all(dSN(7 * 0 + MA(A), j) == dSN(7 * 0 + A, j) and all(dSA(7 * 0 + MA(A), j, t) == dSA(7 * 0 + A, j, t) and dSC(7 * 0 + MA(A), j, t) == dSC(7 * 0 + A, j, t) for t in range(dSN(7 * 0 + A, j))) for j in range(16)) for A in range(7)) and all(L_mk(pk(a, b)) == pk(L_mi(a), L_mi(b)) and L_mi(a) < L_ne for a in range(L_ne) for b in range(L_ne))) and 0 < L_ne and L_ne <= L_n and L_M <= L_m and L_M <= L_ne and all(pk(a, b) < 2 * L_h and UA(pk(a, b)) == max(a, b) and UB(pk(a, b)) == min(a, b) for a in range(L_ne) for b in range(L_ne))
assert psd(L_M, lambda p, q: (1 if p == q else real(0)) - L_S(p, q))
# The Gaussian cover.
def L_dcw(b: Nat) -> Real: ...
def L_cw(b: Nat) -> Real:
    return abs(L_dcw(b)) + 1e-30
def L_gn(k: Nat) -> Nat: ...
def L_xg(k: Nat, i: Nat) -> Real: ...
L_gm = L_dim(7)
assert all(L_xg(k, i) < L_xg(k, i + 1) for k in range(3) for i in range(L_gn(k) + 1))
assert all(all(L_xg(k, 0) <= L_gx(L_n + b, k) and L_gx(L_n + b, k) <= L_xg(k, L_gn(k) + 1) for b in range(L_nc)) and all(L_xg(k, 0) <= NX(A, k) and NX(A, k) <= L_xg(k, L_gn(k) + 1) for A in range(7)) for k in range(3))
@table(3, L_gm, L_nc)
def L_EL(k: Nat, i: Nat, b: Nat) -> Real:
    return 0 if i == 0 or L_gn(k) < i else envl(L_ga(L_n + b), L_gx(L_n + b, k), L_xg(k, i - 1), L_xg(k, i), L_xg(k, i + 1))
@table(3, L_gm, L_nc)
def L_EU(k: Nat, i: Nat, b: Nat) -> Real:
    return envu(L_ga(L_n + b), L_gx(L_n + b, k), L_xg(k, i - 1), L_xg(k, i), L_xg(k, i + 1))
@table(3, L_gm, 7, 2, NT)
def L_EN(k: Nat, i: Nat, A: Nat, j: Nat, t: Nat) -> Real:
    return envu(SA(7 * 0 + A, 5 + j, t), NX(A, k), L_xg(k, i - 1), L_xg(k, i), L_xg(k, i + 1))
def L_cn(j: Nat, x: Nat, y: Nat, z: Nat) -> Real:
    return sum(SC(7 * 0 + A, 5 + j, t) * L_EN(0, x, A, j, t) * L_EN(1, y, A, j, t) * L_EN(2, z, A, j, t) for A in range(7) for t in range(SN(7 * 0 + A, 5 + j)))
def L_CL(x: Nat, y: Nat, b: Nat) -> Real:
    return L_cw(b) * L_EL(0, x, b) * L_EL(1, y, b)
def L_CU(x: Nat, y: Nat, b: Nat) -> Real:
    return L_cw(b) / (2 * L_ga(L_n + b)) * L_EU(0, x, b) * L_EU(1, y, b)
# The same products in fixed point, rounded outwards.
def L_fl(d: Nat, k: Nat, x: Real) -> Nat:
    return k if d == 0 else L_fl(d - 1, k + 2 ** (d - 1) if k + 2 ** (d - 1) < x else k, x)
def L_rd(x: Real) -> Nat:
    return 0 if x < 0.000000071 else L_fl(36, 0, 16777216 * x - 0.0123)
def L_dn(a: Nat, b: Nat) -> Nat:
    return a * b // 16777216
def L_up(a: Nat, b: Nat) -> Nat:
    return a * b // 16777216 + 1
@table(3, L_gm, L_nc)
def L_Lq(k: Nat, i: Nat, b: Nat) -> Nat:
    return L_rd(L_EL(k, i, b))
@table(3, L_gm, L_nc)
def L_Uq(k: Nat, i: Nat, b: Nat) -> Nat:
    return L_rd(L_EU(k, i, b)) + 2
@table(3, L_gm, 7, 2, NT)
def L_Nq(k: Nat, i: Nat, A: Nat, j: Nat, t: Nat) -> Nat:
    return L_rd(L_EN(k, i, A, j, t)) + 2
@table(L_nc)
def L_Lw(b: Nat) -> Nat:
    return L_rd(L_cw(b))
@table(L_nc)
def L_Uw(b: Nat) -> Nat:
    return L_rd(L_cw(b) / (2 * L_ga(L_n + b))) + 2
@table(7, 2, NT)
def L_Nw(A: Nat, j: Nat, t: Nat) -> Nat:
    return L_rd(SC(7 * 0 + A, 5 + j, t)) + 2
@table(L_gn(0) + 2, L_gn(1) + 2, L_nc)
def L_Lp(x: Nat, y: Nat, b: Nat) -> Nat:
    return L_dn(L_dn(L_Lw(b), L_Lq(0, x, b)), L_Lq(1, y, b))
@table(L_gn(0) + 2, L_gn(1) + 2, L_nc)
def L_Up(x: Nat, y: Nat, b: Nat) -> Nat:
    return L_dn(L_up(L_Uw(b), L_Uq(0, x, b)), L_Uq(1, y, b))
def L_cq(j: Nat, x: Nat, y: Nat, z: Nat) -> Nat:
    return sum(L_up(L_up(L_Nw(A, j, t), L_Nq(0, x, A, j, t)), L_Nq(1, y, A, j, t)) * L_Nq(2, z, A, j, t) for A in range(7) for t in range(SN(7 * 0 + A, 5 + j)))
@table(L_gn(0) + 2, L_gn(1) + 2, L_dim(1))
def L_Lb(x: Nat, y: Nat, g: Nat) -> Nat:
    return sum(L_Lp(x, y, g * 8 + t) for t in range(8))
@table(L_gn(0) + 2, L_gn(1) + 2, L_dim(1))
def L_Ub(x: Nat, y: Nat, g: Nat) -> Nat:
    return sum(L_Up(x, y, g * 8 + t) for t in range(8))
@table(L_gm, L_dim(1))
def L_Lz(z: Nat, g: Nat) -> Nat:
    return sum(L_Lq(2, z, g * 8 + t) for t in range(8))
@table(L_gm, L_nc)
def L_Ur(z: Nat, b: Nat) -> Nat:
    return L_Uq(2, z, b) - 2
@table(L_gm, L_dim(1))
def L_Uz(z: Nat, g: Nat) -> Nat:
    return sum(L_Ur(z, g * 8 + t) for t in range(8))
@table(L_gm)
def L_Ut(z: Nat) -> Nat:
    return sum(L_Uq(2, z, b) for b in range(L_nc))
@table(L_gn(0) + 2, L_gn(1) + 2)
def L_Uv(x: Nat, y: Nat) -> Nat:
    return sum(L_Up(x, y, b) * 2 for b in range(L_nc))
def L_Ls(x: Nat, y: Nat, z: Nat) -> Nat:
    return sum(0 if L_Lb(x, y, g) == 0 or L_Lz(z, g) == 0 else sum(L_Lp(x, y, g * 8 + t) * L_Lq(2, z, g * 8 + t) for t in range(8)) for g in range(L_dim(1)))
def L_Us(x: Nat, y: Nat, z: Nat) -> Nat:
    return sum(0 if L_Ub(x, y, g) == 0 or L_Uz(z, g) == 0 else sum(L_Up(x, y, g * 8 + t) * L_Ur(z, g * 8 + t) for t in range(8)) for g in range(L_dim(1))) + L_Uv(x, y) + L_Ut(z)
assert all(all(L_Lq(k, i, b) <= 16777216 * L_EL(k, i, b) and 16777216 * L_EU(k, i, b) <= L_Uq(k, i, b) for b in range(L_nc)) and all(16777216 * L_EN(k, i, A, j, t) <= L_Nq(k, i, A, j, t) for A in range(7) for j in range(2) for t in range(SN(7 * 0 + A, 5 + j))) for k in range(3) for i in range(L_gn(k) + 2)) and all(L_Lw(b) <= 16777216 * L_cw(b) and 16777216 * (L_cw(b) / (2 * L_ga(L_n + b))) <= L_Uw(b) for b in range(L_nc)) and all(16777216 * SC(7 * 0 + A, 5 + j, t) <= L_Nw(A, j, t) for A in range(7) for j in range(2) for t in range(SN(7 * 0 + A, 5 + j))) and all(L_cq(0, x, y, z) <= 281474976710656 * L_par(1) + L_Ls(x, y, z) and real(L_cq(1, x, y, z)) + L_Us(x, y, z) <= 281474976710656 * L_par(2) for x in range(L_gn(0) + 2) for y in range(L_gn(1) + 2) for z in range(L_gn(2) + 2))
# Positivity on the complement of the functionals.
def L_xn(a: Nat) -> Nat: ...
def L_dxa(a: Nat, t: Nat) -> Real: ...
def L_xc(a: Nat, t: Nat) -> Real: ...
@table(L_n + L_nc, L_dim(8))
def L_xa(a: Nat, t: Nat) -> Real:
    return abs(L_dxa(a, t)) + 1e-30
L_k1 = -L_par(3)
L_k2 = L_par(3) * L_par(3) / L_par(4)
def L_oc(a: Real, b: Real, d: Real, x: Real, y: Real) -> Real:
    p = a + b
    m = a * b / p
    return gv(p) * exp(-(m * d)) * (x * lp1(m, d) + y * lp2(m, d))
def L_R1(a: Nat, b: Nat, d: Real) -> Real:
    return sum(L_xc(a, t) * sum(L_xc(b, u) * L_oc(L_xa(a, t), L_xa(b, u), d, L_k1, L_k2) for u in range(L_xn(b))) for t in range(L_xn(a))) + (L_par(3) * (sum(L_xc(a, t) * ovl(L_xa(a, t), L_ga(b), d) for t in range(L_xn(a))) + sum(L_xc(b, t) * ovl(L_xa(b, t), L_ga(a), d) for t in range(L_xn(b)))) + ov(L_ga(a), L_ga(b), d)) / L_par(4)
def L_Rf(a: Nat, b: Nat) -> Real:
    return L_R1(a, b, L_dd(a, b))
@table(L_n + L_nc, L_n + L_nc)
def L_Rt(a: Nat, b: Nat) -> Real:
    return L_Rf(a, b) if b <= a else 0
@table(L_n + L_nc, L_n + L_nc)
def L_R(a: Nat, b: Nat) -> Real:
    return L_Rt(max(a, b), min(a, b))
def L_Y(b: Nat, p: Nat) -> Real: ...
@table(L_n + L_nc, L_m)
def L_RE(a: Nat, p: Nat) -> Real:
    return sum(L_Ec(p, c) * L_R(a, c) for c in range(L_n))
@table(L_nc, L_n + L_nc)
def L_RC(b: Nat, a: Nat) -> Real:
    return L_R(a, L_n + b) + sum(L_Y(b, p) * L_RE(a, p) for p in range(L_m))
@table(L_nc, L_m)
def L_RF(b: Nat, p: Nat) -> Real:
    return sum(L_Ec(p, a) * L_RC(b, a) for a in range(L_n))
assert psd(L_nc, lambda a, b: (gv(L_ga(L_n + a)) / L_cw(a) if a == b else 0) - (L_RC(b, L_n + a) + sum(L_Y(a, p) * L_RF(b, p) for p in range(L_m))))
assert 0 < L_par(3) and 0 < L_par(4) and 0 < L_par(5) and 0 < L_par(6) and L_par(1) + L_par(4) + L_par(5) + L_par(6) + sum(CC(7 * 0 + A, 2) for A in range(7)) <= L_par(0) and L_par(2) + L_par(3) + sum(CC(7 * 0 + A, 3) for A in range(7)) <= KAP(0)
# The sum of squares.
def L_dOP(s: Nat, p: Nat, q: Nat) -> Real: ...
def L_sx(s: Nat, k: Nat) -> Real: ...
def L_sk(s: Nat) -> Nat: ...
@table(3 + L_ns, L_M, L_M)
def L_OP(s: Nat, p: Nat, q: Nat) -> Real:
    return L_dOP(s, p, q) + L_dOP(s, q, p) if s < 3 else L_dOP(s, p, q) - L_dOP(s, q, p)
@table(L_ns, L_ns)
def L_KS(s: Nat, t: Nat) -> Real:
    return wg(0, L_sk(s) % 4) * ov(2 * wb(0, L_sk(s) % 4), 2 * wb(0, L_sk(t) % 4), n3(L_sx(s, 0) - L_sx(t, 0), L_sx(s, 1) - L_sx(t, 1), L_sx(s, 2) - L_sx(t, 2))) if L_sk(s) % 4 == L_sk(t) % 4 else 0
@table(L_M, L_M, L_ns)
def L_OQ(p: Nat, q: Nat, s: Nat) -> Real:
    return sum(L_KS(s, t) * L_OP(3 + t, p, q) for t in range(L_ns))
def L_sy(p: Nat) -> Nat: ...
def L_lb(p: Nat, q: Nat) -> Nat:
    return (L_sy(p) + L_sy(q)) % 2
def L_AG(p: Nat, q: Nat, l: Nat) -> Real: ...
def L_A0(l: Nat) -> Real: ...
def L_AT(p: Nat, q: Nat, l: Nat) -> Real: ...
def L_dAQ(p: Nat, q: Nat, l: Nat) -> Real: ...
def L_AN(p: Nat, l: Nat) -> Real: ...
@table(L_M, L_M, L_dim(11))
def L_AQ(p: Nat, q: Nat, l: Nat) -> Real:
    return L_dAQ(p, q, l) + L_dAQ(q, p, l)
@table(L_M, L_M, L_M, L_M)
def L_WG(p: Nat, q: Nat, r: Nat, s: Nat) -> Real:
    return (sum(L_AG(p, q, l) * L_AG(r, s, l) for l in range(L_dim(9))) if L_lb(p, q) == L_lb(r, s) else 0) + (LAM(0) * sum(L_OP(l, p, q) * L_OP(l, r, s) for l in range(3)) + sum(L_OP(3 + l, p, q) * L_OQ(r, s, l) for l in range(L_ns))) / 2
@table(L_M, L_M, L_M, L_M)
def L_WT(p: Nat, q: Nat, r: Nat, s: Nat) -> Real:
    return sum(L_AT(p, q, l) * L_AT(r, s, l) for l in range(L_dim(10))) if L_lb(p, q) == L_lb(r, s) else 0
def L_WQ(p: Nat, q: Nat, r: Nat, s: Nat) -> Real:
    return sum(L_AQ(p, q, l) * L_AQ(r, s, l) for l in range(L_dim(11)))
@table(L_M, L_M)
def L_WN(p: Nat, r: Nat) -> Real:
    return sum(L_AN(p, l) * L_AN(r, l) for l in range(L_M))
@table(L_M, L_M)
def L_SQ(q: Nat, s: Nat) -> Real:
    return sum(L_S(p, r) * L_WQ(p, q, r, s) for p in range(L_M) for r in range(L_M))
@table(L_M, L_M)
def L_B(q: Nat, s: Nat) -> Real:
    return sum(L_S(p, r) * (L_WG(p, q, r, s) + 3 * L_WT(p, q, r, s)) for p in range(L_M) for r in range(L_M)) - 2 * L_SQ(q, s) + 9 * L_WN(q, s) + 2 * (sum(L_A0(l) * L_AG(q, s, l) for l in range(L_dim(9))) if L_lb(q, s) == 0 else 0)
L_cs = sum(L_A0(l) ** 2 for l in range(L_dim(9))) + 2 * sum(L_SQ(q, s) * L_S(q, s) for q in range(L_M) for s in range(L_M))
L_E = show(-(L_cs + 10 * L_par(0) + 5 * sum(wd(0, k) for k in range(4)) + SD(0) / 2 + 45 * CC(14 + 0, 1)))
# The one-body inequality.
def L_X(i: Nat, a: Nat) -> Real: ...
def L_Ft(q: Nat, a: Nat) -> Real: ...
def L_Lm(i: Nat, p: Nat) -> Real: ...
@table(L_m, L_m)
def L_Z(i: Nat, p: Nat) -> Real:
    return sum(L_X(i, a) * L_ZE(a, p) for a in range(L_nw))
assert psd(L_m, lambda p, q: L_Z(p, q) - (1 / 2 if p == q else 0))
@table(L_n, L_n, 7)
def L_pd(a: Nat, b: Nat, A: Nat) -> Real:
    return n3(L_px(a, b, 0) - NX(A, 0), L_px(a, b, 1) - NX(A, 1), L_px(a, b, 2) - NX(A, 2))
def L_tv(a: Nat, b: Nat, A: Nat, q: Real) -> Real:
    return L_pk(a, b) * ov(L_pa(a, b), q, L_pd(a, b, A))
def L_tp(a: Nat, b: Nat, A: Nat, k: Nat, q: Real) -> Real:
    return md(L_pa(a, b), q, L_px(a, b, k), NX(A, k))
def L_t1(a: Nat, b: Nat, c: Nat, A: Nat, q: Real) -> Real:
    x0 = L_tp(a, b, A, 0, q)
    x1 = L_tp(a, b, A, 1, q)
    x2 = L_tp(a, b, A, 2, q)
    return kin1(1 / (2 * (L_pa(a, b) + q)), x0 - L_gx(a, 0), x1 - L_gx(a, 1), x2 - L_gx(a, 2), x0 - L_gx(c, 0), x1 - L_gx(c, 1), x2 - L_gx(c, 2))
def L_t2(a: Nat, b: Nat, A: Nat, q: Real) -> Real:
    x0 = L_tp(a, b, A, 0, q)
    x1 = L_tp(a, b, A, 1, q)
    x2 = L_tp(a, b, A, 2, q)
    return kin2(1 / (2 * (L_pa(a, b) + q)), x0 - L_gx(a, 0), x1 - L_gx(a, 1), x2 - L_gx(a, 2), x0 - L_gx(b, 0), x1 - L_gx(b, 1), x2 - L_gx(b, 2), x0 - NX(A, 0), x1 - NX(A, 1), x2 - NX(A, 2))
def L_pot(a: Nat, b: Nat, A: Nat, j: Nat) -> Real:
    return sum(SC(7 * 0 + A, j, t) * L_tv(a, b, A, SA(7 * 0 + A, j, t)) for t in range(SN(7 * 0 + A, j)))
def L_HA(a: Nat, b: Nat, A: Nat) -> Real:
    return L_pot(a, b, A, 0) + L_pot(a, b, A, 1) - CC(7 * 0 + A, 0) * L_GS(a, b) + CC(7 * 0 + A, 1) * ovl(L_ga(a), L_ga(b), L_dd(a, b)) + sum(SC(7 * 0 + A, 2, t) * (4 * L_ga(a) * L_ga(b) * (L_tv(a, b, A, SA(7 * 0 + A, 2, t)) * L_t1(a, b, b, A, SA(7 * 0 + A, 2, t)))) for t in range(SN(7 * 0 + A, 2))) + sum(SC(7 * 0 + A, 3, t) * (4 * L_ga(a) * L_ga(b) * (L_tv(a, b, A, SA(7 * 0 + A, 3, t)) * L_t2(a, b, A, SA(7 * 0 + A, 3, t)))) for t in range(SN(7 * 0 + A, 3)))
def L_t3(a: Nat, b: Nat, A: Nat, q: Real) -> Real:
    return kin1(1 / (2 * (L_pa(a, b) + q)), L_tp(a, b, A, 0, q) - L_gx(b, 0), L_tp(a, b, A, 1, q) - L_gx(b, 1), L_tp(a, b, A, 2, q) - L_gx(b, 2), L_tp(a, b, A, 0, q) - NX(A, 0), L_tp(a, b, A, 1, q) - NX(A, 1), L_tp(a, b, A, 2, q) - NX(A, 2))
def L_JMf(a: Nat, b: Nat) -> Real:
    return sum(4 * L_ga(a) * L_ga(b) * (sum(SC(7 * 0 + A, 13, t) * (L_tv(a, b, A, SA(7 * 0 + A, 13, t)) * L_t1(a, b, b, A, SA(7 * 0 + A, 13, t))) for t in range(SN(7 * 0 + A, 13))) + sum(SC(7 * 0 + A, 14, t) * (L_tv(a, b, A, SA(7 * 0 + A, 14, t)) * L_t2(a, b, A, SA(7 * 0 + A, 14, t))) for t in range(SN(7 * 0 + A, 14)))) - 2 * L_ga(b) * sum(SC(7 * 0 + A, 15, t) * (L_tv(a, b, A, SA(7 * 0 + A, 15, t)) * L_t3(a, b, A, SA(7 * 0 + A, 15, t))) for t in range(SN(7 * 0 + A, 15))) for A in range(7))
@table(L_nw, L_n)
def L_JMs(a: Nat, b: Nat) -> Real:
    return 0 if L_cf(a, b) == 0 else L_JMf(a, b)
@table(L_nw, L_n)
def L_JM(a: Nat, b: Nat) -> Real:
    return L_JMs(L_mi(a), L_mi(b)) if L_cf(a, b) == 0 else L_JMs(a, b)
assert all(0 <= NZ(A) + CC(7 * 0 + A, 4) for A in range(7)) and L_nw <= L_n
def L_Hf(a: Nat, b: Nat) -> Real:
    return L_par(0) * L_GS(a, b) - KAP(0) * ovl(L_ga(a), L_ga(b), L_dd(a, b)) + sum(L_HA(a, b, A) - (NZ(A) + CC(7 * 0 + A, 4)) * (L_GS(a, b) * cou(L_pa(a, b), L_pd(a, b, A))) for A in range(7))
@table(L_nw, L_nw)
def L_Ht(a: Nat, b: Nat) -> Real:
    return (0 if L_cf(a, b) == 0 else L_Hf(a, b)) if b <= a else 0
def L_Hs(a: Nat, b: Nat) -> Real:
    return L_Ht(max(a, b), min(a, b))
@table(L_nw, L_nw)
def L_H(a: Nat, b: Nat) -> Real:
    return L_Hs(L_mi(a), L_mi(b)) if L_cf(a, b) == 0 else L_Hs(a, b)
@table(7, 7, NT, NT)
def L_wc(A: Nat, B: Nat, t: Nat, u: Nat) -> Real:
    return SC(7 * 0 + A, 4, t) * SC(7 * 0 + B, 4, u) * exp(-(rm(SA(7 * 0 + A, 4, t), SA(7 * 0 + B, 4, u)) * ND(A, B)))
@table(7, 7, NT, NT)
def L_wa(A: Nat, B: Nat, t: Nat, u: Nat) -> Real:
    return SA(7 * 0 + A, 4, t) + SA(7 * 0 + B, 4, u)
@table(7, 7, NT, NT, 3)
def L_wx(A: Nat, B: Nat, t: Nat, u: Nat, k: Nat) -> Real:
    return md(SA(7 * 0 + A, 4, t), SA(7 * 0 + B, 4, u), NX(A, k), NX(B, k))
def L_w2(a: Nat, b: Nat, A: Nat, B: Nat) -> Real:
    return L_pk(a, b) * sum(L_wc(A, B, t, u) * ov(L_pa(a, b), L_wa(A, B, t, u), n3(L_px(a, b, 0) - L_wx(A, B, t, u, 0), L_px(a, b, 1) - L_wx(A, B, t, u, 1), L_px(a, b, 2) - L_wx(A, B, t, u, 2))) for t in range(SN(7 * 0 + A, 4)) for u in range(SN(7 * 0 + B, 4)))
# Faster forms of the same integrals, which share the work between equal exponents.
L_nx = L_dim(15)
L_nv = L_dim(16)
@table(L_nx, L_nx, 7, SN(7 * 0 + 4, 4))
def L_tg(c: Nat, d: Nat, A: Nat, t: Nat) -> Real:
    return SC(7 * 0 + A, 4, t) * gv(L_ex(c) + L_ex(d) + SA(7 * 0 + A, 4, t))
@table(L_nx, L_nx, 7, SN(7 * 0 + 4, 4))
def L_tr(c: Nat, d: Nat, A: Nat, t: Nat) -> Real:
    return -rm(L_ex(c) + L_ex(d), SA(7 * 0 + A, 4, t))
@table(L_nx, L_nx, 7, SN(7 * 0 + 4, 4))
def L_ts(c: Nat, d: Nat, A: Nat, t: Nat) -> Real:
    return 1 / (L_ex(c) + L_ex(d) + SA(7 * 0 + A, 4, t))
def L_te(a: Nat, b: Nat, A: Nat, t: Nat) -> Real:
    return L_tg(L_cl(a), L_cl(b), A, t) * exp(L_tr(L_cl(a), L_cl(b), A, t) * L_pd(a, b, A))
def L_tq(a: Nat, b: Nat, A: Nat, x: Real, y: Real, z: Real) -> Real:
    return sum(L_te(a, b, A, t) * (x + L_ts(L_cl(a), L_cl(b), A, t) * (y + L_ts(L_cl(a), L_cl(b), A, t) * z)) for t in range(SN(7 * 0 + A, 4)))
def L_tu(a: Nat, b: Nat, A: Nat, c: Real, p: Real, x: Real, y: Real, z: Real) -> Real:
    return L_tq(a, b, A, c * n3(x, y, z) - 6 * L_ga(a), c * (1.5 + 2 * p * dot3(x, y, z, L_px(a, b, 0) - NX(A, 0), L_px(a, b, 1) - NX(A, 1), L_px(a, b, 2) - NX(A, 2))), c * p * p * L_pd(a, b, A))
def L_LWq(a: Nat, b: Nat) -> Real:
    return sum(L_pk(a, b) * L_tu(a, b, A, 4 * L_ga(a) * L_ga(a), L_pa(a, b), NX(A, 0) - L_gx(a, 0), NX(A, 1) - L_gx(a, 1), NX(A, 2) - L_gx(a, 2)) for A in range(7))
def L_LGq(a: Nat, b: Nat) -> Real:
    return sum(L_pk(a, b) * sum(L_te(a, b, A, t) for t in range(SN(7 * 0 + A, 4))) for A in range(7)) - KAP(0) * ovl(L_ga(a), L_ga(b), L_dd(a, b))
@table(L_nv, L_nv, 7, 7, L_dim(17), L_dim(17))
def L_wg(c: Nat, d: Nat, A: Nat, B: Nat, t: Nat, u: Nat) -> Real:
    return gv(L_ex(c) + L_ex(d) + L_wa(A, B, t, u)) if B <= A else 0
@table(L_nv, L_nv, 7, 7, L_dim(17), L_dim(17))
def L_wr(c: Nat, d: Nat, A: Nat, B: Nat, t: Nat, u: Nat) -> Real:
    return rm(L_ex(c) + L_ex(d), L_wa(A, B, t, u)) if B <= A else 0
def L_wo(a: Nat, b: Nat, A: Nat, B: Nat, t: Nat, u: Nat, d: Real) -> Real:
    return L_wg(L_cl(a), L_cl(b), A, B, t, u) * exp(-(L_wr(L_cl(a), L_cl(b), A, B, t, u) * d)) if B <= A and max(t, u) < L_dim(17) else ov(L_pa(a, b), L_wa(A, B, t, u), d)
def L_w3(a: Nat, b: Nat, A: Nat, B: Nat) -> Real:
    return L_pk(a, b) * sum(L_wc(A, B, t, u) * L_wo(a, b, A, B, t, u, n3(L_px(a, b, 0) - L_wx(A, B, t, u, 0), L_px(a, b, 1) - L_wx(A, B, t, u, 1), L_px(a, b, 2) - L_wx(A, B, t, u, 2))) for t in range(SN(7 * 0 + A, 4)) for u in range(SN(7 * 0 + B, 4)))
def L_LWf(a: Nat, b: Nat) -> Real:
    return sum(SC(7 * 0 + A, 4, t) * (L_tv(a, b, A, SA(7 * 0 + A, 4, t)) * (4 * L_ga(a) * L_ga(a) * L_t1(a, b, a, A, SA(7 * 0 + A, 4, t)) - 6 * L_ga(a))) for A in range(7) for t in range(SN(7 * 0 + A, 4)))
@table(L_n, L_nw)
def L_LWs(a: Nat, b: Nat) -> Real:
    return 0 if L_cf(a, b) == 0 else L_LWq(a, b)
@table(L_n, L_nw)
def L_LW(a: Nat, b: Nat) -> Real:
    return L_LWs(L_mi(a), L_mi(b)) if L_cf(a, b) == 0 else L_LWs(a, b)
def L_LLq(a: Nat, b: Nat) -> Real:
    return ovc(L_ga(a), L_ga(b), L_dd(a, b), 0, KAP(0) * KAP(0)) - KAP(0) * (L_LW(a, b) + L_LW(b, a)) + sum(L_w3(a, b, A, A) + 2 * sum(L_w3(a, b, A, B) for B in range(A)) for A in range(7))
def L_LLf(a: Nat, b: Nat) -> Real:
    return ovc(L_ga(a), L_ga(b), L_dd(a, b), 0, KAP(0) * KAP(0)) - KAP(0) * (L_LW(a, b) + L_LW(b, a)) + sum(L_w2(a, b, A, A) + 2 * sum(L_w2(a, b, A, B) for B in range(A)) for A in range(7))
@table(L_nw, L_nw)
def L_LLt(a: Nat, b: Nat) -> Real:
    return (0 if L_cf(a, b) == 0 else L_LLq(a, b)) if b <= a else 0
def L_LLs(a: Nat, b: Nat) -> Real:
    return L_LLt(max(a, b), min(a, b))
@table(L_nw, L_nw)
def L_LL(a: Nat, b: Nat) -> Real:
    return L_LLs(L_mi(a), L_mi(b)) if L_cf(a, b) == 0 else L_LLs(a, b)
def L_LGf(a: Nat, b: Nat) -> Real:
    return sum(L_pot(a, b, A, 4) for A in range(7)) - KAP(0) * ovl(L_ga(a), L_ga(b), L_dd(a, b))
@table(L_nw, L_n)
def L_LGs(a: Nat, b: Nat) -> Real:
    return 0 if L_cf(a, b) == 0 else L_LGq(a, b)
@table(L_nw, L_n)
def L_LG(a: Nat, b: Nat) -> Real:
    return L_LGs(L_mi(a), L_mi(b)) if L_cf(a, b) == 0 else L_LGs(a, b)
@table(3 + L_ns, L_ne)
def L_ha(s: Nat, a: Nat) -> Real:
    return L_ga(a) if s < 3 else wb(0, L_sk(s - 3) % 4) + L_ga(a)
@table(3 + L_ns, L_ne, 3)
def L_hx(s: Nat, a: Nat, k: Nat) -> Real:
    return L_gx(a, k) if s < 3 else md(wb(0, L_sk(s - 3) % 4), L_ga(a), L_sx(s - 3, k), L_gx(a, k))
@table(3 + L_ns, L_ne)
def L_hc(s: Nat, a: Nat) -> Real:
    return 0 if s < 3 else -wd(0, L_sk(s - 3) % 4) / 2 * exp(-(rm(wb(0, L_sk(s - 3) % 4), L_ga(a)) * n3(L_sx(s - 3, 0) - L_gx(a, 0), L_sx(s - 3, 1) - L_gx(a, 1), L_sx(s - 3, 2) - L_gx(a, 2))))
@table(3 + L_ns, L_ne, 3)
def L_hv(s: Nat, a: Nat, k: Nat) -> Real:
    return -(LAM(0) * L_ga(a)) if s == k else 0
@table(3 + L_ns, L_ne, 3 + L_ns, L_ne)
def L_HH(s: Nat, a: Nat, t: Nat, b: Nat) -> Real:
    return lov(L_ha(s, a), L_ha(t, b), L_hx(s, a, 0) - L_hx(t, b, 0), L_hx(s, a, 1) - L_hx(t, b, 1), L_hx(s, a, 2) - L_hx(t, b, 2), L_hc(s, a), L_hv(s, a, 0), L_hv(s, a, 1), L_hv(s, a, 2), L_hc(t, b), L_hv(t, b, 0), L_hv(t, b, 1), L_hv(t, b, 2))
@table(L_n, 3 + L_ns, L_ne)
def L_HF(b: Nat, s: Nat, a: Nat) -> Real:
    return lov(L_ha(s, a), L_ga(b), L_hx(s, a, 0) - L_gx(b, 0), L_hx(s, a, 1) - L_gx(b, 1), L_hx(s, a, 2) - L_gx(b, 2), L_hc(s, a), L_hv(s, a, 0), L_hv(s, a, 1), L_hv(s, a, 2), 1, 0, 0, 0)
@table(L_M, 3 + L_ns, L_ne)
def L_FS(q: Nat, s: Nat, a: Nat) -> Real:
    return sum(L_OP(s, p, q) * L_Ep(p, a) for p in range(L_M))
@table(L_M, 3 + L_ns, L_ne)
def L_HS(r: Nat, s: Nat, a: Nat) -> Real:
    return sum(L_FS(r, t, b) * L_HH(s, a, t, b) for t in range(3 + L_ns) for b in range(L_ne))
@table(L_M, L_n)
def L_SF(q: Nat, b: Nat) -> Real:
    return sum(L_FS(q, s, a) * L_HF(b, s, a) for s in range(3 + L_ns) for a in range(L_ne))
@table(L_M, L_n)
def L_RG(r: Nat, a: Nat) -> Real:
    return L_SF(r, a) - sum(L_Ft(r, b) * L_GS(b, a) for b in range(L_n))
@table(L_M, L_M)
def L_N2(q: Nat, r: Nat) -> Real:
    return sum(L_FS(q, s, a) * L_HS(r, s, a) for s in range(3 + L_ns) for a in range(L_ne)) - sum(L_Ft(r, b) * L_SF(q, b) for b in range(L_n)) - sum(L_Ft(q, a) * L_RG(r, a) for a in range(L_n))
@table(L_m, L_n)
def L_FC(i: Nat, a: Nat) -> Real:
    return (L_par(0) * L_X(i, a) if a < L_nw else 0) + sum(L_Z(i, q) * L_Ft(q, a) for q in range(L_M)) - sum(L_Lm(i, p) * L_Ec(p, a) for p in range(L_m))
@table(L_m, L_nw)
def L_T0(j: Nat, a: Nat) -> Real:
    return sum(L_X(j, b) * L_H(a, b) for b in range(L_nw))
def L_Xi(i: Nat, a: Nat) -> Real: ...
@table(L_m, L_n)
def L_XL(i: Nat, a: Nat) -> Real:
    return -sum(CC(7 * 0 + A, 5) for A in range(7)) * L_Xi(i, a)
@table(L_n, L_n)
def L_DG(a: Nat, b: Nat) -> Real:
    return ovl(L_ga(a), L_ga(b), L_dd(a, b))
@table(L_n, L_n)
def L_DD(a: Nat, b: Nat) -> Real:
    return ovc(L_ga(a), L_ga(b), L_dd(a, b), 0, 1)
@table(L_n, L_nw)
def L_DL(a: Nat, b: Nat) -> Real:
    return L_LW(a, b) - KAP(0) * L_DD(a, b)
@table(L_m, L_n)
def L_T4(j: Nat, a: Nat) -> Real:
    return sum(L_X(j, b) * L_DL(a, b) for b in range(L_nw)) + sum(L_FC(j, b) * L_DG(a, b) + L_XL(j, b) * L_DD(a, b) for b in range(L_n))
@table(L_m, L_nw)
def L_T5(j: Nat, a: Nat) -> Real:
    return sum(L_Xi(j, b) * L_JM(a, b) for b in range(L_n))
@table(L_m, L_n)
def L_T6(j: Nat, a: Nat) -> Real:
    return sum(L_Xi(j, b) * L_DG(a, b) for b in range(L_n))
def L_T7(i: Nat, j: Nat) -> Real:
    return 2 * sum(L_X(i, a) * L_T5(j, a) for a in range(L_nw)) + sum(CC(7 * 0 + A, 6) for A in range(7)) * sum(L_Xi(i, a) * L_T6(j, a) for a in range(L_n))
@table(L_m, L_nw)
def L_T1(j: Nat, a: Nat) -> Real:
    return sum(L_X(j, b) * L_LL(a, b) for b in range(L_nw)) + sum(L_FC(j, b) * L_LG(a, b) + L_XL(j, b) * L_DL(b, a) for b in range(L_n))
@table(L_m, L_n)
def L_T2(j: Nat, a: Nat) -> Real:
    return sum(L_X(j, b) * L_LG(b, a) for b in range(L_nw)) + sum(L_FC(j, b) * L_GS(a, b) + L_XL(j, b) * L_DG(b, a) for b in range(L_n))
@table(L_m, L_M)
def L_T3(i: Nat, q: Nat) -> Real:
    return 2 * sum(L_X(i, b) * L_SF(q, b) for b in range(L_nw)) - sum(L_Z(i, r) * (L_N2(r, q) / L_par(6) + L_B(r, q)) for r in range(L_M))
assert psd(L_m, lambda i, j: sum(L_X(i, a) * L_T0(j, a) for a in range(L_nw)) + L_T7(i, j) - (sum(L_X(i, a) * L_T1(j, a) for a in range(L_nw)) + sum(L_FC(i, a) * L_T2(j, a) + L_XL(i, a) * L_T4(j, a) for a in range(L_n))) / L_par(5) + sum(L_Z(j, q) * L_T3(i, q) for q in range(L_M)))
# The two-body inequality.
L_nu = L_dim(12)
@table(L_nu, L_nu, L_nu, L_nu, SN(14 + 0, 3))
def L_ut(a: Nat, b: Nat, c: Nat, d: Nat, t: Nat) -> Real:
    return rm(rm(L_ex(a) + L_ex(b), L_ex(c) + L_ex(d)), SA(14 + 0, 3, t))
@table(L_nu, L_nu, L_nu, L_nu, SN(14 + 0, 3))
def L_uc(a: Nat, b: Nat, c: Nat, d: Nat, t: Nat) -> Real:
    return SC(14 + 0, 3, t) * (gv(SA(14 + 0, 3, t)) / gv(L_ut(a, b, c, d, t)))
def L_u1(a: Nat, b: Nat, c: Nat, d: Nat, x: Real) -> Real:
    return CC(14 + 0, 0) + sum(L_uc(a, b, c, d, t) * exp(L_ut(a, b, c, d, t) * x) for t in range(SN(14 + 0, 3)))
def L_u2(a: Nat, b: Nat, c: Nat, d: Nat) -> Real:
    return L_GS(a, b) * L_GS(c, d) * L_u1(L_cl(a), L_cl(b), L_cl(c), L_cl(d), -n3(L_px(a, b, 0) - L_px(c, d, 0), L_px(a, b, 1) - L_px(c, d, 1), L_px(a, b, 2) - L_px(c, d, 2)))
def L_u3(k: Nat, l: Nat) -> Real:
    return 0 if L_mk(k) + L_mk(l) < k + l else L_u2(UA(k), UB(k), UA(l), UB(l))
def L_se(k: Nat, l: Nat) -> Nat:
    return L_mk(k) if L_mk(k) + L_mk(l) < k + l else k
def L_fa(k: Nat, l: Nat) -> Nat:
    return FI(L_h, L_se(k, l), L_se(l, k))
def L_fb(k: Nat, l: Nat) -> Nat:
    return FJ(L_h, L_se(k, l), L_se(l, k))
@table(L_h, 2 * L_h + 1)
def L_u4(i: Nat, j: Nat) -> Real:
    return L_u3(i, j) if j <= i else L_u3(2 * L_h - 1 - i, 2 * L_h - j)
L_mp = L_M * (L_M + 1) // 2
def L_u5(k: Nat, l: Nat, c: Real) -> Real:
    return c * L_u4(FI(L_h, k, l), FJ(L_h, k, l))
def L_u6(k: Nat, l: Nat, c: Real) -> Real:
    return L_u5(L_se(k, l), L_se(l, k), c)
def L_nd(a: Nat, s: Nat) -> Nat: ...
def L_v1f(k: Nat, a: Nat, s: Nat) -> Real:
    return sum(L_u6(k, pk(a, L_fi(s, t)), L_fc(s, t)) for t in range(L_fn(s)))
@table(2 * L_h, L_ne, L_M)
def L_v1t(k: Nat, a: Nat, s: Nat) -> Real:
    return 0 if L_nd(a, s) == 0 else L_v1f(k, a, s)
def L_v1(k: Nat, a: Nat, s: Nat) -> Real:
    return L_v1f(k, a, s) if L_nd(a, s) == 0 else L_v1t(k, a, s)
@table(2 * L_h, L_mp)
def L_v2(k: Nat, l: Nat) -> Real:
    return sum(L_fc(UA(l), t) * L_v1(k, L_fi(UA(l), t), UB(l)) for t in range(L_fn(UA(l))))
@table(L_mp, L_ne, L_M)
def L_v3(k: Nat, a: Nat, s: Nat) -> Real:
    return sum(L_fc(s, t) * L_v2(pk(a, L_fi(s, t)), k) for t in range(L_fn(s)))
@table(L_mp, L_mp)
def L_v4(k: Nat, l: Nat) -> Real:
    return sum(L_fc(UA(l), t) * L_v3(k, L_fi(UA(l), t), UB(l)) for t in range(L_fn(UA(l))))
@table(L_mp, L_M, L_M)
def L_v5(k: Nat, a: Nat, s: Nat) -> Real:
    return sum(L_Xo(s, t) * L_v4(pk(a, t), k) for t in range(L_M))
@table(L_mp, L_mp)
def L_v6(k: Nat, l: Nat) -> Real:
    return sum(L_Xo(UA(l), t) * L_v5(k, t, UB(l)) for t in range(L_M))
@table(L_mp, L_M, L_M)
def L_v7(k: Nat, a: Nat, s: Nat) -> Real:
    return sum(L_Xo(s, t) * L_v6(pk(a, t), k) for t in range(L_M))
@table(L_mp, L_mp)
def L_v8(k: Nat, l: Nat) -> Real:
    return sum(L_Xo(UA(l), t) * L_v7(k, t, UB(l)) for t in range(L_M))
@table(L_M, L_M, L_M, L_M)
def L_N0(p: Nat, q: Nat, r: Nat, s: Nat) -> Real:
    return L_WG(r, p, q, s) - L_WT(r, p, q, s) - 2 * L_WT(s, p, q, r) + L_WQ(p, q, r, s) - (L_WN(p, r) if q == s else 0)
def L_N1(p: Nat, q: Nat, r: Nat, s: Nat) -> Real:
    return (L_N0(p, q, r, s) + L_N0(q, p, s, r) + L_N0(r, s, p, q) + L_N0(s, r, q, p)) / 2
def L_N3(p: Nat, q: Nat, r: Nat, s: Nat) -> Real:
    return tal(r, s) * L_N1(p, q, r, s) + tbe(r, s) * L_N1(p, q, s, r)
def L_U3(p: Nat, q: Nat, r: Nat, s: Nat) -> Real:
    return tal(r, s) * L_v8(pk(p, r), pk(q, s)) + tbe(r, s) * L_v8(pk(p, s), pk(q, r))
L_MM = L_M * L_M
@table(L_MM, L_MM)
def L_N4(i: Nat, j: Nat) -> Real:
    return tal(i // L_M, i % L_M) * L_N3(i // L_M, i % L_M, j // L_M, j % L_M) + tbe(i // L_M, i % L_M) * L_N3(i % L_M, i // L_M, j // L_M, j % L_M)
def L_U4(i: Nat, j: Nat) -> Real:
    return tal(i // L_M, i % L_M) * L_U3(i // L_M, i % L_M, j // L_M, j % L_M) + tbe(i // L_M, i % L_M) * L_U3(i % L_M, i // L_M, j // L_M, j % L_M)
def L_bl(i: Nat) -> Nat: ...
def L_bp(i: Nat) -> Nat: ...
def L_bn(b: Nat) -> Nat: ...
def L_bi(b: Nat, t: Nat) -> Nat: ...
L_bm = L_dim(13)
assert all(L_bl(i) < 4 and L_bp(i) < L_bn(L_bl(i)) and L_bi(L_bl(i), L_bp(i)) == i for i in range(L_MM))
assert all(L_bi(b, t) < L_MM and L_bl(L_bi(b, t)) == b and L_bp(L_bi(b, t)) == t for b in range(4) for t in range(L_bn(b)))
def L_dXB(b: Nat, t: Nat, u: Nat) -> Real: ...
@table(4, L_bm, L_bm)
def L_XB(b: Nat, t: Nat, u: Nat) -> Real:
    return L_dXB(b, max(t, u), min(t, u))
@table(4, L_bm, L_bm)
def L_UB(b: Nat, t: Nat, u: Nat) -> Real:
    return 0 if t < u else L_U4(L_bi(b, t), L_bi(b, u)) + 0.00001 if t == u else 2 * L_U4(L_bi(b, t), L_bi(b, u))
@table(4, L_bm, L_bm)
def L_UX(b: Nat, t: Nat, u: Nat) -> Real:
    return sum(L_UB(b, u, v) * L_XB(b, t, v) for v in range(min(u + 1, L_bn(b))))
assert psd(L_MM, lambda i, j: (L_UB(L_bl(i), L_bp(i), L_bp(j)) if L_bl(i) == L_bl(j) else 0) - L_U4(i, j))
assert psd(L_MM, lambda i, j: (2 * L_XB(L_bl(i), L_bp(i), L_bp(j)) - sum(L_XB(L_bl(i), L_bp(i), u) * L_UX(L_bl(i), L_bp(j), u) for u in range(L_bn(L_bl(i)))) if L_bl(i) == L_bl(j) else 0) - L_N4(i, j))

# Instance 1: a lower bound on an energy.
def U_dim(i: Nat) -> Nat: ...
def U_par(i: Nat) -> Real: ...
U_n = U_dim(0)
U_nc = U_dim(1) * 8
U_m = U_dim(2)
U_M = U_dim(3)
U_ne = U_dim(4)
U_ns = U_dim(5)
U_nw = U_dim(14)
def U_dex(c: Nat) -> Real: ...
def U_cl(a: Nat) -> Nat: ...
def U_gx(a: Nat, k: Nat) -> Real: ...
def U_ex(c: Nat) -> Real:
    return abs(U_dex(c)) + 1e-30
@table(U_n + U_nc)
def U_ga(a: Nat) -> Real:
    return U_ex(U_cl(a))
def U_dd(a: Nat, b: Nat) -> Real:
    return n3(U_gx(a, 0) - U_gx(b, 0), U_gx(a, 1) - U_gx(b, 1), U_gx(a, 2) - U_gx(b, 2))
@table(U_n, U_n)
def U_pk(a: Nat, b: Nat) -> Real:
    return exp(-(rm(U_ga(a), U_ga(b)) * U_dd(a, b)))
@table(U_n, U_n)
def U_pa(a: Nat, b: Nat) -> Real:
    return U_ga(a) + U_ga(b)
@table(U_n, U_n, 3)
def U_px(a: Nat, b: Nat, k: Nat) -> Real:
    return md(U_ga(a), U_ga(b), U_gx(a, k), U_gx(b, k))
@table(U_n, U_n)
def U_GS(a: Nat, b: Nat) -> Real:
    return ov(U_ga(a), U_ga(b), U_dd(a, b))
def U_fn(q: Nat) -> Nat: ...
def U_dfi(q: Nat, t: Nat) -> Nat: ...
def U_fi(q: Nat, t: Nat) -> Nat:
    return min(U_dfi(q, t), U_ne - 1)
def U_fc(q: Nat, t: Nat) -> Real: ...
def U_Xo(p: Nat, q: Nat) -> Real: ...
def U_dE(p: Nat, a: Nat) -> Real: ...
@table(U_M, U_n)
def U_Fc(q: Nat, a: Nat) -> Real:
    return sum(U_fc(q, t) if U_fi(q, t) == a else 0 for t in range(U_fn(q)))
@table(U_M, U_n)
def U_Ep(p: Nat, a: Nat) -> Real:
    return sum(U_Xo(p, q) * U_Fc(q, a) for q in range(U_M))
@table(U_m, U_n)
def U_Ec(p: Nat, a: Nat) -> Real:
    return U_Ep(p, a) if p < U_M else U_dE(p - U_M, a)
@table(U_n, U_m)
def U_ZE(a: Nat, p: Nat) -> Real:
    return sum(U_Ec(p, b) * U_GS(a, b) for b in range(U_n))
@table(U_M, U_M)
def U_S(p: Nat, q: Nat) -> Real:
    return sum(U_Ec(p, a) * U_ZE(a, q) for a in range(U_n))
U_h = U_dim(6)
def U_mi(a: Nat) -> Nat: ...
def U_mk(k: Nat) -> Nat: ...
def U_cf(a: Nat, b: Nat) -> Nat:
    return 0 if max(a, b) < U_n and U_mi(a) + U_mi(b) < a + b else 1
assert (all(U_mi(U_mi(a)) == a and U_cl(U_mi(a)) == U_cl(a) and all(U_gx(U_mi(a), k) == SG(k) * U_gx(a, k) for k in range(3)) for a in range(U_n)) and all(all(CC(7 * 1 + MA(A), i) == CC(7 * 1 + A, i) for i in range(5)) and all(dSN(7 * 1 + MA(A), j) == dSN(7 * 1 + A, j) and all(dSA(7 * 1 + MA(A), j, t) == dSA(7 * 1 + A, j, t) and dSC(7 * 1 + MA(A), j, t) == dSC(7 * 1 + A, j, t) for t in range(dSN(7 * 1 + A, j))) for j in range(16)) for A in range(7)) and all(U_mk(pk(a, b)) == pk(U_mi(a), U_mi(b)) and U_mi(a) < U_ne for a in range(U_ne) for b in range(U_ne))) and 0 < U_ne and U_ne <= U_n and U_M <= U_m and U_M <= U_ne and all(pk(a, b) < 2 * U_h and UA(pk(a, b)) == max(a, b) and UB(pk(a, b)) == min(a, b) for a in range(U_ne) for b in range(U_ne))
assert psd(U_M, lambda p, q: (1 if p == q else real(0)) - U_S(p, q))
# The Gaussian cover.
def U_dcw(b: Nat) -> Real: ...
def U_cw(b: Nat) -> Real:
    return abs(U_dcw(b)) + 1e-30
def U_gn(k: Nat) -> Nat: ...
def U_xg(k: Nat, i: Nat) -> Real: ...
U_gm = U_dim(7)
assert all(U_xg(k, i) < U_xg(k, i + 1) for k in range(3) for i in range(U_gn(k) + 1))
assert all(all(U_xg(k, 0) <= U_gx(U_n + b, k) and U_gx(U_n + b, k) <= U_xg(k, U_gn(k) + 1) for b in range(U_nc)) and all(U_xg(k, 0) <= NX(A, k) and NX(A, k) <= U_xg(k, U_gn(k) + 1) for A in range(7)) for k in range(3))
@table(3, U_gm, U_nc)
def U_EL(k: Nat, i: Nat, b: Nat) -> Real:
    return 0 if i == 0 or U_gn(k) < i else envl(U_ga(U_n + b), U_gx(U_n + b, k), U_xg(k, i - 1), U_xg(k, i), U_xg(k, i + 1))
@table(3, U_gm, U_nc)
def U_EU(k: Nat, i: Nat, b: Nat) -> Real:
    return envu(U_ga(U_n + b), U_gx(U_n + b, k), U_xg(k, i - 1), U_xg(k, i), U_xg(k, i + 1))
@table(3, U_gm, 7, 2, NT)
def U_EN(k: Nat, i: Nat, A: Nat, j: Nat, t: Nat) -> Real:
    return envu(SA(7 * 1 + A, 5 + j, t), NX(A, k), U_xg(k, i - 1), U_xg(k, i), U_xg(k, i + 1))
def U_cn(j: Nat, x: Nat, y: Nat, z: Nat) -> Real:
    return sum(SC(7 * 1 + A, 5 + j, t) * U_EN(0, x, A, j, t) * U_EN(1, y, A, j, t) * U_EN(2, z, A, j, t) for A in range(7) for t in range(SN(7 * 1 + A, 5 + j)))
def U_CL(x: Nat, y: Nat, b: Nat) -> Real:
    return U_cw(b) * U_EL(0, x, b) * U_EL(1, y, b)
def U_CU(x: Nat, y: Nat, b: Nat) -> Real:
    return U_cw(b) / (2 * U_ga(U_n + b)) * U_EU(0, x, b) * U_EU(1, y, b)
# The same products in fixed point, rounded outwards.
def U_fl(d: Nat, k: Nat, x: Real) -> Nat:
    return k if d == 0 else U_fl(d - 1, k + 2 ** (d - 1) if k + 2 ** (d - 1) < x else k, x)
def U_rd(x: Real) -> Nat:
    return 0 if x < 0.000000071 else U_fl(36, 0, 16777216 * x - 0.0123)
def U_dn(a: Nat, b: Nat) -> Nat:
    return a * b // 16777216
def U_up(a: Nat, b: Nat) -> Nat:
    return a * b // 16777216 + 1
@table(3, U_gm, U_nc)
def U_Lq(k: Nat, i: Nat, b: Nat) -> Nat:
    return U_rd(U_EL(k, i, b))
@table(3, U_gm, U_nc)
def U_Uq(k: Nat, i: Nat, b: Nat) -> Nat:
    return U_rd(U_EU(k, i, b)) + 2
@table(3, U_gm, 7, 2, NT)
def U_Nq(k: Nat, i: Nat, A: Nat, j: Nat, t: Nat) -> Nat:
    return U_rd(U_EN(k, i, A, j, t)) + 2
@table(U_nc)
def U_Lw(b: Nat) -> Nat:
    return U_rd(U_cw(b))
@table(U_nc)
def U_Uw(b: Nat) -> Nat:
    return U_rd(U_cw(b) / (2 * U_ga(U_n + b))) + 2
@table(7, 2, NT)
def U_Nw(A: Nat, j: Nat, t: Nat) -> Nat:
    return U_rd(SC(7 * 1 + A, 5 + j, t)) + 2
@table(U_gn(0) + 2, U_gn(1) + 2, U_nc)
def U_Lp(x: Nat, y: Nat, b: Nat) -> Nat:
    return U_dn(U_dn(U_Lw(b), U_Lq(0, x, b)), U_Lq(1, y, b))
@table(U_gn(0) + 2, U_gn(1) + 2, U_nc)
def U_Up(x: Nat, y: Nat, b: Nat) -> Nat:
    return U_dn(U_up(U_Uw(b), U_Uq(0, x, b)), U_Uq(1, y, b))
def U_cq(j: Nat, x: Nat, y: Nat, z: Nat) -> Nat:
    return sum(U_up(U_up(U_Nw(A, j, t), U_Nq(0, x, A, j, t)), U_Nq(1, y, A, j, t)) * U_Nq(2, z, A, j, t) for A in range(7) for t in range(SN(7 * 1 + A, 5 + j)))
@table(U_gn(0) + 2, U_gn(1) + 2, U_dim(1))
def U_Lb(x: Nat, y: Nat, g: Nat) -> Nat:
    return sum(U_Lp(x, y, g * 8 + t) for t in range(8))
@table(U_gn(0) + 2, U_gn(1) + 2, U_dim(1))
def U_Ub(x: Nat, y: Nat, g: Nat) -> Nat:
    return sum(U_Up(x, y, g * 8 + t) for t in range(8))
@table(U_gm, U_dim(1))
def U_Lz(z: Nat, g: Nat) -> Nat:
    return sum(U_Lq(2, z, g * 8 + t) for t in range(8))
@table(U_gm, U_nc)
def U_Ur(z: Nat, b: Nat) -> Nat:
    return U_Uq(2, z, b) - 2
@table(U_gm, U_dim(1))
def U_Uz(z: Nat, g: Nat) -> Nat:
    return sum(U_Ur(z, g * 8 + t) for t in range(8))
@table(U_gm)
def U_Ut(z: Nat) -> Nat:
    return sum(U_Uq(2, z, b) for b in range(U_nc))
@table(U_gn(0) + 2, U_gn(1) + 2)
def U_Uv(x: Nat, y: Nat) -> Nat:
    return sum(U_Up(x, y, b) * 2 for b in range(U_nc))
def U_Ls(x: Nat, y: Nat, z: Nat) -> Nat:
    return sum(0 if U_Lb(x, y, g) == 0 or U_Lz(z, g) == 0 else sum(U_Lp(x, y, g * 8 + t) * U_Lq(2, z, g * 8 + t) for t in range(8)) for g in range(U_dim(1)))
def U_Us(x: Nat, y: Nat, z: Nat) -> Nat:
    return sum(0 if U_Ub(x, y, g) == 0 or U_Uz(z, g) == 0 else sum(U_Up(x, y, g * 8 + t) * U_Ur(z, g * 8 + t) for t in range(8)) for g in range(U_dim(1))) + U_Uv(x, y) + U_Ut(z)
assert all(all(U_Lq(k, i, b) <= 16777216 * U_EL(k, i, b) and 16777216 * U_EU(k, i, b) <= U_Uq(k, i, b) for b in range(U_nc)) and all(16777216 * U_EN(k, i, A, j, t) <= U_Nq(k, i, A, j, t) for A in range(7) for j in range(2) for t in range(SN(7 * 1 + A, 5 + j))) for k in range(3) for i in range(U_gn(k) + 2)) and all(U_Lw(b) <= 16777216 * U_cw(b) and 16777216 * (U_cw(b) / (2 * U_ga(U_n + b))) <= U_Uw(b) for b in range(U_nc)) and all(16777216 * SC(7 * 1 + A, 5 + j, t) <= U_Nw(A, j, t) for A in range(7) for j in range(2) for t in range(SN(7 * 1 + A, 5 + j))) and all(U_cq(0, x, y, z) <= 281474976710656 * U_par(1) + U_Ls(x, y, z) and real(U_cq(1, x, y, z)) + U_Us(x, y, z) <= 281474976710656 * U_par(2) for x in range(U_gn(0) + 2) for y in range(U_gn(1) + 2) for z in range(U_gn(2) + 2))
# Positivity on the complement of the functionals.
def U_xn(a: Nat) -> Nat: ...
def U_dxa(a: Nat, t: Nat) -> Real: ...
def U_xc(a: Nat, t: Nat) -> Real: ...
@table(U_n + U_nc, U_dim(8))
def U_xa(a: Nat, t: Nat) -> Real:
    return abs(U_dxa(a, t)) + 1e-30
U_k1 = -U_par(3)
U_k2 = U_par(3) * U_par(3) / U_par(4)
def U_oc(a: Real, b: Real, d: Real, x: Real, y: Real) -> Real:
    p = a + b
    m = a * b / p
    return gv(p) * exp(-(m * d)) * (x * lp1(m, d) + y * lp2(m, d))
def U_R1(a: Nat, b: Nat, d: Real) -> Real:
    return sum(U_xc(a, t) * sum(U_xc(b, u) * U_oc(U_xa(a, t), U_xa(b, u), d, U_k1, U_k2) for u in range(U_xn(b))) for t in range(U_xn(a))) + (U_par(3) * (sum(U_xc(a, t) * ovl(U_xa(a, t), U_ga(b), d) for t in range(U_xn(a))) + sum(U_xc(b, t) * ovl(U_xa(b, t), U_ga(a), d) for t in range(U_xn(b)))) + ov(U_ga(a), U_ga(b), d)) / U_par(4)
def U_Rf(a: Nat, b: Nat) -> Real:
    return U_R1(a, b, U_dd(a, b))
@table(U_n + U_nc, U_n + U_nc)
def U_Rt(a: Nat, b: Nat) -> Real:
    return U_Rf(a, b) if b <= a else 0
@table(U_n + U_nc, U_n + U_nc)
def U_R(a: Nat, b: Nat) -> Real:
    return U_Rt(max(a, b), min(a, b))
def U_Y(b: Nat, p: Nat) -> Real: ...
@table(U_n + U_nc, U_m)
def U_RE(a: Nat, p: Nat) -> Real:
    return sum(U_Ec(p, c) * U_R(a, c) for c in range(U_n))
@table(U_nc, U_n + U_nc)
def U_RC(b: Nat, a: Nat) -> Real:
    return U_R(a, U_n + b) + sum(U_Y(b, p) * U_RE(a, p) for p in range(U_m))
@table(U_nc, U_m)
def U_RF(b: Nat, p: Nat) -> Real:
    return sum(U_Ec(p, a) * U_RC(b, a) for a in range(U_n))
assert psd(U_nc, lambda a, b: (gv(U_ga(U_n + a)) / U_cw(a) if a == b else 0) - (U_RC(b, U_n + a) + sum(U_Y(a, p) * U_RF(b, p) for p in range(U_m))))
assert 0 < U_par(3) and 0 < U_par(4) and 0 < U_par(5) and 0 < U_par(6) and U_par(1) + U_par(4) + U_par(5) + U_par(6) + sum(CC(7 * 1 + A, 2) for A in range(7)) <= U_par(0) and U_par(2) + U_par(3) + sum(CC(7 * 1 + A, 3) for A in range(7)) <= KAP(1)
# The sum of squares.
def U_dOP(s: Nat, p: Nat, q: Nat) -> Real: ...
def U_sx(s: Nat, k: Nat) -> Real: ...
def U_sk(s: Nat) -> Nat: ...
@table(3 + U_ns, U_M, U_M)
def U_OP(s: Nat, p: Nat, q: Nat) -> Real:
    return U_dOP(s, p, q) + U_dOP(s, q, p) if s < 3 else U_dOP(s, p, q) - U_dOP(s, q, p)
@table(U_ns, U_ns)
def U_KS(s: Nat, t: Nat) -> Real:
    return wg(1, U_sk(s) % 4) * ov(2 * wb(1, U_sk(s) % 4), 2 * wb(1, U_sk(t) % 4), n3(U_sx(s, 0) - U_sx(t, 0), U_sx(s, 1) - U_sx(t, 1), U_sx(s, 2) - U_sx(t, 2))) if U_sk(s) % 4 == U_sk(t) % 4 else 0
@table(U_M, U_M, U_ns)
def U_OQ(p: Nat, q: Nat, s: Nat) -> Real:
    return sum(U_KS(s, t) * U_OP(3 + t, p, q) for t in range(U_ns))
def U_sy(p: Nat) -> Nat: ...
def U_lb(p: Nat, q: Nat) -> Nat:
    return (U_sy(p) + U_sy(q)) % 2
def U_AG(p: Nat, q: Nat, l: Nat) -> Real: ...
def U_A0(l: Nat) -> Real: ...
def U_AT(p: Nat, q: Nat, l: Nat) -> Real: ...
def U_dAQ(p: Nat, q: Nat, l: Nat) -> Real: ...
def U_AN(p: Nat, l: Nat) -> Real: ...
@table(U_M, U_M, U_dim(11))
def U_AQ(p: Nat, q: Nat, l: Nat) -> Real:
    return U_dAQ(p, q, l) + U_dAQ(q, p, l)
@table(U_M, U_M, U_M, U_M)
def U_WG(p: Nat, q: Nat, r: Nat, s: Nat) -> Real:
    return (sum(U_AG(p, q, l) * U_AG(r, s, l) for l in range(U_dim(9))) if U_lb(p, q) == U_lb(r, s) else 0) + (LAM(1) * sum(U_OP(l, p, q) * U_OP(l, r, s) for l in range(3)) + sum(U_OP(3 + l, p, q) * U_OQ(r, s, l) for l in range(U_ns))) / 2
@table(U_M, U_M, U_M, U_M)
def U_WT(p: Nat, q: Nat, r: Nat, s: Nat) -> Real:
    return sum(U_AT(p, q, l) * U_AT(r, s, l) for l in range(U_dim(10))) if U_lb(p, q) == U_lb(r, s) else 0
def U_WQ(p: Nat, q: Nat, r: Nat, s: Nat) -> Real:
    return sum(U_AQ(p, q, l) * U_AQ(r, s, l) for l in range(U_dim(11)))
@table(U_M, U_M)
def U_WN(p: Nat, r: Nat) -> Real:
    return sum(U_AN(p, l) * U_AN(r, l) for l in range(U_M))
@table(U_M, U_M)
def U_SQ(q: Nat, s: Nat) -> Real:
    return sum(U_S(p, r) * U_WQ(p, q, r, s) for p in range(U_M) for r in range(U_M))
@table(U_M, U_M)
def U_B(q: Nat, s: Nat) -> Real:
    return sum(U_S(p, r) * (U_WG(p, q, r, s) + 3 * U_WT(p, q, r, s)) for p in range(U_M) for r in range(U_M)) - 2 * U_SQ(q, s) + 9 * U_WN(q, s) + 2 * (sum(U_A0(l) * U_AG(q, s, l) for l in range(U_dim(9))) if U_lb(q, s) == 0 else 0)
U_cs = sum(U_A0(l) ** 2 for l in range(U_dim(9))) + 2 * sum(U_SQ(q, s) * U_S(q, s) for q in range(U_M) for s in range(U_M))
U_E = show(-(U_cs + 10 * U_par(0) + 5 * sum(wd(1, k) for k in range(4)) + SD(1) / 2 + 45 * CC(14 + 1, 1)))
# The one-body inequality.
def U_X(i: Nat, a: Nat) -> Real: ...
def U_Ft(q: Nat, a: Nat) -> Real: ...
def U_Lm(i: Nat, p: Nat) -> Real: ...
@table(U_m, U_m)
def U_Z(i: Nat, p: Nat) -> Real:
    return sum(U_X(i, a) * U_ZE(a, p) for a in range(U_nw))
assert psd(U_m, lambda p, q: U_Z(p, q) - (1 / 2 if p == q else 0))
@table(U_n, U_n, 7)
def U_pd(a: Nat, b: Nat, A: Nat) -> Real:
    return n3(U_px(a, b, 0) - NX(A, 0), U_px(a, b, 1) - NX(A, 1), U_px(a, b, 2) - NX(A, 2))
def U_tv(a: Nat, b: Nat, A: Nat, q: Real) -> Real:
    return U_pk(a, b) * ov(U_pa(a, b), q, U_pd(a, b, A))
def U_tp(a: Nat, b: Nat, A: Nat, k: Nat, q: Real) -> Real:
    return md(U_pa(a, b), q, U_px(a, b, k), NX(A, k))
def U_t1(a: Nat, b: Nat, c: Nat, A: Nat, q: Real) -> Real:
    x0 = U_tp(a, b, A, 0, q)
    x1 = U_tp(a, b, A, 1, q)
    x2 = U_tp(a, b, A, 2, q)
    return kin1(1 / (2 * (U_pa(a, b) + q)), x0 - U_gx(a, 0), x1 - U_gx(a, 1), x2 - U_gx(a, 2), x0 - U_gx(c, 0), x1 - U_gx(c, 1), x2 - U_gx(c, 2))
def U_t2(a: Nat, b: Nat, A: Nat, q: Real) -> Real:
    x0 = U_tp(a, b, A, 0, q)
    x1 = U_tp(a, b, A, 1, q)
    x2 = U_tp(a, b, A, 2, q)
    return kin2(1 / (2 * (U_pa(a, b) + q)), x0 - U_gx(a, 0), x1 - U_gx(a, 1), x2 - U_gx(a, 2), x0 - U_gx(b, 0), x1 - U_gx(b, 1), x2 - U_gx(b, 2), x0 - NX(A, 0), x1 - NX(A, 1), x2 - NX(A, 2))
def U_pot(a: Nat, b: Nat, A: Nat, j: Nat) -> Real:
    return sum(SC(7 * 1 + A, j, t) * U_tv(a, b, A, SA(7 * 1 + A, j, t)) for t in range(SN(7 * 1 + A, j)))
def U_HA(a: Nat, b: Nat, A: Nat) -> Real:
    return U_pot(a, b, A, 0) + U_pot(a, b, A, 1) - CC(7 * 1 + A, 0) * U_GS(a, b) + CC(7 * 1 + A, 1) * ovl(U_ga(a), U_ga(b), U_dd(a, b)) + sum(SC(7 * 1 + A, 2, t) * (4 * U_ga(a) * U_ga(b) * (U_tv(a, b, A, SA(7 * 1 + A, 2, t)) * U_t1(a, b, b, A, SA(7 * 1 + A, 2, t)))) for t in range(SN(7 * 1 + A, 2))) + sum(SC(7 * 1 + A, 3, t) * (4 * U_ga(a) * U_ga(b) * (U_tv(a, b, A, SA(7 * 1 + A, 3, t)) * U_t2(a, b, A, SA(7 * 1 + A, 3, t)))) for t in range(SN(7 * 1 + A, 3)))
def U_t3(a: Nat, b: Nat, A: Nat, q: Real) -> Real:
    return kin1(1 / (2 * (U_pa(a, b) + q)), U_tp(a, b, A, 0, q) - U_gx(b, 0), U_tp(a, b, A, 1, q) - U_gx(b, 1), U_tp(a, b, A, 2, q) - U_gx(b, 2), U_tp(a, b, A, 0, q) - NX(A, 0), U_tp(a, b, A, 1, q) - NX(A, 1), U_tp(a, b, A, 2, q) - NX(A, 2))
def U_JMf(a: Nat, b: Nat) -> Real:
    return sum(4 * U_ga(a) * U_ga(b) * (sum(SC(7 * 1 + A, 13, t) * (U_tv(a, b, A, SA(7 * 1 + A, 13, t)) * U_t1(a, b, b, A, SA(7 * 1 + A, 13, t))) for t in range(SN(7 * 1 + A, 13))) + sum(SC(7 * 1 + A, 14, t) * (U_tv(a, b, A, SA(7 * 1 + A, 14, t)) * U_t2(a, b, A, SA(7 * 1 + A, 14, t))) for t in range(SN(7 * 1 + A, 14)))) - 2 * U_ga(b) * sum(SC(7 * 1 + A, 15, t) * (U_tv(a, b, A, SA(7 * 1 + A, 15, t)) * U_t3(a, b, A, SA(7 * 1 + A, 15, t))) for t in range(SN(7 * 1 + A, 15))) for A in range(7))
@table(U_nw, U_n)
def U_JMs(a: Nat, b: Nat) -> Real:
    return 0 if U_cf(a, b) == 0 else U_JMf(a, b)
@table(U_nw, U_n)
def U_JM(a: Nat, b: Nat) -> Real:
    return U_JMs(U_mi(a), U_mi(b)) if U_cf(a, b) == 0 else U_JMs(a, b)
assert all(0 <= NZ(A) + CC(7 * 1 + A, 4) for A in range(7)) and U_nw <= U_n
def U_Hf(a: Nat, b: Nat) -> Real:
    return U_par(0) * U_GS(a, b) - KAP(1) * ovl(U_ga(a), U_ga(b), U_dd(a, b)) + sum(U_HA(a, b, A) - (NZ(A) + CC(7 * 1 + A, 4)) * (U_GS(a, b) * cou(U_pa(a, b), U_pd(a, b, A))) for A in range(7))
@table(U_nw, U_nw)
def U_Ht(a: Nat, b: Nat) -> Real:
    return (0 if U_cf(a, b) == 0 else U_Hf(a, b)) if b <= a else 0
def U_Hs(a: Nat, b: Nat) -> Real:
    return U_Ht(max(a, b), min(a, b))
@table(U_nw, U_nw)
def U_H(a: Nat, b: Nat) -> Real:
    return U_Hs(U_mi(a), U_mi(b)) if U_cf(a, b) == 0 else U_Hs(a, b)
@table(7, 7, NT, NT)
def U_wc(A: Nat, B: Nat, t: Nat, u: Nat) -> Real:
    return SC(7 * 1 + A, 4, t) * SC(7 * 1 + B, 4, u) * exp(-(rm(SA(7 * 1 + A, 4, t), SA(7 * 1 + B, 4, u)) * ND(A, B)))
@table(7, 7, NT, NT)
def U_wa(A: Nat, B: Nat, t: Nat, u: Nat) -> Real:
    return SA(7 * 1 + A, 4, t) + SA(7 * 1 + B, 4, u)
@table(7, 7, NT, NT, 3)
def U_wx(A: Nat, B: Nat, t: Nat, u: Nat, k: Nat) -> Real:
    return md(SA(7 * 1 + A, 4, t), SA(7 * 1 + B, 4, u), NX(A, k), NX(B, k))
def U_w2(a: Nat, b: Nat, A: Nat, B: Nat) -> Real:
    return U_pk(a, b) * sum(U_wc(A, B, t, u) * ov(U_pa(a, b), U_wa(A, B, t, u), n3(U_px(a, b, 0) - U_wx(A, B, t, u, 0), U_px(a, b, 1) - U_wx(A, B, t, u, 1), U_px(a, b, 2) - U_wx(A, B, t, u, 2))) for t in range(SN(7 * 1 + A, 4)) for u in range(SN(7 * 1 + B, 4)))
# Faster forms of the same integrals, which share the work between equal exponents.
U_nx = U_dim(15)
U_nv = U_dim(16)
@table(U_nx, U_nx, 7, SN(7 * 1 + 4, 4))
def U_tg(c: Nat, d: Nat, A: Nat, t: Nat) -> Real:
    return SC(7 * 1 + A, 4, t) * gv(U_ex(c) + U_ex(d) + SA(7 * 1 + A, 4, t))
@table(U_nx, U_nx, 7, SN(7 * 1 + 4, 4))
def U_tr(c: Nat, d: Nat, A: Nat, t: Nat) -> Real:
    return -rm(U_ex(c) + U_ex(d), SA(7 * 1 + A, 4, t))
@table(U_nx, U_nx, 7, SN(7 * 1 + 4, 4))
def U_ts(c: Nat, d: Nat, A: Nat, t: Nat) -> Real:
    return 1 / (U_ex(c) + U_ex(d) + SA(7 * 1 + A, 4, t))
def U_te(a: Nat, b: Nat, A: Nat, t: Nat) -> Real:
    return U_tg(U_cl(a), U_cl(b), A, t) * exp(U_tr(U_cl(a), U_cl(b), A, t) * U_pd(a, b, A))
def U_tq(a: Nat, b: Nat, A: Nat, x: Real, y: Real, z: Real) -> Real:
    return sum(U_te(a, b, A, t) * (x + U_ts(U_cl(a), U_cl(b), A, t) * (y + U_ts(U_cl(a), U_cl(b), A, t) * z)) for t in range(SN(7 * 1 + A, 4)))
def U_tu(a: Nat, b: Nat, A: Nat, c: Real, p: Real, x: Real, y: Real, z: Real) -> Real:
    return U_tq(a, b, A, c * n3(x, y, z) - 6 * U_ga(a), c * (1.5 + 2 * p * dot3(x, y, z, U_px(a, b, 0) - NX(A, 0), U_px(a, b, 1) - NX(A, 1), U_px(a, b, 2) - NX(A, 2))), c * p * p * U_pd(a, b, A))
def U_LWq(a: Nat, b: Nat) -> Real:
    return sum(U_pk(a, b) * U_tu(a, b, A, 4 * U_ga(a) * U_ga(a), U_pa(a, b), NX(A, 0) - U_gx(a, 0), NX(A, 1) - U_gx(a, 1), NX(A, 2) - U_gx(a, 2)) for A in range(7))
def U_LGq(a: Nat, b: Nat) -> Real:
    return sum(U_pk(a, b) * sum(U_te(a, b, A, t) for t in range(SN(7 * 1 + A, 4))) for A in range(7)) - KAP(1) * ovl(U_ga(a), U_ga(b), U_dd(a, b))
@table(U_nv, U_nv, 7, 7, U_dim(17), U_dim(17))
def U_wg(c: Nat, d: Nat, A: Nat, B: Nat, t: Nat, u: Nat) -> Real:
    return gv(U_ex(c) + U_ex(d) + U_wa(A, B, t, u)) if B <= A else 0
@table(U_nv, U_nv, 7, 7, U_dim(17), U_dim(17))
def U_wr(c: Nat, d: Nat, A: Nat, B: Nat, t: Nat, u: Nat) -> Real:
    return rm(U_ex(c) + U_ex(d), U_wa(A, B, t, u)) if B <= A else 0
def U_wo(a: Nat, b: Nat, A: Nat, B: Nat, t: Nat, u: Nat, d: Real) -> Real:
    return U_wg(U_cl(a), U_cl(b), A, B, t, u) * exp(-(U_wr(U_cl(a), U_cl(b), A, B, t, u) * d)) if B <= A and max(t, u) < U_dim(17) else ov(U_pa(a, b), U_wa(A, B, t, u), d)
def U_w3(a: Nat, b: Nat, A: Nat, B: Nat) -> Real:
    return U_pk(a, b) * sum(U_wc(A, B, t, u) * U_wo(a, b, A, B, t, u, n3(U_px(a, b, 0) - U_wx(A, B, t, u, 0), U_px(a, b, 1) - U_wx(A, B, t, u, 1), U_px(a, b, 2) - U_wx(A, B, t, u, 2))) for t in range(SN(7 * 1 + A, 4)) for u in range(SN(7 * 1 + B, 4)))
def U_LWf(a: Nat, b: Nat) -> Real:
    return sum(SC(7 * 1 + A, 4, t) * (U_tv(a, b, A, SA(7 * 1 + A, 4, t)) * (4 * U_ga(a) * U_ga(a) * U_t1(a, b, a, A, SA(7 * 1 + A, 4, t)) - 6 * U_ga(a))) for A in range(7) for t in range(SN(7 * 1 + A, 4)))
@table(U_n, U_nw)
def U_LWs(a: Nat, b: Nat) -> Real:
    return 0 if U_cf(a, b) == 0 else U_LWq(a, b)
@table(U_n, U_nw)
def U_LW(a: Nat, b: Nat) -> Real:
    return U_LWs(U_mi(a), U_mi(b)) if U_cf(a, b) == 0 else U_LWs(a, b)
def U_LLq(a: Nat, b: Nat) -> Real:
    return ovc(U_ga(a), U_ga(b), U_dd(a, b), 0, KAP(1) * KAP(1)) - KAP(1) * (U_LW(a, b) + U_LW(b, a)) + sum(U_w3(a, b, A, A) + 2 * sum(U_w3(a, b, A, B) for B in range(A)) for A in range(7))
def U_LLf(a: Nat, b: Nat) -> Real:
    return ovc(U_ga(a), U_ga(b), U_dd(a, b), 0, KAP(1) * KAP(1)) - KAP(1) * (U_LW(a, b) + U_LW(b, a)) + sum(U_w2(a, b, A, A) + 2 * sum(U_w2(a, b, A, B) for B in range(A)) for A in range(7))
@table(U_nw, U_nw)
def U_LLt(a: Nat, b: Nat) -> Real:
    return (0 if U_cf(a, b) == 0 else U_LLq(a, b)) if b <= a else 0
def U_LLs(a: Nat, b: Nat) -> Real:
    return U_LLt(max(a, b), min(a, b))
@table(U_nw, U_nw)
def U_LL(a: Nat, b: Nat) -> Real:
    return U_LLs(U_mi(a), U_mi(b)) if U_cf(a, b) == 0 else U_LLs(a, b)
def U_LGf(a: Nat, b: Nat) -> Real:
    return sum(U_pot(a, b, A, 4) for A in range(7)) - KAP(1) * ovl(U_ga(a), U_ga(b), U_dd(a, b))
@table(U_nw, U_n)
def U_LGs(a: Nat, b: Nat) -> Real:
    return 0 if U_cf(a, b) == 0 else U_LGq(a, b)
@table(U_nw, U_n)
def U_LG(a: Nat, b: Nat) -> Real:
    return U_LGs(U_mi(a), U_mi(b)) if U_cf(a, b) == 0 else U_LGs(a, b)
@table(3 + U_ns, U_ne)
def U_ha(s: Nat, a: Nat) -> Real:
    return U_ga(a) if s < 3 else wb(1, U_sk(s - 3) % 4) + U_ga(a)
@table(3 + U_ns, U_ne, 3)
def U_hx(s: Nat, a: Nat, k: Nat) -> Real:
    return U_gx(a, k) if s < 3 else md(wb(1, U_sk(s - 3) % 4), U_ga(a), U_sx(s - 3, k), U_gx(a, k))
@table(3 + U_ns, U_ne)
def U_hc(s: Nat, a: Nat) -> Real:
    return 0 if s < 3 else -wd(1, U_sk(s - 3) % 4) / 2 * exp(-(rm(wb(1, U_sk(s - 3) % 4), U_ga(a)) * n3(U_sx(s - 3, 0) - U_gx(a, 0), U_sx(s - 3, 1) - U_gx(a, 1), U_sx(s - 3, 2) - U_gx(a, 2))))
@table(3 + U_ns, U_ne, 3)
def U_hv(s: Nat, a: Nat, k: Nat) -> Real:
    return -(LAM(1) * U_ga(a)) if s == k else 0
@table(3 + U_ns, U_ne, 3 + U_ns, U_ne)
def U_HH(s: Nat, a: Nat, t: Nat, b: Nat) -> Real:
    return lov(U_ha(s, a), U_ha(t, b), U_hx(s, a, 0) - U_hx(t, b, 0), U_hx(s, a, 1) - U_hx(t, b, 1), U_hx(s, a, 2) - U_hx(t, b, 2), U_hc(s, a), U_hv(s, a, 0), U_hv(s, a, 1), U_hv(s, a, 2), U_hc(t, b), U_hv(t, b, 0), U_hv(t, b, 1), U_hv(t, b, 2))
@table(U_n, 3 + U_ns, U_ne)
def U_HF(b: Nat, s: Nat, a: Nat) -> Real:
    return lov(U_ha(s, a), U_ga(b), U_hx(s, a, 0) - U_gx(b, 0), U_hx(s, a, 1) - U_gx(b, 1), U_hx(s, a, 2) - U_gx(b, 2), U_hc(s, a), U_hv(s, a, 0), U_hv(s, a, 1), U_hv(s, a, 2), 1, 0, 0, 0)
@table(U_M, 3 + U_ns, U_ne)
def U_FS(q: Nat, s: Nat, a: Nat) -> Real:
    return sum(U_OP(s, p, q) * U_Ep(p, a) for p in range(U_M))
@table(U_M, 3 + U_ns, U_ne)
def U_HS(r: Nat, s: Nat, a: Nat) -> Real:
    return sum(U_FS(r, t, b) * U_HH(s, a, t, b) for t in range(3 + U_ns) for b in range(U_ne))
@table(U_M, U_n)
def U_SF(q: Nat, b: Nat) -> Real:
    return sum(U_FS(q, s, a) * U_HF(b, s, a) for s in range(3 + U_ns) for a in range(U_ne))
@table(U_M, U_n)
def U_RG(r: Nat, a: Nat) -> Real:
    return U_SF(r, a) - sum(U_Ft(r, b) * U_GS(b, a) for b in range(U_n))
@table(U_M, U_M)
def U_N2(q: Nat, r: Nat) -> Real:
    return sum(U_FS(q, s, a) * U_HS(r, s, a) for s in range(3 + U_ns) for a in range(U_ne)) - sum(U_Ft(r, b) * U_SF(q, b) for b in range(U_n)) - sum(U_Ft(q, a) * U_RG(r, a) for a in range(U_n))
@table(U_m, U_n)
def U_FC(i: Nat, a: Nat) -> Real:
    return (U_par(0) * U_X(i, a) if a < U_nw else 0) + sum(U_Z(i, q) * U_Ft(q, a) for q in range(U_M)) - sum(U_Lm(i, p) * U_Ec(p, a) for p in range(U_m))
@table(U_m, U_nw)
def U_T0(j: Nat, a: Nat) -> Real:
    return sum(U_X(j, b) * U_H(a, b) for b in range(U_nw))
def U_Xi(i: Nat, a: Nat) -> Real: ...
@table(U_m, U_n)
def U_XL(i: Nat, a: Nat) -> Real:
    return -sum(CC(7 * 1 + A, 5) for A in range(7)) * U_Xi(i, a)
@table(U_n, U_n)
def U_DG(a: Nat, b: Nat) -> Real:
    return ovl(U_ga(a), U_ga(b), U_dd(a, b))
@table(U_n, U_n)
def U_DD(a: Nat, b: Nat) -> Real:
    return ovc(U_ga(a), U_ga(b), U_dd(a, b), 0, 1)
@table(U_n, U_nw)
def U_DL(a: Nat, b: Nat) -> Real:
    return U_LW(a, b) - KAP(1) * U_DD(a, b)
@table(U_m, U_n)
def U_T4(j: Nat, a: Nat) -> Real:
    return sum(U_X(j, b) * U_DL(a, b) for b in range(U_nw)) + sum(U_FC(j, b) * U_DG(a, b) + U_XL(j, b) * U_DD(a, b) for b in range(U_n))
@table(U_m, U_nw)
def U_T5(j: Nat, a: Nat) -> Real:
    return sum(U_Xi(j, b) * U_JM(a, b) for b in range(U_n))
@table(U_m, U_n)
def U_T6(j: Nat, a: Nat) -> Real:
    return sum(U_Xi(j, b) * U_DG(a, b) for b in range(U_n))
def U_T7(i: Nat, j: Nat) -> Real:
    return 2 * sum(U_X(i, a) * U_T5(j, a) for a in range(U_nw)) + sum(CC(7 * 1 + A, 6) for A in range(7)) * sum(U_Xi(i, a) * U_T6(j, a) for a in range(U_n))
@table(U_m, U_nw)
def U_T1(j: Nat, a: Nat) -> Real:
    return sum(U_X(j, b) * U_LL(a, b) for b in range(U_nw)) + sum(U_FC(j, b) * U_LG(a, b) + U_XL(j, b) * U_DL(b, a) for b in range(U_n))
@table(U_m, U_n)
def U_T2(j: Nat, a: Nat) -> Real:
    return sum(U_X(j, b) * U_LG(b, a) for b in range(U_nw)) + sum(U_FC(j, b) * U_GS(a, b) + U_XL(j, b) * U_DG(b, a) for b in range(U_n))
@table(U_m, U_M)
def U_T3(i: Nat, q: Nat) -> Real:
    return 2 * sum(U_X(i, b) * U_SF(q, b) for b in range(U_nw)) - sum(U_Z(i, r) * (U_N2(r, q) / U_par(6) + U_B(r, q)) for r in range(U_M))
assert psd(U_m, lambda i, j: sum(U_X(i, a) * U_T0(j, a) for a in range(U_nw)) + U_T7(i, j) - (sum(U_X(i, a) * U_T1(j, a) for a in range(U_nw)) + sum(U_FC(i, a) * U_T2(j, a) + U_XL(i, a) * U_T4(j, a) for a in range(U_n))) / U_par(5) + sum(U_Z(j, q) * U_T3(i, q) for q in range(U_M)))
# The two-body inequality.
U_nu = U_dim(12)
@table(U_nu, U_nu, U_nu, U_nu, SN(14 + 1, 3))
def U_ut(a: Nat, b: Nat, c: Nat, d: Nat, t: Nat) -> Real:
    return rm(rm(U_ex(a) + U_ex(b), U_ex(c) + U_ex(d)), SA(14 + 1, 3, t))
@table(U_nu, U_nu, U_nu, U_nu, SN(14 + 1, 3))
def U_uc(a: Nat, b: Nat, c: Nat, d: Nat, t: Nat) -> Real:
    return SC(14 + 1, 3, t) * (gv(SA(14 + 1, 3, t)) / gv(U_ut(a, b, c, d, t)))
def U_u1(a: Nat, b: Nat, c: Nat, d: Nat, x: Real) -> Real:
    return CC(14 + 1, 0) + sum(U_uc(a, b, c, d, t) * exp(U_ut(a, b, c, d, t) * x) for t in range(SN(14 + 1, 3)))
def U_u2(a: Nat, b: Nat, c: Nat, d: Nat) -> Real:
    return U_GS(a, b) * U_GS(c, d) * U_u1(U_cl(a), U_cl(b), U_cl(c), U_cl(d), -n3(U_px(a, b, 0) - U_px(c, d, 0), U_px(a, b, 1) - U_px(c, d, 1), U_px(a, b, 2) - U_px(c, d, 2)))
def U_u3(k: Nat, l: Nat) -> Real:
    return 0 if U_mk(k) + U_mk(l) < k + l else U_u2(UA(k), UB(k), UA(l), UB(l))
def U_se(k: Nat, l: Nat) -> Nat:
    return U_mk(k) if U_mk(k) + U_mk(l) < k + l else k
def U_fa(k: Nat, l: Nat) -> Nat:
    return FI(U_h, U_se(k, l), U_se(l, k))
def U_fb(k: Nat, l: Nat) -> Nat:
    return FJ(U_h, U_se(k, l), U_se(l, k))
@table(U_h, 2 * U_h + 1)
def U_u4(i: Nat, j: Nat) -> Real:
    return U_u3(i, j) if j <= i else U_u3(2 * U_h - 1 - i, 2 * U_h - j)
U_mp = U_M * (U_M + 1) // 2
def U_u5(k: Nat, l: Nat, c: Real) -> Real:
    return c * U_u4(FI(U_h, k, l), FJ(U_h, k, l))
def U_u6(k: Nat, l: Nat, c: Real) -> Real:
    return U_u5(U_se(k, l), U_se(l, k), c)
def U_nd(a: Nat, s: Nat) -> Nat: ...
def U_v1f(k: Nat, a: Nat, s: Nat) -> Real:
    return sum(U_u6(k, pk(a, U_fi(s, t)), U_fc(s, t)) for t in range(U_fn(s)))
@table(2 * U_h, U_ne, U_M)
def U_v1t(k: Nat, a: Nat, s: Nat) -> Real:
    return 0 if U_nd(a, s) == 0 else U_v1f(k, a, s)
def U_v1(k: Nat, a: Nat, s: Nat) -> Real:
    return U_v1f(k, a, s) if U_nd(a, s) == 0 else U_v1t(k, a, s)
@table(2 * U_h, U_mp)
def U_v2(k: Nat, l: Nat) -> Real:
    return sum(U_fc(UA(l), t) * U_v1(k, U_fi(UA(l), t), UB(l)) for t in range(U_fn(UA(l))))
@table(U_mp, U_ne, U_M)
def U_v3(k: Nat, a: Nat, s: Nat) -> Real:
    return sum(U_fc(s, t) * U_v2(pk(a, U_fi(s, t)), k) for t in range(U_fn(s)))
@table(U_mp, U_mp)
def U_v4(k: Nat, l: Nat) -> Real:
    return sum(U_fc(UA(l), t) * U_v3(k, U_fi(UA(l), t), UB(l)) for t in range(U_fn(UA(l))))
@table(U_mp, U_M, U_M)
def U_v5(k: Nat, a: Nat, s: Nat) -> Real:
    return sum(U_Xo(s, t) * U_v4(pk(a, t), k) for t in range(U_M))
@table(U_mp, U_mp)
def U_v6(k: Nat, l: Nat) -> Real:
    return sum(U_Xo(UA(l), t) * U_v5(k, t, UB(l)) for t in range(U_M))
@table(U_mp, U_M, U_M)
def U_v7(k: Nat, a: Nat, s: Nat) -> Real:
    return sum(U_Xo(s, t) * U_v6(pk(a, t), k) for t in range(U_M))
@table(U_mp, U_mp)
def U_v8(k: Nat, l: Nat) -> Real:
    return sum(U_Xo(UA(l), t) * U_v7(k, t, UB(l)) for t in range(U_M))
@table(U_M, U_M, U_M, U_M)
def U_N0(p: Nat, q: Nat, r: Nat, s: Nat) -> Real:
    return U_WG(r, p, q, s) - U_WT(r, p, q, s) - 2 * U_WT(s, p, q, r) + U_WQ(p, q, r, s) - (U_WN(p, r) if q == s else 0)
def U_N1(p: Nat, q: Nat, r: Nat, s: Nat) -> Real:
    return (U_N0(p, q, r, s) + U_N0(q, p, s, r) + U_N0(r, s, p, q) + U_N0(s, r, q, p)) / 2
def U_N3(p: Nat, q: Nat, r: Nat, s: Nat) -> Real:
    return tal(r, s) * U_N1(p, q, r, s) + tbe(r, s) * U_N1(p, q, s, r)
def U_U3(p: Nat, q: Nat, r: Nat, s: Nat) -> Real:
    return tal(r, s) * U_v8(pk(p, r), pk(q, s)) + tbe(r, s) * U_v8(pk(p, s), pk(q, r))
U_MM = U_M * U_M
@table(U_MM, U_MM)
def U_N4(i: Nat, j: Nat) -> Real:
    return tal(i // U_M, i % U_M) * U_N3(i // U_M, i % U_M, j // U_M, j % U_M) + tbe(i // U_M, i % U_M) * U_N3(i % U_M, i // U_M, j // U_M, j % U_M)
def U_U4(i: Nat, j: Nat) -> Real:
    return tal(i // U_M, i % U_M) * U_U3(i // U_M, i % U_M, j // U_M, j % U_M) + tbe(i // U_M, i % U_M) * U_U3(i % U_M, i // U_M, j // U_M, j % U_M)
def U_bl(i: Nat) -> Nat: ...
def U_bp(i: Nat) -> Nat: ...
def U_bn(b: Nat) -> Nat: ...
def U_bi(b: Nat, t: Nat) -> Nat: ...
U_bm = U_dim(13)
assert all(U_bl(i) < 4 and U_bp(i) < U_bn(U_bl(i)) and U_bi(U_bl(i), U_bp(i)) == i for i in range(U_MM))
assert all(U_bi(b, t) < U_MM and U_bl(U_bi(b, t)) == b and U_bp(U_bi(b, t)) == t for b in range(4) for t in range(U_bn(b)))
def U_dXB(b: Nat, t: Nat, u: Nat) -> Real: ...
@table(4, U_bm, U_bm)
def U_XB(b: Nat, t: Nat, u: Nat) -> Real:
    return U_dXB(b, max(t, u), min(t, u))
@table(4, U_bm, U_bm)
def U_UB(b: Nat, t: Nat, u: Nat) -> Real:
    return 0 if t < u else U_U4(U_bi(b, t), U_bi(b, u)) + 0.00001 if t == u else 2 * U_U4(U_bi(b, t), U_bi(b, u))
@table(4, U_bm, U_bm)
def U_UX(b: Nat, t: Nat, u: Nat) -> Real:
    return sum(U_UB(b, u, v) * U_XB(b, t, v) for v in range(min(u + 1, U_bn(b))))
assert psd(U_MM, lambda i, j: (U_UB(U_bl(i), U_bp(i), U_bp(j)) if U_bl(i) == U_bl(j) else 0) - U_U4(i, j))
assert psd(U_MM, lambda i, j: (2 * U_XB(U_bl(i), U_bp(i), U_bp(j)) - sum(U_XB(U_bl(i), U_bp(i), u) * U_UX(U_bl(i), U_bp(j), u) for u in range(U_bn(U_bl(i)))) if U_bl(i) == U_bl(j) else 0) - U_N4(i, j))

assert -5.066547 < show((L_E - AE) / lam)
assert show((AE - U_E + 1e-9 + 315 * cW + 15 * sum(U0(16 + k) ** 2 for k in range(NK))) / mu) < 9.525122
```

## Proof

Comments that start with `-->` or `/->` are Lean's own output: what is new in the first goal and its hypotheses before the next tactic, apart from very long entries. In them, … is a subterm that hasn't changed since that goal or hypothesis was last shown.

```lean
/-
Bounds on the mean of the sum of p_i . p_j.
Lower bound: a lower bound on the energy of H + lam K (a sum of squares in a finite basis, with the
continuum controlled by positivity), against the energy of a product of geminals.
Upper bound: stability of the ground state under flows and kicks, which bounds the total momentum
by local terms, and then a second bound on an energy.
-/
set_option linter.all false
open MeasureTheory Finset Real Filter Topology
open scoped ContDiff
noncomputable section
namespace MS

abbrev Conf := Fin 10 → Space

section General
variable {E : Type} [NormedAddCommGroup E] [NormedSpace ℝ E] {f g : E → ℝ} {v w : E}

def Dv (v : E) (f : E → ℝ) (x : E) : ℝ := fderiv ℝ f x v

lemma sm_diff (h : ContDiff ℝ ∞ f) (x : E) : DifferentiableAt ℝ f x :=
  h.differentiable (by simp) x

@[fun_prop] lemma Dv_sm (h : ContDiff ℝ ∞ f) : ContDiff ℝ ∞ (fun x => Dv v f x) :=
  (h.fderiv_right (m := ∞) (by simp)).clm_apply contDiff_const

@[fun_prop] lemma Dv_cont (h : ContDiff ℝ ∞ f) : Continuous (fun x => Dv v f x) :=
  (Dv_sm h).continuous

lemma Dv_const (c : ℝ) : Dv v (fun _ => c) = fun _ => 0 := by ext; simp [Dv]
lemma Dv_add (hf : ContDiff ℝ ∞ f) (hg : ContDiff ℝ ∞ g) :
    Dv v (fun x => f x + g x) = fun x => Dv v f x + Dv v g x := by
  ext x; simp [Dv, fderiv_fun_add (sm_diff hf x) (sm_diff hg x)]
lemma Dv_sub (hf : ContDiff ℝ ∞ f) (hg : ContDiff ℝ ∞ g) :
    Dv v (fun x => f x - g x) = fun x => Dv v f x - Dv v g x := by
  ext x; /-> x : E  ⊢ Dv v (fun x => f x - g x) x = Dv v f x - Dv v g x -/ simp [Dv, fderiv_fun_sub (sm_diff hf x) (sm_diff hg x)]
lemma Dv_neg : Dv v (fun x => - f x) = fun x => - Dv v f x := by
  ext x; simp [Dv]
lemma Dv_mul (hf : ContDiff ℝ ∞ f) (hg : ContDiff ℝ ∞ g) :
    Dv v (fun x => f x * g x) = fun x => Dv v f x * g x + f x * Dv v g x := by
  ext x; simp [Dv, fderiv_fun_mul (sm_diff hf x) (sm_diff hg x)]; ring
lemma Dv_div (hf : ContDiff ℝ ∞ f) (c : ℝ) : Dv v (fun x => f x / c) = fun x => Dv v f x / c := by
  simp [div_eq_mul_inv, Dv_mul hf contDiff_const, Dv_const]
lemma Dv_sum {ι : Type} (s : Finset ι) {f : ι → E → ℝ} (hf : ∀ i, ContDiff ℝ ∞ (f i)) :
    Dv v (fun x => ∑ i ∈ s, f i x) = fun x => ∑ i ∈ s, Dv v (f i) x := by
  ext x; simp [Dv, fderiv_fun_sum (fun i _ => sm_diff (hf i) x)]
lemma Dv_comp {h : ℝ → ℝ} {d : ℝ} {x : E} (hf : ContDiff ℝ ∞ f) (hh : HasDerivAt h d (f x)) :
    Dv v (fun x => h (f x)) x = d * Dv v f x := by
  have := (hh.comp_hasFDerivAt x (sm_diff hf x).hasFDerivAt).fderiv
  --> this : fderiv ℝ (h ∘ f) x = d • fderiv ℝ f x
  simp only [Function.comp_def] at this
  --> this : fderiv ℝ (fun x => h (f x)) x = d • fderiv ℝ f x
  simp [Dv, this]
lemma Dv_pow (hf : ContDiff ℝ ∞ f) (n : ℕ) :
    Dv v (fun x => f x ^ n) = fun x => n * f x ^ (n - 1) * Dv v f x := by
  ext x; /-> x : E  ⊢ Dv v (fun x => f x ^ n) x = ↑n * f x ^ (n - 1) * Dv v f x -/ exact Dv_comp (h := fun t => t ^ n) hf (hasDerivAt_pow n _)
lemma Dv_exp (hf : ContDiff ℝ ∞ f) : Dv v (fun x => exp (f x)) = fun x => exp (f x) * Dv v f x := by
  ext x; /-> x : E  ⊢ Dv v (fun x => rexp (f x)) x = rexp (f x) * Dv v f x -/ exact Dv_comp hf (hasDerivAt_exp _)
lemma Dv_sin (hf : ContDiff ℝ ∞ f) : Dv v (fun x => sin (f x)) = fun x => cos (f x) * Dv v f x := by
  ext x; /-> x : E  ⊢ Dv v (fun x => sin (f x)) x = cos (f x) * Dv v f x -/ exact Dv_comp hf (hasDerivAt_sin _)
lemma Dv_cos (hf : ContDiff ℝ ∞ f) : Dv v (fun x => cos (f x)) = fun x => -sin (f x) * Dv v f x := by
  ext x; /-> x : E  ⊢ Dv v (fun x => cos (f x)) x = -sin (f x) * Dv v f x -/ exact Dv_comp hf (hasDerivAt_cos _)
lemma Dv_line (hf : ContDiff ℝ ∞ f) (x v : E) (t : ℝ) :
    HasDerivAt (fun t : ℝ => f (x + t • v)) (Dv v f (x + t • v)) t := by
  have h : HasDerivAt (fun t : ℝ => x + t • v) v t := by
    simpa using ((hasDerivAt_id t).smul_const v).const_add x
  exact (sm_diff hf _).hasFDerivAt.comp_hasDerivAt t h
lemma Dv_aff {F : Type} [NormedAddCommGroup F] [NormedSpace ℝ F] (hf : ContDiff ℝ ∞ f) {T : F → E}
    (hT : ContDiff ℝ ∞ T) {u x : F} (h : ∀ t : ℝ, T (x + t • u) = T x + t • v) :
    Dv u (fun x => f (T x)) x = Dv v f (T x) := by
  have a := Dv_line (hf.comp hT) x u 0
  --> a : HasDerivAt (fun t => (f ∘ T) (x + t • u)) (Dv u (f ∘ T) (x + 0 • u)) 0
  simp only [Function.comp_def, h] at a
  --> a : HasDerivAt (fun t => f (T x + t • v)) (Dv u (fun x => f (T x)) (x + 0 • u)) 0
  simpa using a.unique (Dv_line hf (T x) v 0)
lemma Dv_comm (hf : ContDiff ℝ ∞ f) (v w : E) : Dv v (Dv w f) = Dv w (Dv v f) := by
  ext x
  have d : DifferentiableAt ℝ (fderiv ℝ f) x :=
    (hf.fderiv_right (m := ∞) (by simp)).differentiable (by simp) x
  unfold Dv
  rw [fderiv_clm_apply d (by fun_prop), fderiv_clm_apply d (by fun_prop)]
  have := hf.contDiffAt.isSymmSndFDerivAt (x := x) (by simp; exact WithTop.coe_le_coe.2 le_top) v w
  simpa using this

/-- Continuous, with at most exponential growth. -/
structure Ml (f : E → ℝ) : Prop where
  c : Continuous f
  b : ∃ b C : ℝ, 0 ≤ b ∧ ∀ x, |f x| ≤ C * exp (b * ‖x‖)
/-- Continuous, and decaying faster than any exponential. -/
structure Dc (f : E → ℝ) : Prop where
  c : Continuous f
  b : ∀ b : ℝ, 0 ≤ b → ∃ C : ℝ, ∀ x, |f x| * exp (b * ‖x‖) ≤ C

lemma Ml.bdd (h : Continuous f) (C : ℝ) (hb : ∀ x, |f x| ≤ C) : Ml f := ⟨h, 0, C, le_rfl, by simpa using hb⟩
lemma Dc.bd (h : Dc f) : ∃ C, ∀ x, |f x| ≤ C := by simpa using h.b 0 le_rfl
lemma Dc.ml (h : Dc f) : Ml f := let ⟨C, hC⟩ := h.bd; Ml.bdd h.c C hC
lemma Ml.const (c : ℝ) : Ml (fun _ : E => c) := Ml.bdd continuous_const |c| fun _ => le_rfl
lemma Ml.mul (hf : Ml f) (hg : Ml g) : Ml (fun x => f x * g x) := by
  obtain ⟨a, A, a0, ha⟩ := hf.b; obtain ⟨b, B, b0, hb⟩ := hg.b
  --> a A : ℝ;  a0 : 0 ≤ a;  ha : ∀ (x : E), |f x| ≤ A * rexp (a * ‖x‖);  b B : ℝ;  b0 : 0 ≤ b
  --> hb : ∀ (x : E), |g x| ≤ B * rexp (b * ‖x‖)
  refine ⟨hf.c.mul hg.c, a + b, A * B, by positivity, fun x => ?_⟩
  --> x : E  ⊢ |f x * g x| ≤ A * B * rexp ((a + b) * ‖x‖)
  rw [abs_mul, add_mul, exp_add]
  --> ⊢ |f x| * |g x| ≤ A * B * (rexp (a * ‖x‖) * rexp (b * ‖x‖))
  linarith [mul_le_mul (ha x) (hb x) (abs_nonneg _) ((abs_nonneg _).trans (ha x))]
lemma Ml.add (hf : Ml f) (hg : Ml g) : Ml (fun x => f x + g x) := by
  obtain ⟨a, A, a0, ha⟩ := hf.b; obtain ⟨b, B, b0, hb⟩ := hg.b
  --> a A : ℝ;  a0 : 0 ≤ a;  ha : ∀ (x : E), |f x| ≤ A * rexp (a * ‖x‖);  b B : ℝ;  b0 : 0 ≤ b
  --> hb : ∀ (x : E), |g x| ≤ B * rexp (b * ‖x‖)
  refine ⟨hf.c.add hg.c, a + b, |A| + |B|, by positivity, fun x => (abs_add_le _ _).trans ?_⟩
  --> x : E  ⊢ |f x| + |g x| ≤ (|A| + |B|) * rexp ((a + b) * ‖x‖)
  rw [add_mul]
  --> ⊢ |f x| + |g x| ≤ |A| * rexp ((a + b) * ‖x‖) + |B| * rexp ((a + b) * ‖x‖)
  refine add_le_add ((ha x).trans ?_) ((hb x).trans ?_) <;> gcongr <;> first | exact le_abs_self _ | linarith
lemma Ml.neg (hf : Ml f) : Ml (fun x => - f x) := by simpa using (Ml.const (-1)).mul hf
lemma Ml.sub (hf : Ml f) (hg : Ml g) : Ml (fun x => f x - g x) := by
  simpa only [sub_eq_add_neg] using hf.add hg.neg
lemma Ml.div (hf : Ml f) (c : ℝ) : Ml (fun x => f x / c) := by
  simpa only [div_eq_mul_inv] using hf.mul (Ml.const c⁻¹)
lemma Ml.pow (hf : Ml f) (n : ℕ) : Ml (fun x => f x ^ n) := by
  induction n with
  --> ⊢ Ml fun x => f x ^ 0
  | zero => simpa using Ml.const 1
  --> ih : Ml fun x => f x ^ n  ⊢ Ml fun x => f x ^ (n + 1)
  | succ n ih => simpa only [pow_succ] using ih.mul hf
lemma Ml.sum {ι : Type} (s : Finset ι) {f : ι → E → ℝ} (h : ∀ i, Ml (f i)) : Ml (fun x => ∑ i ∈ s, f i x) := by
  classical
  induction s using Finset.induction with
  --> ⊢ Ml fun x => ∑ i ∈ ∅, f i x
  | empty => simpa using Ml.const 0
  --> a : ι;  ha : a ∉ s;  ih : Ml fun x => ∑ i ∈ s, f i x  ⊢ Ml fun x => ∑ i ∈ insert a s, f i x
  | insert a s ha ih => simpa only [sum_insert ha] using (h a).add ih
lemma Ml.clm (L : E →L[ℝ] ℝ) : Ml (fun x => L x) :=
  ⟨L.continuous, 1, ‖L‖, zero_le_one, fun x => (L.le_opNorm x).trans (by gcongr; /-> ⊢ ‖x‖ ≤ rexp (1 * ‖x‖) -/ linarith [add_one_le_exp (1 * ‖x‖)])⟩
lemma Dc.mulL (hg : Dc g) (hf : Ml f) : Dc (fun x => f x * g x) := by
  obtain ⟨a, A, a0, ha⟩ := hf.b
  --> a A : ℝ;  a0 : 0 ≤ a;  ha : ∀ (x : E), |f x| ≤ A * rexp (a * ‖x‖)
  refine ⟨hf.c.mul hg.c, fun b b0 => ?_⟩
  --> b : ℝ;  b0 : 0 ≤ b  ⊢ ∃ C, ∀ (x : E), |f x * g x| * rexp (b * ‖x‖) ≤ C
  obtain ⟨B, hb⟩ := hg.b (a + b) (by positivity)
  --> B : ℝ;  hb : ∀ (x : E), |g x| * rexp ((a + b) * ‖x‖) ≤ B
  refine ⟨|A| * B, fun x => ?_⟩
  --> x : E  ⊢ |f x * g x| * rexp (b * ‖x‖) ≤ |A| * B
  calc _ ≤ |A| * exp (a * ‖x‖) * |g x| * exp (b * ‖x‖) := by
        rw [abs_mul]; gcongr; /-> ⊢ |f x| ≤ |A| * rexp (a * ‖x‖) -/ exact (ha x).trans (by gcongr; /-> ⊢ A ≤ |A| -/ exact le_abs_self _)
    _ = |A| * (|g x| * exp ((a + b) * ‖x‖)) := by rw [add_mul, exp_add]; /-> ⊢ |A| * rexp (a * ‖x‖) * |g x| * rexp (b * ‖x‖) = |A| * (|g x| * (rexp (a * ‖x‖) * rexp (b * ‖x‖))) -/ ring
    _ ≤ _ := by gcongr; /-> ⊢ |g x| * rexp ((a + b) * ‖x‖) ≤ B -/ exact hb x
lemma Dc.mulR (hf : Dc f) (hg : Ml g) : Dc (fun x => f x * g x) := by
  simpa only [mul_comm] using hf.mulL hg
lemma Dc.add (hf : Dc f) (hg : Dc g) : Dc (fun x => f x + g x) := by
  refine ⟨hf.c.add hg.c, fun b b0 => ?_⟩
  --> b : ℝ;  b0 : 0 ≤ b  ⊢ ∃ C, ∀ (x : E), |f x + g x| * rexp (b * ‖x‖) ≤ C
  obtain ⟨A, ha⟩ := hf.b b b0; obtain ⟨B, hb⟩ := hg.b b b0
  --> A : ℝ;  ha : ∀ (x : E), |f x| * rexp (b * ‖x‖) ≤ A;  B : ℝ
  --> hb : ∀ (x : E), |g x| * rexp (b * ‖x‖) ≤ B
  exact ⟨A + B, fun x => by nlinarith [ha x, hb x, abs_add_le (f x) (g x), exp_pos (b * ‖x‖)]⟩
lemma Dc.neg (hf : Dc f) : Dc (fun x => - f x) := by simpa using hf.mulL (Ml.const (-1))
lemma Dc.sub (hf : Dc f) (hg : Dc g) : Dc (fun x => f x - g x) := by
  simpa only [sub_eq_add_neg] using hf.add hg.neg
lemma Dc.div (hf : Dc f) (c : ℝ) : Dc (fun x => f x / c) := by
  simpa only [div_eq_mul_inv] using hf.mulR (Ml.const c⁻¹)
lemma Dc.sq (hf : Dc f) : Dc (fun x => f x ^ 2) := by simpa only [pow_two] using hf.mulL hf.ml
lemma Dc.zero : Dc (fun _ : E => 0) := ⟨continuous_const, fun _ _ => ⟨0, by simp⟩⟩
lemma Dc.sum {ι : Type} (s : Finset ι) {f : ι → E → ℝ} (h : ∀ i, Dc (f i)) : Dc (fun x => ∑ i ∈ s, f i x) := …  -- left out, as it's much like another proof
lemma Dc.cs (hc : Continuous f) (h : HasCompactSupport f) : Dc f := by
  refine ⟨hc, fun b _ => ?_⟩
  --> b : ℝ;  x✝ : 0 ≤ b  ⊢ ∃ C, ∀ (x : E), |f x| * rexp (b * ‖x‖) ≤ C
  obtain ⟨C, hC⟩ := (h.mul_right (f' := fun x => exp (b * ‖x‖))).exists_bound_of_continuous
    (hc.mul (by fun_prop))
  --> C : ℝ;  hC : ∀ (x : E), ‖(f * fun x => rexp (b * ‖x‖)) x‖ ≤ C
  exact ⟨C, by simpa using hC⟩

structure Test (f : E → ℝ) : Prop where
  s : ContDiff ℝ ∞ f
  c : HasCompactSupport f

lemma Test.dv (h : Test f) (v : E) : Test (Dv v f) := ⟨Dv_sm h.s, h.c.fderiv_apply ℝ v⟩
lemma Test.dc (h : Test f) : Dc f := Dc.cs h.s.continuous h.c
lemma Test.add (hf : Test f) (hg : Test g) : Test (fun x => f x + g x) := ⟨hf.s.add hg.s, hf.c.add hg.c⟩
lemma Test.mulL (hg : Test g) (hf : ContDiff ℝ ∞ f) : Test (fun x => f x * g x) := ⟨hf.mul hg.s, hg.c.mul_left⟩
lemma Test.mulR (hf : Test f) (hg : ContDiff ℝ ∞ g) : Test (fun x => f x * g x) := ⟨hf.s.mul hg, hf.c.mul_right⟩
lemma Test.neg (hf : Test f) : Test (fun x => - f x) := ⟨hf.s.neg, hf.c.neg⟩
lemma Test.sub (hf : Test f) (hg : Test g) : Test (fun x => f x - g x) := by
  simpa only [sub_eq_add_neg] using hf.add hg.neg
lemma Test.div (hf : Test f) (c : ℝ) : Test (fun x => f x / c) := by
  simpa only [div_eq_mul_inv] using hf.mulR (contDiff_const (c := c⁻¹))
lemma Test.sq (hf : Test f) : Test (fun x => f x ^ 2) := by simpa only [pow_two] using hf.mulL hf.s
lemma Test.zero : Test (fun _ : E => 0) := ⟨contDiff_const, HasCompactSupport.zero⟩
lemma Test.sum {ι : Type} (s : Finset ι) {f : ι → E → ℝ} (h : ∀ i, Test (f i)) : Test (fun x => ∑ i ∈ s, f i x) := …  -- left out, as it's much like another proof

variable [FiniteDimensional ℝ E] [MeasureSpace E] [BorelSpace E] [(volume : Measure E).IsAddHaarMeasure]

lemma Dc.int (h : Dc f) : Integrable f := by
  obtain ⟨C, hC⟩ := h.b (Module.finrank ℝ E + 1) (by positivity)
  --> C : ℝ;  hC : ∀ (x : E), |f x| * rexp ((↑(Module.finrank ℝ E) + 1) * ‖x‖) ≤ C
  refine ((integrable_one_add_norm (r := Module.finrank ℝ E + 1) (by linarith)).const_mul C).mono'
    h.c.aestronglyMeasurable (.of_forall fun x => ?_)
  --> x : E  ⊢ ‖f x‖ ≤ C * (1 + ‖x‖) ^ (-(↑(Module.finrank ℝ E) + 1))
  rw [rpow_neg (by positivity), ← div_eq_mul_inv, le_div_iff₀ (by positivity)]
  --> ⊢ ‖f x‖ * (1 + ‖x‖) ^ (↑(Module.finrank ℝ E) + 1) ≤ C
  refine le_trans ?_ (hC x)
  --> ⊢ ‖f x‖ * (1 + ‖x‖) ^ (↑(Module.finrank ℝ E) + 1) ≤ |f x| * rexp ((↑(Module.finrank ℝ E) + 1) * ‖x‖)
  rw [mul_comm _ ‖x‖, exp_mul, norm_eq_abs]
  --> ⊢ |f x| * (1 + ‖x‖) ^ (↑(Module.finrank ℝ E) + 1) ≤ |f x| * rexp ‖x‖ ^ (↑(Module.finrank ℝ E) + 1)
  gcongr; /-> ⊢ 1 + ‖x‖ ≤ rexp ‖x‖ -/ linarith [add_one_le_exp ‖x‖]
lemma Test.int (h : Test f) : Integrable f := h.dc.int

lemma int_Dv (hs : ContDiff ℝ ∞ f) (h : Dc f) (h' : Dc (Dv v f)) : ∫ x, Dv v f x = 0 := by
  have := integral_mul_fderiv_eq_neg_fderiv_mul_of_integrable (μ := volume) (f := fun _ : E => (1:ℝ)) (g := f) (v := v)
    (by simp) (by simp only [one_mul]; exact h'.int) (by simpa using h.int) (by simp) (fun x _ => sm_diff hs x)
  --> this : ∫ (x : E), 1 * (fderiv ℝ f x) v = -∫ (x : E), (fderiv ℝ (fun x => 1) x) v * f x
  simpa [Dv] using this
lemma Test.int_dv (h : Test f) (v : E) : ∫ x, Dv v f x = 0 := int_Dv h.s h.dc (h.dv v).dc

/-- `f` is integrable, with integral `c`. -/
structure HI (f : E → ℝ) (c : ℝ) : Prop where
  i : Integrable f
  e : ∫ x, f x = c

variable {a b : ℝ}
lemma Dc.hi (h : Dc f) : HI f (∫ x, f x) := ⟨h.int, rfl⟩
lemma Test.hi (h : Test f) : HI f (∫ x, f x) := h.dc.hi
lemma Test.hd (h : Test f) (v : E) : HI (Dv v f) 0 := ⟨(h.dv v).int, h.int_dv v⟩
lemma HI.add (hf : HI f a) (hg : HI g b) : HI (fun x => f x + g x) (a + b) :=
  ⟨hf.i.add hg.i, by rw [integral_add hf.i hg.i, hf.e, hg.e]⟩
lemma HI.sub (hf : HI f a) (hg : HI g b) : HI (fun x => f x - g x) (a - b) :=
  ⟨hf.i.sub hg.i, by rw [integral_sub hf.i hg.i, hf.e, hg.e]⟩
lemma HI.mul (hf : HI f a) (c : ℝ) : HI (fun x => c * f x) (c * a) :=
  ⟨hf.i.const_mul c, by rw [integral_const_mul, hf.e]⟩
lemma HI.sum' {ι : Type} (s : Finset ι) {f : ι → E → ℝ} {a : ι → ℝ} (h : ∀ i ∈ s, HI (f i) (a i)) :
    HI (fun x => ∑ i ∈ s, f i x) (∑ i ∈ s, a i) := …  -- left out, as it's much like another proof
lemma HI.sum {ι : Type} (s : Finset ι) {f : ι → E → ℝ} {a : ι → ℝ} (h : ∀ i, HI (f i) (a i)) :
    HI (fun x => ∑ i ∈ s, f i x) (∑ i ∈ s, a i) := HI.sum' s fun i _ => h i
lemma HI.le (hf : HI f a) (hg : HI g b) (h : ∀ x, f x ≤ g x) : a ≤ b := by
  rw [← hf.e, ← hg.e]; exact integral_mono hf.i hg.i h
lemma HI.nn (hg : HI g b) (h : ∀ x, 0 ≤ g x) : 0 ≤ b := hg.e ▸ integral_nonneg h
lemma HI.eq (hf : HI f a) (hg : HI g b) (h : ∀ x, f x = g x) : a = b := by
  rw [← hf.e, ← hg.e, funext h]
lemma HI.cg (hf : HI f a) (h : ∀ x, g x = f x) (e : b = a) : HI g b := by rwa [funext h, e]

end General

macro "hyp" : tactic => `(tactic| with_reducible first | assumption | (apply_assumption -exfalso -symm; done))
syntax "tst" : tactic
macro_rules | `(tactic| tst) => `(tactic| first
  | hyp
  | ((with_reducible apply Test.add) <;> tst) | ((with_reducible apply Test.sub) <;> tst)
  | ((with_reducible apply Test.neg); tst) | ((with_reducible apply Test.div); tst)
  | ((with_reducible apply Test.sq); tst) | ((with_reducible apply Test.dv); tst)
  | ((with_reducible apply Test.sum); intro _; tst)
  | ((with_reducible apply Test.mulL); (focus tst); fun_prop)
  | ((with_reducible apply Test.mulR); (focus tst); fun_prop))
syntax "dcy" : tactic
syntax "mld" : tactic
syntax "dc0" : tactic
syntax "ml0" : tactic
macro_rules | `(tactic| dc0) => `(tactic| hyp)
macro_rules | `(tactic| ml0) => `(tactic| hyp)
macro_rules | `(tactic| dcy) => `(tactic| first
  | ((with_reducible apply Dc.add) <;> dcy) | ((with_reducible apply Dc.sub) <;> dcy)
  | ((with_reducible apply Dc.neg); dcy) | ((with_reducible apply Dc.div); dcy)
  | ((with_reducible apply Dc.sq); dcy) | ((with_reducible apply Dc.sum); intro _; dcy)
  | ((with_reducible apply Dc.mulL); (focus dcy); mld)
  | ((with_reducible apply Dc.mulR); (focus dcy); mld) | dc0)
macro_rules | `(tactic| mld) => `(tactic| first
  | (with_reducible exact Ml.const _)
  | ((with_reducible apply Ml.add) <;> mld) | ((with_reducible apply Ml.sub) <;> mld)
  | ((with_reducible apply Ml.mul) <;> mld)
  | ((with_reducible apply Ml.neg); mld) | ((with_reducible apply Ml.div); mld)
  | ((with_reducible apply Ml.pow); mld) | ((with_reducible apply Ml.sum); intro _; mld)
  | ml0 | (apply Dc.ml; dc0))

def ek (k : Fin 3) : Space := EuclideanSpace.single k 1
def ev (i : Fin 10) (k : Fin 3) : Conf := Pi.single i (ek k)

@[fun_prop] lemma coord_sm (k : Fin 3) : ContDiff ℝ ∞ (fun x : Space => x k) :=
  (EuclideanSpace.proj k : Space →L[ℝ] ℝ).contDiff
lemma Ml.coord (k : Fin 3) : Ml (fun x : Space => x k) := Ml.clm (EuclideanSpace.proj k : Space →L[ℝ] ℝ)
macro_rules | `(tactic| ml0) => `(tactic| with_reducible exact Ml.coord _)
lemma Dv_coord (k l : Fin 3) : Dv (ek l) (fun x : Space => x k) = fun _ => if k = l then 1 else 0 := by
  ext x
  --> x : Space  ⊢ Dv (ek l) (fun x => x.ofLp k) x = if k = l then 1 else 0
  have : fderiv ℝ (fun x : Space => x k) x = _ := (EuclideanSpace.proj k : Space →L[ℝ] ℝ).fderiv
  --> this : fderiv ℝ (fun x => x.ofLp k) x = EuclideanSpace.proj k
  simp [Dv, this, ek]
lemma Dv_one {f : Space → ℝ} (hf : ContDiff ℝ ∞ f) (i j : Fin 10) (k : Fin 3) :
    Dv (ev j k) (fun X : Conf => f (X i)) = fun X => if i = j then Dv (ek k) f (X i) else 0 := by
  ext X
  --> X : Conf  ⊢ Dv (ev j k) (fun X => f (X i)) X = if i = j then Dv (ek k) f (X i) else 0
  rw [Dv_aff (v := ev j k i) hf (by fun_prop) (by simp)]
  --> ⊢ Dv (ev j k i) f (X i) = if i = j then Dv (ek k) f (X i) else 0
  split_ifs with h <;> simp [ev, h, Dv]

def sq3 (x y : Space) : ℝ := (x 0 - y 0) ^ 2 + (x 1 - y 1) ^ 2 + (x 2 - y 2) ^ 2
lemma sq3_nn (x y) : 0 ≤ sq3 x y := by unfold sq3; positivity
lemma sq3_comm (x y) : sq3 x y = sq3 y x := by unfold sq3; ring
lemma sq3_norm (x y) : sq3 x y = ‖x - y‖ ^ 2 := by
  simp [EuclideanSpace.norm_sq_eq, Fin.sum_univ_three, sq3]
def rc (η : ℝ) (x y : Space) : ℝ := (√(sq3 x y + η ^ 2))⁻¹
variable {η : ℝ}
lemma rc_arg (h : 0 < η) (x y) : 0 < sq3 x y + η ^ 2 := by have := sq3_nn x y; /-> this : 0 ≤ sq3 x y -/ positivity
lemma rc_pos (h : 0 < η) (x y) : 0 < rc η x y := inv_pos.2 (sqrt_pos.2 (rc_arg h x y))
lemma rc_sq (h : 0 < η) (x y) : rc η x y ^ 2 * (sq3 x y + η ^ 2) = 1 := by
  rw [rc, inv_pow, sq_sqrt (rc_arg h x y).le, inv_mul_cancel₀ (rc_arg h x y).ne']
lemma rc_le (h : 0 < η) (x y) : rc η x y ≤ η⁻¹ :=
  inv_anti₀ h (le_sqrt_of_sq_le (by linarith [sq3_nn x y]))
lemma rc_far {d : ℝ} {x y : Space} (h : 0 < d) (hd : d ≤ ‖x - y‖) : rc η x y ≤ d⁻¹ :=
  inv_anti₀ h (le_sqrt_of_sq_le (by rw [sq3_norm]; /-> ⊢ d ^ 2 ≤ ‖x - y‖ ^ 2 + η ^ 2 -/ nlinarith [sq_nonneg η]))
lemma rc_comm (x y) : rc η x y = rc η y x := by rw [rc, sq3_comm, rc]

section
variable {E : Type} [NormedAddCommGroup E] [NormedSpace ℝ E] {f g : E → Space}
@[fun_prop] lemma sq3_sm (hf : ContDiff ℝ ∞ f) (hg : ContDiff ℝ ∞ g) : ContDiff ℝ ∞ fun x => sq3 (f x) (g x) := by
  unfold sq3; /-> ⊢ ContDiff ℝ ∞ fun x => ((f x).ofLp 0 - (g x).ofLp 0) ^ 2 + ((f x).ofLp 1 - (g x).ofLp 1) ^ 2 + ((f x).ofLp 2 - (g x).ofLp 2) ^ 2 -/ fun_prop
@[fun_prop] lemma sq3_cont (hf : Continuous f) (hg : Continuous g) : Continuous fun x => sq3 (f x) (g x) := by
  unfold sq3; /-> ⊢ … fun x => ((f x).ofLp 0 - (g x).ofLp 0) ^ 2 + ((f x).ofLp 1 - (g x).ofLp 1) ^ 2 + ((f x).ofLp 2 - (g x).ofLp 2) ^ 2 -/ fun_prop
@[fun_prop] lemma rc_sm [h : Fact (0 < η)] (hf : ContDiff ℝ ∞ f) (hg : ContDiff ℝ ∞ g) :
    ContDiff ℝ ∞ fun x => rc η (f x) (g x) :=
  (ContDiff.sqrt (by fun_prop) fun x => (rc_arg h.out _ _).ne').inv fun x => (sqrt_pos.2 (rc_arg h.out _ _)).ne'
@[fun_prop] lemma rc_cont [h : Fact (0 < η)] (hf : Continuous f) (hg : Continuous g) :
    Continuous fun x => rc η (f x) (g x) :=
  Continuous.inv₀ (by fun_prop) fun x => (sqrt_pos.2 (rc_arg h.out _ _)).ne'
lemma Ml.rc [h : Fact (0 < η)] (hf : Continuous f) (hg : Continuous g) : Ml fun x => rc η (f x) (g x) :=
  Ml.bdd (by fun_prop) η⁻¹ fun x => by rw [abs_of_pos (rc_pos h.out _ _)]; /-> ⊢ MS.rc η (f x) (g x) ≤ η⁻¹ -/ exact rc_le h.out _ _
lemma Dv_rc [h : Fact (0 < η)] (hf : ContDiff ℝ ∞ f) (hg : ContDiff ℝ ∞ g) (v : E) :
    Dv v (fun x => rc η (f x) (g x)) = fun x => -rc η (f x) (g x) ^ 3 / 2 * Dv v (fun x => sq3 (f x) (g x)) x := by
  ext x
  --> x : E
  --> ⊢ Dv v (fun x => rc η (f x) (g x)) x = -rc η (f x) (g x) ^ 3 / 2 * Dv v (fun x => sq3 (f x) (g x)) x
  have p := rc_arg h.out (f x) (g x)
  --> p : 0 < sq3 (f x) (g x) + η ^ 2
  have q := (sqrt_pos.2 p).ne'
  --> q : √(sq3 (f x) (g x) + η ^ 2) ≠ 0
  refine (Dv_comp (h := fun t => (√(t + η ^ 2))⁻¹) (sq3_sm hf hg)
    ((((hasDerivAt_id' _).add_const (η ^ 2)).sqrt p.ne').inv q)).trans ?_
  --> ⊢ -(1 / (2 * √(sq3 (f x) (g x) + η ^ 2))) / √(sq3 (f x) (g x) + η ^ 2) ^ 2 * Dv v (fun x => sq3 (f x) (g x)) x = …
  unfold rc; /-> ⊢ … = -(√(sq3 (f x) (g x) + η ^ 2))⁻¹ ^ 3 / 2 * Dv v (fun x => sq3 (f x) (g x)) x -/ field_simp
end
macro_rules | `(tactic| ml0) => `(tactic| ((with_reducible apply Ml.rc) <;> fun_prop))

lemma Dv_sq3 (c : Space) (k : Fin 3) : Dv (ek k) (fun x => sq3 x c) = fun x => 2 * (x k - c k) := by
  unfold sq3
  --> ⊢ (Dv (ek k) fun x => (x.ofLp 0 - c.ofLp 0) ^ 2 + (x.ofLp 1 - c.ofLp 1) ^ 2 + (x.ofLp 2 - c.ofLp 2) ^ 2) = fun x => 2 * (x.ofLp k - c.ofLp k)
  simp (disch := fun_prop) only [Dv_add, Dv_pow, Dv_sub, Dv_const, Dv_coord]
  --> ⊢ (fun x => ↑2 * (x.ofLp 0 - c.ofLp 0) ^ (2 - 1) * ((if 0 = k then 1 else 0) - 0) + ↑2 * (x.ofLp 1 - c.ofLp 1) ^ (2 - 1) * ((if 1 = k then 1 else 0) - 0) + ↑2 * (x.ofLp 2 - c.ofLp 2) ^ (2 - 1) * ((if 2 = k then 1 else 0) - 0)) = fun x => 2 * (x.ofLp k - c.ofLp k)
  fin_cases k <;> simp
lemma Dv_rc1 [Fact (0 < η)] (c : Space) (k : Fin 3) :
    Dv (ek k) (fun x => rc η x c) = fun x => -((x k - c k) * rc η x c ^ 3) := by
  rw [Dv_rc (by fun_prop) (by fun_prop), Dv_sq3]; ext; /-> ⊢ -rc η x✝ c ^ 3 / 2 * (fun x => 2 * (x.ofLp k - c.ofLp k)) x✝ = -((x✝.ofLp k - c.ofLp k) * rc η x✝ c ^ 3) -/ ring
lemma Dv_cc (i j : Fin 10) (k l : Fin 3) :
    Dv (ev j l) (fun X : Conf => X i k) = fun _ => (if i = j then 1 else 0) * (if k = l then 1 else 0) := by
  rw [Dv_one (coord_sm k), Dv_coord]; ext; /-> x✝ : Conf  ⊢ (if i = j then (fun x => if k = l then 1 else 0) (x✝ i) else 0) = … -/ split_ifs <;> simp
lemma Dv_rc2 [Fact (0 < η)] (i j l : Fin 10) (k : Fin 3) :
    Dv (ev l k) (fun X : Conf => rc η (X i) (X j)) = fun X =>
      ((if j = l then 1 else 0) - (if i = l then 1 else 0)) * ((X i k - X j k) * rc η (X i) (X j) ^ 3) := by
  rw [Dv_rc (by fun_prop) (by fun_prop)]
  --> ⊢ (fun x => -rc η (x i) (x j) ^ 3 / 2 * Dv (ev l k) (fun x => sq3 (x i) (x j)) x) = …
  unfold sq3
  --> ⊢ (fun x => -rc η (x i) (x j) ^ 3 / 2 * Dv (ev l k) (fun x => ((x i).ofLp 0 - (x j).ofLp 0) ^ 2 + ((x i).ofLp 1 - (x j).ofLp 1) ^ 2 + ((x i).ofLp 2 - (x j).ofLp 2) ^ 2) x) = …
  simp (disch := fun_prop) only [Dv_add, Dv_pow, Dv_sub, Dv_cc]
  generalize (if j = l then (1:ℝ) else 0) = a; generalize (if i = l then (1:ℝ) else 0) = b
  --> a b : ℝ
  --> ⊢ (fun x => -rc η (x i) (x j) ^ 3 / 2 * (↑2 * ((x i).ofLp 0 - (x j).ofLp 0) ^ (2 - 1) * ((b * if 0 = k then 1 else 0) - a * if 0 = k then 1 else 0) + ↑2 * ((x i).ofLp 1 - (x j).ofLp 1) ^ (2 - 1) * ((b * if 1 = k then 1 else 0) - a * if 1 = k then 1 else 0) + ↑2 * ((x i).ofLp 2 - (x j).ofLp 2) ^ (2 - 1) * ((b * if 2 = k then 1 else 0) - a * if 2 = k then 1 else 0))) = fun X => (a - b) * …
  ext; /-> x✝ : Conf  ⊢ -rc η (x✝ i) (x✝ j) ^ 3 / 2 * (↑2 * ((x✝ i).ofLp 0 - (x✝ j).ofLp 0) ^ (2 - 1) * … + ↑2 * ((x✝ i).ofLp 1 - (x✝ j).ofLp 1) ^ (2 - 1) * … + ↑2 * ((x✝ i).ofLp 2 - (x✝ j).ofLp 2) ^ (2 - 1) * …) = (a - b) * (((x✝ i).ofLp k - (x✝ j).ofLp k) * rc η (x✝ i) (x✝ j) ^ 3) -/ fin_cases k <;> simp <;> ring

def ps (f : Fin 10 → Fin 10 → ℝ) : ℝ := ∑ i, ∑ j ∈ univ.erase i, f i j
lemma ps_eq (f) : ps f = ∑ i, ∑ j, f i j - ∑ i, f i i := by simp [ps]
lemma ps_swap (f) : ps f = ps fun i j => f j i := by rw [ps_eq, ps_eq, sum_comm]
lemma ps_left (f : Fin 10 → ℝ) : (ps fun i _ => f i) = 9 * ∑ i, f i := by simp [ps, mul_sum]
lemma ps_right (f : Fin 10 → ℝ) : (ps fun _ j => f j) = 9 * ∑ i, f i := by rw [ps_swap, ps_left]
lemma ps_add (f g : Fin 10 → Fin 10 → ℝ) : (ps fun i j => f i j + g i j) = ps f + ps g := by
  simp only [ps, sum_add_distrib]
lemma ps_mul (c : ℝ) (f : Fin 10 → Fin 10 → ℝ) : (ps fun i j => c * f i j) = c * ps f := by
  simp only [ps, mul_sum]
lemma ps_le {f g : Fin 10 → Fin 10 → ℝ} (h : ∀ i j, i ≠ j → f i j ≤ g i j) : ps f ≤ ps g :=
  sum_le_sum fun i _ => sum_le_sum fun j hj => h i j (ne_of_mem_erase hj).symm
lemma ps_congr {f g : Fin 10 → Fin 10 → ℝ} (h : ∀ i j, i ≠ j → f i j = g i j) : ps f = ps g :=
  sum_congr rfl fun i _ => sum_congr rfl fun j hj => h i j (ne_of_mem_erase hj).symm
lemma HI.ps {f : Fin 10 → Fin 10 → Conf → ℝ} {a : Fin 10 → Fin 10 → ℝ} (h : ∀ i j, i ≠ j → HI (f i j) (a i j)) :
    HI (fun X => ps fun i j => f i j X) (ps a) :=
  HI.sum _ fun i => HI.sum' _ fun j hj => h i j (ne_of_mem_erase hj).symm
lemma ps_Iio (f : Fin 10 → Fin 10 → ℝ) (h : ∀ i j, f i j = f j i) : ∑ i, ∑ j ∈ Iio i, f i j = ps f / 2 := by
  have a : ∑ i, ∑ j ∈ Iio i, f i j = ps fun i j => if j < i then f i j else 0 := by
    simp [ps_eq, ← sum_filter, filter_gt_eq_Iio]
  have b := a.trans (ps_swap _)
  --> b : ∑ i, ∑ j < i, f i j = ps fun i j => if i < j then f j i else 0
  rw [eq_div_iff two_ne_zero, mul_two]; nth_rw 1 [a]; rw [b, ← ps_add]
  --> ⊢ (ps fun i j => (if j < i then f i j else 0) + if i < j then f j i else 0) = ps f
  refine ps_congr fun i j n => ?_
  --> i j : Fin 10;  n : i ≠ j  ⊢ ((if j < i then f i j else 0) + if i < j then f j i else 0) = f i j
  rcases lt_or_gt_of_ne n with c | c <;> simp [c, c.not_gt, h i j]

def Zn (A : ℕ) : ℝ := if A = 4 then 4 else 1
def nx (A k : ℕ) : ℝ :=
  if k = 0 then (if A < 2 then -0.067 else if A < 4 then 0.067 else if A = 4 then 0 else if A = 5 then -0.178 else 0.178)
  else if k = 1 then (if A = 0 then -3.563 else if A = 1 then -2.826 else if A = 2 then 3.563 else if A = 3 then 2.826
    else if A = 4 then 0 else if A = 5 then 2.411 else -2.411)
  else (if A < 4 then (if A % 2 = 0 then -4.252 else -2.977) else if A = 4 then 2.414 else 2.401)
def pt (c : ℕ → ℝ) : Space := WithLp.toLp 2 fun k : Fin 3 => c k
def Rn (A : ℕ) : Space := pt (nx A)
lemma Zn_pos (A) : 0 < Zn A := by unfold Zn; /-> ⊢ 0 < if A = 4 then 4 else 1 -/ split_ifs <;> norm_num

def vn (η : ℝ) (x : Space) : ℝ := ∑ A ∈ range 7, Zn A * rc η x (Rn A)
def Vr (η : ℝ) (X : Conf) : ℝ := (ps fun i j => rc η (X i) (X j)) / 2 - ∑ i, vn η (X i)
@[fun_prop] lemma vn_sm [Fact (0 < η)] : ContDiff ℝ ∞ (fun x => vn η x) := by unfold vn; /-> ⊢ ContDiff ℝ ∞ fun x => ∑ A ∈ range 7, Zn A * rc η x (Rn A) -/ fun_prop
@[fun_prop] lemma Vr_sm [Fact (0 < η)] : ContDiff ℝ ∞ (fun X => Vr η X) := by unfold Vr ps; /-> ⊢ ContDiff ℝ ∞ fun X => (∑ i, ∑ j ∈ univ.erase i, (fun i j => rc η (X i) (X j)) i j) / 2 - ∑ i, vn η (X i) -/ fun_prop
def kin (ψ : Conf → ℝ) (X : Conf) : ℝ := ∑ i, ∑ k, Dv (ev i k) ψ X ^ 2
def psq (ψ : Conf → ℝ) (X : Conf) : ℝ := ∑ k, (∑ i, Dv (ev i k) ψ X) ^ 2
def qf (V ψ : Conf → ℝ) : ℝ := ∫ X, kin ψ X / 2 + V X * ψ X ^ 2
def nrm (ψ : Conf → ℝ) : ℝ := ∫ X, ψ X ^ 2
lemma nrm_nn (ψ) : 0 ≤ nrm ψ := integral_nonneg fun _ => sq_nonneg _
lemma kin_nn (ψ X) : 0 ≤ kin ψ X := by unfold kin; /-> ⊢ 0 ≤ ∑ i, ∑ k, Dv (ev i k) ψ X ^ 2 -/ positivity
variable {ψ V : Conf → ℝ}
lemma Test.kin (h : Test ψ) : Test (kin ψ) := by unfold MS.kin; /-> ⊢ Test fun X => ∑ i, ∑ k, Dv (ev i k) ψ X ^ 2 -/ tst
lemma Test.psq (h : Test ψ) : Test (psq ψ) := by unfold MS.psq; /-> ⊢ Test fun X => ∑ k, (∑ i, Dv (ev i k) ψ X) ^ 2 -/ tst
lemma Test.hq (h : Test ψ) (hV : ContDiff ℝ ∞ V) : HI (fun X => MS.kin ψ X / 2 + V X * ψ X ^ 2) (qf V ψ) :=
  Test.hi (by have := h.kin; /-> this : Test (MS.kin ψ)  ⊢ Test fun X => MS.kin ψ X / 2 + V X * ψ X ^ 2 -/ tst)
lemma Test.hn (h : Test ψ) : HI (fun X => ψ X ^ 2) (nrm ψ) := h.sq.hi
lemma Test.hm (h : Test ψ) : HI (fun X => (MS.psq ψ X - MS.kin ψ X) / 2) (momentumCorrelation ψ) := by
  refine ⟨((h.psq.sub h.kin).div 2).int, ?_⟩
  --> ⊢ ∫ (x : Conf), (MS.psq ψ x - MS.kin ψ x) / 2 = momentumCorrelation ψ
  unfold momentumCorrelation; congr 1; ext X
  --> X : Conf
  --> ⊢ (MS.psq ψ X - MS.kin ψ X) / 2 = ∑ i, ∑ j < i, ∑ k, (fderiv ℝ ψ X) (Pi.single i (EuclideanSpace.single k 1)) * (fderiv ℝ ψ X) (Pi.single j (EuclideanSpace.single k 1))
  refine Eq.symm ((ps_Iio (fun i j => ∑ k, Dv (ev i k) ψ X * Dv (ev j k) ψ X) (by simp [mul_comm])).trans ?_)
  --> ⊢ (ps fun i j => ∑ k, Dv (ev i k) ψ X * Dv (ev j k) ψ X) / 2 = (MS.psq ψ X - MS.kin ψ X) / 2
  simp only [ps_eq, MS.psq, MS.kin, pow_two, sum_mul_sum, Fin.sum_univ_three, sum_add_distrib]

/-- `E` bounds the form from below. -/
def Below (V : Conf → ℝ) (E : ℝ) : Prop := ∀ ψ, Test ψ → Pauli 5 ψ → E * nrm ψ ≤ qf V ψ
structure St (ψ : Conf → ℝ) : Prop where
  t : Test ψ
  p : Pauli 5 ψ
  n : nrm ψ = 1
def Ground (V : Conf → ℝ) (E : ℝ) : Prop := Below V E ∧ ∀ ε > 0, ∃ ψ, St ψ ∧ qf V ψ < E + ε

end MS
end

noncomputable section
namespace MS
open Function

def sw (i : Fin 10) (p : Space × Conf) : Space × Conf := (p.2 i, update p.2 i p.1)
lemma sw_sw (i p) : sw i (sw i p) = p := by simp [sw]
lemma sw_mp (i) : MeasurePreserving (sw i) := by
  have h := volume_preserving_piFinSuccAbove (fun _ : Fin 10 => Space) i
  --> h : MeasurePreserving (⇑(MeasurableEquiv.piFinSuccAbove (fun x => Space) i)) volume volume
  have a := measurePreserving_prodAssoc (volume : Measure Space) (volume : Measure Space) (volume : Measure (Fin 9 → Space))
  --> a : MeasurePreserving (⇑MeasurableEquiv.prodAssoc) ((volume.prod volume).prod volume) (volume.prod (volume.prod volume))
  have s := (Measure.measurePreserving_swap (μ := (volume : Measure Space)) (ν := (volume : Measure Space))).prod
    (MeasurePreserving.id (volume : Measure (Fin 9 → Space)))
  --> s : MeasurePreserving (Prod.map Prod.swap id) ((volume.prod volume).prod volume) ((volume.prod volume).prod volume)
  have d := MeasurePreserving.id (volume : Measure Space)
  --> d : MeasurePreserving id volume volume
  have := (d.prod h.symm).comp (a.comp (s.comp (a.symm.comp (d.prod h))))
  --> this : MeasurePreserving (Prod.map id ⇑(MeasurableEquiv.piFinSuccAbove (fun x => Space) i).symm ∘ ⇑MeasurableEquiv.prodAssoc ∘ Prod.map Prod.swap id ∘ ⇑MeasurableEquiv.prodAssoc.symm ∘ Prod.map id ⇑(MeasurableEquiv.piFinSuccAbove (fun x => Space) i)) (volume.prod volume) (volume.prod volume)
  convert! this using 1
  --> ⊢ sw i = Prod.map id ⇑(MeasurableEquiv.piFinSuccAbove (fun x => Space) i).symm ∘ ⇑MeasurableEquiv.prodAssoc ∘ Prod.map Prod.swap id ∘ ⇑MeasurableEquiv.prodAssoc.symm ∘ Prod.map id ⇑(MeasurableEquiv.piFinSuccAbove (fun x => Space) i)
  ext1 p
  --> p : Space × Conf  ⊢ sw i p = (… ∘ …) p
  exact Prod.ext rfl (Fin.insertNth_removeNth (α := fun _ => Space) i p.1 p.2).symm
lemma sw_emb (i) : MeasurableEmbedding (sw i) :=
  (MeasurableEquiv.ofInvolutive _ (sw_sw i) (sw_mp i).measurable).measurableEmbedding

lemma slice_hi {F : Conf → ℝ} {w : Space → ℝ} {a : ℝ} (hw : HI w 1) (hF : HI F a) (i : Fin 10) :
    HI (fun X : Conf => w (X i) * ∫ y, F (update X i y)) a := by
  have h : Integrable (fun p : Space × Conf => w p.1 * F p.2) := hw.i.mul_prod hF.i
  have h2 := ((sw_mp i).integrable_comp_emb (sw_emb i)).2 h
  --> h2 : Integrable ((fun p => w p.1 * F p.2) ∘ sw i) volume
  simp only [← integral_const_mul]
  --> ⊢ HI (fun X => ∫ (a : Space), w (X i) * F (update X i a)) a
  refine ⟨h2.integral_prod_right, (integral_prod_symm _ h2).symm.trans ?_⟩
  --> ⊢ ∫ (z : Space × Conf), ((fun p => w p.1 * F p.2) ∘ sw i) z ∂volume.prod volume = a
  refine ((sw_mp i).integral_comp (sw_emb i) (fun p : Space × Conf => w p.1 * F p.2)).trans ?_
  --> ⊢ ∫ (y : Space × Conf), w y.1 * F y.2 ∂volume = a
  rw [Measure.volume_eq_prod, integral_prod_mul, hw.e, hF.e, one_mul]

lemma ex_w : ∃ w : Space → ℝ, HI w 1 ∧ ∀ x, 0 ≤ w x :=
  let b : ContDiffBump (0 : Space) := default
  ⟨b.normed volume, ⟨b.integrable_normed, b.integral_normed⟩, b.nonneg_normed⟩

lemma slice_nn {F : Conf → ℝ} {a : ℝ} (hF : HI F a) (i : Fin 10) (h : ∀ X, 0 ≤ ∫ y, F (update X i y)) : 0 ≤ a :=
  let ⟨_, hw, w0⟩ := ex_w
  (slice_hi hw hF i).nn fun X => mul_nonneg (w0 _) (h X)
lemma slice_eq {F G : Conf → ℝ} {a b : ℝ} (hF : HI F a) (hG : HI G b) (i : Fin 10)
    (h : ∀ X, ∫ y, F (update X i y) = ∫ y, G (update X i y)) : a = b :=
  let ⟨_, hw, _⟩ := ex_w
  (slice_hi hw hF i).eq (slice_hi hw hG i) fun X => by rw [h]
lemma slice2_nn {F : Conf → ℝ} {a : ℝ} (hF : HI F a) {i j : Fin 10} (n : i ≠ j)
    (h : ∀ X, 0 ≤ ∫ x, ∫ y, F (update (update X i x) j y)) : 0 ≤ a := by
  obtain ⟨w, hw, w0⟩ := ex_w
  --> w : Space → ℝ;  hw : HI w 1;  w0 : ∀ (x : Space), 0 ≤ w x
  refine slice_nn (slice_hi hw hF j) i fun X => ?_
  --> X : Fin 10 → Space
  --> ⊢ 0 ≤ ∫ (y : Space), w (update X i y j) * ∫ (y_1 : Space), F (update (update X i y) j y_1)
  simp only [update_of_ne n.symm, integral_const_mul]
  --> ⊢ 0 ≤ w (X j) * ∫ (a : Space) (y : Space), F (update (update X i a) j y)
  exact mul_nonneg (w0 _) (h X)

variable {ψ V : Conf → ℝ} {η : ℝ}

lemma hardy (h : Test ψ) (i : Fin 10) {c : Conf → Space} (hc : ContDiff ℝ ∞ c)
    (hd : ∀ k l, Dv (ev i k) (fun X => c X l) = fun _ => 0) (hη : 0 < η) :
    ∫ X, rc η (X i) (c X) ^ 2 * ψ X ^ 2 ≤ 4 * ∫ X, kin ψ X := by
  have := Fact.mk hη
  --> this : Fact (0 < η)
  have hs := h.s
  --> hs : ContDiff ℝ ∞ ψ
  have a := HI.sum univ fun k : Fin 3 =>
    Test.hd (f := fun X => (X i k - c X k) * rc η (X i) (c X) ^ 2 * ψ X ^ 2) (by tst) (ev i k)
  --> a : HI (fun x => ∑ i_1, Dv (ev i i_1) (fun X => ((X i).ofLp i_1 - (c X).ofLp i_1) * rc η (X i) (c X) ^ 2 * ψ X ^ 2) x) (∑ i, 0)
  have b := Test.hi (f := fun X => rc η (X i) (c X) ^ 2 * ψ X ^ 2) (by tst)
  --> b : HI (fun X => rc η (X i) (c X) ^ 2 * ψ X ^ 2) (∫ (x : Conf), rc η (x i) (c x) ^ 2 * ψ x ^ 2)
  refine (b.le ((a.mul 2).add (h.kin.hi.mul 4)) fun X => ?_).trans (by simp)
  --> X : Conf
  --> ⊢ rc η (X i) (c X) ^ 2 * ψ X ^ 2 ≤ 2 * ∑ i_1, Dv (ev i i_1) (fun X => ((X i).ofLp i_1 - (c X).ofLp i_1) * rc η (X i) (c X) ^ 2 * ψ X ^ 2) X + 4 * kin ψ X
  have k : ∑ k, Dv (ev i k) ψ X ^ 2 ≤ kin ψ X :=
    single_le_sum (f := fun i => ∑ k, Dv (ev i k) ψ X ^ 2) (fun _ _ => by positivity) (mem_univ i)
  have r := rc_sq hη (X i) (c X)
  --> r : rc η (X i) (c X) ^ 2 * (sq3 (X i) (c X) + η ^ 2) = 1
  simp (disch := fun_prop) only [Dv_mul, Dv_pow, Dv_sub, Dv_rc, sq3, Dv_add, hd, Dv_cc]
  simp [Fin.sum_univ_three, sq3] at k r ⊢
  --> r : rc η (X i) (c X) ^ 2 * (((X i).ofLp 0 - (c X).ofLp 0) ^ 2 + ((X i).ofLp 1 - (c X).ofLp 1) ^ 2 + ((X i).ofLp 2 - (c X).ofLp 2) ^ 2 + η ^ 2) = 1
  --> k : Dv (ev i 0) ψ X ^ 2 + Dv (ev i 1) ψ X ^ 2 + Dv (ev i 2) ψ X ^ 2 ≤ kin ψ X  ⊢ (long)
  generalize rc η (X i) (c X) = t at *
  --> t : ℝ;  r : t ^ 2 * … = 1  ⊢ (long)
  have s := fun k => sq_nonneg (2 * Dv (ev i k) ψ X + (X i k - c X k) * t ^ 2 * ψ X)
  --> s : ∀ (k : Fin 3), 0 ≤ (2 * Dv (ev i k) ψ X + ((X i).ofLp k - (c X).ofLp k) * t ^ 2 * ψ X) ^ 2
  --> ⊢ (long)
  linear_combination s 0 + s 1 + s 2 + 4 * k + 5 * (t * ψ X) ^ 2 * r + 5 * sq_nonneg (t ^ 2 * η * ψ X)

lemma close_pt (hη : 0 < η) (x y : Space) : ∀ᶠ e in 𝓝[>] (0:ℝ), |1 / ‖x - y‖ - rc η x y| ≤ 2 * η * rc e x y ^ 2 := by
  simp only [rc, sq3_norm]
  --> ⊢ ∀ᶠ (e : ℝ) in 𝓝[>] 0, |1 / ‖x - y‖ - (√(‖x - y‖ ^ 2 + η ^ 2))⁻¹| ≤ 2 * η * (√(‖x - y‖ ^ 2 + e ^ 2))⁻¹ ^ 2
  rcases (norm_nonneg (x - y)).eq_or_lt with h | h
  --> h : 0 = ‖x - y‖
  · filter_upwards [Ioo_mem_nhdsGT hη] with e ⟨e0, e1⟩
    --> e : ℝ;  e0 : 0 < e;  e1 : e < η
    simp [← h, hη.le, e0.le, abs_of_pos hη]
    --> ⊢ η⁻¹ ≤ 2 * η * (e ^ 2)⁻¹
    field_simp; /-> ⊢ e ^ 2 ≤ η ^ 2 * 2 -/ nlinarith
  --> h : 0 < ‖x - y‖
  · generalize ‖x - y‖ = r at *
    --> r : ℝ;  h : 0 < r
    --> ⊢ ∀ᶠ (e : ℝ) in 𝓝[>] 0, |1 / r - (√(r ^ 2 + η ^ 2))⁻¹| ≤ 2 * η * (√(r ^ 2 + e ^ 2))⁻¹ ^ 2
    filter_upwards [Ioo_mem_nhdsGT h] with e ⟨e0, e1⟩
    --> e : ℝ;  e0 : 0 < e;  e1 : e < r
    have a : r ≤ √(r ^ 2 + η ^ 2) := le_sqrt_of_sq_le (by nlinarith)
    have b : √(r ^ 2 + η ^ 2) ≤ r + η := sqrt_le_iff.2 ⟨by positivity, by nlinarith⟩
    rw [inv_pow, sq_sqrt (by positivity), one_div, abs_of_nonneg (sub_nonneg.2 (inv_anti₀ h a))]
    --> ⊢ r⁻¹ - (√(r ^ 2 + η ^ 2))⁻¹ ≤ 2 * η * (r ^ 2 + e ^ 2)⁻¹
    calc _ ≤ r⁻¹ - (r + η)⁻¹ := by gcongr
      _ ≤ _ := by field_simp; /-> ⊢ (r + η - r) * (r ^ 2 + e ^ 2) ≤ r * η * (r + η) * 2 -/ nlinarith [mul_pos hη (mul_pos h hη), mul_pos hη (mul_pos (sub_pos.2 e1) (add_pos h e0))]

lemma close (h : Test ψ) (i : Fin 10) {c : Conf → Space} (hc : ContDiff ℝ ∞ c)
    (hd : ∀ k l, Dv (ev i k) (fun X => c X l) = fun _ => 0) (hη : 0 < η) :
    ∃ d, HI (fun X => (1 / ‖X i - c X‖ - rc η (X i) (c X)) * ψ X ^ 2) d ∧ |d| ≤ 8 * η * ∫ X, kin ψ X := by
  have := Fact.mk hη
  --> this : Fact (0 < η)
  have hs := h.s.continuous
  --> hs : Continuous ψ
  have hc' := hc.continuous
  --> hc' : Continuous c
  have T0 : 0 ≤ ∫ X, kin ψ X := integral_nonneg (kin_nn ψ)
  have key : ∫⁻ X, ENNReal.ofReal ‖(1 / ‖X i - c X‖ - rc η (X i) (c X)) * ψ X ^ 2‖ ≤ ENNReal.ofReal (8 * η * ∫ X, kin ψ X) := by
    refine le_trans (lintegral_mono fun X => ?_) ((lintegral_liminf_le (u := 𝓝[>] (0:ℝ))
      (f := fun e X => ENNReal.ofReal (2 * η * (rc e (X i) (c X) ^ 2 * ψ X ^ 2))) fun e => ?_).trans ?_)
    --> X : Conf
    --> ⊢ … ≤ liminf (fun i_1 => ENNReal.ofReal (2 * η * (rc i_1 (X i) (c X) ^ 2 * ψ X ^ 2))) (𝓝[>] 0)
    · refine le_liminf_of_le (h := ?_)
      --> ⊢ ∀ᶠ (n : ℝ) in 𝓝[>] 0, … ≤ ENNReal.ofReal (2 * η * (rc n (X i) (c X) ^ 2 * ψ X ^ 2))
      filter_upwards [close_pt hη (X i) (c X)] with e he
      --> e : ℝ;  he : |1 / ‖X i - c X‖ - rc η (X i) (c X)| ≤ 2 * η * rc e (X i) (c X) ^ 2
      --> ⊢ … ≤ ENNReal.ofReal (2 * η * (rc e (X i) (c X) ^ 2 * ψ X ^ 2))
      rw [norm_eq_abs, abs_mul, abs_sq, ← mul_assoc]; /-> ⊢ ENNReal.ofReal (|1 / ‖X i - c X‖ - rc η (X i) (c X)| * ψ X ^ 2) ≤ ENNReal.ofReal (2 * η * rc e (X i) (c X) ^ 2 * ψ X ^ 2) -/ gcongr
    --> e : ℝ  ⊢ Measurable fun X => ENNReal.ofReal (2 * η * (rc e (X i) (c X) ^ 2 * ψ X ^ 2))
    · unfold rc sq3; /-> ⊢ Measurable fun X => ENNReal.ofReal (2 * η * ((√(((X i).ofLp 0 - (c X).ofLp 0) ^ 2 + ((X i).ofLp 1 - (c X).ofLp 1) ^ 2 + ((X i).ofLp 2 - (c X).ofLp 2) ^ 2 + e ^ 2))⁻¹ ^ 2 * ψ X ^ 2)) -/ fun_prop
    --> ⊢ liminf (fun i_1 => ∫⁻ (a : Conf), ENNReal.ofReal (2 * η * (rc i_1 (a i) (c a) ^ 2 * ψ a ^ 2))) (𝓝[>] 0) ≤ …
    · refine liminf_le_of_frequently_le' (Eventually.frequently ?_)
      --> ⊢ ∀ᶠ (x : ℝ) in 𝓝[>] 0, ∫⁻ (a : Conf), ENNReal.ofReal (2 * η * (rc x (a i) (c a) ^ 2 * ψ a ^ 2)) ≤ …
      filter_upwards [self_mem_nhdsWithin] with e (he : 0 < e)
      --> e : ℝ;  he : 0 < e  ⊢ ∫⁻ (a : Conf), ENNReal.ofReal (2 * η * (rc e (a i) (c a) ^ 2 * ψ a ^ 2)) ≤ …
      have := Fact.mk he
      --> this : Fact (0 < e)
      rw [← ofReal_integral_eq_lintegral_ofReal (Test.int (by tst)) (.of_forall fun X => by simp only [Pi.zero_apply]; /-> X : Conf  ⊢ 0 ≤ 2 * η * (rc e (X i) (c X) ^ 2 * ψ X ^ 2) -/ positivity),
        integral_const_mul]
      --> ⊢ ENNReal.ofReal (2 * η * ∫ (a : Conf), rc e (a i) (c a) ^ 2 * ψ a ^ 2) ≤ …
      exact ENNReal.ofReal_le_ofReal (by nlinarith [hardy h i hc hd he])
  refine ⟨_, ⟨⟨Measurable.aestronglyMeasurable (by unfold rc sq3; /-> ⊢ Measurable fun X => (1 / ‖X i - c X‖ - (√(((X i).ofLp 0 - (c X).ofLp 0) ^ 2 + ((X i).ofLp 1 - (c X).ofLp 1) ^ 2 + ((X i).ofLp 2 - (c X).ofLp 2) ^ 2 + η ^ 2))⁻¹) * ψ X ^ 2 -/ fun_prop),
    (hasFiniteIntegral_iff_norm _).2 (key.trans_lt ENNReal.ofReal_lt_top)⟩, rfl⟩, ?_⟩
  --> ⊢ |∫ (x : Conf), (1 / ‖x i - c x‖ - rc η (x i) (c x)) * ψ x ^ 2| ≤ 8 * η * ∫ (X : Conf), kin ψ X
  rw [← norm_eq_abs]
  --> ⊢ ‖∫ (x : Conf), (1 / ‖x i - c x‖ - rc η (x i) (c x)) * ψ x ^ 2‖ ≤ 8 * η * ∫ (X : Conf), kin ψ X
  exact (norm_integral_le_lintegral_norm _).trans (ENNReal.toReal_le_of_le_ofReal (by positivity) key)

lemma nuclei_eq : nuclei = (List.range 7).map fun A => (Zn A, Rn A) := by
  simp [nuclei, List.range_succ, Zn, Rn, pt]
  --> ⊢ (![-67e-3, -3.563, -4.252] = fun k => nx 0 ↑k) ∧ (![-67e-3, -2.826, -2.977] = fun k => nx 1 ↑k) ∧ (![67e-3, 3.563, -4.252] = fun k => nx 2 ↑k) ∧ (![67e-3, 2.826, -2.977] = fun k => nx 3 ↑k) ∧ (![0, 0, 2.414] = fun k => nx 4 ↑k) ∧ (![-0.178, 2.411, 2.401] = fun k => nx 5 ↑k) ∧ ![0.178, -2.411, 2.401] = fun k => nx 6 ↑k
  refine ⟨?_, ?_, ?_, ?_, ?_, ?_, ?_⟩ <;> ext k <;> fin_cases k <;> simp [nx]
lemma Zsum : ∑ A ∈ range 7, Zn A = 10 := by norm_num [sum_range_succ, Zn]

def en (ψ : Conf → ℝ) : ℝ := (molecule 10 5 nuclei).energy ψ - nuclearRepulsion nuclei

lemma en_close (h : St ψ) (hη : 0 < η) : |en ψ - qf (Vr η) ψ| ≤ 1160 * η * ∫ X, kin ψ X := by
  have := Fact.mk hη
  --> this : Fact (0 < η)
  choose a ha ha' using fun i A => close h.t i (c := fun _ => Rn A) contDiff_const (fun _ _ => Dv_const _) hη
  --> a : Fin 10 → ℕ → ℝ
  --> ha : ∀ (i : Fin 10) (A : ℕ), HI (fun X => (1 / ‖X i - Rn A‖ - rc η (X i) (Rn A)) * ψ X ^ 2) (a i A)
  --> ha' : ∀ (i : Fin 10) (A : ℕ), |a i A| ≤ 8 * η * ∫ (X : Conf), kin ψ X
  choose! b hb hb' using fun i j (n : i ≠ j) => close h.t i (c := fun X => X j) (by fun_prop)
    (fun _ _ => by simp [Dv_cc, n.symm]) hη
  --> b : Fin 10 → Fin 10 → ℝ
  --> hb : ∀ (i j : Fin 10), i ≠ j → HI (fun X => (1 / ‖X i - X j‖ - rc η (X i) (X j)) * ψ X ^ 2) (b i j)
  --> hb' : ∀ (i j : Fin 10), i ≠ j → |b i j| ≤ 8 * η * ∫ (X : Conf), kin ψ X
  have H := (((h.t.hq (Vr_sm (η := η))).add (h.t.hn.mul (nuclearRepulsion nuclei))).add ((HI.ps hb).mul (1/2))).sub
    (HI.sum univ fun i => HI.sum (range 7) fun A => (ha i A).mul (Zn A))
  --> H : HI (fun x => (kin ψ x / 2 + Vr η x * ψ x ^ 2 + nuclearRepulsion nuclei * ψ x ^ 2 + 1 / 2 * ps fun i j => (1 / ‖x i - x j‖ - rc η (x i) (x j)) * ψ x ^ 2) - ∑ i, ∑ i_1 ∈ range 7, Zn i_1 * ((1 / ‖x i - Rn i_1‖ - rc η (x i) (Rn i_1)) * ψ x ^ 2)) (qf (fun X => Vr η X) ψ + nuclearRepulsion nuclei * nrm ψ + 1 / 2 * ps b - ∑ i, ∑ i_1 ∈ range 7, Zn i_1 * a i i_1)
  have e : (molecule 10 5 nuclei).energy ψ = _ := (H.cg (fun X => by
    --> X : Conf
    --> ⊢ kinetic (molecule 10 5 nuclei).mass ψ X + (molecule 10 5 nuclei).potential X * ψ X ^ 2 = (kin ψ X / 2 + Vr η X * ψ X ^ 2 + nuclearRepulsion nuclei * ψ X ^ 2 + 1 / 2 * ps fun i j => (1 / ‖X i - X j‖ - rc η (X i) (X j)) * ψ X ^ 2) - ∑ i, ∑ i_1 ∈ range 7, Zn i_1 * ((1 / ‖X i - Rn i_1‖ - rc η (X i) (Rn i_1)) * ψ X ^ 2)
    have k : kinetic (fun _ => 1) ψ X = kin ψ X / 2 := by simp [kinetic, kin, Dv, ev, ek, sum_div]
    --> k : kinetic (fun x => 1) ψ X = kin ψ X / 2
    have n (i) : (nuclei.map fun n => n.1 / ‖X i - n.2‖).sum = ∑ A ∈ range 7, Zn A * (1 / ‖X i - Rn A‖) := by
      simp only [mul_one_div]; rw [nuclei_eq]; /-> ⊢ (List.map (fun n => n.1 / ‖X i - n.2‖) (List.map (fun A => (Zn A, Rn A)) (List.range 7))).sum = ∑ x ∈ range 7, Zn x / ‖X i - Rn x‖ -/ rfl
    simp only [molecule, k, coulomb, n, sum_sub_distrib]
    --> ⊢ kin ψ X / 2 + (∑ x, ∑ j < x, 1 / ‖X x - X j‖ - ∑ x, ∑ A ∈ range 7, Zn A * (1 / ‖X x - Rn A‖) + nuclearRepulsion nuclei) * ψ X ^ 2 = …
    rw [ps_Iio (fun i j => 1 / ‖X i - X j‖) (fun i j => by rw [norm_sub_rev])]
    --> ⊢ kin ψ X / 2 + ((ps fun i j => 1 / ‖X i - X j‖) / 2 - … + nuclearRepulsion nuclei) * ψ X ^ 2 = …
    simp only [Vr, vn, ps, ← mul_assoc, ← sum_mul, mul_sub, sum_sub_distrib]
    ring) rfl).e
  --> e : (molecule 10 5 nuclei).energy ψ = qf (fun X => Vr η X) ψ + nuclearRepulsion nuclei * nrm ψ + 1 / 2 * ps b - ∑ i, ∑ i_1 ∈ range 7, Zn i_1 * a i i_1
  have A : |∑ i, ∑ A ∈ range 7, Zn A * a i A| ≤ ∑ i : Fin 10, ∑ A ∈ range 7, Zn A * (8 * η * ∫ X, kin ψ X) := by
    refine (abs_sum_le_sum_abs _ _).trans (sum_le_sum fun i _ => (abs_sum_le_sum_abs _ _).trans (sum_le_sum fun A _ => ?_))
    --> i : Fin 10;  x✝¹ : i ∈ univ;  A : ℕ;  x✝ : A ∈ range 7
    --> ⊢ |Zn A * a i A| ≤ Zn A * (8 * η * ∫ (X : Conf), kin ψ X)
    rw [abs_mul, abs_of_pos (Zn_pos A)]; /-> ⊢ Zn A * |a i A| ≤ Zn A * (8 * η * ∫ (X : Conf), kin ψ X) -/ exact mul_le_mul_of_nonneg_left (ha' i A) (Zn_pos A).le
  simp only [← sum_mul, Zsum, sum_const, card_univ, Fintype.card_fin, nsmul_eq_mul] at A
  --> A : |∑ i, ∑ A ∈ range 7, Zn A * a i A| ≤ ↑10 * 10 * (8 * η * ∫ (X : Conf), kin ψ X)
  have B1 := ps_le fun i j n => (abs_le.1 (hb' i j n)).1
  --> B1 : (ps fun i j => -(8 * η * ∫ (X : Conf), kin ψ X)) ≤ ps b
  have B2 := ps_le fun i j n => (abs_le.1 (hb' i j n)).2
  --> B2 : ps b ≤ ps fun i j => 8 * η * ∫ (X : Conf), kin ψ X
  simp only [ps_left, sum_const, card_univ, Fintype.card_fin, nsmul_eq_mul] at B1 B2
  --> B1 : 9 * (↑10 * -(8 * η * ∫ (X : Conf), kin ψ X)) ≤ ps b
  --> B2 : ps b ≤ 9 * (↑10 * (8 * η * ∫ (X : Conf), kin ψ X))
  rw [en, e, h.n]; rw [abs_le] at A ⊢; push_cast at A B1 B2
  --> A : -(10 * 10 * (8 * η * ∫ (X : Conf), kin ψ X)) ≤ ∑ i, ∑ A ∈ range 7, Zn A * a i A ∧ ∑ i, ∑ A ∈ range 7, Zn A * a i A ≤ 10 * 10 * (8 * η * ∫ (X : Conf), kin ψ X)
  --> B1 : 9 * (10 * -(8 * η * ∫ (X : Conf), kin ψ X)) ≤ ps b
  --> B2 : ps b ≤ 9 * (10 * (8 * η * ∫ (X : Conf), kin ψ X))
  --> ⊢ -(1160 * η * ∫ (X : Conf), kin ψ X) ≤ qf (fun X => Vr η X) ψ + nuclearRepulsion nuclei * 1 + 1 / 2 * ps b - ∑ i, ∑ i_1 ∈ range 7, Zn i_1 * a i i_1 - nuclearRepulsion nuclei - qf (Vr η) ψ ∧ qf (fun X => Vr η X) ψ + nuclearRepulsion nuclei * 1 + 1 / 2 * ps b - ∑ i, ∑ i_1 ∈ range 7, Zn i_1 * a i i_1 - nuclearRepulsion nuclei - qf (Vr η) ψ ≤ 1160 * η * ∫ (X : Conf), kin ψ X
  constructor <;> linarith [A.1, A.2]

lemma kin_le (h : St ψ) (hη : 0 < η) : ∫ X, kin ψ X ≤ 4 * (qf (Vr η) ψ + 40000) := by
  have := Fact.mk hη
  --> this : Fact (0 < η)
  have ht := h.t
  --> ht : Test ψ
  have a (i A) : ∫ X, rc η (X i) (Rn A) * ψ X ^ 2 ≤ (∫ X, kin ψ X) / 400 + 400 := by
    have a := hardy ht i (c := fun _ => Rn A) contDiff_const (fun _ _ => Dv_const _) hη
    --> a : ∫ (X : Conf), rc η (X i) (Rn A) ^ 2 * ψ X ^ 2 ≤ 4 * ∫ (X : Conf), kin ψ X
    have := (Test.hi (f := fun X => rc η (X i) (Rn A) * ψ X ^ 2) (by tst)).le
      (((Test.hi (f := fun X => rc η (X i) (Rn A) ^ 2 * ψ X ^ 2) (by tst)).mul (1/1600)).add (ht.hn.mul 400))
      fun X => by nlinarith [sq_nonneg ((rc η (X i) (Rn A) / 40 - 20) * ψ X)]
    --> this : ∫ (x : Conf), rc η (x i) (Rn A) * ψ x ^ 2 ≤ (1 / 1600 * ∫ (x : Conf), rc η (x i) (Rn A) ^ 2 * ψ x ^ 2) + 400 * nrm ψ
    rw [h.n] at this; /-> this : … ≤ … + 400 * 1 -/ linarith
  have b := (ht.kin.hi.mul (1/2)).le ((ht.hq (Vr_sm (η := η))).add (HI.sum univ fun i => HI.sum (range 7) fun A =>
    (Test.hi (f := fun X => rc η (X i) (Rn A) * ψ X ^ 2) (by tst)).mul (Zn A))) fun X => by
      --> X : Conf
      --> ⊢ 1 / 2 * kin ψ X ≤ kin ψ X / 2 + Vr η X * ψ X ^ 2 + ∑ i, ∑ i_1 ∈ range 7, Zn i_1 * (rc η (X i) (Rn i_1) * ψ X ^ 2)
      have : 0 ≤ ps fun i j => rc η (X i) (X j) := sum_nonneg fun _ _ => sum_nonneg fun _ _ => (rc_pos hη _ _).le
      simp only [Vr, vn, ← mul_assoc, ← sum_mul]
      --> ⊢ 1 / 2 * kin ψ X ≤ kin ψ X / 2 + ((ps fun i j => rc η (X i) (X j)) / 2 - ∑ i, ∑ A ∈ range 7, Zn A * rc η (X i) (Rn A)) * ψ X ^ 2 + (∑ i, ∑ i_1 ∈ range 7, Zn i_1 * rc η (X i) (Rn i_1)) * ψ X ^ 2
      nlinarith [mul_nonneg this (sq_nonneg (ψ X))]
  --> b : 1 / 2 * ∫ (x : Conf), kin ψ x ≤ qf (fun X => Vr η X) ψ + ∑ i, ∑ i_1 ∈ range 7, Zn i_1 * ∫ (x : Conf), rc η (x i) (Rn i_1) * ψ x ^ 2
  have c := sum_le_sum fun i (_ : i ∈ univ) => sum_le_sum fun A (_ : A ∈ range 7) => mul_le_mul_of_nonneg_left (a i A) (Zn_pos A).le
  --> c : ∑ i, ∑ i_1 ∈ range 7, Zn i_1 * ∫ (X : Conf), rc η (X i) (Rn i_1) * ψ X ^ 2 ≤ ∑ i, ∑ i ∈ range 7, Zn i * ((∫ (X : Conf), kin ψ X) / 400 + 400)
  simp only [← sum_mul, Zsum, sum_const, card_univ, Fintype.card_fin, nsmul_eq_mul] at c
  --> c : … ≤ ↑10 * 10 * …
  push_cast at c; /-> c : … ≤ 10 * 10 * … -/ linarith

lemma qf_ge (h : St ψ) (hη : 0 < η) : -40000 ≤ qf (Vr η) ψ := by
  have : 0 ≤ ∫ X, kin ψ X := integral_nonneg (kin_nn ψ)
  linarith [kin_le h hη]

lemma nrm_mul (c : ℝ) (ψ : Conf → ℝ) : nrm (fun X => c * ψ X) = c ^ 2 * nrm ψ := by
  simp [nrm, mul_pow, integral_const_mul]
lemma qf_mul (c : ℝ) (h : Test ψ) : qf V (fun X => c * ψ X) = c ^ 2 * qf V ψ := by
  simp only [qf, ← integral_const_mul, kin, Dv_mul contDiff_const h.s, Dv_const, zero_mul, zero_add, mul_pow, ← mul_sum]
  --> ⊢ ∫ (X : Conf), (c ^ 2 * ∑ i, ∑ i_1, Dv (ev i i_1) ψ X ^ 2) / 2 + V X * (c ^ 2 * ψ X ^ 2) = ∫ (a : Conf), c ^ 2 * ((∑ i, ∑ k, Dv (ev i k) ψ a ^ 2) / 2 + V a * ψ a ^ 2)
  congr 1; ext X; /-> X : Conf  ⊢ … = c ^ 2 * ((∑ i, ∑ k, Dv (ev i k) ψ X ^ 2) / 2 + V X * ψ X ^ 2) -/ ring
lemma normal (h : Test ψ) (p : Pauli 5 ψ) (n : 0 < nrm ψ) : ∃ c : ℝ, c ^ 2 = (nrm ψ)⁻¹ ∧ St fun X => c * ψ X := by
  have e := sq_sqrt (inv_pos.2 n).le
  --> e : √(nrm ψ)⁻¹ ^ 2 = (nrm ψ)⁻¹
  exact ⟨_, e, by tst, fun i j a b X => by simp only [p i j a b X, mul_neg], by rw [nrm_mul, e, inv_mul_cancel₀ n.ne']⟩
lemma below_of {E : ℝ} (H : ∀ ψ, St ψ → E ≤ qf V ψ) : Below V E := by
  intro ψ h p
  --> ψ : (Fin 10 → Space) → ℝ;  h : Test ψ;  p : Pauli 5 ψ  ⊢ E * nrm ψ ≤ qf V ψ
  rcases (nrm_nn ψ).eq_or_lt with n | n
  --> n : 0 = nrm ψ
  · have := (integral_eq_zero_iff_of_nonneg (fun X => sq_nonneg (ψ X)) h.sq.int).1 n.symm
    --> this : (fun X => ψ X ^ 2) =ᵐ[volume] 0
    have := (h.sq.s.continuous.ae_eq_iff_eq volume continuous_const).1 this
    --> this : (fun x => ψ x ^ 2) = fun x => Real.zero✝
    obtain rfl : ψ = fun _ => 0 := funext fun X => pow_eq_zero_iff two_ne_zero |>.1 (congrFun this X)
    --> h : Test fun x => 0;  p : Pauli 5 fun x => 0;  n : 0 = nrm fun x => 0
    --> this✝ : (fun X => (fun x => 0) X ^ 2) =ᵐ[volume] 0
    --> this : (fun x => (fun x => 0) x ^ 2) = fun x => Real.zero✝  ⊢ (E * nrm fun x => 0) ≤ qf V fun x => 0
    simp [qf, nrm, kin, Dv_const]
  --> n : 0 < nrm ψ
  · obtain ⟨c, e, s⟩ := normal h p n
    --> c : ℝ;  e : c ^ 2 = (nrm ψ)⁻¹;  s : St fun X => c * ψ X
    have := H _ s
    --> this : E ≤ qf V fun X => c * ψ X
    rwa [qf_mul c h, e, le_inv_mul_iff₀' n] at this

lemma approx (B : ℝ) {ε : ℝ} (hε : 0 < ε) :
    ∀ᶠ η in 𝓝[>] (0:ℝ), ∀ ψ, St ψ → (en ψ ≤ B ∨ qf (Vr η) ψ ≤ B) → |en ψ - qf (Vr η) ψ| ≤ ε := by
  filter_upwards [Ioo_mem_nhdsGT (show (0:ℝ) < 1 / 10000 by norm_num),
    Ioo_mem_nhdsGT (show 0 < ε / (10000 * (|B| + 40000)) by positivity)] with η ⟨h0, h1⟩ ⟨_, h2⟩ ψ h o
  --> η : ℝ;  h0 : 0 < η;  h1 : η < 1 / 10000;  left✝ : 0 < η;  h2 : η < ε / (10000 * (|B| + 40000))
  --> ψ : Conf → ℝ;  h : St ψ;  o : en ψ ≤ B ∨ qf (Vr η) ψ ≤ B
  have a : |en ψ - qf (Vr η) ψ| ≤ 4640 * η * (qf (Vr η) ψ + 40000) := by nlinarith [en_close h h0, kin_le h h0]
  have q := qf_ge h h0
  --> q : -40000 ≤ qf (Vr η) ψ
  have b : qf (Vr η) ψ + 40000 ≤ 2 * (|B| + 40000) := by
    rcases o with o | o <;> nlinarith [(abs_le.1 a).1, le_abs_self B]
  rw [lt_div_iff₀ (by positivity)] at h2
  --> h2 : η * (10000 * (|B| + 40000)) < ε
  nlinarith [abs_nonneg B]

theorem assemble {Eu EL EU lam mu lo hi : ℝ} (hl : 0 < lam) (hm : 0 < mu)
    (UB : ∀ᶠ η in 𝓝[>] (0:ℝ), ∀ E, Below (Vr η) E → E ≤ Eu)
    (LB : ∀ᶠ η in 𝓝[>] (0:ℝ), ∀ ψ, St ψ → EL ≤ qf (Vr η) ψ + lam * momentumCorrelation ψ)
    (KB : ∀ᶠ η in 𝓝[>] (0:ℝ), ∀ E, Ground (Vr η) E → ∀ ε > 0, ∃ ψ, St ψ ∧ qf (Vr η) ψ ≤ E + ε ∧
      mu * momentumCorrelation ψ ≤ E - EU + ε)
    (h1 : lam * lo < EL - Eu) (h2 : Eu - EU < mu * hi) : Claim lo ∧ ¬Claim hi := by
  set S := molecule 10 5 nuclei
  have st (ψ) : S.IsState ψ ↔ St ψ := ⟨fun ⟨a, b, c, d⟩ => ⟨⟨a, b⟩, c, d⟩, fun ⟨⟨a, b⟩, c, d⟩ => ⟨a, b, c, d⟩⟩
  have pos : ∀ᶠ η in 𝓝[>] (0:ℝ), 0 < η := self_mem_nhdsWithin
  have G : ∀ᶠ η in 𝓝[>] (0:ℝ), ∃ E, Ground (Vr η) E ∧ E ≤ Eu := by
    filter_upwards [UB, pos] with η u p
    --> η : ℝ;  u : ∀ (E : ℝ), Below (Vr η) E → E ≤ Eu;  p : 0 < η
    have ne : (qf (Vr η) '' {ψ | St ψ}).Nonempty := by
      by_contra n
      --> n : ¬(qf (Vr η) '' {ψ | St ψ}).Nonempty  ⊢ False
      linarith [u (Eu + 1) (below_of fun ψ h => (n ⟨_, ψ, h, rfl⟩).elim)]
    have b : Below (Vr η) (sInf (qf (Vr η) '' {ψ | St ψ})) :=
      below_of fun ψ h => csInf_le ⟨_, by rintro _ ⟨φ, h, rfl⟩; exact qf_ge h p⟩ ⟨ψ, h, rfl⟩
    refine ⟨_, ⟨b, fun ε e => ?_⟩, u _ b⟩
    --> ε : ℝ;  e : ε > 0  ⊢ ∃ ψ, St ψ ∧ qf (Vr η) ψ < sInf (qf (Vr η) '' {ψ | St ψ}) + ε
    obtain ⟨_, ⟨ψ, h, rfl⟩, l⟩ := Real.lt_sInf_add_pos ne e
    --> ψ : Conf → ℝ;  h : ψ ∈ {ψ | St ψ};  l : qf (Vr η) ψ < sInf (qf (Vr η) '' {ψ | St ψ}) + ε
    exact ⟨ψ, h, l⟩
  obtain ⟨E0, e0⟩ : ∃ E0, S.groundEnergy = E0 + nuclearRepulsion nuclei := ⟨_, (sub_add_cancel _ _).symm⟩
  have ee (ψ) : S.energy ψ = en ψ + nuclearRepulsion nuclei := (sub_add_cancel _ _).symm
  have g1 (ψ) (h : St ψ) : E0 ≤ en ψ := by
    obtain ⟨η, p, a⟩ := (pos.and (approx 0 one_pos)).exists
    --> η : ℝ;  p : 0 < η;  a : ∀ (ψ : Conf → ℝ), St ψ → en ψ ≤ 0 ∨ qf (Vr η) ψ ≤ 0 → |en ψ - qf (Vr η) ψ| ≤ 1
    have : S.groundEnergy ≤ S.energy ψ := csInf_le ⟨-40001 + nuclearRepulsion nuclei, by
      --> ⊢ -40001 + nuclearRepulsion nuclei ∈ lowerBounds (S.energy '' {ψ | S.IsState ψ})
      rintro _ ⟨φ, h, rfl⟩
      --> φ : (Fin 10 → Space) → ℝ;  h : φ ∈ {ψ | S.IsState ψ}  ⊢ -40001 + nuclearRepulsion nuclei ≤ S.energy φ
      have h := (st φ).1 h
      --> h : St φ
      rw [ee]
      --> ⊢ -40001 + nuclearRepulsion nuclei ≤ en φ + nuclearRepulsion nuclei
      rcases le_total (en φ) 0 with o | o
      --> o : en φ ≤ 0
      · linarith [(abs_le.1 (a φ h (.inl o))).1, qf_ge h p]
      --> o : 0 ≤ en φ
      · linarith⟩ ⟨ψ, (st ψ).2 h, rfl⟩
    rw [e0, ee] at this; /-> this : E0 + nuclearRepulsion nuclei ≤ en ψ + nuclearRepulsion nuclei -/ linarith
  have g2 (ε : ℝ) (e : 0 < ε) : ∃ ψ, St ψ ∧ en ψ ≤ E0 + ε := by
    obtain ⟨η, E, g, _⟩ := G.exists
    --> η E : ℝ;  g : Ground (Vr η) E;  right✝ : E ≤ Eu
    obtain ⟨φ, h, _⟩ := g.2 1 one_pos
    --> φ : Conf → ℝ;  h : St φ;  right✝ : qf (Vr η) φ < E + 1
    obtain ⟨_, ⟨ψ, h, rfl⟩, l⟩ := Real.lt_sInf_add_pos (s := S.energy '' {ψ | S.IsState ψ}) ⟨_, φ, (st φ).2 h, rfl⟩ e
    --> ψ : (Fin 10 → Space) → ℝ;  h : ψ ∈ {ψ | S.IsState ψ}
    --> l : S.energy ψ < sInf (S.energy '' {ψ | S.IsState ψ}) + ε
    change _ < S.groundEnergy + ε at l
    --> l : S.energy ψ < S.groundEnergy + ε
    exact ⟨ψ, (st ψ).1 h, by rw [e0, ee] at l; /-> l : en ψ + nuclearRepulsion nuclei < E0 + nuclearRepulsion nuclei + ε  ⊢ en ψ ≤ E0 + ε -/ linarith⟩
  let T := {a | ∃ ε > 0, ∀ ψ, S.IsState ψ → S.energy ψ ≤ S.groundEnergy + ε → a ≤ momentumCorrelation ψ}
  have mem : lo ∈ T := by
    obtain ⟨ε, e, he⟩ : ∃ ε > 0, lam * lo + 4 * ε = EL - Eu := ⟨(EL - Eu - lam * lo) / 4, by linarith, by ring⟩
    refine ⟨ε, e, fun ψ h l => ?_⟩
    --> ψ : (Fin 10 → Space) → ℝ;  h : S.IsState ψ;  l : S.energy ψ ≤ S.groundEnergy + ε
    --> ⊢ lo ≤ momentumCorrelation ψ
    rw [st] at h; rw [ee, e0] at l
    --> h : St ψ;  l : en ψ + nuclearRepulsion nuclei ≤ E0 + nuclearRepulsion nuclei + ε
    obtain ⟨η, ⟨E, g, u⟩, a, L⟩ := (G.and ((approx (Eu + 3 * ε) e).and LB)).exists
    --> η E : ℝ;  g : Ground (Vr η) E;  u : E ≤ Eu
    --> a : ∀ (ψ : Conf → ℝ), St ψ → en ψ ≤ Eu + 3 * ε ∨ qf (Vr η) ψ ≤ Eu + 3 * ε → |en ψ - qf (Vr η) ψ| ≤ ε
    --> L : ∀ (ψ : Conf → ℝ), St ψ → EL ≤ qf (Vr η) ψ + lam * momentumCorrelation ψ
    obtain ⟨φ, s, q⟩ := g.2 ε e
    --> φ : Conf → ℝ;  s : St φ;  q : qf (Vr η) φ < E + ε
    have x := (abs_le.1 (a φ s (.inr (by linarith)))).2
    --> x : en φ - qf (Vr η) φ ≤ ε
    have := g1 φ s
    --> this : E0 ≤ en φ
    have y := (abs_le.1 (a ψ h (.inl (by linarith)))).1
    --> y : -ε ≤ en ψ - qf (Vr η) ψ
    exact le_of_mul_le_mul_left (by linarith [L ψ h]) hl
  have ub : ∀ a ∈ T, a ≤ (Eu - EU) / mu := by
    rintro a ⟨δ, d, H⟩
    --> a δ : ℝ;  d : δ > 0
    --> H : ∀ (ψ : (Fin 10 → Space) → ℝ), S.IsState ψ → S.energy ψ ≤ S.groundEnergy + δ → a ≤ momentumCorrelation ψ
    rw [le_div_iff₀' hm]
    --> ⊢ mu * a ≤ Eu - EU
    refine le_of_forall_pos_le_add fun γ g0 => ?_
    --> γ : ℝ;  g0 : 0 < γ  ⊢ mu * a ≤ Eu - EU + γ
    obtain ⟨ε, e, e1, e2⟩ : ∃ ε > 0, ε ≤ γ ∧ ε ≤ δ / 4 := ⟨min γ (δ / 4), by positivity, min_le_left _ _, min_le_right _ _⟩
    obtain ⟨η, ⟨E, g, u⟩, A, K⟩ := (G.and ((approx (E0 + 3 * ε) e).and KB)).exists
    --> η E : ℝ;  g : Ground (Vr η) E;  u : E ≤ Eu
    --> A : ∀ (ψ : Conf → ℝ), St ψ → en ψ ≤ E0 + 3 * ε ∨ qf (Vr η) ψ ≤ E0 + 3 * ε → |en ψ - qf (Vr η) ψ| ≤ ε
    --> K : ∀ (E : ℝ), Ground (Vr η) E → ∀ ε > 0, ∃ ψ, St ψ ∧ qf (Vr η) ψ ≤ E + ε ∧ mu * momentumCorrelation ψ ≤ E - EU + ε
    obtain ⟨φ, s, q⟩ := g2 ε e
    --> φ : Conf → ℝ;  s : St φ;  q : en φ ≤ E0 + ε
    obtain ⟨ψ, h, q', k⟩ := K E g ε e
    --> ψ : Conf → ℝ;  h : St ψ;  q' : qf (Vr η) ψ ≤ E + ε;  k : mu * momentumCorrelation ψ ≤ E - EU + ε
    have x := (abs_le.1 (A φ s (.inl (by linarith)))).1
    --> x : -ε ≤ en φ - qf (Vr η) φ
    have := g.1 φ s.t s.p
    --> this : E * nrm φ ≤ qf (Vr η) φ
    rw [s.n] at this
    --> this : E * 1 ≤ qf (Vr η) φ
    have y := (abs_le.1 (A ψ h (.inr (by linarith)))).2
    --> y : en ψ - qf (Vr η) ψ ≤ ε
    have := H ψ ((st ψ).2 h) (by rw [ee, e0]; /-> ⊢ en ψ + nuclearRepulsion nuclei ≤ E0 + nuclearRepulsion nuclei + δ -/ linarith)
    --> this : a ≤ momentumCorrelation ψ
    linarith [mul_le_mul_of_nonneg_left this hm.le]
  exact ⟨le_csSup (s := T) ⟨_, ub⟩ mem, not_le.2 ((csSup_le (s := T) ⟨_, mem⟩ ub).trans_lt ((div_lt_iff₀' hm).2 h2))⟩

end MS
end

noncomputable section
namespace MS
open Function

section
variable {E : Type} [NormedAddCommGroup E] [NormedSpace ℝ E] {f g : E → ℝ}
/-- Smooth, and decaying with its first derivatives. -/
structure SD (f : E → ℝ) : Prop where
  s : ContDiff ℝ ∞ f
  d : Dc f
  dv : ∀ v, Dc (Dv v f)
lemma Test.sd (h : Test f) : SD f := ⟨h.s, h.dc, fun v => (h.dv v).dc⟩
lemma SD.mul (h : SD f) (c : ℝ) : SD fun x => c * f x := by
  obtain ⟨a, b, d⟩ := h
  --> a : ContDiff ℝ ∞ f;  b : Dc f;  d : ∀ (v : E), Dc (Dv v f)
  exact ⟨by fun_prop, by dcy, fun v => by simp (disch := fun_prop) only [Dv_mul, Dv_const]; /-> v : E  ⊢ Dc fun x => 0 * f x + c * Dv v f x -/ dcy⟩
lemma SD.sub (h : SD f) (h' : SD g) : SD fun x => f x - g x :=
  ⟨h.s.sub h'.s, h.d.sub h'.d, fun v => by rw [Dv_sub h.s h'.s]; /-> ⊢ Dc fun x => Dv v f x - Dv v g x -/ exact (h.dv v).sub (h'.dv v)⟩
lemma SD.sum {ι : Type} (s : Finset ι) {f : ι → E → ℝ} (h : ∀ i, SD (f i)) : SD fun x => ∑ i ∈ s, f i x :=
  ⟨ContDiff.sum fun i _ => (h i).s, Dc.sum _ fun i => (h i).d, fun v => by
    --> ⊢ Dc (Dv v fun x => ∑ i ∈ s, f i x)
    rw [Dv_sum _ fun i => (h i).s]; /-> ⊢ Dc fun x => ∑ i ∈ s, Dv v (f i) x -/ exact Dc.sum _ fun i => (h i).dv v⟩
end

variable {ψ V f g : Conf → ℝ} {η E : ℝ}
abbrev Pm := Equiv.Perm (Fin 10)
def sg (σ : Pm) : ℝ := ((Equiv.Perm.sign σ : ℤ) : ℝ)
lemma sg_one : sg 1 = 1 := by simp [sg]
lemma sg_swap {i j : Fin 10} (h : i ≠ j) (σ : Pm) : sg (Equiv.swap i j * σ) = -sg σ := by simp [sg, h]
lemma sg_sq (σ : Pm) : sg σ * sg σ = 1 := by unfold sg; norm_cast; simp
lemma ex_GG : ∃ G : Finset Pm, ∀ σ, σ ∈ G ↔ ∀ i, ((σ i).val < 5 ↔ i.val < 5) :=
  (Set.toFinite {σ : Pm | ∀ i, ((σ i).val < 5 ↔ i.val < 5)}).exists_finset
def GG : Finset Pm := ex_GG.choose
lemma mem_GG {σ : Pm} : σ ∈ GG ↔ ∀ i, ((σ i).val < 5 ↔ i.val < 5) := ex_GG.choose_spec σ
lemma one_GG : 1 ∈ GG := mem_GG.2 fun _ => Iff.rfl
lemma GG_pos : (0:ℝ) < GG.card := Nat.cast_pos.2 (card_pos.2 ⟨1, one_GG⟩)
lemma swap_lab {α : Type} {l : Fin 10 → α} {i j} (h : l i = l j) (k) : l (Equiv.swap i j k) = l k := by
  rw [Equiv.swap_apply_def]; /-> ⊢ l (if k = i then j else if k = j then i else k) = l k -/ split_ifs <;> simp_all

lemma anti_perm {α : Type} (l : Fin 10 → α) (h : ∀ i j, i ≠ j → l i = l j → ∀ X, f (X ∘ Equiv.swap i j) = -f X)
    (σ : Pm) (hσ : ∀ i, l (σ i) = l i) (X : Conf) : f (X ∘ σ) = sg σ * f X := by
  induction hn : σ.support.card using Nat.strong_induction_on generalizing σ X with
  | _ n ih =>
    --> n : ℕ
    --> ih : ∀ m < n, ∀ (σ : Pm), (∀ (i : Fin 10), l (σ i) = l i) → ∀ (X : Conf), #(Equiv.Perm.support σ) = m → f (X ∘ ⇑σ) = sg σ * f X
    --> hn : #(Equiv.Perm.support σ) = n
    by_cases e : ∀ i, σ i = i
    --> e : ∀ (i : Fin 10), σ i = i
    · obtain rfl : σ = 1 := Equiv.ext e
      --> ⊢ f (X ∘ ⇑1) = sg 1 * f X
      simp [sg_one]
    --> e : ¬∀ (i : Fin 10), σ i = i
    · obtain ⟨i, hi⟩ := not_forall.1 e
      --> i : Fin 10;  hi : ¬σ i = i
      have := ih _ (hn ▸ Equiv.Perm.card_support_swap_mul hi) (Equiv.swap i (σ i) * σ)
        (fun k => (swap_lab (hσ i).symm _).trans (hσ k)) (X ∘ Equiv.swap i (σ i)) rfl
      --> this : f ((X ∘ ⇑(Equiv.swap i (σ i))) ∘ ⇑(Equiv.swap i (σ i) * σ)) = sg (Equiv.swap i (σ i) * σ) * f (X ∘ ⇑(Equiv.swap i (σ i)))
      rw [h i _ (Ne.symm hi) (hσ i).symm, sg_swap (Ne.symm hi)] at this
      --> this : f ((X ∘ ⇑(Equiv.swap i (σ i))) ∘ ⇑(Equiv.swap i (σ i) * σ)) = -sg σ * -f X
      simpa [Function.comp_def] using this
lemma pauli_perm (h : Pauli 5 f) {σ : Pm} (hσ : σ ∈ GG) (X : Conf) : f (X ∘ σ) = sg σ * f X :=
  anti_perm (fun i => i.val < 5) (fun i j n e => h i j n (iff_of_eq e)) σ (fun i => propext (mem_GG.1 hσ i)) X

def pm (σ : Pm) (f : Conf → ℝ) (X : Conf) : ℝ := f (X ∘ σ)
def asym (f : Conf → ℝ) (X : Conf) : ℝ := ∑ σ ∈ GG, sg σ * pm σ f X
lemma asym_pauli (f) : Pauli 5 (asym f) := by
  intro i j n e X
  --> i j : Fin 10;  n : i ≠ j;  e : ↑i < 5 ↔ ↑j < 5;  X : Fin 10 → Space
  --> ⊢ asym f (X ∘ ⇑(Equiv.swap i j)) = -asym f X
  simp only [asym, ← sum_neg_distrib]
  --> ⊢ ∑ σ ∈ GG, sg σ * pm σ f (X ∘ ⇑(Equiv.swap i j)) = ∑ x ∈ GG, -(sg x * pm x f X)
  refine sum_equiv (Equiv.mulLeft (Equiv.swap i j)) (fun σ => ?_) fun σ _ => ?_
  --> σ : Pm  ⊢ σ ∈ GG ↔ (Equiv.mulLeft (Equiv.swap i j)) σ ∈ GG
  · have := fun k => swap_lab (l := fun i => i.val < 5) (propext e) k
    --> this : ∀ (k : Fin 10), (↑((Equiv.swap i j) k) < 5) = (↑k < 5)
    simp only [mem_GG, Equiv.coe_mulLeft, Equiv.Perm.mul_apply, this]
  --> σ : Pm;  x✝ : σ ∈ GG
  --> ⊢ … = -(sg ((Equiv.mulLeft (Equiv.swap i j)) σ) * pm ((Equiv.mulLeft (Equiv.swap i j)) σ) f X)
  · simp only [Equiv.coe_mulLeft, sg_swap n, neg_mul, neg_neg]; /-> ⊢ sg σ * pm σ f (X ∘ ⇑(Equiv.swap i j)) = sg σ * pm (Equiv.swap i j * σ) f X -/ rfl
lemma perm_sm (σ : Pm) : ContDiff ℝ ∞ fun X : Conf => X ∘ σ := by simp only [Function.comp_def]; fun_prop
@[fun_prop] lemma pm_sm (σ : Pm) (h : ContDiff ℝ ∞ f) : ContDiff ℝ ∞ fun X => pm σ f X := h.comp (perm_sm σ)
lemma norm_perm (σ : Pm) (X : Conf) : ‖X‖ ≤ ‖X ∘ σ‖ :=
  (pi_norm_le_iff_of_nonneg (norm_nonneg _)).2 fun i => by simpa using norm_le_pi_norm (X ∘ σ) (σ.symm i)
lemma Dc.pm (h : Dc f) (σ : Pm) : Dc (pm σ f) :=
  ⟨h.c.comp (perm_sm σ).continuous, fun b b0 => (h.b b b0).imp fun C hC X =>
    le_trans (by unfold MS.pm; gcongr; exact norm_perm σ X) (hC (X ∘ σ))⟩
lemma Dv_pm' (h : ContDiff ℝ ∞ f) (σ : Pm) (v : Conf) : Dv v (pm σ f) = pm σ (Dv (v ∘ σ) f) :=
  funext fun X => Dv_aff h (perm_sm σ) fun _ => rfl
lemma Dv_pm (h : ContDiff ℝ ∞ f) (σ : Pm) (i k) : Dv (ev (σ i) k) (pm σ f) = pm σ (Dv (ev i k) f) := by
  rw [Dv_pm' h]; congr 2; ext1 j; /-> j : Fin 10  ⊢ (ev (σ i) k ∘ ⇑σ) j = ev i k j -/ simp [ev, Pi.single_apply]
lemma SD.pm (h : SD f) (σ : Pm) : SD (pm σ f) :=
  ⟨pm_sm σ h.s, h.d.pm σ, fun v => by rw [Dv_pm' h.s]; /-> ⊢ Dc (MS.pm σ (Dv (v ∘ ⇑σ) f)) -/ exact (h.dv _).pm σ⟩
lemma Test.comp {T T' : Conf → Conf} (h : Test f) (hT : ContDiff ℝ ∞ T) (c : Continuous T') (e : ∀ X, T' (T X) = X) :
    Test fun X => f (T X) :=
  ⟨h.s.comp hT, h.c.comp_isClosedEmbedding (LeftInverse.isClosedEmbedding e c hT.continuous)⟩
lemma Test.pm (h : Test f) (σ : Pm) : Test (pm σ f) :=
  h.comp (perm_sm σ) (perm_sm σ.symm).continuous fun X => by simp [Function.comp_def]
lemma int_pm (σ : Pm) (f : Conf → ℝ) : ∫ X, pm σ f X = ∫ X, f X :=
  (volume_measurePreserving_piCongrLeft (fun _ : Fin 10 => Space) σ).symm.integral_comp' f

def dens (V f g : Conf → ℝ) (X : Conf) : ℝ := (∑ i, ∑ k, Dv (ev i k) f X * Dv (ev i k) g X) / 2 + V X * (f X * g X)
def bf (V f g : Conf → ℝ) : ℝ := ∫ X, dens V f g X
lemma bf_comm (V f g) : bf V f g = bf V g f := by simp only [bf, dens, mul_comm]
lemma SD.hb (hf : SD f) (hg : SD g) (hV : Ml V) : HI (dens V f g) (bf V f g) := by
  obtain ⟨_, _, _⟩ := hf; obtain ⟨_, _, _⟩ := hg
  --> s✝¹ : ContDiff ℝ ∞ f;  d✝¹ : Dc f;  dv✝¹ : ∀ (v : Conf), Dc (Dv v f);  s✝ : ContDiff ℝ ∞ g;  d✝ : Dc g
  --> dv✝ : ∀ (v : Conf), Dc (Dv v g)
  exact Dc.hi (by unfold dens; /-> ⊢ Dc fun X => (∑ i, ∑ k, Dv (ev i k) f X * Dv (ev i k) g X) / 2 + V X * (f X * g X) -/ dcy)
lemma bf_sum {ι : Type} (s : Finset ι) (c : ι → ℝ) {g : ι → Conf → ℝ} (hf : SD f) (hg : ∀ i, SD (g i)) (hV : Ml V) :
    bf V f (fun X => ∑ i ∈ s, c i * g i X) = ∑ i ∈ s, c i * bf V f (g i) := by
  refine ((HI.sum s fun i => (hf.hb (hg i) hV).mul (c i)).cg (fun X => ?_) rfl).e
  --> X : Conf  ⊢ dens V f (fun X => ∑ i ∈ s, c i * g i X) X = ∑ i ∈ s, c i * dens V f (g i) X
  have := fun i => (hg i).s
  --> this : ∀ (i : ι), ContDiff ℝ ∞ (g i)
  simp (disch := first | fun_prop | (intro; fun_prop)) only [dens, Dv_sum, Dv_mul, Dv_const]
  --> ⊢ (∑ x, ∑ x_1, Dv (ev x x_1) f X * ∑ x_2 ∈ s, (0 * g x_2 X + c x_2 * Dv (ev x x_1) (g x_2) X)) / 2 + V X * (f X * ∑ i ∈ s, c i * g i X) = ∑ i ∈ s, c i * ((∑ i_1, ∑ k, Dv (ev i_1 k) f X * Dv (ev i_1 k) (g i) X) / 2 + V X * (f X * g i X))
  simp only [mul_sum, mul_add, sum_div, sum_add_distrib, zero_mul, zero_add, sum_comm (t := s)]
  --> ⊢ ∑ x ∈ s, ∑ x_1, ∑ i, Dv (ev x_1 i) f X * (c x * Dv (ev x_1 i) (g x) X) / 2 + ∑ i ∈ s, V X * (f X * (c i * g i X)) = ∑ x ∈ s, ∑ x_1, ∑ i, c x * (Dv (ev x_1 i) f X * Dv (ev x_1 i) (g x) X / 2) + ∑ x ∈ s, c x * (V X * (f X * g x X))
  congr 1 <;> (repeat refine sum_congr rfl fun _ _ => ?_) <;> ring
lemma bf_mul (c : ℝ) (hg : ContDiff ℝ ∞ g) : bf V f (fun X => c * g X) = c * bf V f g := by
  simp only [bf, ← integral_const_mul, dens, Dv_mul contDiff_const hg, Dv_const, zero_mul, zero_add, mul_left_comm _ c, ← mul_sum]
  --> ⊢ ∫ (X : Conf), (c * ∑ i, ∑ i_1, Dv (ev i i_1) f X * Dv (ev i i_1) g X) / 2 + c * (V X * (f X * g X)) = ∫ (a : Conf), c * ((∑ i, ∑ k, Dv (ev i k) f a * Dv (ev i k) g a) / 2 + V a * (f a * g a))
  congr 1; ext X; /-> X : Conf  ⊢ … = c * ((∑ i, ∑ k, Dv (ev i k) f X * Dv (ev i k) g X) / 2 + V X * (f X * g X)) -/ ring

/-- A smooth bounded symmetric potential whose form is nonnegative. -/
structure Pos (V : Conf → ℝ) : Prop where
  s : ContDiff ℝ ∞ V
  b : ∃ C, ∀ X, |V X| ≤ C
  y : ∀ (σ : Pm) X, V (X ∘ σ) = V X
  p : ∀ ψ, Test ψ → Pauli 5 ψ → 0 ≤ bf V ψ ψ
lemma Pos.ml (P : Pos V) : Ml V := let ⟨C, h⟩ := P.b; Ml.bdd P.s.continuous C h
lemma Pos.hb (P : Pos V) (hf : Test f) (hg : Test g) : HI (dens V f g) (bf V f g) := hf.sd.hb hg.sd P.ml
lemma bf_qf (h : Test ψ) (hV : ContDiff ℝ ∞ V) : bf (fun X => V X - E) ψ ψ = qf V ψ - E * nrm ψ :=
  (((h.hq hV).sub (h.hn.mul E)).cg (fun X => by simp only [dens, kin, pow_two]; ring) rfl).e
lemma Below.pos (B : Below (Vr η) E) (hη : 0 < η) : Pos fun X => Vr η X - E := by
  have := Fact.mk hη
  --> this : Fact (0 < η)
  refine ⟨by fun_prop, ⟨100 * η⁻¹ + |E|, fun X => ?_⟩, fun σ X => ?_, fun ψ h p => by
    --> ψ : (Fin 10 → Space) → ℝ;  h : Test ψ;  p : Pauli 5 ψ  ⊢ 0 ≤ bf (fun X => Vr η X - E) ψ ψ
    rw [bf_qf h Vr_sm]; /-> ⊢ 0 ≤ qf (fun X => Vr η X) ψ - E * nrm ψ -/ exact sub_nonneg.2 (B ψ h p)⟩
  --> X : Conf  ⊢ |Vr η X - E| ≤ 100 * η⁻¹ + |E|
  · have a := ps_le fun i j _ => rc_le hη (X i) (X j)
    --> a : (ps fun i j => rc η (X i) (X j)) ≤ ps fun i j => η⁻¹
    have b := ps_le fun i j _ => (rc_pos hη (X i) (X j)).le
    --> b : (ps fun i j => 0) ≤ ps fun i j => rc η (X i) (X j)
    have c : ∑ i, vn η (X i) ≤ ∑ i : Fin 10, ∑ A ∈ range 7, Zn A * η⁻¹ :=
      sum_le_sum fun i _ => sum_le_sum fun A _ => mul_le_mul_of_nonneg_left (rc_le hη _ _) (Zn_pos A).le
    have d : 0 ≤ ∑ i, vn η (X i) := sum_nonneg fun i _ => sum_nonneg fun A _ => (mul_pos (Zn_pos A) (rc_pos hη _ _)).le
    simp [ps_left, ← sum_mul, Zsum] at a b c
    --> a : (ps fun i j => rc η (X i) (X j)) ≤ 9 * (10 * η⁻¹);  b : 0 ≤ ps fun i j => rc η (X i) (X j)
    --> c : ∑ i, vn η (X i) ≤ 10 * (10 * η⁻¹)
    unfold Vr; rw [abs_le]; /-> ⊢ -(100 * η⁻¹ + |E|) ≤ (ps fun i j => rc η (X i) (X j)) / 2 - ∑ i, vn η (X i) - E ∧ (ps fun i j => rc η (X i) (X j)) / 2 - ∑ i, vn η (X i) - E ≤ 100 * η⁻¹ + |E| -/ constructor <;> linarith [le_abs_self E, neg_abs_le E]
  --> σ : Pm;  X : Fin 10 → Space  ⊢ Vr η (X ∘ ⇑σ) - E = Vr η X - E
  · simp only [Vr, ps_eq, comp_apply]
    --> ⊢ (∑ i, ∑ j, rc η (X (σ i)) (X (σ j)) - ∑ i, rc η (X (σ i)) (X (σ i))) / 2 - ∑ x, vn η (X (σ x)) - E = (∑ i, ∑ j, rc η (X i) (X j) - ∑ i, rc η (X i) (X i)) / 2 - ∑ i, vn η (X i) - E
    simp only [fun x => σ.sum_comp univ (fun j => rc η x (X j)) (by simp)]
    --> ⊢ (∑ x, ∑ x_1, rc η (X (σ x)) (X x_1) - ∑ i, rc η (X (σ i)) (X (σ i))) / 2 - ∑ x, vn η (X (σ x)) - E = …
    rw [Equiv.sum_comp σ fun i => ∑ j, rc η (X i) (X j), Equiv.sum_comp σ fun i => rc η (X i) (X i),
      Equiv.sum_comp σ fun i => vn η (X i)]

lemma Pos.sd (P : Pos V) (h : SD ψ) (p : Pauli 5 ψ) : 0 ≤ bf V ψ ψ := by
  obtain ⟨χ, t, c0, y⟩ : ∃ χ : Conf → ℝ, Test χ ∧ χ 0 = 1 ∧ ∀ (σ : Pm) X, χ (X ∘ σ) = χ X := by
    let b : ContDiffBump (0 : Space) := default
    have : ContDiff ℝ ∞ b := b.contDiff
    refine ⟨fun X => ∏ i, b (X i), ⟨contDiff_prod fun i _ => this.comp (by fun_prop), ?_⟩, ?_, fun σ X => Equiv.prod_comp σ fun i => b (X i)⟩
    --> ⊢ HasCompactSupport fun X => ∏ i, ↑b (X i)
    · refine HasCompactSupport.intro (isCompact_univ_pi fun _ => b.hasCompactSupport) fun X n => ?_
      --> X : Conf;  n : X ∉ Set.univ.pi fun x => tsupport ↑b  ⊢ ∏ i, ↑b (X i) = 0
      obtain ⟨i, hi⟩ := not_forall.1 (mt Set.mem_univ_pi.2 n)
      --> i : Fin 10;  hi : X i ∉ tsupport ↑b
      exact prod_eq_zero (mem_univ i) (image_eq_zero_of_notMem_tsupport hi)
    --> ⊢ (fun X => ∏ i, ↑b (X i)) 0 = 1
    · exact prod_eq_one fun i _ => b.one_of_mem_closedBall (Metric.mem_closedBall_self b.rIn_pos.le)
  obtain ⟨hs, hd, hv⟩ := h
  --> hs : ContDiff ℝ ∞ ψ;  hd : Dc ψ;  hv : ∀ (v : Conf), Dc (Dv v ψ)
  have cs := t.s; have cc := cs.continuous; have pc := hs.continuous; have vc := P.s.continuous
  --> cs : ContDiff ℝ ∞ χ;  cc : Continuous χ;  pc : Continuous ψ;  vc : Continuous V
  obtain ⟨C, hC⟩ := t.dc.bd; obtain ⟨W, hW⟩ := P.b
  --> C : ℝ;  hC : ∀ (x : Conf), |χ x| ≤ C;  W : ℝ;  hW : ∀ (X : Conf), |V X| ≤ W
  choose D hD using fun v => (t.dv v).dc.bd
  --> D : Conf → ℝ;  hD : ∀ (v x : Conf), |Dv v χ x| ≤ D v
  let F (s : ℝ) (X : Conf) := (∑ i, ∑ k, (s * Dv (ev i k) χ (s • X) * ψ X + χ (s • X) * Dv (ev i k) ψ X) ^ 2) / 2 + V X * (χ (s • X) * ψ X) ^ 2
  have ab {f : Conf → ℝ} (h : Dc f) : Dc fun X => |f X| := ⟨h.c.abs, by simpa using h.b⟩
  have c : ContinuousAt (fun s => ∫ X, F s X) 0 := by
    refine continuousAt_of_dominated (bound := fun X => (∑ i, ∑ k, (1 * D (ev i k) * |ψ X| + C * |Dv (ev i k) ψ X|) ^ 2) / 2 + W * (C * |ψ X|) ^ 2)
      (.of_forall fun s => Continuous.aestronglyMeasurable (by simp only [F]; fun_prop)) ?_
      (Dc.int (by have := ab hd; have := fun v => ab (hv v); clear ab; dcy)) (.of_forall fun X => Continuous.continuousAt (by simp only [F]; /-> X : Conf  ⊢ Continuous fun x => (∑ i, ∑ k, (x * Dv (ev i k) χ (x • X) * ψ X + χ (x • X) * Dv (ev i k) ψ X) ^ 2) / 2 + V X * (χ (x • X) * ψ X) ^ 2 -/ fun_prop))
    --> ⊢ ∀ᶠ (x : ℝ) in 𝓝 0, ∀ᵐ (a : Conf), ‖F x a‖ ≤ (∑ i, ∑ k, (1 * D (ev i k) * |ψ a| + C * |Dv (ev i k) ψ a|) ^ 2) / 2 + W * (C * |ψ a|) ^ 2
    filter_upwards [Icc_mem_nhds (show (-1:ℝ) < 0 by norm_num) one_pos] with s hs
    --> s : ℝ;  hs : s ∈ Set.Icc (-1) 1  ⊢ ∀ᵐ (a : Conf), ‖F s a‖ ≤ …
    refine .of_forall fun X => (abs_add_le _ _).trans ?_
    --> X : Conf
    --> ⊢ |(∑ i, ∑ k, (s * Dv (ev i k) χ (s • X) * ψ X + χ (s • X) * Dv (ev i k) ψ X) ^ 2) / 2| + |V X * (χ (s • X) * ψ X) ^ 2| ≤ (∑ i, ∑ k, (1 * D (ev i k) * |ψ X| + C * |Dv (ev i k) ψ X|) ^ 2) / 2 + W * (C * |ψ X|) ^ 2
    have := (abs_nonneg _).trans (hW X)
    --> this : 0 ≤ W
    rw [abs_div, abs_two, abs_mul, abs_pow, abs_mul]
    --> ⊢ |∑ i, …| / 2 + |V X| * (|χ (s • X)| * |ψ X|) ^ 2 ≤ …
    gcongr ?_ / 2 + ?_ * (?_ * _) ^ 2
    --> ⊢ |∑ i, ∑ k, (s * Dv (ev i k) χ (s • X) * ψ X + χ (s • X) * Dv (ev i k) ψ X) ^ 2| ≤ ∑ i, ∑ k, (1 * D (ev i k) * |ψ X| + C * |Dv (ev i k) ψ X|) ^ 2
    · refine (abs_sum_le_sum_abs _ _).trans (sum_le_sum fun i _ => (abs_sum_le_sum_abs _ _).trans (sum_le_sum fun k _ => ?_))
      --> i : Fin 10;  x✝¹ : i ∈ univ;  k : Fin 3;  x✝ : k ∈ univ
      --> ⊢ |(s * Dv (ev i k) χ (s • X) * ψ X + χ (s • X) * Dv (ev i k) ψ X) ^ 2| ≤ (1 * D (ev i k) * |ψ X| + C * |Dv (ev i k) ψ X|) ^ 2
      rw [abs_pow]; gcongr; refine (abs_add_le _ _).trans ?_
      --> ⊢ |s * Dv (ev i k) χ (s • X) * ψ X| + |χ (s • X) * Dv (ev i k) ψ X| ≤ 1 * D (ev i k) * |ψ X| + C * |Dv (ev i k) ψ X|
      simp only [abs_mul]; gcongr
      --> ⊢ |s| ≤ 1
      exacts [abs_le.2 hs, hD _ _, hC _]
    --> ⊢ |V X| ≤ W
    exacts [hW X, hC _]
  refine le_of_le_of_eq (ge_of_tendsto (c.tendsto.mono_left (nhdsWithin_le_nhds (s := Set.Ioi 0))) ?_) (by simp [F, c0, bf, dens, pow_two])
  --> ⊢ ∀ᶠ (c : ℝ) in 𝓝[>] 0, 0 ≤ ∫ (X : Conf), F c X
  filter_upwards [self_mem_nhdsWithin] with s (s0 : 0 < s)
  --> s : ℝ;  s0 : 0 < s  ⊢ 0 ≤ ∫ (X : Conf), F s X
  have t' : Test fun X : Conf => χ (s • X) := t.comp (T' := fun X => s⁻¹ • X) (by fun_prop) (by fun_prop) fun X => inv_smul_smul₀ s0.ne' X
  have d (v X) : Dv v (fun X : Conf => χ (s • X)) X = s * Dv v χ (s • X) := by
    rw [Dv_aff (v := s • v) cs (by fun_prop) (fun t => by module)]; /-> ⊢ Dv (s • v) χ (s • X) = s * Dv v χ (s • X) -/ simp [Dv]
  refine le_of_le_of_eq (P.p _ (t'.mulR hs) fun i j a b X => ?_) ?_
  --> i j : Fin 10;  a : i ≠ j;  b : ↑i < 5 ↔ ↑j < 5;  X : Fin 10 → Space
  --> ⊢ χ (s • X ∘ ⇑(Equiv.swap i j)) * ψ (X ∘ ⇑(Equiv.swap i j)) = -(χ (s • X) * ψ X)
  · simp only [p i j a b X, mul_neg]; rw [← y (Equiv.swap i j) (s • X)]; /-> ⊢ -(χ (s • X ∘ ⇑(Equiv.swap i j)) * ψ X) = -(χ ((s • X) ∘ ⇑(Equiv.swap i j)) * ψ X) -/ rfl
  --> ⊢ (bf V (fun x => χ (s • x) * ψ x) fun x => χ (s • x) * ψ x) = ∫ (X : Conf), F s X
  · simp only [bf, dens, F, Dv_mul t'.s hs, d, pow_two]

lemma Pos.asym (P : Pos V) (h : SD f) : 0 ≤ ∑ σ ∈ GG, sg σ * bf V f (pm σ f) := by
  have a : SD (MS.asym f) := SD.sum _ fun σ => (h.pm σ).mul _
  have e (g) (hg : SD g) : bf V g (MS.asym f) = _ := bf_sum GG sg hg h.pm P.ml
  --> e : ∀ (g : Conf → ℝ), SD g → bf V g (MS.asym f) = ∑ i ∈ GG, sg i * bf V g (pm i f)
  have := P.sd a (asym_pauli f)
  --> this : 0 ≤ bf V (MS.asym f) (MS.asym f)
  rw [e _ a, sum_congr rfl (g := fun _ => bf V f (MS.asym f)), sum_const, nsmul_eq_mul, e _ h] at this
  --> this : 0 ≤ ↑(#GG) * ∑ i ∈ GG, sg i * bf V f (pm i f)
  · exact nonneg_of_mul_nonneg_right this GG_pos
  --> this : 0 ≤ ∑ i ∈ GG, sg i * bf V (MS.asym f) (pm i f)
  --> ⊢ ∀ x ∈ GG, sg x * bf V (MS.asym f) (pm x f) = bf V f (MS.asym f)
  intro σ hσ
  --> σ : Pm;  hσ : σ ∈ GG  ⊢ sg σ * bf V (MS.asym f) (pm σ f) = bf V f (MS.asym f)
  rw [bf_comm, ← bf_mul _ a.s, ← show pm σ (MS.asym f) = _ from funext (pauli_perm (asym_pauli f) hσ)]
  --> ⊢ bf V (pm σ f) (pm σ (MS.asym f)) = bf V f (MS.asym f)
  refine Eq.trans ?_ (int_pm σ _)
  --> ⊢ bf V (pm σ f) (pm σ (MS.asym f)) = ∫ (X : Conf), pm σ (dens V f (MS.asym f)) X
  unfold bf; congr 1; ext X
  --> X : Conf  ⊢ dens V (pm σ f) (pm σ (MS.asym f)) X = pm σ (dens V f (MS.asym f)) X
  rw [dens, ← Equiv.sum_comp σ]
  --> ⊢ (∑ i, ∑ k, Dv (ev (σ i) k) (pm σ f) X * Dv (ev (σ i) k) (pm σ (MS.asym f)) X) / 2 + V X * (pm σ f X * pm σ (MS.asym f) X) = pm σ (dens V f (MS.asym f)) X
  simp only [Dv_pm h.s, Dv_pm a.s, pm, dens, P.y]

lemma le_of_small {a C : ℝ} (h : ∀ ε > 0, 0 ≤ a + ε * C) : 0 ≤ a := by
  have : Tendsto (fun ε : ℝ => a + ε * C) (𝓝[>] 0) (𝓝 a) :=
    (Continuous.tendsto' (by fun_prop) 0 a (by simp)).mono_left nhdsWithin_le_nhds
  exact ge_of_tendsto this (eventually_nhdsWithin_of_forall h)

/-- Removing an electron doesn't lower the energy. -/
lemma removal (hη : 0 < η) (P : Pos fun X => Vr η X - E) (h : Test ψ) (i : Fin 10)
    (p : ∀ a b : Fin 10, a ≠ b → a ≠ i → b ≠ i → (a.val < 5 ↔ b.val < 5) → ∀ X, ψ (X ∘ Equiv.swap a b) = -ψ X) :
    0 ≤ ∫ X, (kin ψ X - ∑ k, Dv (ev i k) ψ X ^ 2) / 2 + (Vr η X + vn η (X i) - E) * ψ X ^ 2 := by
  have := Fact.mk hη
  --> this : Fact (0 < η)
  have hk := h.kin
  --> hk : Test (kin ψ)
  refine le_of_small (C := ∫ X, (∑ k, Dv (ev i k) ψ X ^ 2) / 2 + 45 * ψ X ^ 2) fun ε e => ?_
  --> ε : ℝ;  e : ε > 0
  --> ⊢ 0 ≤ (∫ (X : Conf), …) + ε * ∫ (X : Conf), (∑ k, Dv (ev i k) ψ X ^ 2) / 2 + 45 * ψ X ^ 2
  obtain ⟨R, R0, hR⟩ := h.c.isCompact.isBounded.exists_pos_norm_le
  --> R : ℝ;  R0 : R > 0;  hR : ∀ x ∈ tsupport ψ, ‖x‖ ≤ R
  obtain ⟨s, s0, rfl⟩ : ∃ s > 0, ε = s ^ 2 := ⟨√ε, sqrt_pos.2 e, (sq_sqrt e.le).symm⟩
  --> ⊢ 0 ≤ … + s ^ 2 * …
  obtain ⟨a, ha⟩ := exists_norm_eq Space (show 0 ≤ R / s + R + (s ^ 2)⁻¹ by positivity)
  --> a : Space;  ha : ‖a‖ = R / s + R + (s ^ 2)⁻¹
  let T (X : Conf) : Conf := update X i (s • (X i - a))
  have Ts : ContDiff ℝ ∞ T := contDiff_pi.2 fun j => by
    --> j : Fin 10  ⊢ ContDiff ℝ ∞ fun x => T x j
    simp only [T, update_apply]; /-> ⊢ ContDiff ℝ ∞ fun x => if j = i then s • (x i - a) else x j -/ split_ifs <;> fun_prop
  have Tt {f} (h : Test f) : Test fun X => f (T X) :=
    h.comp (T' := fun X => update X i (s⁻¹ • X i + a)) Ts (by fun_prop) fun X => by simp [T, s0.ne']
  let F (X) := ψ (T X)
  have Ft : Test F := Tt h
  have sup (X) (hX : T X ∈ tsupport ψ) (j) (n : j ≠ i) : ‖X j‖ + (s ^ 2)⁻¹ ≤ ‖X i‖ := by
    have x := (norm_le_pi_norm _ i).trans (hR _ hX)
    --> x : ‖T X i‖ ≤ R
    have y := (norm_le_pi_norm _ j).trans (hR _ hX)
    --> y : ‖T X j‖ ≤ R
    simp only [T, update_self, update_of_ne n, norm_smul, norm_eq_abs, abs_of_pos s0, ← le_div_iff₀' s0] at x y
    --> x : ‖X i - a‖ ≤ R / s;  y : ‖X j‖ ≤ R
    linarith [norm_sub_norm_le a (X i), norm_sub_rev a (X i)]
  have dF (j k X) : Dv (ev j k) F X = (if j = i then s else 1) * Dv (ev j k) ψ (T X) := by
    refine (Dv_aff (v := (if j = i then s else 1) • ev j k) h.s Ts fun t => ?_).trans (by simp only [Dv, map_smul, smul_eq_mul])
    --> t : ℝ  ⊢ T (X + t • ev j k) = T X + t • (if j = i then s else 1) • ev j k
    ext1 l
    --> l : Fin 10  ⊢ T (X + t • ev j k) l = (T X + t • (if j = i then s else 1) • ev j k) l
    by_cases x : l = i <;> by_cases y : j = i <;> simp [T, ev, x, y]
    --> x : l = i;  y : j = i  ⊢ s • (X i + t • ek k - a) = s • (X i - a) + t • s • ek k
    module
  have zero (X) (n : T X ∉ tsupport ψ) : ψ (T X) = 0 ∧ ∀ v, Dv v ψ (T X) = 0 :=
    ⟨image_eq_zero_of_notMem_tsupport n, fun v => by simp [Dv, fderiv_of_notMem_tsupport ℝ n]⟩
  have q : 0 ≤ bf (fun X => Vr η X - E) F F := by
    have := P.asym Ft.sd
    --> this : 0 ≤ ∑ σ ∈ GG, sg σ * bf (fun X => Vr η X - E) F (pm σ F)
    rw [sum_congr rfl (g := fun σ => (if σ i = i then 1 else 0) * bf (fun X => Vr η X - E) F F), ← sum_mul] at this
    --> this : 0 ≤ (∑ i_1 ∈ GG, if i_1 i = i then 1 else 0) * bf (fun X => Vr η X - E) F F
    · exact nonneg_of_mul_nonneg_right this (sum_pos' (fun _ _ => by positivity) ⟨1, one_GG, by simp⟩)
    --> ⊢ ∀ x ∈ GG, sg x * bf (fun X => Vr η X - E) F (pm x F) = (if x i = i then 1 else 0) * bf (fun X => Vr η X - E) F F
    intro σ hσ
    --> σ : Pm;  hσ : σ ∈ GG
    --> ⊢ sg σ * bf (fun X => Vr η X - E) F (pm σ F) = (if σ i = i then 1 else 0) * bf (fun X => Vr η X - E) F F
    split_ifs with c
    --> c : σ i = i  ⊢ sg σ * bf (fun X => Vr η X - E) F (pm σ F) = 1 * bf (fun X => Vr η X - E) F F
    · have : pm σ F = fun X => sg σ * F X := by
        refine funext (anti_perm (fun j => (j.val < 5, j = i)) (fun x y n l X => ?_) σ fun j => ?_)
        --> x y : Fin 10;  n : x ≠ y;  l : (↑x < 5, x = i) = (↑y < 5, y = i);  X : Fin 10 → Space
        --> ⊢ F (X ∘ ⇑(Equiv.swap x y)) = -F X
        · simp only [Prod.mk.injEq, eq_iff_iff] at l
          --> l : (↑x < 5 ↔ ↑y < 5) ∧ (x = i ↔ y = i)
          have x' : x ≠ i := by grind
          have y' : y ≠ i := by grind
          refine Eq.trans ?_ (p x y n x' y' l.1 (T X))
          --> ⊢ F (X ∘ ⇑(Equiv.swap x y)) = ψ (T X ∘ ⇑(Equiv.swap x y))
          simp only [F, T, update_comp_equiv, comp_apply, Equiv.symm_swap, Equiv.swap_apply_of_ne_of_ne x'.symm y'.symm]
        --> j : Fin 10  ⊢ (↑(σ j) < 5, σ j = i) = (↑j < 5, j = i)
        · exact Prod.ext (propext (mem_GG.1 hσ j)) (propext (σ.injective.eq_iff' c))
      rw [this, bf_mul _ Ft.s, ← mul_assoc, sg_sq]
    --> c : ¬σ i = i  ⊢ sg σ * bf (fun X => Vr η X - E) F (pm σ F) = 0 * bf (fun X => Vr η X - E) F F
    · have : dens (fun X => Vr η X - E) F (pm σ F) = fun _ => 0 := by
        ext X
        --> X : Conf  ⊢ dens (fun X => Vr η X - E) F (pm σ F) X = 0
        rw [dens, ← Equiv.sum_comp σ]
        --> ⊢ (∑ i, ∑ k, Dv (ev (σ i) k) F X * Dv (ev (σ i) k) (pm σ F) X) / 2 + (Vr η X - E) * (F X * pm σ F X) = 0
        simp only [Dv_pm Ft.s, pm, dF]
        --> ⊢ (∑ x, ∑ x_1, (if σ x = i then s else 1) * Dv (ev (σ x) x_1) ψ (T X) * ((if x = i then s else 1) * Dv (ev x x_1) ψ (T (X ∘ ⇑σ)))) / 2 + (Vr η X - E) * (F X * F (X ∘ ⇑σ)) = 0
        by_cases x : T X ∈ tsupport ψ
        --> x : T X ∈ tsupport ψ
        · have z := zero (X ∘ σ) fun y => by
            --> y : T (X ∘ ⇑σ) ∈ tsupport ψ  ⊢ False
            have u := sup X x (σ i) c
            --> u : ‖X (σ i)‖ + (s ^ 2)⁻¹ ≤ ‖X i‖
            have v := sup _ y (σ.symm i) fun z => c (σ.symm_apply_eq.1 z).symm
            --> v : ‖(X ∘ ⇑σ) ((Equiv.symm σ) i)‖ + (s ^ 2)⁻¹ ≤ ‖(X ∘ ⇑σ) i‖
            simp only [comp_apply, Equiv.apply_symm_apply] at v
            --> v : ‖X i‖ + (s ^ 2)⁻¹ ≤ ‖X (σ i)‖
            linarith [inv_pos.2 e]
          --> z : ψ (T (X ∘ ⇑σ)) = 0 ∧ ∀ (v : Conf), Dv v ψ (T (X ∘ ⇑σ)) = 0
          simp [F, z.1, z.2]
        --> x : T X ∉ tsupport ψ
        · simp [F, (zero X x).1, (zero X x).2]
      --> this : dens (fun X => Vr η X - E) F (pm σ F) = fun x => 0
      simp [bf, this]
  let H (X) := ((kin ψ X - ∑ k, Dv (ev i k) ψ X ^ 2) / 2 + (Vr η X + vn η (X i) - E) * ψ X ^ 2) +
    s ^ 2 * ((∑ k, Dv (ev i k) ψ X ^ 2) / 2 + 45 * ψ X ^ 2)
  have Ht : Test H := by clear Tt; simp only [H]; /-> ⊢ Test fun X => (kin ψ X - ∑ k, Dv (ev i k) ψ X ^ 2) / 2 + (Vr η X + vn η (X i) - E) * ψ X ^ 2 + s ^ 2 * ((∑ k, Dv (ev i k) ψ X ^ 2) / 2 + 45 * ψ X ^ 2) -/ tst
  have l := (P.hb Ft Ft).le (Tt Ht).hi fun X => by
    --> X : Conf  ⊢ dens (fun X => Vr η X - E) F F X ≤ H (T X)
    have k : ∑ j, ∑ k, Dv (ev j k) F X * Dv (ev j k) F X = kin ψ (T X) + ∑ j, if j = i then (s ^ 2 - 1) * ∑ k, Dv (ev j k) ψ (T X) ^ 2 else 0 := by
      rw [kin, ← sum_add_distrib]; refine sum_congr rfl fun j _ => ?_
      --> j : Fin 10;  x✝ : j ∈ univ  ⊢ … = ∑ k, Dv (ev j k) ψ (T X) ^ 2 + …
      simp only [dF, Fin.sum_univ_three]; split_ifs <;> ring
    simp only [dens, k, H, F, sum_ite_eq', mem_univ, if_true]
    --> ⊢ (kin ψ (T X) + (s ^ 2 - 1) * ∑ k, Dv (ev i k) ψ (T X) ^ 2) / 2 + (Vr η X - E) * (ψ (T X) * ψ (T X)) ≤ (kin ψ (T X) - ∑ k, Dv (ev i k) ψ (T X) ^ 2) / 2 + (Vr η (T X) + vn η (T X i) - E) * ψ (T X) ^ 2 + s ^ 2 * ((∑ k, Dv (ev i k) ψ (T X) ^ 2) / 2 + 45 * ψ (T X) ^ 2)
    by_cases x : T X ∈ tsupport ψ
    --> x : T X ∈ tsupport ψ
    · have r (j) (n : j ≠ i) : rc η (X i) (X j) ≤ s ^ 2 := by
        simpa using rc_far (η := η) (inv_pos.2 e) (by linarith [sup X x j n, norm_sub_norm_le (X i) (X j)] : _ ≤ ‖X i - X j‖)
      have u : (ps fun a b => rc η (X a) (X b)) ≤ ps fun a b => rc η (T X a) (T X b) + s ^ 2 := ps_le fun a b n => by
        --> ha : ‖a✝‖ = R / s + R + (s ^ 2)⁻¹;  a b : Fin 10;  n : a ≠ b
        --> ⊢ rc η (X a) (X b) ≤ rc η (T X a) (T X b) + s ^ 2
        have := rc_pos hη (T X a) (T X b)
        --> this : 0 < rc η (T X a) (T X b)
        by_cases y : a = i
        --> y : a = i
        · subst y; linarith [r b n.symm]
        --> y : ¬a = i
        by_cases z : b = i
        --> z : b = i
        · subst z; rw [rc_comm]; linarith [r a n]
        --> z : ¬b = i
        simp [T, y, z, sq_nonneg]
      have v : ∑ j, vn η (T X j) - vn η (T X i) = ∑ j, vn η (X j) - vn η (X i) := by
        rw [← sum_erase_eq_sub (f := fun j => vn η (T X j)) (mem_univ i), ← sum_erase_eq_sub (f := fun j => vn η (X j)) (mem_univ i)]
        --> ⊢ ∑ x ∈ univ.erase i, vn η (T X x) = ∑ x ∈ univ.erase i, vn η (X x)
        exact sum_congr rfl fun j hj => by simp [T, ne_of_mem_erase hj]
      have w : 0 ≤ vn η (X i) := sum_nonneg fun A _ => (mul_pos (Zn_pos A) (rc_pos hη _ _)).le
      simp [ps_add, ps_left] at u
      --> u : (ps fun a b => rc η (X a) (X b)) ≤ (ps fun i j => rc η (T X i) (T X j)) + 9 * (10 * s ^ 2)
      have : Vr η X ≤ Vr η (T X) + vn η (T X i) + 45 * s ^ 2 := by unfold Vr; /-> ⊢ (ps fun i j => rc η (X i) (X j)) / 2 - ∑ i, vn η (X i) ≤ (ps fun i j => rc η (T X i) (T X j)) / 2 - ∑ i, vn η (T X i) + vn η (T X i) + 45 * s ^ 2 -/ linarith
      linarith [mul_le_mul_of_nonneg_right this (sq_nonneg (ψ (T X)))]
    --> x : T X ∉ tsupport ψ
    · rw [(zero X x).1]; /-> ⊢ … + (Vr η X - E) * (0 * 0) ≤ … + (Vr η (T X) + vn η (T X i) - E) * 0 ^ 2 + s ^ 2 * ((∑ k, Dv (ev i k) ψ (T X) ^ 2) / 2 + 45 * 0 ^ 2) -/ linarith
  --> l : bf (fun X => Vr η X - E) F F ≤ ∫ (x : Conf), H (T x)
  have sc := slice_eq (Tt Ht).hi (Ht.hi.mul |(s ^ 3)⁻¹|) i fun X => by
    --> X : Fin 10 → Space
    --> ⊢ ∫ (y : Space), H (T (update X i y)) = ∫ (y : Space), |(s ^ 3)⁻¹| * H (update X i y)
    simp only [T, update_idem, update_self, integral_const_mul]
    --> ⊢ ∫ (y : Space), H (update X i (s • (y - a))) = |(s ^ 3)⁻¹| * ∫ (a : Space), H (update X i a)
    rw [integral_sub_right_eq_self (fun y => H (update X i (s • y))), Measure.integral_comp_smul volume (fun y => H (update X i y))]
    --> ⊢ |(s ^ Module.finrank ℝ Space)⁻¹| • ∫ (x : Space), H (update X i x) = …
    simp
  --> sc : ∫ (x : Conf), H (T x) = |(s ^ 3)⁻¹| * ∫ (x : Conf), H x
  have := nonneg_of_mul_nonneg_right ((q.trans l).trans_eq sc) (by positivity)
  --> this : 0 ≤ ∫ (x : Conf), H x
  clear Tt
  rwa [← integral_const_mul, ← integral_add (Test.int (by tst)) (Test.int (by tst))]

def lap (f : Conf → ℝ) (X : Conf) : ℝ := ∑ i, ∑ k, Dv (ev i k) (Dv (ev i k) f) X
def hop (V f : Conf → ℝ) (X : Conf) : ℝ := V X * f X - lap f X / 2
lemma Test.lap (h : Test f) : Test (lap f) := by unfold MS.lap; /-> ⊢ Test fun X => ∑ i, ∑ k, Dv (ev i k) (Dv (ev i k) f) X -/ tst
lemma Test.hop (h : Test f) (hV : ContDiff ℝ ∞ V) : Test (hop V f) := (h.mulL hV).sub (h.lap.div 2)
lemma Test.ibp (hf : Test f) (hg : ContDiff ℝ ∞ g) (v) : HI (fun X => Dv v f X * g X + f X * Dv v g X) 0 := by
  rw [← Dv_mul hf.s hg]; /-> ⊢ HI (Dv v fun x => f x * g x) 0 -/ exact (hf.mulR hg).hd v
lemma hop_bf (hf : Test f) (hg : Test g) (hV : Ml V) : HI (fun X => f X * hop V g X) (bf V f g) :=
  ((hf.sd.hb hg.sd hV).sub ((HI.sum univ fun i => HI.sum univ fun k => hf.ibp (hg.dv (ev i k)).s (ev i k)).mul (1/2))).cg
    (fun X => by simp only [hop, lap, dens, sum_add_distrib, ← mul_sum]; ring) (by simp)
lemma hop_add (hf : ContDiff ℝ ∞ f) (hg : ContDiff ℝ ∞ g) (X) : hop V (fun X => f X + g X) X = hop V f X + hop V g X := by
  simp (disch := fun_prop) only [hop, lap, Dv_add, sum_add_distrib]; /-> ⊢ V X * (f X + g X) - (∑ x, ∑ x_1, Dv (ev x x_1) (Dv (ev x x_1) f) X + ∑ x, ∑ x_1, Dv (ev x x_1) (Dv (ev x x_1) g) X) / 2 = V X * f X - (∑ x, ∑ x_1, Dv (ev x x_1) (Dv (ev x x_1) f) X) / 2 + (V X * g X - (∑ x, ∑ x_1, Dv (ev x x_1) (Dv (ev x x_1) g) X) / 2) -/ ring
lemma hop_mul (c : ℝ) (hf : ContDiff ℝ ∞ f) (X) : hop V (fun X => c * f X) X = c * hop V f X := by
  simp (disch := fun_prop) only [hop, lap, Dv_mul, Dv_const, zero_mul, zero_add, ← mul_sum]; /-> ⊢ V X * (c * f X) - (c * ∑ i, ∑ i_1, Dv (ev i i_1) (Dv (ev i i_1) f) X) / 2 = c * (V X * f X - (∑ i, ∑ k, Dv (ev i k) (Dv (ev i k) f) X) / 2) -/ ring
lemma hop_pm (y : ∀ (σ : Pm) X, V (X ∘ σ) = V X) (hf : ContDiff ℝ ∞ f) (σ X) : hop V (pm σ f) X = hop V f (X ∘ σ) := by
  rw [hop, lap, ← Equiv.sum_comp σ]
  --> ⊢ V X * pm σ f X - (∑ i, ∑ k, Dv (ev (σ i) k) (Dv (ev (σ i) k) (pm σ f)) X) / 2 = hop V f (X ∘ ⇑σ)
  simp (disch := fun_prop) only [Dv_pm, pm, hop, lap, y]
lemma hop_asym (y : ∀ (σ : Pm) X, V (X ∘ σ) = V X) (hf : ContDiff ℝ ∞ f) (X) : hop V (asym f) X = asym (hop V f) X := by
  classical
  unfold asym
  --> ⊢ hop V (fun X => ∑ σ ∈ GG, sg σ * pm σ f X) X = ∑ σ ∈ GG, sg σ * pm σ (hop V f) X
  induction GG using Finset.induction with
  --> ⊢ hop V (fun X => ∑ σ ∈ ∅, sg σ * pm σ f X) X = ∑ σ ∈ ∅, sg σ * pm σ (hop V f) X
  | empty => simp [hop, lap, Dv_const]
  --> a : Pm;  s : Finset Pm;  ha : a ∉ s
  --> ih : hop V (fun X => ∑ σ ∈ s, sg σ * pm σ f X) X = ∑ σ ∈ s, sg σ * pm σ (hop V f) X
  --> ⊢ hop V (fun X => ∑ σ ∈ insert a s, sg σ * pm σ f X) X = ∑ σ ∈ insert a s, sg σ * pm σ (hop V f) X
  | insert a s ha ih => simp (disch := first | assumption | fun_prop) only [sum_insert, hop_add, hop_mul, ih, hop_pm y hf]; /-> ⊢ sg a * hop V f (X ∘ ⇑a) + ∑ σ ∈ s, sg σ * pm σ (hop V f) X = sg a * pm a (hop V f) X + ∑ σ ∈ s, sg σ * pm σ (hop V f) X -/ rfl

lemma max_dd (h : ContDiff ℝ ∞ f) {a : Conf} (m : ∀ X, f X ≤ f a) (v) : Dv v (Dv v f) a ≤ 0 := by
  have d1 : deriv (fun t : ℝ => f (a + t • v)) = _ := funext fun t => (Dv_line h a v t).deriv
  --> d1 : (deriv fun t => f (a + t • v)) = fun t => Dv v f (a + t • v)
  have d2 : deriv (deriv fun t : ℝ => f (a + t • v)) 0 = Dv v (Dv v f) a := by
    rw [d1, (Dv_line (Dv_sm h) a v 0).deriv]; /-> ⊢ Dv v (fun x => Dv v f x) (a + 0 • v) = Dv v (Dv v f) a -/ simp
  have M : IsLocalMax (fun t : ℝ => f (a + t • v)) 0 := .of_forall fun t => by simpa using m _
  by_contra n
  --> n : ¬Dv v (Dv v f) a ≤ 0  ⊢ False
  have N := isLocalMin_of_deriv_deriv_pos (d2 ▸ not_le.1 n) M.deriv_eq_zero (Dv_line h a v 0).continuousAt
  --> N : IsLocalMin (fun t => f (a + t • v)) 0
  have : (fun t : ℝ => f (a + t • v)) =ᶠ[𝓝 0] fun _ => f a := N.mono fun t ht => le_antisymm (m _) (by simpa using ht)
  --> this : (fun t => f (a + t • v)) =ᶠ[𝓝 0] fun x => f a
  rw [← d2, this.deriv.deriv_eq] at n; /-> n : ¬deriv (deriv fun x => f a) 0 ≤ 0 -/ simp at n

lemma max_principle (h : ContDiff ℝ ∞ f) (C : ℝ) (b : ∀ X, f X ≤ C) (e : ∀ X, hop (fun _ => 1) f X = 0) : f 0 ≤ 0 := by
  refine neg_nonneg.1 (le_of_small (C := 30) fun ε e0 => ?_)
  --> ε : ℝ;  e0 : ε > 0  ⊢ 0 ≤ -f 0 + ε * 30
  have s : ContDiff ℝ ∞ fun X : Conf => f X - ε * ∑ i, ∑ k, X i k ^ 2 := by fun_prop
  obtain ⟨a, m⟩ := s.continuous.exists_forall_ge' 0 (by
    --> ⊢ ∀ᶠ (x : Conf) in cocompact Conf, f x - ε * ∑ i, ∑ k, (x i).ofLp k ^ 2 ≤ f 0 - ε * ∑ i, ∑ k, (0 i).ofLp k ^ 2
    filter_upwards [tendsto_norm_cocompact_atTop.eventually_gt_atTop √((C - f 0) / ε)] with X hX
    --> X : Conf;  hX : √((C - f 0) / ε) < ‖X‖
    --> ⊢ f X - ε * ∑ i, ∑ k, (X i).ofLp k ^ 2 ≤ f 0 - ε * ∑ i, ∑ k, (0 i).ofLp k ^ 2
    obtain ⟨i, hi⟩ := not_forall.1 (mt (pi_norm_le_iff_of_nonneg (sqrt_nonneg _)).2 hX.not_ge)
    --> i : Fin 10;  hi : ¬‖X i‖ ≤ √((C - f 0) / ε)
    have a := (sqrt_le_iff.1 (not_le.1 hi).le).2
    --> a : (C - f 0) / ε ≤ ‖X i‖ ^ 2
    simp only [EuclideanSpace.norm_sq_eq, norm_eq_abs, sq_abs] at a
    --> a : (C - f 0) / ε ≤ ∑ x, (X i).ofLp x ^ 2
    have := (div_le_iff₀' e0).1 (a.trans (single_le_sum (f := fun i => ∑ k, X i k ^ 2) (fun _ _ => by positivity) (mem_univ i)))
    --> this : C - f 0 ≤ ε * ∑ x, ∑ k, (X x).ofLp k ^ 2
    simp; /-> ⊢ f X ≤ f 0 + ε * ∑ i, ∑ k, (X i).ofLp k ^ 2 -/ linarith [b X])
  --> a : Conf
  --> m : ∀ (y : Conf), f y - ε * ∑ i, ∑ k, (y i).ofLp k ^ 2 ≤ f a - ε * ∑ i, ∑ k, (a i).ofLp k ^ 2
  have d (i k) : Dv (ev i k) (Dv (ev i k) f) a ≤ 2 * ε := by
    have q : Dv (ev i k) (fun X : Conf => ∑ i, ∑ k, X i k ^ 2) = fun X => 2 * X i k := by
      simp (disch := first | fun_prop | (intro; fun_prop)) [Dv_sum, Dv_pow, Dv_cc]
    have := max_dd s m (ev i k)
    --> this : Dv (ev i k) (Dv (ev i k) fun X => f X - ε * ∑ i, ∑ k, (X i).ofLp k ^ 2) a ≤ 0
    simp (disch := fun_prop) [Dv_sub, Dv_mul, Dv_const, q, Dv_cc] at this
    --> this : Dv (ev i k) (Dv (ev i k) f) a ≤ ε * 2
    linarith
  have l : lap f a ≤ _ := sum_le_sum fun i _ => sum_le_sum fun k _ => d i k
  --> l : lap f a ≤ ∑ i, ∑ i, 2 * ε
  have x := e a; have y := m 0
  --> x : hop (fun x => 1) f a = 0
  --> y : f 0 - ε * ∑ i, ∑ k, (0 i).ofLp k ^ 2 ≤ f a - ε * ∑ i, ∑ k, (a i).ofLp k ^ 2
  have z : 0 ≤ ε * ∑ i, ∑ k, a i k ^ 2 := by positivity
  simp [hop] at l x y; /-> l : lap f a ≤ 10 * (3 * (2 * ε));  x : f a - lap f a / 2 = 0;  y : f 0 ≤ f a - ε * ∑ x, ∑ x_1, (a x).ofLp x_1 ^ 2 -/ linarith

open scoped Convolution in
lemma weak_zero {w r : Conf → ℝ} (hw : MemLp w 2) (h : ∀ f, Test f → ∫ X, w X * hop (fun _ => 1) f X = 0) (hr : Test r) :
    ∫ X, w X * r X ≤ 0 := by
  have li := hw.locallyIntegrable (by norm_num)
  --> li : LocallyIntegrable w volume
  have : (volume : Measure Conf).IsNegInvariant := ⟨(measurePreserving_pi _ _ fun _ => Measure.measurePreserving_neg (volume : Measure Space)).map_eq⟩
  let G (f : Conf → ℝ) : Conf → ℝ := w ⋆[ContinuousLinearMap.mul ℝ ℝ] f
  have rf {f} (h : Test f) (a : Conf) : Test fun X => f (a - X) := h.comp (T' := fun X => a - X) (by fun_prop) (by fun_prop) (by simp)
  have hG {f} (h : Test f) (a) : HI (fun X => w X * f (a - X)) (G f a) :=
    ⟨h.c.convolutionExists_right (ContinuousLinearMap.mul ℝ ℝ) li h.s.continuous a, rfl⟩
  have dG {f} (h : Test f) (v) : Dv v (G f) = G (Dv v f) := by
    ext a
    --> a : Conf  ⊢ Dv v (G f) a = G (Dv v f) a
    rw [Dv, (h.c.hasFDerivAt_convolution_right (ContinuousLinearMap.mul ℝ ℝ) li (h.s.of_le (by simp)) a).fderiv,
      convolution_precompR_apply _ li (h.c.fderiv ℝ) (h.s.continuous_fderiv (by simp))]; /-> ⊢ (w ⋆[ContinuousLinearMap.mul ℝ ℝ, volume] fun a => (fderiv ℝ f a) v) a = G (Dv v f) a -/ rfl
  have dr {f : Conf → ℝ} (h : ContDiff ℝ ∞ f) (a v) : Dv v (fun X => f (a - X)) = fun X => -Dv v f (a - X) := by
    ext X; rw [Dv_aff (v := -v) h (by fun_prop) (fun t => by module)]; /-> X : Conf  ⊢ Dv (-v) f (a - X) = -Dv v f (a - X) -/ simp [Dv]
  have key {f} (t : Test f) : G f 0 ≤ 0 := by
    refine max_principle (t.c.contDiff_convolution_right _ li t.s) ((∫ X, w X ^ 2) + ∫ X, f X ^ 2) (fun a => ?_) fun a => ?_
    --> a : Conf  ⊢ G f a ≤ (∫ (X : Conf), w X ^ 2) + ∫ (X : Conf), f X ^ 2
    · rw [← integral_sub_left_eq_self (fun X => f X ^ 2) volume a]
      --> ⊢ G f a ≤ (∫ (X : Conf), w X ^ 2) + ∫ (x : Conf), f (a - x) ^ 2
      exact (hG t a).le (HI.add ⟨hw.integrable_sq, rfl⟩ (rf t a).sq.hi) fun X => by nlinarith [sq_nonneg (w X - f (a - X))]
    --> a : Conf  ⊢ hop (fun x => 1) (G f) a = 0
    · rw [← h _ (rf t a)]
      --> ⊢ hop (fun x => 1) (G f) a = ∫ (X : Conf), w X * hop (fun x => 1) (fun X => f (a - X)) X
      refine (((hG t a).sub ((HI.sum univ fun i => HI.sum univ fun k => hG ((t.dv (ev i k)).dv (ev i k)) a).mul (1/2))).cg (fun X => ?_) ?_).e.symm
      --> X : Conf  ⊢ … = w X * f (a - X) - 1 / 2 * ∑ i, ∑ i_1, w X * Dv (ev i i_1) (Dv (ev i i_1) f) (a - X)
      · simp only [hop, lap, dr t.s, Dv_neg, dr (t.dv _).s, neg_neg, ← mul_sum]; /-> ⊢ w X * (1 * f (a - X) - (∑ x, ∑ x_1, Dv (ev x x_1) (Dv (ev x x_1) f) (a - X)) / 2) = w X * f (a - X) - 1 / 2 * (w X * ∑ i, ∑ i_1, …) -/ ring
      --> ⊢ hop (fun x => 1) (G f) a = G f a - 1 / 2 * ∑ i, ∑ i_1, G (Dv (ev i i_1) (Dv (ev i i_1) f)) a
      · change hop _ (G f) a = _
        simp only [hop, lap, dG t, dG (t.dv _)]; /-> ⊢ 1 * G f a - (∑ x, ∑ x_1, G (Dv (ev x x_1) (Dv (ev x x_1) f)) a) / 2 = G f a - 1 / 2 * ∑ x, ∑ x_1, G (Dv (ev x x_1) (Dv (ev x x_1) f)) a -/ ring
  simpa using (hG (rf hr 0) 0).e.trans_le (key (rf hr 0))

lemma resolvent0 {r : Conf → ℝ} (hr : Test r) {ε : ℝ} (e : 0 < ε) : ∃ f, Test f ∧ nrm (fun X => hop (fun _ => 1) f X - r X) ≤ ε := by
  have ml {f : Conf → ℝ} (h : Test f) : MemLp f 2 := h.s.continuous.memLp_of_hasCompactSupport h.c
  let K : Submodule ℝ (Lp ℝ 2 (volume : Measure Conf)) :=
    { carrier := {u | ∃ f, Test f ∧ u =ᵐ[volume] hop (fun _ => 1) f}
      zero_mem' := ⟨_, Test.zero, (Lp.coeFn_zero _ _ _).mono fun X h => by rw [h]; /-> X : Conf;  h : ↑↑0 X = 0 X  ⊢ 0 X = hop (fun x => 1) (fun x => 0) X -/ simp [hop, lap, Dv_const]⟩
      add_mem' := fun {u v} ⟨f, a, b⟩ ⟨g, c, d⟩ => ⟨_, a.add c, by
        --> u v : ↥(Lp ℝ 2 volume);  x✝¹ : u ∈ {u | ∃ f, Test f ∧ ↑↑u =ᵐ[volume] hop (fun x => 1) f}
        --> x✝ : v ∈ {u | ∃ f, Test f ∧ ↑↑u =ᵐ[volume] hop (fun x => 1) f};  f : Conf → ℝ;  a : Test f
        --> b : ↑↑u =ᵐ[volume] hop (fun x => 1) f;  g : Conf → ℝ;  c : Test g
        --> d : ↑↑v =ᵐ[volume] hop (fun x => 1) g  ⊢ ↑↑(u + v) =ᵐ[volume] hop (fun x => 1) fun x => f x + g x
        filter_upwards [Lp.coeFn_add u v, b, d] with X x y z; rw [x, hop_add a.s c.s, ← y, ← z]; /-> X : Conf;  x : ↑↑(u + v) X = (↑↑u + ↑↑v) X;  y : ↑↑u X = hop (fun x => 1) f X;  z : ↑↑v X = hop (fun x => 1) g X  ⊢ (↑↑u + ↑↑v) X = ↑↑u X + ↑↑v X -/ rfl⟩
      smul_mem' := fun c u ⟨f, a, b⟩ => ⟨_, a.mulL (contDiff_const (c := c)), by
        --> c : ℝ;  u : ↥(Lp ℝ 2 volume);  x✝ : u ∈ {u | ∃ f, Test f ∧ ↑↑u =ᵐ[volume] hop (fun x => 1) f}
        --> f : Conf → ℝ;  a : Test f;  b : ↑↑u =ᵐ[volume] hop (fun x => 1) f
        --> ⊢ ↑↑(c • u) =ᵐ[volume] hop (fun x => 1) fun x => c * f x
        filter_upwards [Lp.coeFn_smul c u, b] with X x y; rw [x, hop_mul c a.s, ← y]; rfl⟩ }
  have ip (w : Lp ℝ 2 (volume : Measure Conf)) {f} (h : Test f) : inner ℝ w ((ml h).toLp f) = ∫ X, w X * f X :=
    integral_congr_ae ((ml h).coeFn_toLp.mono fun X x => by simp [x, mul_comm])
  have le (w) (hw : w ∈ Kᗮ) : inner ℝ w ((ml hr).toLp r) ≤ 0 := by
    rw [ip w hr]
    --> ⊢ ∫ (X : Conf), ↑↑w X * r X ≤ 0
    refine weak_zero (Lp.memLp w) (fun f t => ?_) hr
    --> f : Conf → ℝ;  t : Test f  ⊢ ∫ (X : Conf), ↑↑w X * hop (fun x => 1) f X = 0
    rw [← ip w (t.hop contDiff_const), real_inner_comm]
    --> ⊢ inner ℝ (MemLp.toLp (hop (fun x => 1) f) ⋯) w = 0
    exact hw _ ⟨f, t, MemLp.coeFn_toLp _⟩
  have : (ml hr).toLp r ∈ Kᗮᗮ := fun w hw => le_antisymm (le w hw) (by simpa using le (-w) (neg_mem hw))
  rw [Submodule.orthogonal_orthogonal_eq_closure] at this
  --> this : MemLp.toLp r ⋯ ∈ K.topologicalClosure
  obtain ⟨u, ⟨f, t, a⟩, d⟩ := Metric.mem_closure_iff.1 this _ (sqrt_pos.2 e)
  --> u : ↥(Lp ℝ 2 volume);  d : dist (MemLp.toLp r ⋯) u < √ε;  f : Conf → ℝ;  t : Test f
  --> a : ↑↑u =ᵐ[volume] hop (fun x => 1) f
  rw [dist_comm, dist_eq_norm, lt_sqrt (norm_nonneg _), ← real_inner_self_eq_norm_sq] at d
  --> d : inner ℝ (u - MemLp.toLp r ⋯) (u - MemLp.toLp r ⋯) < ε
  refine ⟨f, t, le_of_eq_of_le (integral_congr_ae ?_) d.le⟩
  --> ⊢ (fun X => (fun X => hop (fun x => 1) f X - r X) X ^ 2) =ᵐ[volume] fun a => inner ℝ (↑↑(u - MemLp.toLp r ⋯) a) (↑↑(u - MemLp.toLp r ⋯) a)
  filter_upwards [a, (ml hr).coeFn_toLp, Lp.coeFn_sub u ((ml hr).toLp r)] with X x y z
  --> X : Conf;  x : ↑↑u X = hop (fun x => 1) f X;  y : ↑↑(MemLp.toLp r ⋯) X = r X
  --> z : ↑↑(u - MemLp.toLp r ⋯) X = (↑↑u - ↑↑(MemLp.toLp r ⋯)) X
  --> ⊢ (hop (fun x => 1) f X - r X) ^ 2 = inner ℝ (↑↑(u - MemLp.toLp r ⋯) X) (↑↑(u - MemLp.toLp r ⋯) X)
  rw [z]; /-> ⊢ (hop (fun x => 1) f X - r X) ^ 2 = inner ℝ ((↑↑u - ↑↑(MemLp.toLp r ⋯)) X) ((↑↑u - ↑↑(MemLp.toLp r ⋯)) X) -/ simp [x, y]

lemma resolvent {r : Conf → ℝ} (hr : Test r) (p : Pauli 5 r) {ε : ℝ} (e : 0 < ε) :
    ∃ f, Test f ∧ Pauli 5 f ∧ nrm (fun X => hop (fun _ => 1) f X - r X) ≤ ε := by
  obtain ⟨f, t, l⟩ := resolvent0 hr e
  --> f : Conf → ℝ;  t : Test f;  l : (nrm fun X => hop (fun x => 1) f X - r X) ≤ ε
  have a : Test (asym f) := Test.sum _ fun σ => (t.pm σ).mulL contDiff_const
  have n := GG_pos
  --> n : 0 < ↑(#GG)
  have b := a.mulL (contDiff_const (c := (GG.card : ℝ)⁻¹))
  --> b : Test fun x => (↑(#GG))⁻¹ * asym f x
  refine ⟨_, b, fun i j x y X => by simp only [asym_pauli f i j x y X, mul_neg], le_trans ?_ l⟩
  --> ⊢ (nrm fun X => hop (fun x => 1) (fun x => (↑(#GG))⁻¹ * asym f x) X - r X) ≤ nrm fun X => hop (fun x => 1) f X - r X
  have d := ((t.hop (contDiff_const (c := 1))).sub hr).sq
  --> d : Test fun x => (hop (fun x => 1) f x - r x) ^ 2
  refine (((b.hop contDiff_const).sub hr).hn.le ((HI.sum GG fun σ => ⟨(d.pm σ).int, int_pm σ _⟩).mul (GG.card : ℝ)⁻¹) fun X => ?_).trans_eq
    (by rw [sum_const, nsmul_eq_mul, inv_mul_cancel_left₀ n.ne']; /-> ⊢ ∫ (X : Conf), (hop (fun x => 1) f X - r X) ^ 2 = nrm fun X => hop (fun x => 1) f X - r X -/ rfl)
  --> X : Conf  ⊢ (… - r X) ^ 2 ≤ (↑(#GG))⁻¹ * ∑ i ∈ GG, pm i (fun x => (hop (fun x => 1) f x - r x) ^ 2) X
  have c := sum_mul_sq_le_sq_mul_sq GG sg fun σ => hop (fun _ => 1) f (X ∘ σ) - r (X ∘ σ)
  --> c : (∑ i ∈ GG, sg i * (hop (fun x => 1) f (X ∘ ⇑i) - r (X ∘ ⇑i))) ^ 2 ≤ (∑ i ∈ GG, sg i ^ 2) * ∑ i ∈ GG, (hop (fun x => 1) f (X ∘ ⇑i) - r (X ∘ ⇑i)) ^ 2
  have s : ∑ σ ∈ GG, sg σ * r (X ∘ σ) = ∑ σ ∈ GG, r X := sum_congr rfl fun σ h => by rw [pauli_perm p h, ← mul_assoc, sg_sq, one_mul]
  simp only [pow_two (sg _), sg_sq, mul_sub, sum_sub_distrib, s, sum_const, nsmul_eq_mul, mul_one] at c
  --> c : (∑ x ∈ GG, sg x * hop (fun x => 1) f (X ∘ ⇑x) - ↑(#GG) * r X) ^ 2 ≤ ↑(#GG) * …
  rw [hop_mul _ a.s, hop_asym (fun _ _ => rfl) t.s]
  --> ⊢ ((↑(#GG))⁻¹ * asym (hop (fun x => 1) f) X - r X) ^ 2 ≤ …
  simp only [asym, pm]
  --> ⊢ ((↑(#GG))⁻¹ * ∑ σ ∈ GG, sg σ * hop (fun x => 1) f (X ∘ ⇑σ) - r X) ^ 2 ≤ (↑(#GG))⁻¹ * ∑ i ∈ GG, (hop (fun x => 1) f (X ∘ ⇑i) - r (X ∘ ⇑i)) ^ 2
  field_simp; /-> ⊢ (∑ x ∈ GG, sg x * hop (fun x => 1) f (X ∘ ⇑x) - ↑(#GG) * r X) ^ 2 ≤ ↑(#GG) * ∑ x ∈ GG, (hop (fun x => 1) f (X ∘ ⇑x) - r (X ∘ ⇑x)) ^ 2 -/ exact c

lemma Pos.eigen (P : Pos V) (H : ∀ ε > 0, ∃ ψ, St ψ ∧ bf V ψ ψ ≤ ε) {δ : ℝ} (d : 0 < δ) : ∃ ψ, St ψ ∧ nrm (hop V ψ) ≤ δ := by
  obtain ⟨C, C1, hC⟩ : ∃ C ≥ 1, ∀ X, |V X| ≤ C := let ⟨C, h⟩ := P.b; ⟨max 1 C, le_max_left _ _, fun X => le_max_of_le_right (h X)⟩
  obtain ⟨ε, e, e1, e2⟩ : ∃ ε > 0, ε ≤ 1 / (24 * C) ∧ ε ≤ δ / (8 + 192 * C ^ 3) := ⟨_, by positivity, min_le_left (1 / (24 * C)) (δ / (8 + 192 * C ^ 3)), min_le_right _ _⟩
  rw [le_div_iff₀ (by positivity)] at e1 e2
  --> e1 : ε * (24 * C) ≤ 1;  e2 : ε * (8 + 192 * C ^ 3) ≤ δ
  obtain ⟨g, ⟨t, p, n⟩, q⟩ := H ε e
  --> g : Conf → ℝ;  q : bf V g g ≤ ε;  t : Test g;  p : Pauli 5 g;  n : nrm g = 1
  obtain ⟨f, tf, pf, l⟩ := resolvent (t.hop P.s) (fun i j a b X => by
    --> i j : Fin 10;  a : i ≠ j;  b : ↑i < 5 ↔ ↑j < 5;  X : Fin 10 → Space
    --> ⊢ hop V g (X ∘ ⇑(Equiv.swap i j)) = -hop V g X
    rw [← hop_pm P.y t.s, show pm (Equiv.swap i j) g = fun X => -1 * g X by ext X; simp [pm, p i j a b X], hop_mul _ t.s]; ring) e
  --> f : (Fin 10 → Space) → ℝ;  tf : Test f;  pf : Pauli 5 f
  --> l : (nrm fun X => hop (fun x => 1) f X - hop V g X) ≤ ε
  have te := (tf.hop (contDiff_const (c := 1))).sub (t.hop P.s)
  --> te : Test fun x => hop (fun x => 1) f x - hop V g x
  have ad (c : ℝ) : Test (fun X => g X + c * f X) ∧ Pauli 5 (fun X => g X + c * f X) :=
    ⟨by tst, fun i j a b X => by simp only [p i j a b X, pf i j a b X]; /-> c : ℝ;  i j : Fin 10;  a : i ≠ j;  b : ↑i < 5 ↔ ↑j < 5;  X : Fin 10 → Space  ⊢ -g X + c * -f X = -(g X + c * f X) -/ ring⟩
  have b1 := tf.sd.hb tf.sd (Ml.const 1)
  --> b1 : HI (dens (fun x => 1) f f) (bf (fun x => 1) f f)
  have k (X) : 0 ≤ ∑ i, ∑ k, Dv (ev i k) f X * Dv (ev i k) f X := by simp only [← pow_two]; /-> ⊢ 0 ≤ ∑ x, ∑ x_1, Dv (ev x x_1) f X ^ 2 -/ positivity
  have x1 := tf.hn.le b1 fun X => by unfold dens; /-> X : Conf  ⊢ f X ^ 2 ≤ (∑ i, ∑ k, Dv (ev i k) f X * Dv (ev i k) f X) / 2 + (fun x => 1) X * (f X * f X) -/ linarith [k X]
  --> x1 : nrm f ≤ bf (fun x => 1) f f
  have x2 := (P.hb tf tf).le (b1.mul C) fun X => by unfold dens; /-> X : Conf  ⊢ (∑ i, ∑ k, Dv (ev i k) f X * Dv (ev i k) f X) / 2 + V X * (f X * f X) ≤ C * ((∑ i, ∑ k, Dv (ev i k) f X * Dv (ev i k) f X) / 2 + (fun x => 1) X * (f X * f X)) -/ nlinarith [k X, (abs_le.1 (hC X)).2, mul_self_nonneg (f X)]
  --> x2 : bf V f f ≤ C * bf (fun x => 1) f f
  have x3 := (hop_bf tf tf (Ml.const 1)).le ((hop_bf tf t P.ml).add ((tf.hn.add te.hn).mul (1/2))) fun X => by
    --> X : Conf
    --> ⊢ f X * hop (fun x => 1) f X ≤ f X * hop V g X + 1 / 2 * (f X ^ 2 + (hop (fun x => 1) f X - hop V g X) ^ 2)
    nlinarith [sq_nonneg (f X - (hop (fun _ => 1) f X - hop V g X))]
  --> x3 : bf (fun x => 1) f f ≤ bf V f g + 1 / 2 * (nrm f + nrm fun x => hop (fun x => 1) f x - hop V g x)
  have x4 (c : ℝ) := (P.p _ (ad c).1 (ad c).2).trans_eq ((P.hb (ad c).1 (ad c).1).eq
    (((P.hb t t).add ((P.hb tf t).mul (2 * c))).add ((P.hb tf tf).mul (c ^ 2))) fun X => by
      --> c : ℝ;  X : Conf
      --> ⊢ dens V (fun X => g X + c * f X) (fun X => g X + c * f X) X = dens V g g X + 2 * c * dens V f g X + c ^ 2 * dens V f f X
      have := t.s; have := tf.s
      --> this✝ : ContDiff ℝ ∞ g;  this : ContDiff ℝ ∞ f
      have e (a b : ℝ) : (a + (0 * f X + c * b)) * (a + (0 * f X + c * b)) = a * a + 2 * c * (b * a) + c ^ 2 * (b * b) := by ring
      simp (disch := fun_prop) only [dens, Dv_add, Dv_mul, Dv_const, e, sum_add_distrib, ← mul_sum]; ring)
  --> x4 : ∀ (c : ℝ), 0 ≤ bf V g g + 2 * c * bf V f g + c ^ 2 * bf V f f
  have x5 := x4 (-1 / (2 * C))
  --> x5 : 0 ≤ bf V g g + 2 * (-1 / (2 * C)) * bf V f g + (-1 / (2 * C)) ^ 2 * bf V f f
  have x6 : bf V f g ≤ C * ε + bf (fun _ => 1) f f / 4 := by
    field_simp at x5
    --> x5 : 0 * 2 ^ 2 * C ^ 2 ≤ 2 ^ 2 * C * (bf V g g * C + -bf V f g) + bf V f f
    refine le_of_mul_le_mul_left (a := C) ?_ (by positivity)
    --> ⊢ C * bf V f g ≤ C * (C * ε + bf (fun x => 1) f f / 4)
    nlinarith [mul_le_mul_of_nonneg_left q (sq_nonneg C)]
  --> x6 : bf V f g ≤ C * ε + bf (fun x => 1) f f / 4
  have x7 : nrm f ≤ 6 * C * ε := by nlinarith
  obtain ⟨tu, pu⟩ := ad (-1)
  --> tu : Test fun X => g X + -1 * f X;  pu : Pauli 5 fun X => g X + -1 * f X
  have y1 := t.hn.le ((tu.hn.add tf.hn).mul 2) fun X => by nlinarith [sq_nonneg (g X - 2 * f X)]
  --> y1 : nrm g ≤ 2 * ((nrm fun X => g X + -1 * f X) + nrm f)
  have y2 := (tu.hop P.s).hn.le ((te.hn.mul 2).add (tf.hn.mul (8 * C ^ 2))) fun X => by
    --> X : Conf
    --> ⊢ hop V (fun X => g X + -1 * f X) X ^ 2 ≤ 2 * (hop (fun x => 1) f X - hop V g X) ^ 2 + 8 * C ^ 2 * f X ^ 2
    have : (1 - V X) ^ 2 ≤ (2 * C) ^ 2 := by have := abs_le.1 (hC X); /-> this : -C ≤ V X ∧ V X ≤ C -/ apply sq_le_sq' <;> linarith
    have e : hop V f X = hop (fun _ => 1) f X - (1 - V X) * f X := by unfold hop; /-> ⊢ V X * f X - lap f X / 2 = (fun x => 1) X * f X - lap f X / 2 - (1 - V X) * f X -/ ring
    --> e : hop V f X = hop (fun x => 1) f X - (1 - V X) * f X
    rw [hop_add t.s (contDiff_const.mul tf.s), hop_mul _ tf.s, e]
    --> ⊢ (hop V g X + -1 * (hop (fun x => 1) f X - (1 - V X) * f X)) ^ 2 ≤ …
    linarith [sq_nonneg (hop (fun _ => 1) f X - hop V g X + (1 - V X) * f X), mul_le_mul_of_nonneg_right this (sq_nonneg (f X))]
  --> y2 : nrm (hop V fun X => g X + -1 * f X) ≤ (2 * nrm fun x => hop (fun x => 1) f x - hop V g x) + 8 * C ^ 2 * nrm f
  have y3 : 1 / 4 ≤ nrm fun X => g X + -1 * f X := by linarith
  obtain ⟨c, ec, s⟩ := normal tu pu (by linarith)
  --> c : ℝ;  ec : c ^ 2 = (nrm fun X => g X + -1 * f X)⁻¹;  s : St fun X => c * (g X + -1 * f X)
  refine ⟨_, s, ?_⟩
  --> ⊢ nrm (hop V fun X => c * (g X + -1 * f X)) ≤ δ
  rw [funext (hop_mul c tu.s), nrm_mul, ec, inv_mul_le_iff₀ (by linarith)]
  --> ⊢ nrm (hop V fun X => g X + -1 * f X) ≤ (nrm fun X => g X + -1 * f X) * δ
  linarith [mul_le_mul_of_nonneg_left x7 (sq_nonneg C), mul_le_mul_of_nonneg_left y3 d.le]

end MS
end

noncomputable section
namespace MS

macro "smo" : tactic => `(tactic| first | assumption | fun_prop | (intro; fun_prop))
variable {ψ V f g c : Conf → ℝ} {η E : ℝ} {u v : Fin 3 → Space → ℝ}

def hdv (u : Fin 3 → Space → ℝ) (x : Space) : ℝ := (∑ k, Dv (ek k) (u k) x) / 2
def To (u : Fin 3 → Space → ℝ) (f : Conf → ℝ) (X : Conf) : ℝ := ∑ i, ∑ k, u k (X i) * Dv (ev i k) f X
def Ao (u : Fin 3 → Space → ℝ) (f : Conf → ℝ) (X : Conf) : ℝ := To u f X + (∑ i, hdv u (X i)) * f X
def adv (u : Fin 3 → Space → ℝ) (b : Space → ℝ) (x : Space) : ℝ := ∑ k, u k x * Dv (ek k) b x
lemma hdv_sm (hu : ∀ k, ContDiff ℝ ∞ (u k)) : ContDiff ℝ ∞ (hdv u) := by unfold hdv; /-> ⊢ ContDiff ℝ ∞ fun x => (∑ k, Dv (ek k) (u k) x) / 2 -/ fun_prop
lemma Test.ao (h : Test f) (hu : ∀ k, ContDiff ℝ ∞ (u k)) : Test (Ao u f) := by
  have := hdv_sm hu; unfold Ao To; /-> this : ContDiff ℝ ∞ (hdv u)  ⊢ Test fun X => ∑ i, ∑ k, u k (X i) * Dv (ev i k) f X + (∑ i, hdv u (X i)) * f X -/ tst
lemma To_const (a : ℝ) : To u (fun _ => a) = fun _ => 0 := by ext; /-> x✝ : Conf  ⊢ To u (fun x => a) x✝ = 0 -/ simp [To, Dv_const]
lemma To_add (hf : ContDiff ℝ ∞ f) (hg : ContDiff ℝ ∞ g) : To u (fun X => f X + g X) = fun X => To u f X + To u g X := by
  ext; /-> x✝ : Conf  ⊢ To u (fun X => f X + g X) x✝ = To u f x✝ + To u g x✝ -/ simp only [To, Dv_add hf hg, mul_add, sum_add_distrib]
lemma To_sub (hf : ContDiff ℝ ∞ f) (hg : ContDiff ℝ ∞ g) : To u (fun X => f X - g X) = fun X => To u f X - To u g X := by
  ext; /-> x✝ : Conf  ⊢ To u (fun X => f X - g X) x✝ = To u f x✝ - To u g x✝ -/ simp only [To, Dv_sub hf hg, mul_sub, sum_sub_distrib]
lemma To_mul (hf : ContDiff ℝ ∞ f) (hg : ContDiff ℝ ∞ g) : To u (fun X => f X * g X) = fun X => To u f X * g X + f X * To u g X := by
  ext; simp only [To, Dv_mul hf hg, sum_mul, mul_sum, ← sum_add_distrib]
  --> x✝ : Conf
  --> ⊢ ∑ x, ∑ x_1, u x_1 (x✝ x) * (Dv (ev x x_1) f x✝ * g x✝ + f x✝ * Dv (ev x x_1) g x✝) = ∑ x, ∑ x_1, (u x_1 (x✝ x) * Dv (ev x x_1) f x✝ * g x✝ + f x✝ * (u x_1 (x✝ x) * Dv (ev x x_1) g x✝))
  exact sum_congr rfl fun _ _ => sum_congr rfl fun _ _ => by ring
lemma To_div (hf : ContDiff ℝ ∞ f) (a : ℝ) : To u (fun X => f X / a) = fun X => To u f X / a := by
  simp [div_eq_mul_inv, To_mul hf contDiff_const, To_const]
lemma To_sum {ι : Type} (s : Finset ι) {f : ι → Conf → ℝ} (hf : ∀ i, ContDiff ℝ ∞ (f i)) :
    To u (fun X => ∑ i ∈ s, f i X) = fun X => ∑ i ∈ s, To u (f i) X := by
  ext; /-> x✝ : Conf  ⊢ To u (fun X => ∑ i ∈ s, f i X) x✝ = ∑ i ∈ s, To u (f i) x✝ -/ simp only [To, Dv_sum s hf, mul_sum, sum_comm (t := s)]
lemma To_cube (hf : ContDiff ℝ ∞ f) : To u (fun X => f X ^ 3) = fun X => 3 * f X ^ 2 * To u f X := by
  simp (disch := smo) only [pow_three, To_mul]; ext; /-> x✝ : Conf  ⊢ To u f x✝ * (f x✝ * f x✝) + f x✝ * (To u f x✝ * f x✝ + f x✝ * To u f x✝) = 3 * f x✝ ^ 2 * To u f x✝ -/ ring
lemma To_one {b : Space → ℝ} (hb : ContDiff ℝ ∞ b) (i) : To u (fun X => b (X i)) = fun X => adv u b (X i) := by
  ext; /-> x✝ : Conf  ⊢ To u (fun X => b (X i)) x✝ = adv u b (x✝ i) -/ simp [To, Dv_one hb, adv]
lemma To_rc2 [Fact (0 < η)] (i j) : To u (fun X => rc η (X i) (X j)) =
    fun X => (∑ k, (u k (X j) - u k (X i)) * (X i k - X j k)) * rc η (X i) (X j) ^ 3 := by
  ext X; simp only [To, Dv_rc2]; rw [sum_comm, sum_mul]; refine sum_congr rfl fun k _ => ?_
  --> X : Conf;  k : Fin 3;  x✝ : k ∈ univ
  --> ⊢ ∑ x, u k (X x) * (((if j = x then 1 else 0) - if i = x then 1 else 0) * (((X i).ofLp k - (X j).ofLp k) * rc η (X i) (X j) ^ 3)) = … * rc η (X i) (X j) ^ 3
  simp only [← mul_assoc, ← sum_mul]; /-> ⊢ (∑ i_1, u k (X i_1) * ((if j = i_1 then 1 else 0) - if i = i_1 then 1 else 0)) * ((X i).ofLp k - (X j).ofLp k) * rc η (X i) (X j) ^ 3 = … -/ simp [mul_sub (u k _)]
lemma To_rc1 [Fact (0 < η)] (i y) : To u (fun X => rc η (X i) y) =
    fun X => (∑ k, (0 - u k (X i)) * (X i k - y k)) * rc η (X i) y ^ 3 := by
  rw [To_one (b := fun x => rc η x y) (by fun_prop)]; ext; simp only [adv, Dv_rc1, Fin.sum_univ_three]; /-> x✝ : Conf  ⊢ u 0 (x✝ i) * -(((x✝ i).ofLp 0 - y.ofLp 0) * rc η (x✝ i) y ^ 3) + u 1 (x✝ i) * -(((x✝ i).ofLp 1 - y.ofLp 1) * rc η (x✝ i) y ^ 3) + u 2 (x✝ i) * -(((x✝ i).ofLp 2 - y.ofLp 2) * rc η (x✝ i) y ^ 3) = ((0 - u 0 (x✝ i)) * ((x✝ i).ofLp 0 - y.ofLp 0) + (0 - u 1 (x✝ i)) * ((x✝ i).ofLp 1 - y.ofLp 1) + (0 - u 2 (x✝ i)) * ((x✝ i).ofLp 2 - y.ofLp 2)) * rc η (x✝ i) y ^ 3 -/ ring
lemma To_cc (i k) : To u (fun X => X i k) = fun X => u k (X i) := by
  rw [To_one (coord_sm k)]; /-> ⊢ (fun X => adv u (fun x => x.ofLp k) (X i)) = fun X => u k (X i) -/ simp [adv, Dv_coord]

lemma ao_ibp (hu : ∀ k, ContDiff ℝ ∞ (u k)) (hc : ContDiff ℝ ∞ c) (hf : Test f) (hg : Test g) :
    HI (fun X => c X * (Ao u f X * g X + f X * Ao u g X) + To u c X * (f X * g X)) 0 := by
  have a {F} (t : Test F) : HI (fun X => To u F X + 2 * (∑ i, hdv u (X i)) * F X) 0 :=
    (HI.sum univ fun i => HI.sum univ fun k => t.ibp (g := fun X => u k (X i)) (by fun_prop) (ev i k)).cg
      (fun X => by
        --> F : Conf → ℝ;  t : Test F;  X : Conf
        --> ⊢ To u F X + (2 * ∑ i, hdv u (X i)) * F X = ∑ i, ∑ i_1, (Dv (ev i i_1) F X * u i_1 (X i) + F X * Dv (ev i i_1) (fun X => u i_1 (X i)) X)
        simp only [To, hdv, Dv_one (hu _), if_true, sum_add_distrib, ← mul_sum, ← sum_div, mul_comm (u _ _)]; ring) (by simp)
  refine (a ((hf.mulR hg.s).mulL hc)).cg (fun X => ?_) rfl
  --> X : Conf  ⊢ … = To u (fun x => c x * (f x * g x)) X + (2 * ∑ i, hdv u (X i)) * (c X * (f X * g X))
  rw [To_mul hc (hf.s.mul hg.s), To_mul hf.s hg.s]; unfold Ao; /-> ⊢ c X * ((To u f X + (∑ i, hdv u (X i)) * f X) * g X + f X * (To u g X + (∑ i, hdv u (X i)) * g X)) + To u c X * (f X * g X) = (fun X => To u c X * (f X * g X) + c X * (fun X => To u f X * g X + f X * To u g X) X) X + … -/ ring

def mv (u : Fin 3 → Space → ℝ) (x : Space) (p : ℝ) (a : Fin 3 → ℝ) (k : Fin 3) : ℝ :=
  ∑ l, Dv (ek k) (u l) x * a l + Dv (ek k) (hdv u) x * p
def gr (f : Conf → ℝ) (X : Conf) (i : Fin 10) (k : Fin 3) : ℝ := Dv (ev i k) f X
lemma Dv_ao (hu : ∀ k, ContDiff ℝ ∞ (u k)) (hf : ContDiff ℝ ∞ f) (i k) :
    Dv (ev i k) (Ao u f) = fun X => Ao u (Dv (ev i k) f) X + mv u (X i) (f X) (gr f X i) k := by
  have d := hdv_sm hu
  --> d : ContDiff ℝ ∞ (hdv u)
  unfold Ao To
  --> ⊢ (Dv (ev i k) fun X => ∑ i, ∑ k, u k (X i) * Dv (ev i k) f X + (∑ i, hdv u (X i)) * f X) = fun X => ∑ i_1, ∑ k_1, u k_1 (X i_1) * Dv (ev i_1 k_1) (Dv (ev i k) f) X + (∑ i, hdv u (X i)) * Dv (ev i k) f X + mv u (X i) (f X) (gr f X i) k
  simp (disch := smo) only [Dv_add, Dv_sum, Dv_mul, Dv_one (hu _), Dv_one d]
  --> ⊢ (fun x => ∑ x_1, ∑ x_2, ((if x_1 = i then Dv (ek k) (u x_2) (x x_1) else 0) * Dv (ev x_1 x_2) f x + u x_2 (x x_1) * Dv (ev i k) (Dv (ev x_1 x_2) f) x) + ((∑ x_1, if x_1 = i then Dv (ek k) (hdv u) (x x_1) else 0) * f x + (∑ i, hdv u (x i)) * Dv (ev i k) f x)) = …
  ext X
  --> X : Conf
  --> ⊢ ∑ x, ∑ x_1, ((if x = i then Dv (ek k) (u x_1) (X x) else 0) * Dv (ev x x_1) f X + u x_1 (X x) * Dv (ev i k) (Dv (ev x x_1) f) X) + ((∑ x, if x = i then Dv (ek k) (hdv u) (X x) else 0) * f X + …) = ∑ i_1, ∑ k_1, u k_1 (X i_1) * Dv (ev i_1 k_1) (Dv (ev i k) f) X + (∑ i, hdv u (X i)) * Dv (ev i k) f X + mv u (X i) (f X) (gr f X i) k
  simp [sum_add_distrib, mv, gr, Dv_comm hf _ (ev i k)]; /-> ⊢ ∑ x, Dv (ek k) (u x) (X i) * Dv (ev i x) f X + ∑ x, ∑ x_1, … + (Dv (ek k) (hdv u) (X i) * f X + …) = ∑ x, ∑ x_1, u x_1 (X x) * Dv (ev i k) (Dv (ev x x_1) f) X + … + (∑ x, Dv (ek k) (u x) (X i) * Dv (ev i x) f X + Dv (ek k) (hdv u) (X i) * f X) -/ ring

lemma first_var (P : Pos V) (hu : ∀ k, ContDiff ℝ ∞ (u k)) (hf : Test f) (hg : Test g) :
    HI (fun X => ∑ i, (∑ k, (mv u (X i) (f X) (gr f X i) k * gr g X i k + gr f X i k * mv u (X i) (g X) (gr g X i) k)) / 2
      - To u V X * (f X * g X)) (bf V (Ao u f) g + bf V f (Ao u g)) := by
  refine ((((P.hb (hf.ao hu) hg).add (P.hb hf (hg.ao hu))).sub (ao_ibp hu P.s hf hg)).sub
    ((HI.sum univ fun i => HI.sum univ fun k => ao_ibp hu (contDiff_const (c := 1)) (hf.dv (ev i k)) (hg.dv (ev i k))).mul (1/2))).cg
    (fun X => ?_) (by simp)
  --> X : Conf
  --> ⊢ … = dens V (Ao u f) g X + dens V f (Ao u g) X - (V X * (Ao u f X * g X + f X * Ao u g X) + To u V X * (f X * g X)) - 1 / 2 * ∑ i, ∑ i_1, (1 * (Ao u (Dv (ev i i_1) f) X * Dv (ev i i_1) g X + Dv (ev i i_1) f X * Ao u (Dv (ev i i_1) g) X) + To u (fun x => 1) X * (Dv (ev i i_1) f X * Dv (ev i i_1) g X))
  simp only [dens, Dv_ao hu hf.s, Dv_ao hu hg.s, To_const, gr, zero_mul, add_zero, one_mul, add_mul, mul_add, sum_add_distrib, ← sum_div]
  ring

def q2 (u : Fin 3 → Space → ℝ) (x : Space) (p : ℝ) (a : Fin 3 → ℝ) : ℝ :=
  ∑ k, (mv u x p a k ^ 2 / 2 + a k * ∑ l, (Dv (ek k) (u l) x * mv u x p a l + p / 2 * ∑ j, Dv (ek k) (Dv (ek l) (u j)) x * Dv (ek j) (u l) x))
def ww (u : Fin 3 → Space → ℝ) (k : Fin 3) : Space → ℝ := adv u (u k)
lemma ww_sm (hu : ∀ k, ContDiff ℝ ∞ (u k)) (k) : ContDiff ℝ ∞ (ww u k) := by unfold ww adv; /-> ⊢ ContDiff ℝ ∞ fun x => ∑ k_1, u k_1 x * Dv (ek k_1) (u k) x -/ fun_prop

lemma second_var (P : Pos V) (hu : ∀ k, ContDiff ℝ ∞ (u k)) (h : Test ψ) :
    HI (fun X => ∑ i, q2 u (X i) (ψ X) (gr ψ X i) + (To u (To u V) X - To (ww u) V X) / 2 * ψ X ^ 2)
      (bf V (Ao u ψ) (Ao u ψ) + bf V (Ao u (Ao u ψ)) ψ + bf V (Ao (ww u) ψ) ψ) := by
  have d := hdv_sm hu
  --> d : ContDiff ℝ ∞ (hdv u)
  have vs := P.s
  --> vs : ContDiff ℝ ∞ V
  have a := HI.sum univ fun i => HI.sum univ fun k => (HI.sum univ fun l =>
    ao_ibp (c := fun X => Dv (ek k) (u l) (X i)) hu (by fun_prop) (h.dv (ev i k)) (h.dv (ev i l))).add
      (ao_ibp (c := fun X => Dv (ek k) (hdv u) (X i)) hu (by fun_prop) (h.dv (ev i k)) h)
  refine ((first_var P hu (h.ao hu) h).add ((((first_var P (ww_sm hu) h h).add
    (ao_ibp (c := To u V) hu (by unfold To; fun_prop) h h)).sub a).mul (1/2))).cg (fun X => ?_) (by simp [bf_comm V ψ]; /-> ⊢ … + bf V (Ao (ww u) ψ) ψ = bf V (Ao u (Ao u ψ)) ψ + bf V (Ao u ψ) (Ao u ψ) + 2⁻¹ * (bf V (Ao (ww u) ψ) ψ + bf V (Ao (ww u) ψ) ψ) -/ ring)
  --> X : Conf  ⊢ (long)
  have e1 (k l x) : Dv (ek k) (ww u l) x = ∑ j, Dv (ek k) (u j) x * Dv (ek j) (u l) x + adv u (Dv (ek k) (u l)) x := by
    unfold ww adv; simp (disch := smo) only [Dv_sum, Dv_mul, sum_add_distrib]
    --> ⊢ ∑ x_1, Dv (ek k) (u x_1) x * Dv (ek x_1) (u l) x + ∑ x_1, u x_1 x * Dv (ek k) (Dv (ek x_1) (u l)) x = ∑ x_1, Dv (ek k) (u x_1) x * Dv (ek x_1) (u l) x + ∑ k_1, u k_1 x * Dv (ek k_1) (Dv (ek k) (u l)) x
    congr 1; /-> ⊢ ∑ x_1, u x_1 x * Dv (ek k) (Dv (ek x_1) (u l)) x = ∑ k_1, u k_1 x * Dv (ek k_1) (Dv (ek k) (u l)) x -/ exact sum_congr rfl fun j _ => by rw [Dv_comm (hu l)]
  have e2 : hdv (ww u) = fun x => (∑ l, ∑ j, Dv (ek l) (u j) x * Dv (ek j) (u l) x) / 2 + ∑ j, u j x * Dv (ek j) (hdv u) x := by
    ext x; unfold hdv; simp (disch := smo) only [e1, Dv_div, Dv_sum, adv]; simp only [Fin.sum_univ_three]; /-> x : Space  ⊢ (long) -/ ring
  have e3 (k x) : Dv (ek k) (hdv (ww u)) x = ∑ l, ∑ j, Dv (ek k) (Dv (ek l) (u j)) x * Dv (ek j) (u l) x +
      ∑ j, Dv (ek k) (u j) x * Dv (ek j) (hdv u) x + adv u (Dv (ek k) (hdv u)) x := by
    rw [e2]; simp (disch := smo) only [Dv_add, Dv_div, Dv_sum, Dv_mul, adv]
    --> ⊢ (∑ x_1, ∑ x_2, (Dv (ek k) (Dv (ek x_1) (u x_2)) x * Dv (ek x_2) (u x_1) x + Dv (ek x_1) (u x_2) x * Dv (ek k) (Dv (ek x_2) (u x_1)) x)) / 2 + ∑ x_1, (Dv (ek k) (u x_1) x * Dv (ek x_1) (hdv u) x + u x_1 x * Dv (ek k) (Dv (ek x_1) (hdv u)) x) = … + ∑ k_1, u k_1 x * Dv (ek k_1) (Dv (ek k) (hdv u)) x
    simp only [Fin.sum_univ_three]; rw [Dv_comm d (ek k) (ek 0), Dv_comm d (ek k) (ek 1), Dv_comm d (ek k) (ek 2)]; ring
  have key (q a b c : Fin 10 → ℝ) (w x y z : ℝ) (h : ∀ i, q i = a i + (b i - c i) / 2) (h' : w = -x + (z - y) / 2) :
      ∑ i, q i + w = ∑ i, a i - x + 1 / 2 * (∑ i, b i - y + z - ∑ i, c i) := by
    simp only [h, h', sum_add_distrib, ← sum_div, sum_sub_distrib]; /-> ⊢ ∑ x, a x + (∑ x, b x - ∑ x, c x) / 2 + (-x + (z - y) / 2) = ∑ x, a x - x + 1 / 2 * (∑ x, b x - y + z - ∑ x, c x) -/ ring
  refine key _ _ _ _ _ _ _ _ (fun i => ?_) (by ring)
  --> i : Fin 10  ⊢ (long)
  simp only [q2, mv, gr, Dv_ao hu h.s, To_one (Dv_sm (hu _)), To_one (Dv_sm d), e1, e3, Fin.sum_univ_three]
  ring

def h1 (η : ℝ) (x y : Space) (d : Fin 3 → ℝ) : ℝ := (∑ k, d k * (x k - y k)) * rc η x y ^ 3
def h2 (η : ℝ) (x y : Space) (d : Fin 3 → ℝ) : ℝ := (3 * (∑ k, d k * (x k - y k)) ^ 2 * rc η x y ^ 5 - (∑ k, d k ^ 2) * rc η x y ^ 3) / 2
lemma To_V [Fact (0 < η)] : To u (fun X => Vr η X - E) = fun X =>
    (ps fun i j => h1 η (X i) (X j) fun k => u k (X j) - u k (X i)) / 2 - ∑ i, ∑ A ∈ range 7, Zn A * h1 η (X i) (Rn A) fun k => 0 - u k (X i) := by
  unfold Vr ps vn h1
  --> ⊢ (To u fun X => (∑ i, ∑ j ∈ univ.erase i, (fun i j => rc η (X i) (X j)) i j) / 2 - ∑ i, ∑ A ∈ range 7, Zn A * rc η (X i) (Rn A) - E) = fun X => (∑ i, ∑ j ∈ univ.erase i, (fun i j => (∑ k, (fun k => u k (X j) - u k (X i)) k * ((X i).ofLp k - (X j).ofLp k)) * rc η (X i) (X j) ^ 3) i j) / 2 - ∑ i, ∑ A ∈ range 7, Zn A * ((∑ k, (fun k => 0 - u k (X i)) k * ((X i).ofLp k - (Rn A).ofLp k)) * rc η (X i) (Rn A) ^ 3)
  simp (disch := smo) only [To_sub, To_div, To_sum, To_mul, To_const, To_rc2, To_rc1, zero_mul, zero_add, sub_zero]
lemma To_V2 [Fact (0 < η)] (hu : ∀ k, ContDiff ℝ ∞ (u k)) (X) :
    To u (To u fun X => Vr η X - E) X - To (ww u) (fun X => Vr η X - E) X =
    (ps fun i j => h2 η (X i) (X j) fun k => u k (X i) - u k (X j)) - 2 * ∑ i, ∑ A ∈ range 7, Zn A * h2 η (X i) (Rn A) fun k => u k (X i) := by
  have a (i j) : To u (fun X => h1 η (X i) (X j) fun k => u k (X j) - u k (X i)) X =
      (h1 η (X i) (X j) fun k => ww u k (X j) - ww u k (X i)) + 2 * h2 η (X i) (X j) fun k => u k (X i) - u k (X j) := by
    unfold h1 h2 ww
    --> ⊢ To u (fun X => (∑ k, (fun k => u k (X j) - u k (X i)) k * ((X i).ofLp k - (X j).ofLp k)) * rc η (X i) (X j) ^ 3) X = (∑ k, (fun k => adv u (u k) (X j) - adv u (u k) (X i)) k * ((X i).ofLp k - (X j).ofLp k)) * rc η (X i) (X j) ^ 3 + 2 * ((3 * (∑ k, (fun k => u k (X i) - u k (X j)) k * ((X i).ofLp k - (X j).ofLp k)) ^ 2 * rc η (X i) (X j) ^ 5 - (∑ k, (fun k => u k (X i) - u k (X j)) k ^ 2) * rc η (X i) (X j) ^ 3) / 2)
    simp (disch := smo) only [To_sub, To_sum, To_mul, To_cube, To_rc2, To_one (hu _), To_cc]
    simp only [Fin.sum_univ_three]; ring
  have b (i y) : To u (fun X => h1 η (X i) y fun k => 0 - u k (X i)) X =
      (h1 η (X i) y fun k => 0 - ww u k (X i)) + 2 * h2 η (X i) y fun k => u k (X i) := by
    unfold h1 h2 ww
    --> ⊢ To u (fun X => (∑ k, (fun k => 0 - u k (X i)) k * ((X i).ofLp k - y.ofLp k)) * rc η (X i) y ^ 3) X = (∑ k, (fun k => 0 - adv u (u k) (X i)) k * ((X i).ofLp k - y.ofLp k)) * rc η (X i) y ^ 3 + 2 * ((3 * (∑ k, (fun k => u k (X i)) k * ((X i).ofLp k - y.ofLp k)) ^ 2 * rc η (X i) y ^ 5 - (∑ k, (fun k => u k (X i)) k ^ 2) * rc η (X i) y ^ 3) / 2)
    simp (disch := smo) only [To_sub, To_sum, To_mul, To_cube, To_rc1, To_one (hu _), To_cc, To_const]
    simp only [Fin.sum_univ_three]; ring
  rw [To_V, To_V]; unfold ps
  simp (disch := first | (unfold h1; smo) | smo) only [To_sub, To_div, To_sum, To_mul, To_const, a, b]
  simp only [zero_mul, zero_add, mul_add, sum_add_distrib, mul_left_comm _ (2:ℝ), ← mul_sum]; ring

lemma ao_pauli (h : ContDiff ℝ ∞ ψ) (p : Pauli 5 ψ) : Pauli 5 (Ao u ψ) := by
  intro i j a b X
  --> i j : Fin 10;  a : i ≠ j;  b : ↑i < 5 ↔ ↑j < 5;  X : Fin 10 → Space
  --> ⊢ Ao u ψ (X ∘ ⇑(Equiv.swap i j)) = -Ao u ψ X
  have e (σ : Pm) : Ao u ψ (X ∘ σ) = Ao u (pm σ ψ) X := by
    conv_rhs => rw [Ao, To, ← Equiv.sum_comp σ, ← Equiv.sum_comp σ fun i => hdv u (X i)]
    --> ⊢ Ao u ψ (X ∘ ⇑σ) = ∑ i, ∑ k, u k (X (σ i)) * Dv (ev (σ i) k) (pm σ ψ) X + (∑ i, hdv u (X (σ i))) * pm σ ψ X
    simp only [Dv_pm h]; /-> ⊢ Ao u ψ (X ∘ ⇑σ) = ∑ x, ∑ x_1, u x_1 (X (σ x)) * pm σ (Dv (ev x x_1) ψ) X + (∑ i, hdv u (X (σ i))) * pm σ ψ X -/ rfl
  rw [e, show pm (Equiv.swap i j) ψ = fun X => -1 * ψ X by ext X; /-> e : ∀ (σ : Pm), Ao u ψ (X✝ ∘ ⇑σ) = Ao u (pm σ ψ) X✝;  X : Conf  ⊢ pm (Equiv.swap i j) ψ X = -1 * ψ X -/ simp [pm, p i j a b X]]
  --> ⊢ Ao u (fun X => -1 * ψ X) X = -Ao u ψ X
  simp only [Ao, To_mul contDiff_const h, To_const]; /-> ⊢ 0 * ψ X + -1 * To u ψ X + (∑ i, hdv u (X i)) * (-1 * ψ X) = -(To u ψ X + (∑ i, hdv u (X i)) * ψ X) -/ ring

lemma kick (P : Pos V) {F : Space → ℝ} (hF : ContDiff ℝ ∞ F) (hv : ∀ k, Dv (ek k) F = v k) (hf : Test f) (pf : Pauli 5 f)
    (hg : Test g) (pg : Pauli 5 g) {s : ℝ} (s0 : 0 < s) :
    ∃ a, HI (fun X => (∑ i, ∑ k, v k (X i) ^ 2) / 2 * (g X ^ 2 + s ^ 2 * f X ^ 2) - 2 * (f X * Ao v g X)) a ∧
      0 ≤ bf V f f + (s ^ 2)⁻¹ * bf V g g + a := by
  have vs (k) : ContDiff ℝ ∞ (v k) := hv k ▸ Dv_sm hF
  obtain ⟨S, Ss, Sy, Sd⟩ : ∃ S : Conf → ℝ, ContDiff ℝ ∞ S ∧ (∀ (σ : Pm) X, S (X ∘ σ) = S X) ∧ ∀ i k X, Dv (ev i k) S X = s * v k (X i) :=
    ⟨fun X => s * ∑ i, F (X i), by fun_prop, fun σ X => congrArg _ (Equiv.sum_comp σ fun i => F (X i)), fun i k X => by
      --> i : Fin 10;  k : Fin 3;  X : Conf  ⊢ Dv (ev i k) (fun X => s * ∑ i, F (X i)) X = s * v k (X i)
      simp (disch := smo) [Dv_mul, Dv_const, Dv_sum, Dv_one hF, hv]⟩
  have fs := hf.s; have gs := hg.s
  --> fs : ContDiff ℝ ∞ f;  gs : ContDiff ℝ ∞ g
  have t1 : Test fun X => cos (S X) * f X + s⁻¹ * sin (S X) * g X := by tst
  have t2 : Test fun X => sin (S X) * f X - s⁻¹ * cos (S X) * g X := by tst
  have p1 := P.p _ t1 fun i j a b X => by simp only [Sy, pf i j a b X, pg i j a b X]; /-> i j : Fin 10;  a : i ≠ j;  b : ↑i < 5 ↔ ↑j < 5;  X : Fin 10 → Space  ⊢ cos (S X) * -f X + s⁻¹ * sin (S X) * -g X = -(cos (S X) * f X + s⁻¹ * sin (S X) * g X) -/ ring
  --> p1 : 0 ≤ bf V (fun X => cos (S X) * f X + s⁻¹ * sin (S X) * g X) fun X => cos (S X) * f X + s⁻¹ * sin (S X) * g X
  have p2 := P.p _ t2 fun i j a b X => by simp only [Sy, pf i j a b X, pg i j a b X]; /-> i j : Fin 10;  a : i ≠ j;  b : ↑i < 5 ↔ ↑j < 5;  X : Fin 10 → Space  ⊢ sin (S X) * -f X - s⁻¹ * cos (S X) * -g X = -(sin (S X) * f X - s⁻¹ * cos (S X) * g X) -/ ring
  --> p2 : 0 ≤ bf V (fun X => sin (S X) * f X - s⁻¹ * cos (S X) * g X) fun X => sin (S X) * f X - s⁻¹ * cos (S X) * g X
  refine ⟨_, (((((P.hb t1 t1).add (P.hb t2 t2)).sub (P.hb hf hf)).sub ((P.hb hg hg).mul (s ^ 2)⁻¹)).sub
    (ao_ibp vs (contDiff_const (c := 1)) hf hg)).cg (fun X => ?_) rfl, by linarith⟩
  --> X : Conf
  --> ⊢ … = dens V (fun X => cos (S X) * f X + s⁻¹ * sin (S X) * g X) (fun X => cos (S X) * f X + s⁻¹ * sin (S X) * g X) X + dens V (fun X => sin (S X) * f X - s⁻¹ * cos (S X) * g X) (fun X => sin (S X) * f X - s⁻¹ * cos (S X) * g X) X - dens V f f X - (s ^ 2)⁻¹ * dens V g g X - (1 * (Ao v f X * g X + f X * Ao v g X) + To v (fun x => 1) X * (f X * g X))
  have e (i k) : Dv (ev i k) (fun X => cos (S X) * f X + s⁻¹ * sin (S X) * g X) X ^ 2 =
      Dv (ev i k) f X ^ 2 + (s ^ 2)⁻¹ * Dv (ev i k) g X ^ 2 + (g X ^ 2 + s ^ 2 * f X ^ 2) * v k (X i) ^ 2 +
      2 * g X * (v k (X i) * Dv (ev i k) f X) - 2 * f X * (v k (X i) * Dv (ev i k) g X) -
      Dv (ev i k) (fun X => sin (S X) * f X - s⁻¹ * cos (S X) * g X) X ^ 2 := by
    simp (disch := smo) only [Dv_add, Dv_sub, Dv_mul, Dv_const, Dv_sin, Dv_cos, Sd]
    --> ⊢ (-sin (S X) * (s * v k (X i)) * f X + cos (S X) * Dv (ev i k) f X + ((0 * sin (S X) + s⁻¹ * (cos (S X) * (s * v k (X i)))) * g X + s⁻¹ * sin (S X) * Dv (ev i k) g X)) ^ 2 = … - (cos (S X) * (s * v k (X i)) * f X + sin (S X) * Dv (ev i k) f X - ((0 * cos (S X) + s⁻¹ * (-sin (S X) * (s * v k (X i)))) * g X + s⁻¹ * cos (S X) * Dv (ev i k) g X)) ^ 2
    field_simp; ring_nf; simp only [sin_sq]; ring
  simp only [dens, ← pow_two, e, To_const, sum_add_distrib, sum_sub_distrib, ← mul_sum]
  simp only [Ao, To]
  linear_combination -V X * (f X ^ 2 + (s ^ 2)⁻¹ * g X ^ 2) * sin_sq_add_cos_sq (S X)

/-- Constant outside a compact set. -/
def Bs (b : Space → ℝ) : Prop := ∃ a : ℝ, ∃ t, Test t ∧ b = fun x => a + t x
section
variable {b b' : Space → ℝ}
lemma Test.bs (h : Test b) : Bs b := ⟨0, b, h, by simp⟩
lemma Bs.s (h : Bs b) : ContDiff ℝ ∞ b := by obtain ⟨a, t, h, rfl⟩ := h; /-> a : ℝ;  t : Space → ℝ;  h : Test t  ⊢ ContDiff ℝ ∞ fun x => a + t x -/ exact contDiff_const.add h.s
lemma Bs.dv (h : Bs b) (v) : Test (Dv v b) := by
  obtain ⟨a, t, h, rfl⟩ := h; /-> a : ℝ;  t : Space → ℝ;  h : Test t  ⊢ Test (Dv v fun x => a + t x) -/ simpa [Dv_add contDiff_const h.s, Dv_const] using h.dv v
lemma Bs.bd (h : Bs b) : ∃ C, ∀ x, |b x| ≤ C := by
  obtain ⟨a, t, h, rfl⟩ := h; obtain ⟨C, hC⟩ := h.dc.bd
  --> a : ℝ;  t : Space → ℝ;  h : Test t;  C : ℝ;  hC : ∀ (x : Space), |t x| ≤ C
  --> ⊢ ∃ C, ∀ (x : Space), |(fun x => a + t x) x| ≤ C
  exact ⟨|a| + C, fun x => (abs_add_le _ _).trans (by linarith [hC x])⟩
lemma hdv_test (hu : ∀ k, Bs (u k)) : Test (hdv u) := (Test.sum _ fun k => (hu k).dv _).div 2
end

structure LB (f : ℕ → Conf → ℝ) : Prop where
  t : ∀ n, Test (f n)
  b : ∃ C, ∀ n, nrm (f n) ≤ C
variable {F G Ψ : ℕ → Conf → ℝ}
lemma LB.add (a : LB F) (b : LB G) : LB fun n X => F n X + G n X := by
  obtain ⟨A, hA⟩ := a.b; obtain ⟨B, hB⟩ := b.b
  --> A : ℝ;  hA : ∀ (n : ℕ), nrm (F n) ≤ A;  B : ℝ;  hB : ∀ (n : ℕ), nrm (G n) ≤ B
  refine ⟨fun n => (a.t n).add (b.t n), 2 * (A + B), fun n => ?_⟩
  --> n : ℕ  ⊢ (nrm fun X => F n X + G n X) ≤ 2 * (A + B)
  have := ((a.t n).add (b.t n)).hn.le (((a.t n).hn.add (b.t n).hn).mul 2) fun X => by nlinarith [sq_nonneg (F n X - G n X)]
  --> this : (nrm fun x => F n x + G n x) ≤ 2 * (nrm (F n) + nrm (G n))
  linarith [hA n, hB n]
lemma LB.mul (a : LB F) (hc : ContDiff ℝ ∞ c) (b : ∃ C, ∀ X, |c X| ≤ C) : LB fun n X => c X * F n X := by
  obtain ⟨A, hA⟩ := a.b; obtain ⟨B, hB⟩ := b
  --> A : ℝ;  hA : ∀ (n : ℕ), nrm (F n) ≤ A;  B : ℝ;  hB : ∀ (X : Conf), |c X| ≤ B
  refine ⟨fun n => (a.t n).mulL hc, B ^ 2 * A, fun n => ?_⟩
  --> n : ℕ  ⊢ (nrm fun X => c X * F n X) ≤ B ^ 2 * A
  refine (((a.t n).mulL hc).hn.le ((a.t n).hn.mul (B ^ 2)) fun X => ?_).trans (by gcongr; /-> ⊢ nrm (F n) ≤ A -/ exact hA n)
  --> X : Conf  ⊢ (c X * F n X) ^ 2 ≤ B ^ 2 * F n X ^ 2
  rw [mul_pow, ← sq_abs (c X)]; gcongr; /-> ⊢ |c X| ≤ B -/ exact hB X
lemma LB.one (a : LB F) {b} (h : Bs b) (i) : LB fun n X => b (X i) * F n X :=
  a.mul (h.s.comp (by fun_prop)) (h.bd.imp fun _ h _ => h _)
lemma LB.sum {ι : Type} (s : Finset ι) {f : ι → ℕ → Conf → ℝ} (h : ∀ i, LB (f i)) : LB fun n X => ∑ i ∈ s, f i n X := by
  classical
  induction s using Finset.induction with
  --> ⊢ LB fun n X => ∑ i ∈ ∅, f i n X
  | empty => exact ⟨fun _ => Test.zero, 0, by simp [nrm]⟩
  --> a : ι;  ha : a ∉ s;  ih : LB fun n X => ∑ i ∈ s, f i n X  ⊢ LB fun n X => ∑ i ∈ insert a s, f i n X
  | insert a s ha ih => simpa only [sum_insert ha] using (h a).add ih
lemma LB.ao (a : LB F) (d : ∀ i k, LB fun n => Dv (ev i k) (F n)) (hu : ∀ k, Bs (u k)) : LB fun n => Ao u (F n) := by
  unfold Ao To; simp only [sum_mul]
  --> ⊢ LB fun n X => ∑ i, ∑ k, u k (X i) * Dv (ev i k) (F n) X + ∑ i, hdv u (X i) * F n X
  exact (LB.sum _ fun i => LB.sum _ fun k => (d i k).one (hu k) i).add (LB.sum _ fun i => a.one (hdv_test hu).bs i)

/-- A sequence of approximate ground states. -/
structure Seq (V : Conf → ℝ) (Ψ : ℕ → Conf → ℝ) : Prop where
  P : Pos V
  s : ∀ n, St (Ψ n)
  r : ∀ n, nrm (hop V (Ψ n)) ≤ 1 / (n + 1)

lemma Seq.b0 (S : Seq V Ψ) : LB Ψ := ⟨fun n => (S.s n).t, 1, fun n => (S.s n).n.le⟩
lemma Seq.b2 (S : Seq V Ψ) (i k j l) : LB fun n => Dv (ev j l) (Dv (ev i k) (Ψ n)) := by
  have r : LB fun n => hop V (Ψ n) := ⟨fun n => (S.s n).t.hop S.P.s, 1, fun n => (S.r n).trans (div_le_one_of_le₀ (by simp) (by positivity))⟩
  obtain ⟨C, hC⟩ := (((S.b0.mul S.P.s S.P.b).add (r.mul (contDiff_const (c := -1)) ⟨_, fun _ => le_rfl⟩)).mul (contDiff_const (c := 2)) ⟨_, fun _ => le_rfl⟩).b
  --> C : ℝ;  hC : ∀ (n : ℕ), (nrm fun X => 2 * (V X * Ψ n X + -1 * hop V (Ψ n) X)) ≤ C
  refine ⟨fun n => ((S.s n).t.dv _).dv _, C, fun n => le_trans ?_ (hC n)⟩
  --> n : ℕ  ⊢ nrm (Dv (ev j l) (Dv (ev i k) (Ψ n))) ≤ nrm fun X => 2 * (V X * Ψ n X + -1 * hop V (Ψ n) X)
  have t := (S.s n).t
  --> t : Test (Ψ n)
  generalize Ψ n = ψ at t ⊢
  --> ψ : Conf → ℝ;  t : Test ψ
  --> ⊢ nrm (Dv (ev j l) (Dv (ev i k) ψ)) ≤ nrm fun X => 2 * (V X * ψ X + -1 * hop V ψ X)
  have e (v w) : HI (fun X => Dv v (Dv v ψ) X * Dv w (Dv w ψ) X) (nrm (Dv w (Dv v ψ))) :=
    ((((t.dv v).ibp ((t.dv w).dv w).s v).sub ((t.dv v).ibp ((t.dv v).dv w).s w)).add ((t.dv v).dv w).hn).cg
      (fun X => by rw [Dv_comm (t.dv w).s v w, Dv_comm t.s v w]; ring) (by simp)
  have := HI.sum univ fun a : Fin 10 × Fin 3 => HI.sum univ fun b : Fin 10 × Fin 3 => e (ev a.1 a.2) (ev b.1 b.2)
  --> this : HI (fun x => ∑ i, ∑ i_1, Dv (ev i.1 i.2) (Dv (ev i.1 i.2) ψ) x * Dv (ev i_1.1 i_1.2) (Dv (ev i_1.1 i_1.2) ψ) x) (∑ i, ∑ i_1, nrm (Dv (ev i_1.1 i_1.2) (Dv (ev i.1 i.2) ψ)))
  refine le_of_le_of_eq ?_ (this.cg (fun X => by rw [← sum_mul_sum]; simp only [Fintype.sum_prod_type, hop, lap]; ring) rfl).e.symm
  --> ⊢ nrm (Dv (ev j l) (Dv (ev i k) ψ)) ≤ ∑ i, ∑ i_1, nrm (Dv (ev i_1.1 i_1.2) (Dv (ev i.1 i.2) ψ))
  rw [← Fintype.sum_prod_type']
  --> ⊢ nrm (Dv (ev j l) (Dv (ev i k) ψ)) ≤ ∑ x, nrm (Dv (ev x.2.1 x.2.2) (Dv (ev x.1.1 x.1.2) ψ))
  exact single_le_sum (f := fun a : (Fin 10 × Fin 3) × Fin 10 × Fin 3 => nrm (Dv (ev a.2.1 a.2.2) (Dv (ev a.1.1 a.1.2) ψ)))
    (fun _ _ => nrm_nn _) (mem_univ ((i, k), j, l))
lemma Seq.b1 (S : Seq V Ψ) (i k) : LB fun n => Dv (ev i k) (Ψ n) := by
  obtain ⟨C, hC⟩ := (S.b2 i k i k).b
  --> C : ℝ;  hC : ∀ (n : ℕ), nrm (Dv (ev i k) (Dv (ev i k) (Ψ n))) ≤ C
  refine ⟨fun n => (S.s n).t.dv _, C + 1, fun n => ?_⟩
  --> n : ℕ  ⊢ nrm (Dv (ev i k) (Ψ n)) ≤ C + 1
  have t := (S.s n).t
  --> t : Test (Ψ n)
  have := (t.dv (ev i k)).hn.le (((t.ibp (t.dv (ev i k)).s (ev i k)).add t.hn).add ((t.dv (ev i k)).dv (ev i k)).hn) fun X => by
    --> X : Conf
    --> ⊢ Dv (ev i k) (Ψ n) X ^ 2 ≤ Dv (ev i k) (Ψ n) X * Dv (ev i k) (Ψ n) X + Ψ n X * Dv (ev i k) (Dv (ev i k) (Ψ n)) X + Ψ n X ^ 2 + Dv (ev i k) (Dv (ev i k) (Ψ n)) X ^ 2
    nlinarith [sq_nonneg (Ψ n X + Dv (ev i k) (Dv (ev i k) (Ψ n)) X)]
  --> this : nrm (Dv (ev i k) (Ψ n)) ≤ 0 + nrm (Ψ n) + nrm (Dv (ev i k) (Dv (ev i k) (Ψ n)))
  linarith [hC n, (S.s n).n]
lemma Seq.small (S : Seq V Ψ) (a : LB F) {ε : ℝ} (e : 0 < ε) : ∀ᶠ n in atTop, |bf V (F n) (Ψ n)| ≤ ε := by
  obtain ⟨C, hC⟩ := a.b
  --> C : ℝ;  hC : ∀ (n : ℕ), nrm (F n) ≤ C
  filter_upwards [(tendsto_one_div_add_atTop_nhds_zero_nat.const_mul C).eventually (gt_mem_nhds (a := ε ^ 2) (by simp; positivity))] with n hn
  --> n : ℕ;  hn : C * (1 / (↑n + 1)) < ε ^ 2
  have t := (S.s n).t
  --> t : Test (Ψ n)
  have := discrim_le_zero (a := nrm (F n)) (b := 2 * bf V (F n) (Ψ n)) (c := nrm (hop V (Ψ n))) fun x => by
    --> x : ℝ  ⊢ 0 ≤ nrm (F n) * (x * x) + 2 * bf V (F n) (Ψ n) * x + nrm (hop V (Ψ n))
    have := ((((a.t n).hn.mul (x * x)).add ((hop_bf (a.t n) t S.P.ml).mul (2 * x))).add (t.hop S.P.s).hn).nn fun X => by
      --> X : Conf  ⊢ 0 ≤ x * x * F n X ^ 2 + 2 * x * (F n X * hop V (Ψ n) X) + hop V (Ψ n) X ^ 2
      linarith [sq_nonneg (x * F n X + hop V (Ψ n) X)]
    --> this : 0 ≤ x * x * nrm (F n) + 2 * x * bf V (F n) (Ψ n) + nrm (hop V (Ψ n))
    linarith
  --> this : discrim (nrm (F n)) (2 * bf V (F n) (Ψ n)) (nrm (hop V (Ψ n))) ≤ 0
  unfold discrim at this
  --> this : (2 * bf V (F n) (Ψ n)) ^ 2 - 4 * nrm (F n) * nrm (hop V (Ψ n)) ≤ 0
  exact abs_le_of_sq_le_sq (by linarith [mul_le_mul (hC n) (S.r n) (nrm_nn _) ((nrm_nn _).trans (hC n))]) e.le

/-- The integrals are nonnegative in the limit. -/
def AN (F : ℕ → Conf → ℝ) : Prop := ∀ ε > 0, ∀ᶠ n in atTop, ∃ a, HI (F n) a ∧ -ε ≤ a
lemma AN.add (a : AN F) (b : AN G) : AN fun n X => F n X + G n X := fun ε e => by
  --> ⊢ ∀ᶠ (n : ℕ) in atTop, ∃ a, HI ((fun n X => F n X + G n X) n) a ∧ -ε ≤ a
  filter_upwards [a _ (half_pos e), b _ (half_pos e)] with n ⟨x, hx, _⟩ ⟨y, hy, _⟩
  --> n : ℕ;  x : ℝ;  hx : HI (F n) x;  right✝¹ : -(ε / 2) ≤ x;  y : ℝ;  hy : HI (G n) y
  --> right✝ : -(ε / 2) ≤ y  ⊢ ∃ a, HI (fun X => F n X + G n X) a ∧ -ε ≤ a
  exact ⟨_, hx.add hy, by linarith⟩
lemma AN.sum {ι : Type} (s : Finset ι) {f : ι → ℕ → Conf → ℝ} (h : ∀ i ∈ s, AN (f i)) : AN fun n X => ∑ i ∈ s, f i n X := by
  classical
  induction s using Finset.induction with
  --> h : ∀ i ∈ ∅, AN (f i)  ⊢ AN fun n X => ∑ i ∈ ∅, f i n X
  | empty => exact fun ε e => .of_forall fun n => ⟨_, Test.zero.hi, by simp [e.le]⟩
  --> a : ι;  ha : a ∉ s;  ih : (∀ i ∈ s, AN (f i)) → AN fun n X => ∑ i ∈ s, f i n X
  --> h : ∀ i ∈ insert a s, AN (f i)  ⊢ AN fun n X => ∑ i ∈ insert a s, f i n X
  | insert a s ha ih => simpa only [sum_insert ha] using (h a (by simp)).add (ih fun i hi => h i (by simp [hi]))

lemma Seq.flow (S : Seq V Ψ) (hu : ∀ k, Bs (u k)) :
    AN fun n X => To u V X * Ψ n X ^ 2 - ∑ i, ∑ k, gr (Ψ n) X i k * mv u (X i) (Ψ n X) (gr (Ψ n) X i) k := fun ε e => by
  --> ⊢ ∀ᶠ (n : ℕ) in atTop, ∃ a, HI ((fun n X => To u V X * Ψ n X ^ 2 - ∑ i, ∑ k, gr (Ψ n) X i k * mv u (X i) (Ψ n X) (gr (Ψ n) X i) k) n) a ∧ -ε ≤ a
  filter_upwards [S.small (S.b0.ao S.b1 hu) (half_pos e)] with n hn
  --> n : ℕ;  hn : |bf V (Ao u (Ψ n)) (Ψ n)| ≤ ε / 2  ⊢ ∃ a, HI (fun X => …) a ∧ -ε ≤ a
  refine ⟨_, ((first_var S.P (fun k => (hu k).s) (S.s n).t (S.s n).t).mul (-1)).cg (fun X => ?_) rfl, ?_⟩
  --> X : Conf
  --> ⊢ … = -1 * (∑ i, (∑ k, (mv u (X i) (Ψ n X) (gr (Ψ n) X i) k * gr (Ψ n) X i k + gr (Ψ n) X i k * mv u (X i) (Ψ n X) (gr (Ψ n) X i) k)) / 2 - To u V X * (Ψ n X * Ψ n X))
  · simp only [← sum_div, sum_add_distrib, mul_comm (mv _ _ _ _ _)]; /-> ⊢ … = -1 * ((∑ x, ∑ x_1, gr (Ψ n) X x x_1 * mv u (X x) (Ψ n X) (gr (Ψ n) X x) x_1 + ∑ i, ∑ k, …) / 2 - To u V X * (Ψ n X * Ψ n X)) -/ ring
  --> ⊢ -ε ≤ -1 * (bf V (Ao u (Ψ n)) (Ψ n) + bf V (Ψ n) (Ao u (Ψ n)))
  · rw [bf_comm V (Ψ n)]; /-> ⊢ -ε ≤ -1 * (bf V (Ao u (Ψ n)) (Ψ n) + bf V (Ao u (Ψ n)) (Ψ n)) -/ linarith [(abs_le.1 hn).2]

lemma Seq.stab (S : Seq V Ψ) (hu : ∀ k, Bs (u k)) (hv : ∀ k, Bs (v k)) {b : Space → ℝ} (hb : ContDiff ℝ ∞ b) (d : ∀ k, Dv (ek k) b = v k) :
    AN fun n X => ∑ i, q2 u (X i) (Ψ n X) (gr (Ψ n) X i) + (To u (To u V) X - To (ww u) V X + ∑ i, ∑ k, v k (X i) ^ 2) / 2 * Ψ n X ^ 2
      - 2 * (Ao u (Ψ n) X * Ao v (Ψ n) X) := fun ε e => by
  --> ⊢ ∀ᶠ (n : ℕ) in atTop, ∃ a, HI ((fun n X => ∑ i, q2 u (X i) (Ψ n X) (gr (Ψ n) X i) + (To u (To u V) X - To (ww u) V X + ∑ i, ∑ k, v k (X i) ^ 2) / 2 * Ψ n X ^ 2 - 2 * (Ao u (Ψ n) X * Ao v (Ψ n) X)) n) a ∧ -ε ≤ a
  have us := fun k => (hu k).s
  --> us : ∀ (k : Fin 3), ContDiff ℝ ∞ (u k)
  have a1 := S.b0.ao S.b1 hu
  --> a1 : LB fun n => Ao u (Ψ n)
  have a2 := a1.ao (fun i k => by
    --> i : Fin 10;  k : Fin 3  ⊢ LB fun n => Dv (ev i k) (Ao u (Ψ n))
    simp only [Dv_ao us (S.s _).t.s]
    --> ⊢ LB fun n X => Ao u (Dv (ev i k) (Ψ n)) X + mv u (X i) (Ψ n X) (gr (Ψ n) X i) k
    exact ((S.b1 i k).ao (S.b2 i k) hu).add ((LB.sum _ fun l => (S.b1 i l).one ((hu l).dv _).bs i).add (S.b0.one ((hdv_test hu).dv _).bs i))) hu
  --> a2 : LB fun n => Ao u (Ao u (Ψ n))
  have a3 := S.b0.ao (u := ww u) S.b1 fun k => (Test.sum univ fun l => ((hu k).dv (ek l)).mulL (us l)).bs
  --> a3 : LB fun n => Ao (ww u) (Ψ n)
  choose C hC using fun i k => (a1.one (hv k) i).b
  --> C : Fin 10 → Fin 3 → ℝ
  --> hC : ∀ (i : Fin 10) (k : Fin 3) (n : ℕ), (nrm fun X => v k (X i) * Ao u (Ψ n) X) ≤ C i k
  obtain ⟨t, t0, ht⟩ := exists_pos_mul_lt (half_pos e) (∑ i, ∑ k, C i k)
  --> t : ℝ;  t0 : 0 < t;  ht : (∑ i, ∑ k, C i k) * t < ε / 2
  have e4 : 0 < ε / 4 := by positivity
  filter_upwards [S.small a2 e4, S.small a3 e4, S.small S.b0 (mul_pos t0 e4)] with n x y z
  --> n : ℕ;  x : |bf V (Ao u (Ao u (Ψ n))) (Ψ n)| ≤ ε / 4;  y : |bf V (Ao (ww u) (Ψ n)) (Ψ n)| ≤ ε / 4
  --> z : |bf V (Ψ n) (Ψ n)| ≤ t * (ε / 4)  ⊢ ∃ a, HI (fun X => …) a ∧ -ε ≤ a
  obtain ⟨h, p, _⟩ := S.s n
  --> h : Test (Ψ n);  p : Pauli 5 (Ψ n);  n✝ : nrm (Ψ n) = 1
  obtain ⟨a, ha, l⟩ := kick S.P hb d (h.ao us) (ao_pauli h.s p) h p (sqrt_pos.2 t0)
  --> a : ℝ
  --> ha : HI (fun X => (∑ i, ∑ k, v k (X i) ^ 2) / 2 * (Ψ n X ^ 2 + √t ^ 2 * Ao u (Ψ n) X ^ 2) - 2 * (Ao u (Ψ n) X * Ao v (Ψ n) X)) a
  --> l : 0 ≤ bf V (Ao u (Ψ n)) (Ao u (Ψ n)) + (√t ^ 2)⁻¹ * bf V (Ψ n) (Ψ n) + a
  rw [sq_sqrt t0.le] at ha l
  --> ha : HI (fun X => (∑ i, ∑ k, v k (X i) ^ 2) / 2 * (Ψ n X ^ 2 + t * Ao u (Ψ n) X ^ 2) - 2 * (Ao u (Ψ n) X * Ao v (Ψ n) X)) a
  --> l : 0 ≤ bf V (Ao u (Ψ n)) (Ao u (Ψ n)) + t⁻¹ * bf V (Ψ n) (Ψ n) + a
  refine ⟨_, (((second_var S.P us h).add ha).sub ((HI.sum univ fun i => HI.sum univ fun k => ((a1.one (hv k) i).t n).hn).mul (t / 2))).cg
    (fun X => by simp only [mul_pow, ← sum_mul]; ring) rfl, ?_⟩
  --> ⊢ -ε ≤ bf V (Ao u (Ψ n)) (Ao u (Ψ n)) + bf V (Ao u (Ao u (Ψ n))) (Ψ n) + bf V (Ao (ww u) (Ψ n)) (Ψ n) + a - t / 2 * ∑ i, ∑ i_1, nrm fun X => v i_1 (X i) * Ao u (Ψ n) X
  have w := mul_le_mul_of_nonneg_left (sum_le_sum fun i (_ : i ∈ univ) => sum_le_sum fun k (_ : k ∈ univ) => hC i k n) t0.le
  --> w : (t * ∑ i, ∑ i_1, nrm fun X => v i_1 (X i) * Ao u (Ψ n) X) ≤ t * ∑ i, ∑ i_1, C i i_1
  linarith [(abs_le.1 x).1, (abs_le.1 y).1, (inv_mul_le_iff₀ t0).2 (abs_le.1 z).2]

lemma Seq.ekt (hη : 0 < η) (S : Seq (fun X => Vr η X - E) Ψ) {b : Space → ℝ} (hb : Test b) (b0 : ∀ x, 0 ≤ b x) (i) :
    AN fun n X => ((∑ k, Dv (ek k) (Dv (ek k) b) (X i)) / 4 + b (X i) * vn η (X i)) * Ψ n X ^ 2 - b (X i) / 2 * ∑ k, gr (Ψ n) X i k ^ 2 := fun ε e => by
  --> ⊢ ∀ᶠ (n : ℕ) in atTop, ∃ a, HI ((fun n X => ((∑ k, Dv (ek k) (Dv (ek k) b) (X i)) / 4 + b (X i) * vn η (X i)) * Ψ n X ^ 2 - b (X i) / 2 * ∑ k, gr (Ψ n) X i k ^ 2) n) a ∧ -ε ≤ a
  have := Fact.mk hη
  --> this : Fact (0 < η)
  filter_upwards [S.small (S.b0.one hb.bs i) e] with n hn
  --> n : ℕ;  hn : |bf (fun X => Vr η X - E) (fun X => b (X i) * Ψ n X) (Ψ n)| ≤ ε
  --> ⊢ ∃ a, HI (fun X => …) a ∧ -ε ≤ a
  obtain ⟨h, p, -⟩ := S.s n
  --> h : Test (Ψ n);  p : Pauli 5 (Ψ n)
  generalize Ψ n = ψ at *
  --> ψ : Conf → ℝ;  hn : |bf (fun X => Vr η X - E) (fun X => b (X i) * ψ X) ψ| ≤ ε;  h : Test ψ
  --> p : Pauli 5 ψ  ⊢ ∃ a, HI (fun X => … * ψ X ^ 2 - b (X i) / 2 * ∑ k, gr ψ X i k ^ 2) a ∧ -ε ≤ a
  have hs := h.s; have bs := hb.s; have hk := h.kin
  --> hs : ContDiff ℝ ∞ ψ;  bs : ContDiff ℝ ∞ b;  hk : Test (kin ψ)
  let H (X) := (kin ψ X - ∑ k, Dv (ev i k) ψ X ^ 2) / 2 + (Vr η X + vn η (X i) - E) * ψ X ^ 2
  have Ht : Test H := by simp only [H]; /-> ⊢ Test fun X => (kin ψ X - ∑ k, Dv (ev i k) ψ X ^ 2) / 2 + (Vr η X + vn η (X i) - E) * ψ X ^ 2 -/ tst
  have Hb := Test.hi (f := fun X => b (X i) * H X) (by tst)
  --> Hb : HI (fun X => b (X i) * H X) (∫ (x : Conf), b (x i) * H x)
  have pos : 0 ≤ ∫ X, b (X i) * H X := by
    refine le_of_small (C := ∫ X, H X) fun δ d => ?_
    --> δ : ℝ;  d : δ > 0  ⊢ 0 ≤ (∫ (X : Conf), b (X i) * H X) + δ * ∫ (X : Conf), H X
    obtain ⟨g, gs, ge⟩ : ∃ g : Space → ℝ, ContDiff ℝ ∞ g ∧ ∀ x, g x ^ 2 = b x + δ :=
      ⟨fun x => √(b x + δ), ContDiff.sqrt (by fun_prop) fun x => by linarith [b0 x], fun x => sq_sqrt (by linarith [b0 x])⟩
    refine (removal (ψ := fun X => g (X i) * ψ X) hη S.P (by tst) i fun x y n x' y' s X => ?_).trans_eq ((Hb.add (Ht.hi.mul δ)).cg (fun X => ?_) rfl).e
    --> x y : Fin 10;  n : x ≠ y;  x' : x ≠ i;  y' : y ≠ i;  s : ↑x < 5 ↔ ↑y < 5;  X : Fin 10 → Space
    --> ⊢ g ((X ∘ ⇑(Equiv.swap x y)) i) * ψ (X ∘ ⇑(Equiv.swap x y)) = -(g (X i) * ψ X)
    · simp [p x y n s X, Equiv.swap_apply_of_ne_of_ne x'.symm y'.symm]
    --> X : Conf
    --> ⊢ (kin (fun X => g (X i) * ψ X) X - ∑ k, Dv (ev i k) (fun X => g (X i) * ψ X) X ^ 2) / 2 + (Vr η X + vn η (X i) - E) * (g (X i) * ψ X) ^ 2 = b (X i) * H X + δ * H X
    have k : kin (fun X => g (X i) * ψ X) X - ∑ k, Dv (ev i k) (fun X => g (X i) * ψ X) X ^ 2 = g (X i) ^ 2 * (kin ψ X - ∑ k, Dv (ev i k) ψ X ^ 2) := by
      have e (f) : kin f X - ∑ k, Dv (ev i k) f X ^ 2 = _ := (sum_erase_eq_sub (f := fun i => ∑ k, Dv (ev i k) f X ^ 2) (mem_univ i)).symm
      --> e : ∀ (f : Conf → ℝ), kin f X - ∑ k, Dv (ev i k) f X ^ 2 = ∑ x ∈ univ.erase i, ∑ k, Dv (ev x k) f X ^ 2
      rw [e, e, mul_sum]; refine sum_congr rfl fun j hj => ?_
      --> j : Fin 10;  hj : j ∈ univ.erase i
      --> ⊢ ∑ k, Dv (ev j k) (fun X => g (X i) * ψ X) X ^ 2 = g (X i) ^ 2 * ∑ k, Dv (ev j k) ψ X ^ 2
      simp (disch := smo) only [Dv_mul, Dv_one gs]; /-> ⊢ ∑ x, ((if i = j then Dv (ek x) g (X i) else 0) * ψ X + g (X i) * Dv (ev j x) ψ X) ^ 2 = … -/ simp [(ne_of_mem_erase hj).symm, mul_pow, mul_sum]
    simp only [k, H, mul_pow, ge]; /-> ⊢ (b (X i) + δ) * (kin ψ X - ∑ k, Dv (ev i k) ψ X ^ 2) / 2 + (Vr η X + vn η (X i) - E) * ((b (X i) + δ) * ψ X ^ 2) = b (X i) * ((kin ψ X - ∑ k, Dv (ev i k) ψ X ^ 2) / 2 + (Vr η X + vn η (X i) - E) * ψ X ^ 2) + δ * ((kin ψ X - ∑ k, Dv (ev i k) ψ X ^ 2) / 2 + (Vr η X + vn η (X i) - E) * ψ X ^ 2) -/ ring
  refine ⟨_, ((Hb.sub (S.P.hb (f := fun X => b (X i) * ψ X) (by tst) h)).add ((HI.sum univ fun k =>
    h.sq.ibp (g := fun X => Dv (ek k) b (X i)) (by fun_prop) (ev i k)).mul (1/4))).cg (fun X => ?_) rfl, by simp only [sum_const_zero]; /-> ⊢ -ε ≤ (∫ (x : Conf), b (x i) * H x) - bf (fun X => Vr η X - E) (fun X => b (X i) * ψ X) ψ + 1 / 4 * 0 -/ linarith [(abs_le.1 hn).2]⟩
  --> X : Conf
  --> ⊢ … = b (X i) * H X - dens (fun X => Vr η X - E) (fun X => b (X i) * ψ X) ψ X + 1 / 4 * ∑ i_1, (Dv (ev i i_1) (fun x => ψ x ^ 2) X * Dv (ek i_1) b (X i) + ψ X ^ 2 * Dv (ev i i_1) (fun X => Dv (ek i_1) b (X i)) X)
  simp (disch := smo) only [dens, Dv_mul, Dv_one bs, Dv_one (Dv_sm bs), Dv_pow, H, gr, kin]
  simp only [add_mul, ite_mul, zero_mul, sum_add_distrib, sum_ite_irrel, sum_const_zero, sum_ite_eq, mem_univ, if_true, mul_assoc, ← mul_sum, ← pow_two]
  generalize ∑ i, ∑ k, Dv (ev i k) ψ X ^ 2 = T
  --> T : ℝ  ⊢ (long)
  simp [Fin.sum_univ_three]; ring

-- Left out here: 53 repetitive declarations (Fa0, Fa1, Fa2, …, Fa52).
end MS
namespace MS
open Numerics

def dd (c d : ℕ → ℝ) : ℝ := n3 (c 0 - d 0) (c 1 - d 1) (c 2 - d 2)
def gs (a : ℝ) (c : ℕ → ℝ) (x : Space) : ℝ := exp (-(a * sq3 x (pt c)))
def mid (a b : ℝ) (c d : ℕ → ℝ) (k : ℕ) : ℝ := md a b (c k) (d k)
def qd (u v : ℕ → ℝ) (x : Space) : ℝ := (x 0 - u 0) * (x 0 - v 0) + (x 1 - u 1) * (x 1 - v 1) + (x 2 - u 2) * (x 2 - v 2)
def lg (a : ℝ) (c : ℕ → ℝ) (x : Space) : ℝ := (4 * a * a * qd c c x - 6 * a) * gs a c x
variable {a b : ℝ}
lemma pt_app (c : ℕ → ℝ) (k : Fin 3) : pt c k = c k := rfl
lemma pt0 (c : ℕ → ℝ) : pt c 0 = c 0 := rfl
lemma pt1 (c : ℕ → ℝ) : pt c 1 = c 1 := rfl
lemma pt2 (c : ℕ → ℝ) : pt c 2 = c 2 := rfl
lemma dd_eq (c d) : dd c d = sq3 (pt c) (pt d) := by simp only [dd, n3, sq3, pt0, pt1, pt2]; /-> ⊢ (c 0 - d 0) * (c 0 - d 0) + (c 1 - d 1) * (c 1 - d 1) + (c 2 - d 2) * (c 2 - d 2) = (c 0 - d 0) ^ 2 + (c 1 - d 1) ^ 2 + (c 2 - d 2) ^ 2 -/ ring
lemma gv_eq (h : 0 < a) : gv a = √((π / a) ^ 3) := by
  rw [pow_succ, sqrt_mul (by positivity), sqrt_sq (by positivity)]; /-> ⊢ gv a = π / a * √(π / a) -/ rfl
lemma gv_pos (h : 0 < a) : 0 < gv a := by rw [gv_eq h]; positivity
lemma rm_pos (h : 0 < a) (h' : 0 < b) : 0 < rm a b := by unfold rm; positivity
lemma gs_mul (h : 0 < a) (h' : 0 < b) (c d x) : gs a c x * gs b d x = exp (-(rm a b * dd c d)) * gs (a + b) (mid a b c d) x := by
  simp only [gs, ← exp_add, rm, dd, n3, sq3, pt0, pt1, pt2, mid, md]; congr 1; field_simp; /-> ⊢ (-(a * ((x.ofLp 0 - c 0) ^ 2 + (x.ofLp 1 - c 1) ^ 2 + (x.ofLp 2 - c 2) ^ 2)) + -(b * ((x.ofLp 0 - d 0) ^ 2 + (x.ofLp 1 - d 1) ^ 2 + (x.ofLp 2 - d 2) ^ 2))) * (a + b) = -(a * b * ((c 0 - d 0) ^ 2 + (c 1 - d 1) ^ 2 + (c 2 - d 2) ^ 2)) + -((x.ofLp 0 * (a + b) - (a * c 0 + b * d 0)) ^ 2 + (x.ofLp 1 * (a + b) - (a * c 1 + b * d 1)) ^ 2 + (x.ofLp 2 * (a + b) - (a * c 2 + b * d 2)) ^ 2) -/ ring
@[fun_prop] lemma gs_sm (a c) : ContDiff ℝ ∞ fun x => gs a c x := by unfold gs; /-> ⊢ ContDiff ℝ ∞ fun x => rexp (-(a * sq3 x (pt c))) -/ fun_prop
lemma dc_gauss {E : Type} [NormedAddCommGroup E] [NormedSpace ℝ E] (h : 0 < a) (c : E) : Dc fun x : E => exp (-(a * ‖x - c‖ ^ 2)) := by
  refine ⟨by fun_prop, fun b b0 => ⟨exp (b * ‖c‖ + b ^ 2 / a), fun x => ?_⟩⟩
  --> b : ℝ;  b0 : 0 ≤ b;  x : E
  --> ⊢ |rexp (-(a * ‖x - c‖ ^ 2))| * rexp (b * ‖x‖) ≤ rexp (b * ‖c‖ + b ^ 2 / a)
  rw [abs_exp, ← exp_add, exp_le_exp]
  --> ⊢ -(a * ‖x - c‖ ^ 2) + b * ‖x‖ ≤ b * ‖c‖ + b ^ 2 / a
  have : b * ‖x - c‖ - a * ‖x - c‖ ^ 2 ≤ b ^ 2 / a := by rw [le_div_iff₀ h]; /-> ⊢ (b * ‖x - c‖ - a * ‖x - c‖ ^ 2) * a ≤ b ^ 2 -/ nlinarith [sq_nonneg (b - 2 * a * ‖x - c‖)]
  nlinarith [norm_sub_norm_le x c]
lemma Dc.gs (h : 0 < a) (c) : Dc (gs a c) := by unfold MS.gs; simp only [sq3_norm]; /-> ⊢ Dc fun x => rexp (-(a * ‖x - pt c‖ ^ 2)) -/ exact dc_gauss h _
lemma Ml.qd (u v) : Ml (qd u v) := by unfold MS.qd; /-> ⊢ Ml fun x => (x.ofLp 0 - u 0) * (x.ofLp 0 - v 0) + (x.ofLp 1 - u 1) * (x.ofLp 1 - v 1) + (x.ofLp 2 - u 2) * (x.ofLp 2 - v 2) -/ mld
lemma Dc.lg (h : 0 < a) (c) : Dc (lg a c) := by have := Dc.gs h c; have := Ml.qd c c; unfold MS.lg; /-> this✝ : Dc (MS.gs a c);  this : Ml (qd c c)  ⊢ Dc fun x => (4 * a * a * qd c c x - 6 * a) * MS.gs a c x -/ dcy
lemma Dv_gs (a c) (k : Fin 3) : Dv (ek k) (gs a c) = fun x => -2 * a * (x k - pt c k) * gs a c x := by
  unfold gs; simp (disch := smo) only [Dv_exp, Dv_neg, Dv_mul, Dv_const, Dv_sq3]; ext; /-> x✝ : Space  ⊢ rexp (-(a * sq3 x✝ (pt c))) * -(0 * sq3 x✝ (pt c) + a * (2 * (x✝.ofLp k - (pt c).ofLp k))) = -2 * a * (x✝.ofLp k - (pt c).ofLp k) * rexp (-(a * sq3 x✝ (pt c))) -/ ring
lemma SD.gs (h : 0 < a) (c) : SD (gs a c) := by
  refine ⟨gs_sm a c, Dc.gs h c, fun v => ?_⟩
  --> v : Space  ⊢ Dc (Dv v (MS.gs a c))
  have e : v = ∑ k, v k • ek k := by ext k; /-> k : Fin 3  ⊢ v.ofLp k = (∑ k, v.ofLp k • ek k).ofLp k -/ simp [ek, Pi.single_apply]
  have : Dv v (MS.gs a c) = fun x => ∑ k, v k * Dv (ek k) (MS.gs a c) x := by ext x; nth_rw 1 [e]; /-> x : Space  ⊢ Dv (∑ k, v.ofLp k • ek k) (MS.gs a c) x = ∑ k, v.ofLp k * Dv (ek k) (MS.gs a c) x -/ simp [Dv]
  have d := Dc.gs h c
  --> d : Dc (MS.gs a c)
  simp only [this, Dv_gs]; /-> ⊢ Dc fun x => ∑ x_1, v.ofLp x_1 * (-2 * a * (x.ofLp x_1 - (pt c).ofLp x_1) * MS.gs a c x) -/ dcy

lemma hi_gs (h : 0 < a) (c) : HI (gs a c) (gv a) := by
  refine ⟨(Dc.gs h c).int, ?_⟩
  --> ⊢ ∫ (x : Space), gs a c x = gv a
  simp only [gs, sq3_norm, ← neg_mul]
  --> ⊢ ∫ (x : Space), rexp (-a * ‖x - pt c‖ ^ 2) = gv a
  rw [integral_sub_right_eq_self (fun x : Space => exp (-a * ‖x‖ ^ 2)), GaussianFourier.integral_rexp_neg_mul_sq_norm h,
    gv_eq h, sqrt_eq_rpow, ← rpow_natCast, ← rpow_mul (by positivity)]
  --> ⊢ (π / a) ^ (↑(Module.finrank ℝ Space) / 2) = (π / a) ^ (↑3 * (1 / 2))
  simp [div_eq_mul_inv]

def qp (c : ℕ → ℝ) (α : ℝ) (v : ℕ → ℝ) (e : ℝ) (x : Space) : ℝ :=
  α * qd c c x + (v 0 * (x 0 - c 0) + v 1 * (x 1 - c 1) + v 2 * (x 2 - c 2)) + e
lemma hi_mom (h : 0 < a) (c α v e β w f) : HI (fun x => qp c α v e x * qp c β w f x * gs a c x)
    (gv a * (15 / (2 * a) ^ 2 * α * β + (v 0 * w 0 + v 1 * w 1 + v 2 * w 2 + 3 * (α * f + β * e)) / (2 * a) + e * f)) := by
  have d := Dc.gs h c
  --> d : Dc (gs a c)
  let W (k : Fin 3) (x : Space) := ((x k - pt c k) * qp c (α * β) (fun k => α * w k + β * v k) (5 * α * β / (2 * a) + α * f + β * e) x +
    pt v k * qp c 0 w f x + (2 / a * (α * pt w k + β * pt v k) + e * pt w k)) * gs a c x
  have H (k) : HI (Dv (ek k) (W k)) 0 := by
    have : Dc (Dv (ek k) (W k)) := by
      simp (disch := smo) only [W, qp, qd, Dv_mul, Dv_add, Dv_sub, Dv_const, Dv_coord, Dv_gs]; dcy
    exact ⟨this.int, int_Dv (by simp only [W, qp, qd]; fun_prop) (by simp only [W, qp, qd]; dcy) this⟩
  refine (((hi_gs h c).mul _).sub ((HI.sum univ H).mul (1 / (2 * a)))).cg (fun x => ?_) (by rw [sum_const_zero, mul_zero, sub_zero, mul_comm])
  --> x : Space  ⊢ … = … * gs a c x - 1 / (2 * a) * ∑ i, Dv (ek i) (W i) x
  simp (disch := smo) only [W, qp, qd, Dv_mul, Dv_add, Dv_sub, Dv_const, Dv_coord, Dv_gs]
  simp [Fin.sum_univ_three, pt0, pt1, pt2]; field_simp; ring

lemma hi_mom2 (h : 0 < a) (h' : 0 < b) (c d α v e β w f) {F : Space → ℝ} {r : ℝ}
    (hF : ∀ x, F x = qp (mid a b c d) α v e x * qp (mid a b c d) β w f x * (gs a c x * gs b d x))
    (hr : r = ov a b (dd c d) * (15 / (2 * (a + b)) ^ 2 * α * β + (v 0 * w 0 + v 1 * w 1 + v 2 * w 2 + 3 * (α * f + β * e)) / (2 * (a + b)) + e * f)) : HI F r :=
  ((hi_mom (add_pos h h') (mid a b c d) α v e β w f).mul (exp (-(rm a b * dd c d)))).cg (fun x => by rw [hF, gs_mul h h']; ring) (by rw [hr, ov]; /-> ⊢ gv (a + b) * rexp (-(rm a b * dd c d)) * (15 / (2 * (a + b)) ^ 2 * α * β + (v 0 * w 0 + v 1 * w 1 + v 2 * w 2 + 3 * (α * f + β * e)) / (2 * (a + b)) + e * f) = rexp (-(rm a b * dd c d)) * (gv (a + b) * (15 / (2 * (a + b)) ^ 2 * α * β + (v 0 * w 0 + v 1 * w 1 + v 2 * w 2 + 3 * (α * f + β * e)) / (2 * (a + b)) + e * f)) -/ ring)
lemma hi_ov (h : 0 < a) (h' : 0 < b) (c d) : HI (fun x => gs a c x * gs b d x) (ov a b (dd c d)) :=
  hi_mom2 h h' c d 0 0 1 0 0 1 (by simp [qp]) (by simp)
lemma hi_k1 (h : 0 < a) (h' : 0 < b) (c d u v) : HI (fun x => qd u v x * (gs a c x * gs b d x))
    (ov a b (dd c d) * kin1 (1 / (2 * (a + b))) (mid a b c d 0 - u 0) (mid a b c d 1 - u 1) (mid a b c d 2 - u 2) (mid a b c d 0 - v 0) (mid a b c d 1 - v 1) (mid a b c d 2 - v 2)) :=
  hi_mom2 h h' c d 1 (fun k => 2 * mid a b c d k - u k - v k) (qd u v (pt (mid a b c d))) 0 (fun _ => 0) 1
    (fun x => by simp only [qp, qd, pt0, pt1, pt2]; ring) (by simp only [kin1, dot3, qd, pt0, pt1, pt2]; ring)
lemma hi_k2 (h : 0 < a) (h' : 0 < b) (c d u v w) : HI (fun x => qd u w x * qd v w x * (gs a c x * gs b d x))
    (ov a b (dd c d) * kin2 (1 / (2 * (a + b))) (mid a b c d 0 - u 0) (mid a b c d 1 - u 1) (mid a b c d 2 - u 2) (mid a b c d 0 - v 0) (mid a b c d 1 - v 1) (mid a b c d 2 - v 2)
      (mid a b c d 0 - w 0) (mid a b c d 1 - w 1) (mid a b c d 2 - w 2)) :=
  hi_mom2 h h' c d 1 (fun k => 2 * mid a b c d k - u k - w k) (qd u w (pt (mid a b c d))) 1 (fun k => 2 * mid a b c d k - v k - w k) (qd v w (pt (mid a b c d)))
    (fun x => by congr 2 <;> simp only [qp, qd, pt0, pt1, pt2] <;> ring) (by simp only [kin2, kin1, dot3, qd, pt0, pt1, pt2]; generalize 2 * (a + b) = s; /-> s : ℝ  ⊢ (long) -/ ring)
lemma hi_lg (h : 0 < a) (h' : 0 < b) (c d) (p q : ℝ) : HI (fun x => lg a c x * (p * gs b d x + q * lg b d x)) (ovc a b (dd c d) p q) := by
  have e1 (k) : mid a b c d k - c k = -b / (a + b) * (c k - d k) := by simp only [mid, md]; field_simp; /-> ⊢ a * c k + b * d k - c k * (a + b) = -(b * (c k - d k)) -/ ring
  have e2 (k) : mid a b c d k - d k = a / (a + b) * (c k - d k) := by simp only [mid, md]; field_simp; /-> ⊢ a * c k + b * d k - d k * (a + b) = a * (c k - d k) -/ ring
  refine hi_mom2 h h' c d (4 * a * a) (fun k => 8 * a * a * (mid a b c d k - c k)) (4 * a * a * qd c c (pt (mid a b c d)) - 6 * a)
    (q * 4 * b * b) (fun k => q * 8 * b * b * (mid a b c d k - d k)) (p + q * (4 * b * b * qd d d (pt (mid a b c d)) - 6 * b))
    (fun x => by simp only [lg, qp, qd, pt0, pt1, pt2]; ring) ?_
  rw [ovc]; congr 1
  simp only [qd, pt0, pt1, pt2, e1, e2, lp1, lp2, rm, dd, n3]
  generalize c 0 - d 0 = x; generalize c 1 - d 1 = y; generalize c 2 - d 2 = z
  --> x y z : ℝ  ⊢ (long)
  field_simp; ring
lemma hi_ovl (h : 0 < a) (h' : 0 < b) (c d) : HI (fun x => lg a c x * gs b d x) (ovl a b (dd c d)) :=
  (hi_lg h h' c d 1 0).cg (by simp) (by simp [ovl, ovc])
lemma hi_lov (h : 0 < a) (h' : 0 < b) (c d v w e f) : HI (fun x => qp c 0 v e x * gs a c x * (qp d 0 w f x * gs b d x))
    (lov a b (c 0 - d 0) (c 1 - d 1) (c 2 - d 2) e (v 0) (v 1) (v 2) f (w 0) (w 1) (w 2)) := by
  refine hi_mom2 h h' c d 0 v (qp c 0 v e (pt (mid a b c d))) 0 w (qp d 0 w f (pt (mid a b c d))) (fun x => by simp only [qp, pt0, pt1, pt2]; ring) ?_
  --> ⊢ lov a b (c 0 - d 0) (c 1 - d 1) (c 2 - d 2) e (v 0) (v 1) (v 2) f (w 0) (w 1) (w 2) = ov a b (dd c d) * (15 / (2 * (a + b)) ^ 2 * 0 * 0 + (v 0 * w 0 + v 1 * w 1 + v 2 * w 2 + 3 * (0 * qp d 0 w f (pt (mid a b c d)) + 0 * qp c 0 v e (pt (mid a b c d)))) / (2 * (a + b)) + qp c 0 v e (pt (mid a b c d)) * qp d 0 w f (pt (mid a b c d)))
  simp only [lov, dd, qp, pt0, pt1, pt2, mid, md, dot3, zero_mul]; congr 1; field_simp; ring

def gd (f g : Space → ℝ) (x : Space) : ℝ := ∑ k, Dv (ek k) f x * Dv (ek k) g x
lemma green (h : 0 < a) (c) {f : Space → ℝ} (hf : SD f) : HI (fun x => gd (gs a c) f x + lg a c x * f x) 0 := by
  obtain ⟨_, _, _⟩ := hf
  --> s✝ : ContDiff ℝ ∞ f;  d✝ : Dc f;  dv✝ : ∀ (v : Space), Dc (Dv v f)
  have d := Dc.gs h c
  --> d : Dc (gs a c)
  have H (k) : HI (Dv (ek k) fun x => (x k - pt c k) * gs a c x * f x) 0 := by
    have : Dc (Dv (ek k) fun x => (x k - pt c k) * gs a c x * f x) := by
      simp (disch := smo) only [Dv_mul, Dv_sub, Dv_const, Dv_coord, Dv_gs]; /-> ⊢ Dc fun x => (((if True then 1 else 0) - 0) * gs a c x + (x.ofLp k - (pt c).ofLp k) * (-2 * a * (x.ofLp k - (pt c).ofLp k) * gs a c x)) * f x + … * Dv (ek k) f x -/ dcy
    exact ⟨this.int, int_Dv (by fun_prop) (by dcy) this⟩
  refine ((HI.sum univ H).mul (-2 * a)).cg (fun x => ?_) (by simp)
  --> x : Space
  --> ⊢ gd (gs a c) f x + lg a c x * f x = -2 * a * ∑ i, Dv (ek i) (fun x => (x.ofLp i - (pt c).ofLp i) * gs a c x * f x) x
  simp (disch := smo) only [gd, lg, qd, Dv_mul, Dv_sub, Dv_const, Dv_coord, Dv_gs, if_true, Fin.sum_univ_three, pt0, pt1, pt2]; ring
lemma hi_gd (h : 0 < a) (h' : 0 < b) (c d) : HI (gd (gs a c) (gs b d)) (-ovl a b (dd c d)) :=
  ((green h c (SD.gs h' d)).sub (hi_ovl h h' c d)).cg (by simp) (by simp)

instance : (volume : Measure (Space × Space)).IsAddHaarMeasure := Measure.prod.instIsAddHaarMeasure _ _
lemma Dc.prod {E F : Type} [NormedAddCommGroup E] [NormedSpace ℝ E] [NormedAddCommGroup F] [NormedSpace ℝ F]
    {f : E → ℝ} {g : F → ℝ} (hf : Dc f) (hg : Dc g) : Dc fun p : E × F => f p.1 * g p.2 := by
  refine ⟨hf.c.fst'.mul hg.c.snd', fun b b0 => ?_⟩
  --> b : ℝ;  b0 : 0 ≤ b  ⊢ ∃ C, ∀ (x : E × F), |f x.1 * g x.2| * rexp (b * ‖x‖) ≤ C
  obtain ⟨A, hA⟩ := hf.b b b0; obtain ⟨B, hB⟩ := hg.b b b0
  --> A : ℝ;  hA : ∀ (x : E), |f x| * rexp (b * ‖x‖) ≤ A;  B : ℝ
  --> hB : ∀ (x : F), |g x| * rexp (b * ‖x‖) ≤ B
  refine ⟨A * B, fun p => le_trans ?_ (mul_le_mul (hA p.1) (hB p.2) (by positivity) (le_trans (by positivity) (hA 0)))⟩
  --> p : E × F
  --> ⊢ |f p.1 * g p.2| * rexp (b * ‖p‖) ≤ |f p.1| * rexp (b * ‖p.1‖) * (|g p.2| * rexp (b * ‖p.2‖))
  rw [mul_mul_mul_comm, ← abs_mul, ← exp_add, ← mul_add]; gcongr
  --> ⊢ ‖p‖ ≤ ‖p.1‖ + ‖p.2‖
  exact max_le_add_of_nonneg (norm_nonneg _) (norm_nonneg _)
lemma ov_eq {t : ℝ} (h : 0 < a) (ht : 0 < t) (d) : ov a t d = gv a * (gv t / gv (rm a t) * exp (-(rm a t * d))) := by
  have := gv_pos (rm_pos h ht)
  --> this : 0 < gv (rm a t)
  have e : gv (a + t) * gv (rm a t) = gv a * gv t := by
    rw [gv_eq h, gv_eq ht, gv_eq (add_pos h ht), gv_eq (rm_pos h ht), ← sqrt_mul (by positivity), ← sqrt_mul (by positivity), rm]
    --> ⊢ √((π / (a + t)) ^ 3 * (π / (a * t / (a + t))) ^ 3) = √((π / a) ^ 3 * (π / t) ^ 3)
    congr 1; /-> ⊢ (π / (a + t)) ^ 3 * (π / (a * t / (a + t))) ^ 3 = (π / a) ^ 3 * (π / t) ^ 3 -/ field_simp
  rw [ov]; field_simp; /-> ⊢ gv (a + t) * gv (rm a t) = gv a * gv t -/ exact e
lemma hi_two {t : ℝ} (h : 0 < a) (h' : 0 < b) (ht : 0 < t) (c d) :
    HI (fun p : Space × Space => exp (-(t * sq3 p.1 p.2)) * (gs a c p.1 * gs b d p.2))
      (gv a * gv b * (gv t / gv (rm (rm a b) t) * exp (-(rm (rm a b) t * dd c d)))) := by
  have i := (((Dc.gs h c).prod (Dc.gs h' d)).mulL (f := fun p => exp (-(t * sq3 p.1 p.2)))
    (Ml.bdd (by fun_prop) 1 fun p => by simp [ht, sq3_nn])).int
  --> i : Integrable (fun x => rexp (-(t * sq3 x.1 x.2)) * (gs a c x.1 * gs b d x.2)) volume
  refine ⟨i, (integral_prod _ i).trans ?_⟩
  --> ⊢ ∫ (x : Space) (y : Space), rexp (-(t * sq3 (x, y).1 (x, y).2)) * (gs a c (x, y).1 * gs b d (x, y).2) = gv a * gv b * …
  have r := rm_pos h' ht
  --> r : 0 < rm b t
  refine (((hi_ov h r c d).mul (gv b * (gv t / gv (rm b t)))).cg (fun x => ?_) ?_).e
  --> x : Space  ⊢ ∫ (y : Space), … = gv b * (gv t / gv (rm b t)) * (gs a c x * gs (rm b t) d x)
  · obtain ⟨u, rfl⟩ : ∃ u, x = pt u := ⟨fun k => x (Fin.ofNat 3 k), by ext k; /-> k : Fin 3  ⊢ x.ofLp k = (pt fun k => x.ofLp (Fin.ofNat 3 k)).ofLp k -/ simp [pt]⟩
    --> ⊢ ∫ (y : Space), rexp (-(t * sq3 (pt u, y).1 (pt u, y).2)) * (gs a c (pt u, y).1 * gs b d (pt u, y).2) = gv b * (gv t / gv (rm b t)) * (gs a c (pt u) * gs (rm b t) d (pt u))
    refine (((hi_ov h' ht d u).mul (gs a c (pt u))).cg (fun y => ?_) ?_).e
    --> y : Space  ⊢ … = gs a c (pt u) * (gs b d y * gs t u y)
    · simp only [gs, sq3_comm (pt u) y]; /-> ⊢ rexp (-(t * sq3 y (pt u))) * (rexp (-(a * sq3 (pt u) (pt c))) * rexp (-(b * sq3 y (pt d)))) = rexp (-(a * sq3 (pt u) (pt c))) * (rexp (-(b * sq3 y (pt d))) * rexp (-(t * sq3 y (pt u)))) -/ ring
    --> ⊢ gv b * (gv t / gv (rm b t)) * (gs a c (pt u) * gs (rm b t) d (pt u)) = gs a c (pt u) * ov b t (dd d u)
    · rw [ov_eq h' ht, dd_eq, sq3_comm]; unfold gs; /-> ⊢ gv b * (gv t / gv (rm b t)) * (rexp (-(a * sq3 (pt u) (pt c))) * rexp (-(rm b t * sq3 (pt u) (pt d)))) = rexp (-(a * sq3 (pt u) (pt c))) * (gv b * (gv t / gv (rm b t) * rexp (-(rm b t * sq3 (pt u) (pt d))))) -/ ring
  --> ⊢ … = gv b * (gv t / gv (rm b t)) * ov a (rm b t) (dd c d)
  · have := gv_pos r
    --> this : 0 < gv (rm b t)
    rw [ov_eq h r, show rm a (rm b t) = rm (rm a b) t by unfold rm; field_simp; ring]; /-> ⊢ … = gv b * (gv t / gv (rm b t)) * (gv a * (gv (rm b t) / gv (rm (rm a b) t) * rexp (-(rm (rm a b) t * dd c d)))) -/ field_simp

lemma fz_eq (x) : fz x = ∫ t in (0:ℝ)..1, exp (-(x * t ^ 2)) := by
  unfold fz; split_ifs with h
  --> h : x < 123e-8  ⊢ boys 0 x = ∫ (t : ℝ) in 0..1, rexp (-(x * t ^ 2))
  · simp [boys]
  --> h : ¬x < 123e-8  ⊢ erf √x * √(PI / x) / 2 = ∫ (t : ℝ) in 0..1, rexp (-(x * t ^ 2))
  have x0 : 0 < x := by linarith
  have s := sqrt_pos.2 x0
  --> s : 0 < √x
  have := intervalIntegral.integral_comp_mul_left (a := 0) (b := 1) (fun t => exp (-t ^ 2)) s.ne'
  --> this : ∫ (x_1 : ℝ) in 0..1, rexp (-(√x * x_1) ^ 2) = (√x)⁻¹ • ∫ (x : ℝ) in √x * 0..√x * 1, rexp (-x ^ 2)
  simp only [mul_pow, sq_sqrt x0.le, mul_zero, mul_one, smul_eq_mul] at this
  --> this : ∫ (x_1 : ℝ) in 0..1, rexp (-(x * x_1 ^ 2)) = (√x)⁻¹ * ∫ (x : ℝ) in 0..√x, rexp (-x ^ 2)
  rw [this, Numerics.erf, PI, sqrt_div pi_pos.le]; field_simp

lemma cou_lim {Ω : Type} [MeasureSpace Ω] [SFinite (volume : Measure Ω)] {f ρ : Ω → ℝ} (hf : Integrable f) (m : Measurable ρ) (r0 : ∀ x, 0 ≤ ρ x)
    {S d : ℝ} (h : 0 < a) (H : ∀ t > 0, ∫ x, exp (-(t * ρ x)) * f x = S * (gv t / gv (rm a t) * exp (-(rm a t * d)))) :
    Tendsto (fun η : ℝ => ∫ x, (√(ρ x + η ^ 2))⁻¹ * f x) (𝓝[>] 0) (𝓝 (S * cou a d)) := by
  let u (t : ℝ) := t / √(a + t ^ 2)
  let g (t : ℝ) := exp (-(a * d * u t ^ 2)) * (a / √(a + t ^ 2) ^ 3)
  have p (t : ℝ) : 0 < a + t ^ 2 := by positivity
  have B (y : ℝ) := (Continuous.integral_hasStrictDerivAt (f := fun t => exp (-(a * d * t ^ 2))) (by fun_prop) 0 y).hasDerivAt
  --> B : ∀ (y : ℝ), HasDerivAt (fun u => ∫ (x : ℝ) in 0..u, rexp (-(a * d * x ^ 2))) (rexp (-(a * d * y ^ 2))) y
  have D (t) : HasDerivAt (fun t => ∫ s in (0:ℝ)..u t, exp (-(a * d * s ^ 2))) (g t) t := by
    refine (B (u t)).comp t (((hasDerivAt_id' t).div (((hasDerivAt_pow 2 t).const_add a).sqrt (p t).ne') (sqrt_pos.2 (p t)).ne').congr_deriv ?_)
    --> ⊢ (1 * √(a + t ^ 2) - t * (↑2 * t ^ (2 - 1) / (2 * √(a + t ^ 2)))) / √(a + t ^ 2) ^ 2 = a / √(a + t ^ 2) ^ 3
    have := sq_sqrt (p t).le
    --> this : √(a + t ^ 2) ^ 2 = a + t ^ 2
    field_simp; push_cast; /-> ⊢ √(a + t ^ 2) ^ 2 * 2 - t * 2 * t ^ 1 = a * 2 -/ linarith
  have L : Tendsto u atTop (𝓝 1) := by
    have := (((tendsto_atTop_add_const_left _ a (tendsto_pow_atTop two_ne_zero)).const_div_atTop a).const_sub 1).sqrt
    --> this : Tendsto (fun x => √(1 - a / (a + x ^ 2))) atTop (𝓝 √(1 - 0))
    rw [sub_zero, sqrt_one] at this
    --> this : Tendsto (fun x => √(1 - a / (a + x ^ 2))) atTop (𝓝 1)
    refine this.congr' ((eventually_ge_atTop 0).mono fun t t0 => ?_)
    --> t : ℝ;  t0 : 0 ≤ t  ⊢ √(1 - a / (a + t ^ 2)) = u t
    simp only [u]; /-> ⊢ √(1 - a / (a + t ^ 2)) = t / √(a + t ^ 2) -/ rw [one_sub_div (p t).ne', add_sub_cancel_left, sqrt_div (sq_nonneg t), sqrt_sq t0]
  have L' := (B 1).continuousAt.tendsto.comp L
  --> L' : Tendsto ((fun u => ∫ (x : ℝ) in 0..u, rexp (-(a * d * x ^ 2))) ∘ u) atTop (𝓝 (∫ (x : ℝ) in 0..1, rexp (-(a * d * x ^ 2))))
  have g0 (t) : 0 ≤ g t := by positivity
  have I := integrableOn_Ioi_deriv_of_nonneg' (a := 0) (fun t _ => D t) (fun t _ => g0 t) L'
  --> I : IntegrableOn g (Set.Ioi 0) volume
  have V := integral_Ioi_of_hasDerivAt_of_nonneg' (a := 0) (fun t _ => D t) (fun t _ => g0 t) L'
  --> V : ∫ (x : ℝ) in Set.Ioi 0, g x = (∫ (x : ℝ) in 0..1, rexp (-(a * d * x ^ 2))) - ∫ (s : ℝ) in 0..u 0, rexp (-(a * d * s ^ 2))
  have C : Continuous fun η : ℝ => ∫ t in Set.Ioi 0, exp (-(t * η) ^ 2) * g t :=
    continuous_of_dominated (fun η => (Continuous.aestronglyMeasurable (by fun_prop)).mul I.1) (fun η => .of_forall fun t => by
      --> η t : ℝ  ⊢ ‖rexp (-(t * η) ^ 2) * g t‖ ≤ g t
      rw [norm_of_nonneg (by positivity)]; exact mul_le_of_le_one_left (g0 t) (by simp [sq_nonneg])) I (.of_forall fun t => by fun_prop)
  refine (((C.const_mul (S * (2 * √(a / π)))).tendsto' 0 _ ?_).mono_left nhdsWithin_le_nhds).congr' (eventually_nhdsWithin_of_forall fun η (e : 0 < η) => ?_)
  --> ⊢ S * (2 * √(a / π)) * ∫ (t : ℝ) in Set.Ioi 0, rexp (-(t * 0) ^ 2) * g t = S * cou a d
  · simp only [mul_zero, zero_pow two_ne_zero, neg_zero, exp_zero, one_mul, V]; /-> ⊢ S * (2 * √(a / π)) * ((∫ (x : ℝ) in 0..1, rexp (-(a * d * x ^ 2))) - ∫ (x : ℝ) in 0..u 0, rexp (-(a * d * x ^ 2))) = S * cou a d -/ simp [u, cou, fz_eq, PI, mul_assoc]
  --> η : ℝ;  e : 0 < η  ⊢ S * (2 * √(a / π)) * ∫ (t : ℝ) in Set.Ioi 0, rexp (-(t * η) ^ 2) * g t = … η
  have R (x) : (√(ρ x + η ^ 2))⁻¹ * f x = 2 / √π * ∫ t in Set.Ioi 0, exp (-(ρ x + η ^ 2) * t ^ 2) * f x := by
    rw [integral_mul_const, integral_gaussian_Ioi, sqrt_div pi_pos.le]; /-> ⊢ (√(ρ x + η ^ 2))⁻¹ * f x = 2 / √π * (√π / √(ρ x + η ^ 2) / 2 * f x) -/ field_simp
  simp only [R]; rw [integral_const_mul, integral_integral_swap, ← integral_const_mul, ← integral_const_mul]
  --> ⊢ ∫ (a_1 : ℝ) in Set.Ioi 0, S * (2 * √(a / π)) * (rexp (-(a_1 * η) ^ 2) * g a_1) = ∫ (a : ℝ) in Set.Ioi 0, 2 / √π * ∫ (x : Ω), rexp (-(ρ x + η ^ 2) * a ^ 2) * f x
  · refine setIntegral_congr_fun measurableSet_Ioi fun t (t0 : 0 < t) => ?_
    --> t : ℝ;  t0 : 0 < t
    --> ⊢ S * (2 * √(a / π)) * (rexp (-(t * η) ^ 2) * g t) = 2 / √π * ∫ (x : Ω), rexp (-(ρ x + η ^ 2) * t ^ 2) * f x
    have t2 := pow_pos t0 2
    --> t2 : 0 < t ^ 2
    have x (x) : exp (-(ρ x + η ^ 2) * t ^ 2) = exp (-(t * η) ^ 2) * exp (-(t ^ 2 * ρ x)) := by rw [← exp_add]; /-> ⊢ rexp (-(ρ x + η ^ 2) * t ^ 2) = rexp (-(t * η) ^ 2 + -(t ^ 2 * ρ x)) -/ ring_nf
    have y : gv (t ^ 2) / gv (rm a (t ^ 2)) = √a * a / √(a + t ^ 2) ^ 3 := by
      rw [gv_eq t2, gv_eq (rm_pos h t2), ← sqrt_div (by positivity), rm, sqrt_eq_iff_eq_sq (by positivity) (by positivity)]
      --> ⊢ (π / t ^ 2) ^ 3 / (π / (a * t ^ 2 / (a + t ^ 2))) ^ 3 = (√a * a / √(a + t ^ 2) ^ 3) ^ 2
      rw [div_pow (√a * a), mul_pow, pow_right_comm √_, sq_sqrt h.le, sq_sqrt (p t).le]; /-> ⊢ (π / t ^ 2) ^ 3 / (π / (a * t ^ 2 / (a + t ^ 2))) ^ 3 = a * a ^ 2 / (a + t ^ 2) ^ 3 -/ field_simp
    have z : a * d * u t ^ 2 = rm a (t ^ 2) * d := by simp only [u, div_pow, sq_sqrt (p t).le, rm]; /-> ⊢ a * d * (t ^ 2 / (a + t ^ 2)) = a * t ^ 2 / (a + t ^ 2) * d -/ ring
    simp only [g, z]; simp only [x, mul_assoc, integral_const_mul, H _ t2, y, sqrt_div h.le]; /-> ⊢ S * (2 * (√a / √π * (rexp (-(t * η) ^ 2) * (rexp (-(rm a (t ^ 2) * d)) * (a / √(a + t ^ 2) ^ 3))))) = 2 / √π * (rexp (-(t * η) ^ 2) * (S * (√a * a / √(a + t ^ 2) ^ 3 * rexp (-(rm a (t ^ 2) * d))))) -/ ring
  --> ⊢ Integrable (Function.uncurry fun a t => rexp (-(ρ a + η ^ 2) * t ^ 2) * f a) (volume.prod (volume.restrict (Set.Ioi 0)))
  refine (hf.norm.mul_prod (integrable_exp_neg_mul_sq (pow_pos e 2)).integrableOn).mono'
    ((Measurable.aestronglyMeasurable (by fun_prop)).mul hf.1.comp_fst) (.of_forall fun q => ?_)
  --> q : Ω × ℝ
  --> ⊢ ‖Function.uncurry (fun a t => rexp (-(ρ a + η ^ 2) * t ^ 2) * f a) q‖ ≤ ‖f q.1‖ * rexp (-η ^ 2 * q.2 ^ 2)
  simp only [Function.uncurry, norm_mul, norm_eq_abs, abs_exp]; rw [mul_comm]; gcongr; /-> ⊢ η ^ 2 ≤ ρ q.1 + η ^ 2 -/ linarith [r0 q.1]

lemma cou_one (h : 0 < a) (c d) : Tendsto (fun η : ℝ => ∫ x, rc η x (pt d) * gs a c x) (𝓝[>] 0) (𝓝 (gv a * cou a (dd c d))) :=
  cou_lim (Dc.gs h c).int (Continuous.measurable (by fun_prop)) (fun x => sq3_nn x _) h fun t t0 =>
    ((hi_ov h t0 c d).cg (fun _ => mul_comm _ _) (ov_eq h t0 _).symm).e
lemma cou_two (h : 0 < a) (h' : 0 < b) (c d) : Tendsto (fun η : ℝ => ∫ p : Space × Space, rc η p.1 p.2 * (gs a c p.1 * gs b d p.2)) (𝓝[>] 0)
    (𝓝 (gv a * gv b * cou (rm a b) (dd c d))) :=
  cou_lim ((Dc.gs h c).prod (Dc.gs h' d)).int (Continuous.measurable (by fun_prop)) (fun p => sq3_nn p.1 p.2) (rm_pos h h') fun t t0 => (hi_two h h' t0 c d).e

end MS
end

noncomputable section
namespace MS
open Numerics

section
variable {β : Type} [TopologicalSpace β] {f g : β → ℝ}
structure Bc (f : β → ℝ) : Prop where
  c : Continuous f
  b : ∃ C, ∀ x, ‖f x‖ ≤ C
lemma Bc.sq (h : Bc f) : Bc fun x => f x ^ 2 := ⟨h.c.pow 2, let ⟨C, hC⟩ := h.b; ⟨C ^ 2, fun x => by rw [norm_pow]; gcongr; /-> ⊢ ‖f x‖ ≤ C -/ exact hC x⟩⟩
lemma Bc.add (h : Bc f) (h' : Bc g) : Bc fun x => f x + g x :=
  ⟨h.c.add h'.c, let ⟨_, hC⟩ := h.b; let ⟨_, hD⟩ := h'.b; ⟨_, fun x => norm_add_le_of_le (hC x) (hD x)⟩⟩
lemma Bc.comp {γ : Type} [TopologicalSpace γ] (h : Bc f) (T : γ → β) (c : Continuous T := by fun_prop) : Bc fun x => f (T x) :=
  ⟨h.c.comp c, h.b.imp fun _ h _ => h _⟩
variable [MeasurableSpace β] [OpensMeasurableSpace β] {ν : Measure β} [IsProbabilityMeasure ν]
lemma Bc.int (h : Bc f) : Integrable f ν := let ⟨C, hC⟩ := h.b; (integrable_const C).mono' h.c.aestronglyMeasurable (.of_forall hC)
lemma Bc.shift (h : Bc f) (c : ℝ) : ∫ x, (f x - c) ^ 2 ∂ν = ∫ x, f x ^ 2 ∂ν - 2 * (∫ x, f x ∂ν) * c + c ^ 2 := by
  have a : Integrable (fun x => 2 * f x * c) ν := (h.int.const_mul 2).mul_const c
  simp only [sub_sq]
  --> ⊢ ∫ (x : β), f x ^ 2 - 2 * f x * c + c ^ 2 ∂ν = ∫ (x : β), f x ^ 2 ∂ν - (2 * ∫ (x : β), f x ∂ν) * c + c ^ 2
  rw [integral_add (by exact h.sq.int.sub a) (integrable_const _), integral_sub h.sq.int a]
  --> ⊢ ∫ (a : β), f a ^ 2 ∂ν - ∫ (a : β), 2 * f a * c ∂ν + ∫ (a : β), c ^ 2 ∂ν = …
  simp [integral_mul_const, integral_const_mul]

lemma tensor {μ : Measure ℝ} [IsProbabilityMeasure μ] {s : ℝ} (s0 : 0 ≤ s)
    (P : ∀ f f' : ℝ → ℝ, Bc f → Bc f' → (∀ x, HasDerivAt f (f' x) x) → ∫ x, f x ^ 2 ∂μ ≤ (∫ x, f x ∂μ) ^ 2 + s * ∫ x, f' x ^ 2 ∂μ)
    {f f' G : ℝ × β → ℝ} (hf : Bc f) (hf' : Bc f') (hG : Bc G) (d : ∀ y x, HasDerivAt (fun x => f (x, y)) (f' (x, y)) x)
    (Q : ∀ x, ∫ y, f (x, y) ^ 2 ∂ν ≤ (∫ y, f (x, y) ∂ν) ^ 2 + s * ∫ y, G (x, y) ∂ν) :
    ∫ p, f p ^ 2 ∂μ.prod ν ≤ (∫ p, f p ∂μ.prod ν) ^ 2 + s * ∫ p, f' p ^ 2 + G p ∂μ.prod ν := by
  have M {f : ℝ × β → ℝ} (h : Bc f) : Bc fun x => ∫ y, f (x, y) ∂ν := by
    obtain ⟨C, hC⟩ := h.b
    --> C : ℝ;  hC : ∀ (x : ℝ × β), ‖f x‖ ≤ C
    exact ⟨continuous_of_dominated (fun x => (h.comp (x, ·)).int.1) (fun _ => .of_forall fun _ => hC _) (integrable_const C)
      (.of_forall fun y => (h.comp (·, y)).c), _, fun x => norm_integral_le_of_norm_le_const (.of_forall fun _ => hC _)⟩
  obtain ⟨C, hC⟩ := hf'.b
  --> C : ℝ;  hC : ∀ (x : ℝ × β), ‖f' x‖ ≤ C
  have a := P _ _ (M hf) (M hf') fun x => (hasDerivAt_integral_of_dominated_loc_of_deriv_le (F' := fun x y => f' (x, y)) univ_mem
    (.of_forall fun x => (hf.comp (x, ·)).int.1) (hf.comp (x, ·)).int (hf'.comp (x, ·)).int.1 (.of_forall fun _ _ _ => hC _) (integrable_const C)
    (.of_forall fun y x _ => d y x)).2
  --> a : ∫ (x : ℝ), (∫ (y : β), f (x, y) ∂ν) ^ 2 ∂μ ≤ (∫ (x : ℝ), ∫ (y : β), f (x, y) ∂ν ∂μ) ^ 2 + s * ∫ (x : ℝ), (∫ (y : β), f' (x, y) ∂ν) ^ 2 ∂μ
  have b := integral_mono (μ := μ) (M hf').sq.int (M hf'.sq).int fun x => by
    --> x : ℝ  ⊢ (∫ (y : β), f' (x, y) ∂ν) ^ 2 ≤ ∫ (y : β), f' (x, y) ^ 2 ∂ν
    have := (integral_nonneg fun y => sq_nonneg _).trans_eq ((hf'.comp (x, ·)).shift (ν := ν) (∫ y, f' (x, y) ∂ν))
    --> this : 0 ≤ ∫ (x_1 : β), f' (x, x_1) ^ 2 ∂ν - (2 * ∫ (x_1 : β), f' (x, x_1) ∂ν) * ∫ (y : β), f' (x, y) ∂ν + (∫ (y : β), f' (x, y) ∂ν) ^ 2
    simp only; linarith
  --> b : ∫ (x : ℝ), (∫ (y : β), f' (x, y) ∂ν) ^ 2 ∂μ ≤ ∫ (x : ℝ), ∫ (y : β), f' (x, y) ^ 2 ∂ν ∂μ
  have c := integral_mono (μ := μ) (M hf.sq).int ((M hf).sq.int.add ((M hG).int.const_mul s)) Q
  --> c : ∫ (x : ℝ), ∫ (y : β), f (x, y) ^ 2 ∂ν ∂μ ≤ ∫ (x : ℝ), ((fun x => (∫ (y : β), f (x, y) ∂ν) ^ 2) + fun x => s * ∫ (y : β), G (x, y) ∂ν) x ∂μ
  rw [integral_add' (M hf).sq.int ((M hG).int.const_mul s), integral_const_mul] at c
  --> c : … ≤ ∫ (a : ℝ), (∫ (y : β), f (a, y) ∂ν) ^ 2 ∂μ + s * ∫ (a : ℝ), ∫ (y : β), G (a, y) ∂ν ∂μ
  rw [integral_add hf'.sq.int hG.int, integral_prod _ hf.sq.int, integral_prod _ hf.int, integral_prod _ hf'.sq.int, integral_prod _ hG.int]
  --> ⊢ ∫ (x : ℝ), ∫ (y : β), f (x, y) ^ 2 ∂ν ∂μ ≤ (∫ (x : ℝ), ∫ (y : β), f (x, y) ∂ν ∂μ) ^ 2 + s * (∫ (x : ℝ), ∫ (y : β), f' (x, y) ^ 2 ∂ν ∂μ + ∫ (x : ℝ), ∫ (y : β), G (x, y) ∂ν ∂μ)
  nlinarith
end

variable {a : ℝ}
lemma poin1 (h : 0 < a) {f f' : ℝ → ℝ} (hf : Bc f) (hf' : Bc f') (d : ∀ x, HasDerivAt f (f' x) x) :
    ∫ x, exp (-(a * x ^ 2)) * (f x - f 0) ^ 2 ≤ 1 / (2 * a) * ∫ x, exp (-(a * x ^ 2)) * f' x ^ 2 := by
  obtain ⟨k, k0, kd, km⟩ : ∃ k : ℝ → ℝ, k 0 = 0 ∧ (∀ x, HasDerivAt k (f' x ^ 2) x) ∧ Ml k := by
    have D (x) := (hf'.sq.c.integral_hasStrictDerivAt 0 x).hasDerivAt
    --> D : ∀ (x : ℝ), HasDerivAt (fun u => ∫ (x : ℝ) in 0..u, f' x ^ 2) (f' x ^ 2) x
    obtain ⟨C, hC⟩ := hf'.sq.b
    --> C : ℝ;  hC : ∀ (x : ℝ), ‖f' x ^ 2‖ ≤ C
    refine ⟨_, by simp, D, continuous_iff_continuousAt.2 fun x => (D x).continuousAt, 1, C, zero_le_one, fun x => ?_⟩
    --> x : ℝ  ⊢ |∫ (x : ℝ) in 0..x, f' x ^ 2| ≤ C * rexp (1 * ‖x‖)
    refine (intervalIntegral.norm_integral_le_of_norm_le_const fun x _ => hC x).trans (mul_le_mul_of_nonneg_left ?_ ((norm_nonneg _).trans (hC 0)))
    --> ⊢ |x - 0| ≤ rexp (1 * ‖x‖)
    simp; /-> ⊢ |x| ≤ rexp |x| -/ linarith [add_one_le_exp |x|]
  have g : Dc fun x : ℝ => exp (-(a * x ^ 2)) := by simpa using dc_gauss h (0:ℝ)
  have m1 : Ml f := let ⟨C, hC⟩ := hf.b; Ml.bdd hf.c C hC
  have m2 : Ml f' := let ⟨C, hC⟩ := hf'.b; Ml.bdd hf'.c C hC
  have m3 : Ml fun x : ℝ => x := Ml.clm (.id ℝ ℝ)
  have i : Integrable fun x => exp (-(a * x ^ 2)) * (f' x ^ 2 - 2 * a * x * k x) := Dc.int (by dcy)
  have z := integral_eq_zero_of_hasDerivAt_of_integrable (f := fun x => exp (-(a * x ^ 2)) * k x)
    (fun x => (((hasDerivAt_pow 2 x).const_mul a).neg.exp.mul (kd x)).congr_deriv (by simp; ring)) i (Dc.int (by dcy))
  --> z : ∫ (x : ℝ), rexp (-(a * x ^ 2)) * (f' x ^ 2 - 2 * a * x * k x) = 0
  refine ((Dc.hi (by dcy)).le (((Dc.hi (f := fun x => exp (-(a * x ^ 2)) * f' x ^ 2) (by dcy)).sub ⟨i, z⟩).mul (1 / (2 * a))) fun x => ?_).trans (by simp)
  --> x : ℝ
  --> ⊢ … ≤ 1 / (2 * a) * (rexp (-(a * x ^ 2)) * f' x ^ 2 - rexp (-(a * x ^ 2)) * (f' x ^ 2 - 2 * a * x * k x))
  have : (f x - f 0) ^ 2 ≤ x * k x := by
    rcases eq_or_ne x 0 with rfl | n
    --> ⊢ (f 0 - f 0) ^ 2 ≤ 0 * k 0
    · simp
    --> n : x ≠ 0
    obtain ⟨c, e⟩ : ∃ c, f x = f 0 + c * x := ⟨(f x - f 0) / x, by field_simp; /-> ⊢ f x = f 0 + (f x - f 0) -/ ring⟩
    have M : Monotone fun t => k t - 2 * c * f t + c ^ 2 * t :=
      monotone_of_hasDerivAt_nonneg (fun t => ((kd t).sub ((d t).const_mul _)).add ((hasDerivAt_id' t).const_mul _)) fun t => by
        --> t : ℝ  ⊢ 0 t ≤ f' t ^ 2 - 2 * c * f' t + c ^ 2 * 1
        simp only [Pi.zero_apply]; /-> ⊢ 0 ≤ f' t ^ 2 - 2 * c * f' t + c ^ 2 * 1 -/ nlinarith [sq_nonneg (f' t - c)]
    rcases le_total x 0 with l | l <;> have := M l <;> simp only [e, k0] at this ⊢ <;> nlinarith
  refine (mul_le_mul_of_nonneg_left this (exp_pos _).le).trans_eq ?_
  --> ⊢ rexp (-(a * x ^ 2)) * (x * k x) = …
  field_simp; /-> ⊢ a * x * k x * 2 = f' x ^ 2 - (f' x ^ 2 - a * x * k x * 2) -/ ring

lemma poincare (h : 0 < a) (c) {f : Space → ℝ} (hf : SD f) :
    ∫ x, gs a c x * f x ^ 2 ≤ (∫ x, gs a c x * f x) ^ 2 / gv a + 1 / (2 * a) * ∫ x, gs a c x * gd f f x := by
  let w (x : ℝ) := (√(π / a))⁻¹ * exp (-(a * x ^ 2))
  have w0 (x) : 0 ≤ w x := by positivity
  have wm : Measurable fun x => ENNReal.ofReal (w x) := by fun_prop
  let μ : Measure ℝ := volume.withDensity fun x => ENNReal.ofReal (w x)
  have I (F : ℝ → ℝ) : ∫ x, F x ∂μ = (√(π / a))⁻¹ * ∫ x, exp (-(a * x ^ 2)) * F x := by
    rw [integral_withDensity_eq_integral_toReal_smul wm (by simp), ← integral_const_mul]
    --> ⊢ ∫ (x : ℝ), (ENNReal.ofReal (w x)).toReal • F x ∂volume = ∫ (a_1 : ℝ), (√(π / a))⁻¹ * (rexp (-(a * a_1 ^ 2)) * F a_1)
    simp only [ENNReal.toReal_ofReal (w0 _)]; /-> ⊢ ∫ (x : ℝ), w x • F x ∂volume = ∫ (a_1 : ℝ), (√(π / a))⁻¹ * (rexp (-(a * a_1 ^ 2)) * F a_1) -/ simp only [w, smul_eq_mul, mul_assoc]
  have : IsProbabilityMeasure μ := by
    have := I fun _ => 1
    --> this : ∫ (x : ℝ), 1 ∂μ = (√(π / a))⁻¹ * ∫ (x : ℝ), rexp (-(a * x ^ 2)) * 1
    simp only [mul_one, ← neg_mul, integral_gaussian] at this
    --> this : ∫ (x : ℝ), 1 ∂μ = (√(π / a))⁻¹ * √(π / a)
    rw [inv_mul_cancel₀ (by positivity)] at this
    --> this : ∫ (x : ℝ), 1 ∂μ = 1
    exact ⟨by simpa [Measure.real, ENNReal.toReal_eq_one_iff] using this⟩
  have P (f f' : ℝ → ℝ) (x : Bc f) (y : Bc f') (d : ∀ x, HasDerivAt f (f' x) x) : ∫ x, f x ^ 2 ∂μ ≤ (∫ x, f x ∂μ) ^ 2 + 1 / (2 * a) * ∫ x, f' x ^ 2 ∂μ := by
    have := mul_le_mul_of_nonneg_left (poin1 h x y d) (show 0 ≤ (√(π / a))⁻¹ by positivity)
    --> this : (√(π / a))⁻¹ * ∫ (x : ℝ), rexp (-(a * x ^ 2)) * (f x - f 0) ^ 2 ≤ (√(π / a))⁻¹ * (1 / (2 * a) * ∫ (x : ℝ), rexp (-(a * x ^ 2)) * f' x ^ 2)
    rw [mul_left_comm, ← I, ← I, x.shift] at this
    --> this : ∫ (x : ℝ), f x ^ 2 ∂μ - (2 * ∫ (x : ℝ), f x ∂μ) * f 0 + f 0 ^ 2 ≤ 1 / (2 * a) * ∫ (x : ℝ), f' x ^ 2 ∂μ
    linarith [sq_nonneg (∫ x, f x ∂μ - f 0)]
  let T (p : ℝ × ℝ × ℝ) : Space := pt c + p.1 • ek 0 + p.2.1 • ek 1 + p.2.2 • ek 2
  have J (F : Space → ℝ) : ∫ x, gs a c x * F x = gv a * ∫ p, F (T p) ∂μ.prod (μ.prod μ) := by
    have m1 := (EuclideanSpace.volume_preserving_symm_measurableEquiv_toLp (Fin 3)).trans (volume_preserving_piFinSuccAbove (fun _ : Fin 3 => ℝ) 0)
    --> m1 : MeasurePreserving (⇑((MeasurableEquiv.toLp 2 (Fin 3 → ℝ)).symm.trans (MeasurableEquiv.piFinSuccAbove (fun x => ℝ) 0))) volume volume
    have m2 : MeasurePreserving (MeasurableEquiv.prodCongr (.refl ℝ) (MeasurableEquiv.finTwoArrow (α := ℝ))) volume (volume.prod (volume.prod volume)) :=
      (MeasurePreserving.id volume).prod (volume_preserving_finTwoArrow ℝ)
    simp only [μ]
    --> ⊢ ∫ (x : Space), gs a c x * F x = gv a * ∫ (p : ℝ × ℝ × ℝ), F (T p) ∂(volume.withDensity fun x => ENNReal.ofReal (w x)).prod ((volume.withDensity fun x => ENNReal.ofReal (w x)).prod (volume.withDensity fun x => ENNReal.ofReal (w x)))
    rw [prod_withDensity wm wm, prod_withDensity wm (by fun_prop), integral_withDensity_eq_integral_toReal_smul (by fun_prop) (.of_forall fun _ => by finiteness),
      ← (m1.trans m2).integral_comp', ← integral_const_mul, ← integral_add_left_eq_self _ (pt c)]
    congr 1; ext x
    --> x : Space  ⊢ (long)
    change _ = gv a * ((ENNReal.ofReal (w (x 0)) * (ENNReal.ofReal (w (x 1)) * ENNReal.ofReal (w (x 2)))).toReal * F (T (x 0, x 1, x 2)))
    --> ⊢ gs a c (pt c + x) * F (pt c + x) = gv a * ((ENNReal.ofReal (w (x.ofLp 0)) * (ENNReal.ofReal (w (x.ofLp 1)) * ENNReal.ofReal (w (x.ofLp 2)))).toReal * F (T (x.ofLp 0, x.ofLp 1, x.ofLp 2)))
    have e : T (x 0, x 1, x 2) = pt c + x := by ext k; /-> k : Fin 3  ⊢ (T (x.ofLp 0, x.ofLp 1, x.ofLp 2)).ofLp k = (pt c + x).ofLp k -/ fin_cases k <;> simp [T, ek]
    have v : gv a = √(π / a) ^ 3 := by rw [pow_succ, sq_sqrt (by positivity)]; rfl
    simp only [ENNReal.toReal_mul, ENNReal.toReal_ofReal (w0 _), e, v]
    --> ⊢ gs a c (pt c + x) * F (pt c + x) = √(π / a) ^ 3 * (w (x.ofLp 0) * (w (x.ofLp 1) * w (x.ofLp 2)) * F (pt c + x))
    simp only [w, gs, sq3, PiLp.add_apply, add_sub_cancel_left, mul_add, neg_add, exp_add]; /-> ⊢ rexp (-(a * x.ofLp 0 ^ 2)) * rexp (-(a * x.ofLp 1 ^ 2)) * rexp (-(a * x.ofLp 2 ^ 2)) * F (pt c + x) = √(π / a) ^ 3 * ((√(π / a))⁻¹ * rexp (-(a * x.ofLp 0 ^ 2)) * ((√(π / a))⁻¹ * rexp (-(a * x.ofLp 1 ^ 2)) * ((√(π / a))⁻¹ * rexp (-(a * x.ofLp 2 ^ 2)))) * F (pt c + x)) -/ field_simp
  have B {F : Space → ℝ} (d : Dc F) : Bc fun p => F (T p) := Bc.comp ⟨d.c, d.bd⟩ T
  have s0 : 0 ≤ 1 / (2 * a) := by positivity
  have b := B hf.d; have b0 := B (hf.dv (ek 0)); have b1 := B (hf.dv (ek 1)); have b2 := B (hf.dv (ek 2))
  --> b : Bc fun p => f (T p);  b0 : Bc fun p => Dv (ek 0) f (T p);  b1 : Bc fun p => Dv (ek 1) f (T p)
  --> b2 : Bc fun p => Dv (ek 2) f (T p)
  have := tensor (ν := μ.prod μ) s0 P b b0 (b1.sq.add b2.sq)
    (fun y x => by simpa only [T, add_right_comm _ (_ • ek 0)] using Dv_line hf.s (pt c + y.1 • ek 1 + y.2 • ek 2) (ek 0) x)
    fun x => tensor s0 P (b.comp (x, ·)) (b1.comp (x, ·)) (b2.sq.comp (x, ·))
      (fun z y => by simpa only [T, add_right_comm _ (_ • ek 1)] using Dv_line hf.s (pt c + x • ek 0 + z • ek 2) (ek 1) y)
      fun y => P _ _ (b.comp (x, y, ·)) (b2.comp (x, y, ·)) fun z => Dv_line hf.s (pt c + x • ek 0 + y • ek 1) (ek 2) z
  --> this : ∫ (p : ℝ × ℝ × ℝ), f (T p) ^ 2 ∂μ.prod (μ.prod μ) ≤ (∫ (p : ℝ × ℝ × ℝ), f (T p) ∂μ.prod (μ.prod μ)) ^ 2 + 1 / (2 * a) * ∫ (p : ℝ × ℝ × ℝ), Dv (ek 0) f (T p) ^ 2 + (Dv (ek 1) f (T p) ^ 2 + Dv (ek 2) f (T p) ^ 2) ∂μ.prod (μ.prod μ)
  have g := gv_pos h
  --> g : 0 < gv a
  simp only [J, gd, Fin.sum_univ_three, ← pow_two, add_assoc (_ ^ 2)]
  --> ⊢ gv a * ∫ (p : ℝ × ℝ × ℝ), f (T p) ^ 2 ∂μ.prod (μ.prod μ) ≤ (gv a * ∫ (p : ℝ × ℝ × ℝ), f (T p) ∂μ.prod (μ.prod μ)) ^ 2 / gv a + 1 / (2 * a) * (gv a * ∫ (p : ℝ × ℝ × ℝ), Dv (ek 0) f (T p) ^ 2 + (Dv (ek 1) f (T p) ^ 2 + Dv (ek 2) f (T p) ^ 2) ∂μ.prod (μ.prod μ))
  refine (mul_le_mul_of_nonneg_left this g.le).trans_eq ?_
  --> ⊢ gv a * ((∫ (p : ℝ × ℝ × ℝ), f (T p) ∂μ.prod (μ.prod μ)) ^ 2 + 1 / (2 * a) * …) = (gv a * ∫ (p : ℝ × ℝ × ℝ), f (T p) ∂μ.prod (μ.prod μ)) ^ 2 / gv a + 1 / (2 * a) * (gv a * ∫ (p : ℝ × ℝ × ℝ), Dv (ek 0) f (T p) ^ 2 + (Dv (ek 1) f (T p) ^ 2 + Dv (ek 2) f (T p) ^ 2) ∂μ.prod (μ.prod μ))
  field_simp

def eL (N : ℕ) (X : ℕ → ℝ) (a c : ℝ) (i : ℕ) : ℝ := if i = 0 ∨ N < i then 0 else envl a c (X (i - 1)) (X i) (X (i + 1))
def eU (X : ℕ → ℝ) (a c : ℝ) (i : ℕ) : ℝ := envu a c (X (i - 1)) (X i) (X (i + 1))
lemma lowc_nn (p q) : 0 ≤ lowc p q := by
  unfold lowc; split_ifs with h
  --> h : 1.999 < |q - p|  ⊢ 0 ≤ 0
  · rfl
  --> h : ¬1.999 < |q - p|  ⊢ 0 ≤ rexp (-((p + q) / 2)) * (1 + (q - p) / 2)
  · exact mul_nonneg (exp_pos _).le (by linarith [neg_abs_le (q - p)])
lemma eL_nn (N X a c i) : 0 ≤ eL N X a c i := by unfold eL envl; /-> ⊢ 0 ≤ if i = 0 ∨ N < i then 0 else min (lowc (a * (X i - c) ^ 2) (a * (X (i - 1) - c) ^ 2)) (lowc (a * (X i - c) ^ 2) (a * (X (i + 1) - c) ^ 2)) -/ split_ifs <;> simp [lowc_nn]
lemma find_cell (X : ℕ → ℝ) {x : ℝ} (N : ℕ) (l : X 0 ≤ x) (u : x ≤ X (N + 1)) : ∃ i ≤ N, X i ≤ x ∧ x ≤ X (i + 1) := by
  induction N with
  --> u : x ≤ X (0 + 1)  ⊢ ∃ i ≤ 0, X i ≤ x ∧ x ≤ X (i + 1)
  | zero => exact ⟨0, le_rfl, l, u⟩
  | succ n ih =>
    --> n : ℕ;  ih : x ≤ X (n + 1) → ∃ i ≤ n, X i ≤ x ∧ x ≤ X (i + 1);  u : x ≤ X (n + 1 + 1)
    --> ⊢ ∃ i ≤ n + 1, X i ≤ x ∧ x ≤ X (i + 1)
    rcases le_total x (X (n + 1)) with h | h
    --> h : x ≤ X (n + 1)
    · obtain ⟨i, a, b⟩ := ih h; /-> i : ℕ;  a : i ≤ n;  b : X i ≤ x ∧ x ≤ X (i + 1) -/ exact ⟨i, by omega, b⟩
    --> h : X (n + 1) ≤ x
    · exact ⟨_, le_rfl, h, u⟩

lemma env1 (N : ℕ) (X : ℕ → ℝ) (x : ℝ) : ∃ (i : Fin 2 → ℕ) (t : Fin 2 → ℝ), (∀ u, i u < N + 2) ∧ (∀ u, 0 ≤ t u) ∧ ∑ u, t u = 1 ∧
    ∀ a > 0, ∀ c, X 0 ≤ c ∧ c ≤ X (N + 1) → ∑ u, t u * eL N X a c (i u) ≤ exp (-(a * (x - c) ^ 2)) ∧ exp (-(a * (x - c) ^ 2)) ≤ ∑ u, t u * eU X a c (i u) := by
  have U (a c i) (a0 : 0 < a) (l : (X i - c) ^ 2 ≤ (x - c) ^ 2) : exp (-(a * (x - c) ^ 2)) ≤ eU X a c i := by
    have : 0 ≤ max ((X i - X (i - 1)) ^ 2) ((X (i + 1) - X i) ^ 2) := by positivity
    exact exp_le_exp.2 (by nlinarith)
  rcases le_total x (X 0) with l | l
  --> l : x ≤ X 0
  · exact ⟨fun _ => 0, ![1, 0], by simp, by simp [Fin.forall_fin_two], by simp, fun a a0 c h => ⟨by simp [eL, exp_nonneg], by simpa using U a c 0 a0 (by nlinarith [h.1])⟩⟩
  --> l : X 0 ≤ x
  rcases le_total (X (N + 1)) x with u | u
  --> u : X (N + 1) ≤ x
  · exact ⟨fun _ => N + 1, ![1, 0], by simp, by simp [Fin.forall_fin_two], by simp, fun a a0 c h => ⟨by simp [eL, exp_nonneg], by simpa using U a c (N + 1) a0 (by nlinarith [h.2])⟩⟩
  --> u : x ≤ X (N + 1)
  obtain ⟨i, iN, m⟩ := find_cell X N l u
  --> i : ℕ;  iN : i ≤ N;  m : X i ≤ x ∧ x ≤ X (i + 1)
  obtain ⟨s, t, s0, t0, e, rfl⟩ := Icc_subset_segment (𝕜 := ℝ) m
  --> s t : ℝ;  s0 : 0 ≤ s;  t0 : 0 ≤ t;  e : s + t = 1
  --> U : ∀ (a c : ℝ) (i_1 : ℕ), 0 < a → (X i_1 - c) ^ 2 ≤ (s • X i + t • X (i + 1) - c) ^ 2 → rexp (-(a * (s • X i + t • X (i + 1) - c) ^ 2)) ≤ eU X a c i_1
  --> l : X 0 ≤ s • X i + t • X (i + 1);  u : s • X i + t • X (i + 1) ≤ X (N + 1)
  --> m : X i ≤ s • X i + t • X (i + 1) ∧ s • X i + t • X (i + 1) ≤ X (i + 1)
  --> ⊢ ∃ i_1 t_1, (∀ (u : Fin 2), i_1 u < N + 2) ∧ (∀ (u : Fin 2), 0 ≤ t_1 u) ∧ ∑ u, t_1 u = 1 ∧ ∀ a > 0, ∀ (c : ℝ), X 0 ≤ c ∧ c ≤ X (N + 1) → ∑ u, t_1 u * eL N X a c (i_1 u) ≤ rexp (-(a * (s • X i + t • X (i + 1) - c) ^ 2)) ∧ rexp (-(a * (s • X i + t • X (i + 1) - c) ^ 2)) ≤ ∑ u, t_1 u * eU X a c (i_1 u)
  obtain rfl : s = 1 - t := by linarith
  --> ⊢ ∃ i_1 t_1, (∀ (u : Fin 2), i_1 u < N + 2) ∧ (∀ (u : Fin 2), 0 ≤ t_1 u) ∧ ∑ u, t_1 u = 1 ∧ ∀ a > 0, ∀ (c : ℝ), X 0 ≤ c ∧ c ≤ X (N + 1) → ∑ u, t_1 u * eL N X a c (i_1 u) ≤ rexp (-(a * ((1 - t) • X i + t • X (i + 1) - c) ^ 2)) ∧ rexp (-(a * ((1 - t) • X i + t • X (i + 1) - c) ^ 2)) ≤ ∑ u, t_1 u * eU X a c (i_1 u)
  refine ⟨![i, i + 1], ![1 - t, t], by simp [Fin.forall_fin_two]; omega, Fin.forall_fin_two.2 ⟨s0, t0⟩, by simp, fun a a0 c _ => ?_⟩
  --> a : ℝ;  a0 : a > 0;  c : ℝ;  x✝ : X 0 ≤ c ∧ c ≤ X (N + 1)
  --> ⊢ ∑ u, ![1 - t, t] u * eL N X a c (![i, i + 1] u) ≤ … ∧ … ≤ ∑ u, ![1 - t, t] u * eU X a c (![i, i + 1] u)
  simp only [Fin.sum_univ_two, Matrix.cons_val_zero, Matrix.cons_val_one, smul_eq_mul]
  --> ⊢ (1 - t) * eL N X a c i + t * eL N X a c (i + 1) ≤ rexp (-(a * ((1 - t) * X i + t * X (i + 1) - c) ^ 2)) ∧ rexp (-(a * ((1 - t) * X i + t * X (i + 1) - c) ^ 2)) ≤ (1 - t) * eU X a c i + t * eU X a c (i + 1)
  set p := a * (X i - c) ^ 2 with hp; set q := a * (X (i + 1) - c) ^ 2 with hq; set w := a * (X (i + 1) - X i) ^ 2 with hw
  have w0 : 0 ≤ w := by positivity
  rw [show a * ((1 - t) * X i + t * X (i + 1) - c) ^ 2 = (1 - t) * p + t * q - t * (1 - t) * w by rw [hp, hq, hw]; /-> ⊢ … = (1 - t) * (a * (X i - c) ^ 2) + t * (a * (X (i + 1) - c) ^ 2) - t * (1 - t) * (a * (X (i + 1) - X i) ^ 2) -/ ring]
  --> ⊢ … ≤ rexp (-((1 - t) * p + t * q - t * (1 - t) * w)) ∧ rexp (-((1 - t) * p + t * q - t * (1 - t) * w)) ≤ …
  constructor
  --> ⊢ (1 - t) * eL N X a c i + t * eL N X a c (i + 1) ≤ rexp (-((1 - t) * p + t * q - t * (1 - t) * w))
  · have x : eL N X a c i ≤ lowc p q := by unfold eL; split_ifs; /-> h✝ : i = 0 ∨ N < i  ⊢ 0 ≤ lowc p q -/ exacts [lowc_nn _ _, min_le_right _ _]
    have y : eL N X a c (i + 1) ≤ lowc q p := by unfold eL; split; /-> h✝ : i + 1 = 0 ∨ N < i + 1  ⊢ 0 ≤ lowc q p -/ exacts [lowc_nn _ _, min_le_left _ _]
    grw [x, y]
    --> ⊢ (1 - t) * lowc p q + t * lowc q p ≤ rexp (-((1 - t) * p + t * q - t * (1 - t) * w))
    unfold lowc; rw [abs_sub_comm p q, add_comm q p]; split_ifs
    --> h✝ : 1.999 < |q - p|  ⊢ (1 - t) * 0 + t * 0 ≤ rexp (-((1 - t) * p + t * q - t * (1 - t) * w))
    · simp [exp_nonneg]
    --> h✝ : ¬1.999 < |q - p|
    --> ⊢ (1 - t) * (rexp (-((p + q) / 2)) * (1 + (q - p) / 2)) + t * (rexp (-((p + q) / 2)) * (1 + (p - q) / 2)) ≤ …
    calc _ = exp (-((p + q) / 2)) * ((1 / 2 - t) * (q - p) + 1) := by ring
      _ ≤ _ := by grw [add_one_le_exp, ← exp_add]; /-> ⊢ rexp (-((p + q) / 2) + (1 / 2 - t) * (q - p)) ≤ rexp (-((1 - t) * p + t * q - t * (1 - t) * w)) -/ exact exp_le_exp.2 (by linarith [mul_nonneg (mul_nonneg t0 s0) w0])
  --> ⊢ rexp (-((1 - t) * p + t * q - t * (1 - t) * w)) ≤ (1 - t) * eU X a c i + t * eU X a c (i + 1)
  have x : exp (w / 4 - p) ≤ eU X a c i := exp_le_exp.2 (by nlinarith [le_max_right ((X i - X (i - 1)) ^ 2) ((X (i + 1) - X i) ^ 2)])
  have y : exp (w / 4 - q) ≤ eU X a c (i + 1) := exp_le_exp.2 (by
    --> ⊢ w / 4 - q ≤ a * (max ((X (i + 1) - X (i + 1 - 1)) ^ 2) ((X (i + 1 + 1) - X (i + 1)) ^ 2) / 4 - (X (i + 1) - c) ^ 2)
    rw [Nat.add_sub_cancel]; /-> ⊢ w / 4 - q ≤ a * (max ((X (i + 1) - X i) ^ 2) ((X (i + 1 + 1) - X (i + 1)) ^ 2) / 4 - (X (i + 1) - c) ^ 2) -/ nlinarith [le_max_left ((X (i + 1) - X i) ^ 2) ((X (i + 1 + 1) - X (i + 1)) ^ 2)])
  grw [← x, ← y]
  --> ⊢ rexp (-((1 - t) * p + t * q - t * (1 - t) * w)) ≤ (1 - t) * rexp (w / 4 - p) + t * rexp (w / 4 - q)
  refine le_trans (exp_le_exp.2 ?_) (convexOn_exp.2 (Set.mem_univ _) (Set.mem_univ _) s0 t0 e)
  --> ⊢ -((1 - t) * p + t * q - t * (1 - t) * w) ≤ (1 - t) • (w / 4 - p) + t • (w / 4 - q)
  simp only [smul_eq_mul]; /-> ⊢ -((1 - t) * p + t * q - t * (1 - t) * w) ≤ (1 - t) * (w / 4 - p) + t * (w / 4 - q) -/ linarith [mul_nonneg w0 (sq_nonneg (t - 1 / 2))]

lemma env3 (N : ℕ → ℕ) (X : ℕ → ℕ → ℝ) (x : Space) : ∃ (i j k : Fin 2 × Fin 2 × Fin 2 → ℕ) (t : Fin 2 × Fin 2 × Fin 2 → ℝ),
    (∀ (F : ℕ → ℕ → ℕ → ℝ) C, (∀ i < N 0 + 2, ∀ j < N 1 + 2, ∀ k < N 2 + 2, F i j k ≤ C) → ∑ u, t u * F (i u) (j u) (k u) ≤ C) ∧
    ∀ a > 0, ∀ c : ℕ → ℝ, (∀ k < 3, X k 0 ≤ c k ∧ c k ≤ X k (N k + 1)) →
      ∑ u, t u * (eL (N 0) (X 0) a (c 0) (i u) * eL (N 1) (X 1) a (c 1) (j u) * eL (N 2) (X 2) a (c 2) (k u)) ≤ gs a c x ∧
      gs a c x ≤ ∑ u, t u * (eU (X 0) a (c 0) (i u) * eU (X 1) a (c 1) (j u) * eU (X 2) a (c 2) (k u)) := by
  obtain ⟨i, r, i1, r0, r1, A⟩ := env1 (N 0) (X 0) (x 0)
  --> i : Fin 2 → ℕ;  r : Fin 2 → ℝ;  i1 : ∀ (u : Fin 2), i u < N 0 + 2;  r0 : ∀ (u : Fin 2), 0 ≤ r u
  --> r1 : ∑ u, r u = 1
  --> A : ∀ a > 0, ∀ (c : ℝ), X 0 0 ≤ c ∧ c ≤ X 0 (N 0 + 1) → ∑ u, r u * eL (N 0) (X 0) a c (i u) ≤ rexp (-(a * (x.ofLp 0 - c) ^ 2)) ∧ rexp (-(a * (x.ofLp 0 - c) ^ 2)) ≤ ∑ u, r u * eU (X 0) a c (i u)
  obtain ⟨j, s, j1, s0, s1, B⟩ := env1 (N 1) (X 1) (x 1)
  --> j : Fin 2 → ℕ;  s : Fin 2 → ℝ;  j1 : ∀ (u : Fin 2), j u < N 1 + 2;  s0 : ∀ (u : Fin 2), 0 ≤ s u
  --> s1 : ∑ u, s u = 1
  --> B : ∀ a > 0, ∀ (c : ℝ), X 1 0 ≤ c ∧ c ≤ X 1 (N 1 + 1) → ∑ u, s u * eL (N 1) (X 1) a c (j u) ≤ rexp (-(a * (x.ofLp 1 - c) ^ 2)) ∧ rexp (-(a * (x.ofLp 1 - c) ^ 2)) ≤ ∑ u, s u * eU (X 1) a c (j u)
  obtain ⟨k, t, k1, t0, t1, C⟩ := env1 (N 2) (X 2) (x 2)
  --> k : Fin 2 → ℕ;  t : Fin 2 → ℝ;  k1 : ∀ (u : Fin 2), k u < N 2 + 2;  t0 : ∀ (u : Fin 2), 0 ≤ t u
  --> t1 : ∑ u, t u = 1
  --> C : ∀ a > 0, ∀ (c : ℝ), X 2 0 ≤ c ∧ c ≤ X 2 (N 2 + 1) → ∑ u, t u * eL (N 2) (X 2) a c (k u) ≤ rexp (-(a * (x.ofLp 2 - c) ^ 2)) ∧ rexp (-(a * (x.ofLp 2 - c) ^ 2)) ≤ ∑ u, t u * eU (X 2) a c (k u)
  have e (f g h : ℕ → ℝ) : ∑ u : Fin 2 × Fin 2 × Fin 2, r u.1 * s u.2.1 * t u.2.2 * (f (i u.1) * g (j u.2.1) * h (k u.2.2)) =
      (∑ u, r u * f (i u)) * (∑ u, s u * g (j u)) * ∑ u, t u * h (k u) := by
    simp only [Fintype.sum_prod_type, Fin.sum_univ_two]; ring
  refine ⟨fun u => i u.1, fun u => j u.2.1, fun u => k u.2.2, fun u => r u.1 * s u.2.1 * t u.2.2, fun F C h => ?_, fun a a0 c h => ?_⟩
  --> F : ℕ → ℕ → ℕ → ℝ;  C : ℝ;  h : ∀ i < N 0 + 2, ∀ j < N 1 + 2, ∀ k < N 2 + 2, F i j k ≤ C
  --> ⊢ ∑ u, (fun u => r u.1 * s u.2.1 * t u.2.2) u * F ((fun u => i u.1) u) ((fun u => j u.2.1) u) ((fun u => k u.2.2) u) ≤ C
  · refine (sum_le_sum fun u _ => mul_le_mul_of_nonneg_left (h _ (i1 _) _ (j1 _) _ (k1 _)) (mul_nonneg (mul_nonneg (r0 _) (s0 _)) (t0 _))).trans ?_
    --> ⊢ ∑ i, r i.1 * s i.2.1 * t i.2.2 * C ≤ C
    have := e (fun _ => 1) (fun _ => 1) fun _ => 1
    --> this : ∑ u, r u.1 * s u.2.1 * t u.2.2 * (1 * 1 * 1) = ((∑ u, r u * 1) * ∑ u, s u * 1) * ∑ u, t u * 1
    simp only [mul_one, r1, s1, t1] at this
    --> this : ∑ x, r x.1 * s x.2.1 * t x.2.2 = 1
    rw [← sum_mul, this, one_mul]
  --> a : ℝ;  a0 : a > 0;  c : ℕ → ℝ;  h : ∀ k < 3, X k 0 ≤ c k ∧ c k ≤ X k (N k + 1)
  --> ⊢ ∑ u, (fun u => r u.1 * s u.2.1 * t u.2.2) u * (eL (N 0) (X 0) a (c 0) ((fun u => i u.1) u) * eL (N 1) (X 1) a (c 1) ((fun u => j u.2.1) u) * eL (N 2) (X 2) a (c 2) ((fun u => k u.2.2) u)) ≤ gs a c x ∧ gs a c x ≤ ∑ u, (fun u => r u.1 * s u.2.1 * t u.2.2) u * (eU (X 0) a (c 0) ((fun u => i u.1) u) * eU (X 1) a (c 1) ((fun u => j u.2.1) u) * eU (X 2) a (c 2) ((fun u => k u.2.2) u))
  have A := A a a0 _ (h 0 (by simp)); have B := B a a0 _ (h 1 (by simp)); have C := C a a0 _ (h 2 (by simp))
  --> A : ∑ u, r u * eL (N 0) (X 0) a (c 0) (i u) ≤ rexp (-(a * (x.ofLp 0 - c 0) ^ 2)) ∧ rexp (-(a * (x.ofLp 0 - c 0) ^ 2)) ≤ ∑ u, r u * eU (X 0) a (c 0) (i u)
  --> B : ∑ u, s u * eL (N 1) (X 1) a (c 1) (j u) ≤ rexp (-(a * (x.ofLp 1 - c 1) ^ 2)) ∧ rexp (-(a * (x.ofLp 1 - c 1) ^ 2)) ≤ ∑ u, s u * eU (X 1) a (c 1) (j u)
  --> C : ∑ u, t u * eL (N 2) (X 2) a (c 2) (k u) ≤ rexp (-(a * (x.ofLp 2 - c 2) ^ 2)) ∧ rexp (-(a * (x.ofLp 2 - c 2) ^ 2)) ≤ ∑ u, t u * eU (X 2) a (c 2) (k u)
  simp only [e, gs, sq3, pt0, pt1, pt2, mul_add, neg_add, exp_add]
  have m {a b c a' b' c' : ℝ} (x : a ≤ a') (y : b ≤ b') (z : c ≤ c') (_ : 0 ≤ a) (_ : 0 ≤ b) (_ : 0 ≤ c) : a * b * c ≤ a' * b' * c' := by
    have : 0 ≤ a' := by linarith
    have : 0 ≤ b' := by linarith
    gcongr
  exact ⟨m A.1 B.1 C.1 (sum_nonneg fun u _ => mul_nonneg (r0 u) (eL_nn ..)) (sum_nonneg fun u _ => mul_nonneg (s0 u) (eL_nn ..))
    (sum_nonneg fun u _ => mul_nonneg (t0 u) (eL_nn ..)), m A.2 B.2 C.2 (exp_nonneg _) (exp_nonneg _) (exp_nonneg _)⟩

end MS
end

noncomputable section
namespace MS
open Function

section
variable {E F : Type} [NormedAddCommGroup E] [NormedSpace ℝ E] [NormedAddCommGroup F] [NormedSpace ℝ F] {f : E → ℝ}
lemma Dc.mc (h : Dc f) {T : F → E} (c : Continuous T) : Ml fun x => f (T x) :=
  let ⟨C, hC⟩ := h.bd; Ml.bdd (h.c.comp c) C fun _ => hC _
lemma Dc.comp (h : Dc f) {T : F → E} (c : Continuous T) (n : ∀ x, ‖x‖ ≤ ‖T x‖) : Dc fun x => f (T x) :=
  ⟨h.c.comp c, fun b b0 => (h.b b b0).imp fun C hC X => le_trans (by gcongr; exact n X) (hC (T X))⟩
end
lemma Dc.one {u : Space → ℝ} (h : Dc u) (i : Fin 10) : Ml fun X : Conf => u (X i) := h.mc (continuous_apply i)
macro_rules | `(tactic| ml0) => `(tactic| ((with_reducible apply Dc.one); dc0))

variable {ψ F G : Conf → ℝ} {u v u' v' : Space → ℝ} {i j : Fin 10}
def cc (i : Fin 10) (v : Space → ℝ) (F : Conf → ℝ) (X : Conf) : ℝ := ∫ y, v y * F (update X i y)
def Eo (i : Fin 10) (u v : Space → ℝ) (F : Conf → ℝ) (X : Conf) : ℝ := u (X i) * cc i v F X
def ip (F G : Conf → ℝ) : ℝ := ∫ X, F X * G X
lemma ip_comm (F G) : ip F G = ip G F := by simp only [ip, mul_comm]
lemma Dc.hp (h : Dc F) (h' : Dc G) : HI (fun X => F X * G X) (ip F G) := (h.mulR h'.ml).hi
lemma norm_upd (X : Conf) (i y) : ‖y‖ ≤ ‖update X i y‖ := by simpa using norm_le_pi_norm (update X i y) i
lemma norm_upd' (X : Conf) (i y) : ‖X‖ ≤ max ‖X i‖ ‖update X i y‖ := (pi_norm_le_iff_of_nonneg (by positivity)).2 fun j => by
  --> ⊢ ‖X j‖ ≤ max ‖X i‖ ‖update X i y‖
  by_cases h : j = i
  --> h : j = i
  · simp [h]
  --> h : ¬j = i
  · exact le_max_of_le_right (by simpa [h] using norm_le_pi_norm (update X i y) j)
lemma Dc.sl (h : Dc F) (X i) : Dc fun y => F (update X i y) := h.comp (by fun_prop) (norm_upd X i)
lemma Dc.eo (hu : Dc u) (hv : Dc v) (h : Dc F) : Dc (Eo i u v F) := by
  obtain ⟨C, hC⟩ := h.bd
  --> C : ℝ;  hC : ∀ (x : Conf), |F x| ≤ C
  have := h.c; have := hv.c
  --> this✝ : Continuous F;  this : Continuous v
  refine ⟨(hu.one i).c.mul (continuous_of_dominated (fun X => Continuous.aestronglyMeasurable (by fun_prop))
    (fun X => .of_forall fun y => ?_) (hv.int.norm.mul_const C) (.of_forall fun y => by fun_prop)), fun b b0 => ?_⟩
  --> X : Conf;  y : Space  ⊢ ‖v y * F (update X i y)‖ ≤ ‖v y‖ * C
  · rw [norm_mul]; gcongr; /-> ⊢ ‖F (update X i y)‖ ≤ C -/ exact hC _
  --> b : ℝ;  b0 : 0 ≤ b  ⊢ ∃ C, ∀ (x : Conf), |Eo i u v F x| * rexp (b * ‖x‖) ≤ C
  obtain ⟨A, hA⟩ := hu.b b b0; obtain ⟨B, hB⟩ := h.b b b0
  --> A : ℝ;  hA : ∀ (x : Space), |u x| * rexp (b * ‖x‖) ≤ A;  B : ℝ
  --> hB : ∀ (x : Conf), |F x| * rexp (b * ‖x‖) ≤ B
  refine ⟨∫ y, ‖v y‖ * (A * B), fun X => ?_⟩
  --> X : Conf  ⊢ |Eo i u v F X| * rexp (b * ‖X‖) ≤ ∫ (y : Space), ‖v y‖ * (A * B)
  rw [← abs_exp, ← abs_mul, Eo, cc, ← integral_const_mul, ← integral_mul_const, ← norm_eq_abs]
  --> ⊢ ‖∫ (a : Space), u (X i) * (v a * F (update X i a)) * rexp (b * ‖X‖)‖ ≤ ∫ (y : Space), ‖v y‖ * (A * B)
  refine norm_integral_le_of_norm_le (hv.int.norm.mul_const _) (.of_forall fun y => ?_)
  --> y : Space  ⊢ ‖u (X i) * (v y * F (update X i y)) * rexp (b * ‖X‖)‖ ≤ ‖v y‖ * (A * B)
  grw [← mul_le_mul (hA (X i)) (hB (update X i y)) (by positivity) (le_trans (by positivity) (hA 0))]
  --> ⊢ … ≤ ‖v y‖ * (|u (X i)| * rexp (b * ‖X i‖) * (|F (update X i y)| * rexp (b * ‖update X i y‖)))
  simp only [norm_mul, norm_eq_abs, abs_exp]
  --> ⊢ |u (X i)| * (|v y| * |F (update X i y)|) * rexp (b * ‖X‖) ≤ |v y| * …
  grw [(norm_upd' X i y).trans (max_le_add_of_nonneg (norm_nonneg _) (norm_nonneg _)), mul_add, exp_add]
  --> ⊢ … * (rexp (b * ‖X i‖) * rexp (b * ‖update X i y‖)) ≤ …
  exact le_of_eq (by ring)
macro_rules | `(tactic| dc0) => `(tactic| ((with_reducible apply Dc.eo) <;> dcy))
lemma Eo_upd (X y) : Eo i u v F (update X i y) = u y * cc i v F X := by simp [Eo, cc]
lemma int_eo (X) : ∫ y, F (update X i y) * Eo i u v G (update X i y) = cc i u F X * cc i v G X := by
  simp only [Eo_upd, ← mul_assoc, integral_mul_const]; simp only [mul_comm (F _)]; /-> ⊢ (∫ (a : Space), u a * F (update X i a)) * cc i v G X = cc i u F X * cc i v G X -/ rfl
lemma eo_adj (hu : Dc u) (hv : Dc v) (hF : Dc F) (hG : Dc G) : ip F (Eo i u v G) = ip G (Eo i v u F) :=
  slice_eq (hF.hp (by dcy)) (hG.hp (by dcy)) i fun X => by rw [int_eo, int_eo, mul_comm]
lemma eo_same (hu : Dc u) (hv : Dc v) (hu' : Dc u') (hv' : Dc v') (h : Dc ψ) :
    ip (Eo i u v ψ) (Eo i u' v' ψ) = (∫ x, u x * u' x) * ip ψ (Eo i v v' ψ) :=
  slice_eq (Dc.hp (by dcy) (by dcy)) ((h.hp (by dcy)).mul _) i fun X => by
    --> ⊢ ∫ (y : Space), Eo i u v ψ (update X i y) * Eo i u' v' ψ (update X i y) = ∫ (y : Space), (∫ (x : Space), u x * u' x) * (ψ (update X i y) * Eo i v v' ψ (update X i y))
    rw [integral_const_mul, int_eo (F := ψ), ← integral_mul_const]; simp only [Eo_upd]; congr 1; ext; /-> x✝ : Space  ⊢ u x✝ * cc i v ψ X * (u' x✝ * cc i v' ψ X) = u x✝ * u' x✝ * (cc i v ψ X * cc i v' ψ X) -/ ring
def zz (i j : Fin 10) (u v : Space → ℝ) (ψ : Conf → ℝ) (X : Conf) : ℝ := ∫ p : Space × Space, u p.1 * v p.2 * ψ (update (update X i p.1) j p.2)
lemma eo_eo (n : i ≠ j) (hu : Dc u') (hv : Dc v') (h : Dc ψ) (X) : Eo i u u' (Eo j v v' ψ) X = u (X i) * v (X j) * zz i j u' v' ψ X := by
  rw [zz, Measure.volume_eq_prod, integral_prod _ ((hu.prod hv).mulR (h.mc (by fun_prop))).int]
  --> ⊢ Eo i u u' (Eo j v v' ψ) X = u (X i) * v (X j) * ∫ (x : Space) (y : Space), u' (x, y).1 * v' (x, y).2 * ψ (update (update X i (x, y).1) j (x, y).2)
  simp only [Eo, cc, update_of_ne n.symm, ← integral_const_mul]
  --> ⊢ ∫ (a : Space) (a_1 : Space), u (X i) * (u' a * (v (X j) * (v' a_1 * ψ (update (update X i a) j a_1)))) = ∫ (a : Space) (a_1 : Space), u (X i) * v (X j) * (u' a * v' a_1 * ψ (update (update X i a) j a_1))
  congr 1; ext; congr 1; ext; /-> x✝¹ x✝ : Space  ⊢ u (X i) * (u' x✝¹ * (v (X j) * (v' x✝ * ψ (update (update X i x✝¹) j x✝)))) = u (X i) * v (X j) * (u' x✝¹ * v' x✝ * ψ (update (update X i x✝¹) j x✝)) -/ ring
lemma zz_comm (n : i ≠ j) (X) : zz i j u v ψ X = zz j i v u ψ X := by
  rw [zz, Measure.volume_eq_prod, ← integral_prod_swap]; simp only [Prod.swap, update_comm n, mul_comm (u _)]; /-> ⊢ ∫ (z : Space × Space), v z.1 * u z.2 * ψ (update (update X j z.1) i z.2) ∂volume.prod volume = zz j i v u ψ X -/ rfl
def g2 (ψ : Conf → ℝ) (i j : Fin 10) (u v u' v' : Space → ℝ) : ℝ := ip ψ (Eo i u u' (Eo j v v' ψ))
lemma g2_comm (n : i ≠ j) (hu : Dc u') (hv : Dc v') (h : Dc ψ) : g2 ψ i j u v u' v' = g2 ψ j i v u v' u' := by
  simp only [g2, ip, eo_eo n hu hv h, eo_eo n.symm hv hu h, zz_comm n, mul_comm (u _)]
lemma upd_swap (n : i ≠ j) (X : Conf) (y z) : update (update X i y ∘ Equiv.swap i j) i z = update (update X j y) i z := by
  ext1 l; simp only [update_apply, comp_apply, Equiv.swap_apply_def]; /-> l : Fin 10  ⊢ (if l = i then z else if (if l = i then j else if l = j then i else l) = i then y else X (if l = i then j else if l = j then i else l)) = if l = i then z else if l = j then y else X l -/ split_ifs <;> simp_all
lemma g2_pauli (n : i ≠ j) (s : i.val < 5 ↔ j.val < 5) (p : Pauli 5 ψ) (hu : Dc u') (hv : Dc v') (h : Dc ψ) :
    g2 ψ i j u v u' v' = -g2 ψ i j u v v' u' := by
  have e (X) : zz i j u' v' ψ X = -zz i j v' u' ψ X := by
    rw [zz_comm n, zz, zz, ← integral_neg]; congr 1; ext q
    --> q : Space × Space
    --> ⊢ v' q.1 * u' q.2 * ψ (update (update X j q.1) i q.2) = -(v' q.1 * u' q.2 * ψ (update (update X i q.1) j q.2))
    rw [← mul_neg, ← p i j n s]; congr 2
    --> ⊢ update (update X j q.1) i q.2 = update (update X i q.1) j q.2 ∘ ⇑(Equiv.swap i j)
    ext1 l; simp only [update_apply, comp_apply, Equiv.swap_apply_def]; /-> l : Fin 10  ⊢ (if l = i then q.2 else if l = j then q.1 else X l) = if (if l = i then j else if l = j then i else l) = j then q.2 else if (if l = i then j else if l = j then i else l) = i then q.1 else X (if l = i then j else if l = j then i else l) -/ split_ifs <;> simp_all
  simp only [g2, ip, eo_eo n hu hv h, eo_eo n hv hu h, e, mul_neg, integral_neg]
lemma g2_ip (hu : Dc u) (hv : Dc v) (hu' : Dc u') (hv' : Dc v') (h : Dc ψ) : ip (Eo i u v ψ) (Eo j u' v' ψ) = g2 ψ i j v u' u v' := by
  rw [ip_comm, eo_adj hu hv (by dcy) h]; /-> ⊢ ip ψ (Eo i v u (Eo j u' v' ψ)) = g2 ψ i j v u' u v' -/ rfl
lemma g2_x (n : i ≠ j) (hu : Dc u) (hv : Dc v) (hu' : Dc u') (hv' : Dc v') (h : Dc ψ) :
    ip (Eo i u v ψ) (pm (Equiv.swap i j) (Eo i u' v' ψ)) = g2 ψ i j v u' v' u := by
  rw [ip_comm, eo_adj hu hv (Dc.pm (by dcy) _) h, g2_comm n hv' hu h, g2]; congr 1; ext X
  --> X : Conf  ⊢ Eo i v u (pm (Equiv.swap i j) (Eo i u' v' ψ)) X = Eo j u' u (Eo i v v' ψ) X
  simp only [Eo, cc, pm, comp_apply, Equiv.swap_apply_left, update_of_ne n.symm, update_of_ne n, upd_swap n, ← integral_const_mul]
  --> ⊢ ∫ (a : Space) (a_1 : Space), v (X i) * (u a * (u' (X j) * (v' a_1 * ψ (update (update X j a) i a_1)))) = ∫ (a : Space) (a_1 : Space), u' (X j) * (u a * (v (X i) * (v' a_1 * ψ (update (update X j a) i a_1))))
  congr 1; ext; congr 1; ext; /-> x✝¹ x✝ : Space  ⊢ v (X i) * (u x✝¹ * (u' (X j) * (v' x✝ * ψ (update (update X j x✝¹) i x✝)))) = u' (X j) * (u x✝¹ * (v (X i) * (v' x✝ * ψ (update (update X j x✝¹) i x✝)))) -/ ring

section Young
variable {E : Type} [NormedAddCommGroup E] [NormedSpace ℝ E] [FiniteDimensional ℝ E] [MeasureSpace E] [BorelSpace E] [(volume : Measure E).IsAddHaarMeasure]
structure Inv (T : E → E) : Prop where
  m : MeasurePreserving T
  c : Continuous T
  i : ∀ p, T (T p) = p
  n : ∀ p, ‖p‖ ≤ ‖T p‖
def Yo (T : Fin 10 → E → E) (s : Finset (Fin 10)) (w : E → ℝ) (p : E) : ℝ := w p - ∑ i ∈ s, w (T i p)
variable {T : Fin 10 → E → E} {s : Finset (Fin 10)} {w w' : E → ℝ}
lemma Dc.yo (h : Dc w) (I : ∀ i, Inv (T i)) (s) : Dc (Yo T s w) := h.sub (Dc.sum _ fun i => h.comp (I i).c (I i).n)
lemma yo_anti (I : ∀ i, Inv (T i)) (a : ∀ i ∈ s, ∀ j ∈ s, i ≠ j → ∀ p, w (T j (T i p)) = -w (T j p)) (i) (hi : i ∈ s) (p) :
    Yo T s w (T i p) = -Yo T s w p := by
  simp only [Yo, ← add_sum_erase s _ hi, (I i).i]
  --> ⊢ w (T i p) - (w p + ∑ i_1 ∈ s.erase i, w (T i_1 (T i p))) = -(w p - (w (T i p) + ∑ i ∈ s.erase i, w (T i p)))
  rw [sum_congr rfl fun j hj => a i hi j (mem_of_mem_erase hj) (ne_of_mem_erase hj).symm p, sum_neg_distrib]; /-> ⊢ w (T i p) - (w p + -∑ x ∈ s.erase i, w (T x p)) = -(w p - (w (T i p) + ∑ i ∈ s.erase i, w (T i p))) -/ ring
lemma yo_int (I : ∀ i, Inv (T i)) (h : Dc w) (h' : Dc w') (a : ∀ i ∈ s, ∀ p, w' (T i p) = -w' p) :
    0 ≤ ∫ p, w' p * Yo T s w p → 0 ≤ ∫ p, w' p * w p := by
  have d := h'.mulR h.ml
  --> d : Dc fun x => w' x * w x
  have k (i) : HI (fun p => w' (T i p) * w (T i p)) (∫ p, w' p * w p) := ⟨(d.comp (I i).c (I i).n).int, (I i).m.integral_comp
    (MeasurableEquiv.ofInvolutive _ (I i).i (I i).m.measurable).measurableEmbedding fun p => w' p * w p⟩
  have : HI (fun p => w' p * Yo T s w p) ((1 + s.card) * ∫ p, w' p * w p) := (d.hi.add (HI.sum s k)).cg
    (fun p => by simp +contextual only [a, neg_mul, sum_neg_distrib, ← mul_sum, Yo]; ring) (by simp [add_mul])
  rw [this.e]; /-> ⊢ 0 ≤ (1 + ↑(#s)) * ∫ (p : E), w' p * w p → 0 ≤ ∫ (p : E), w' p * w p -/ exact fun h => nonneg_of_mul_nonneg_right h (by positivity)
end Young

def opp (i : Fin 10) : Finset (Fin 10) := univ.filter fun j => ¬(i.val < 5 ↔ j.val < 5)
lemma mem_opp : j ∈ opp i ↔ ¬(i.val < 5 ↔ j.val < 5) := by simp [opp]
lemma opp_ne (h : j ∈ opp i) : i ≠ j := by rintro rfl; /-> h : i ∈ opp i  ⊢ False -/ simp [mem_opp] at h
lemma sum_opp (f : Fin 10 → ℝ) (h : ∀ j, i ≠ j → (i.val < 5 ↔ j.val < 5) → f j = 0) : ∑ j ∈ opp i, f j = ∑ j ∈ univ.erase i, f j :=
  sum_subset (fun j hj => by simp [(opp_ne hj).symm]) fun j a b => h j (ne_of_mem_erase a).symm (by simpa [mem_opp] using b)
lemma flip_pos (h : Dc F) (p : ∀ a ∈ opp i, ∀ b ∈ opp i, a ≠ b → ∀ X, F (X ∘ Equiv.swap a b) = -F X) :
    ∑ j ∈ opp i, ip F (pm (Equiv.swap i j) F) ≤ ip F F := by
  have I (j) : Inv fun X : Conf => X ∘ Equiv.swap i j :=
    ⟨(volume_measurePreserving_piCongrLeft (fun _ : Fin 10 => Space) (Equiv.swap i j)).symm, (perm_sm _).continuous, fun X => by simp [comp_def], norm_perm _⟩
  have := yo_int I h (h.yo I (opp i)) (yo_anti I fun a ha b hb n X => by
    --> a : Fin 10;  ha : a ∈ opp i;  b : Fin 10;  hb : b ∈ opp i;  n : a ≠ b;  X : Conf
    --> ⊢ F ((X ∘ ⇑(Equiv.swap i a)) ∘ ⇑(Equiv.swap i b)) = -F (X ∘ ⇑(Equiv.swap i b))
    rw [← p a ha b hb n]; congr 1; ext1 l
    --> l : Fin 10
    --> ⊢ ((X ∘ ⇑(Equiv.swap i a)) ∘ ⇑(Equiv.swap i b)) l = ((X ∘ ⇑(Equiv.swap i b)) ∘ ⇑(Equiv.swap a b)) l
    have := opp_ne ha; have := opp_ne hb
    --> this✝ : i ≠ a;  this : i ≠ b
    simp only [comp_apply]; congr 1; simp only [Equiv.swap_apply_def]; clear p; grind) (integral_nonneg fun _ => mul_self_nonneg _)
  --> this : 0 ≤ ∫ (p : Conf), Yo (fun i_1 X => X ∘ ⇑(Equiv.swap i i_1)) (opp i) F p * F p
  exact sub_nonneg.1 (this.trans_eq (((h.hp h).sub (HI.sum (opp i) fun j => h.hp (h.pm (Equiv.swap i j)))).cg
    (fun X => by simp only [Yo, pm, ← mul_sum]; ring) rfl).e)

instance : (volume : Measure (Conf × Space × Space)).IsAddHaarMeasure := Measure.prod.instIsAddHaarMeasure _ _
def Ta (i : Fin 10) (p : Conf × Space × Space) : Conf × Space × Space := (update p.1 i p.2.1, p.1 i, p.2.2)
def Tb (i : Fin 10) (p : Conf × Space × Space) : Conf × Space × Space := (update p.1 i p.2.2, p.2.1, p.1 i)
lemma Ta_inv (i) : Inv (Ta i) := by
  refine ⟨?_, by unfold Ta; fun_prop, by simp [Ta], fun p => ?_⟩
  --> ⊢ MeasurePreserving (Ta i) volume volume
  · have a := measurePreserving_prodAssoc (volume : Measure Conf) (volume : Measure Space) (volume : Measure Space)
    --> a : MeasurePreserving (⇑MeasurableEquiv.prodAssoc) ((volume.prod volume).prod volume) (volume.prod (volume.prod volume))
    exact a.comp (((Measure.measurePreserving_swap.comp ((sw_mp i).comp Measure.measurePreserving_swap)).prod (.id volume)).comp a.symm)
  --> p : Conf × Space × Space  ⊢ ‖p‖ ≤ ‖Ta i p‖
  have := norm_upd p.1 i p.2.1; have := norm_upd' p.1 i p.2.1
  --> this✝ : ‖p.2.1‖ ≤ ‖update p.1 i p.2.1‖;  this : ‖p.1‖ ≤ max ‖p.1 i‖ ‖update p.1 i p.2.1‖
  simp only [Ta, Prod.norm_def]; /-> ⊢ max ‖p.1‖ (max ‖p.2.1‖ ‖p.2.2‖) ≤ max ‖update p.1 i p.2.1‖ (max ‖p.1 i‖ ‖p.2.2‖) -/ refine max_le ?_ (max_le ?_ ?_) <;> simp only [le_max_iff, le_refl] at * <;> tauto
lemma Tb_inv (i) : Inv (Tb i) := by
  refine ⟨?_, by unfold Tb; fun_prop, by simp [Tb], fun p => ?_⟩
  --> ⊢ MeasurePreserving (Tb i) volume volume
  · have a := (MeasurePreserving.id (volume : Measure Conf)).prod (Measure.measurePreserving_swap (μ := (volume : Measure Space)) (ν := (volume : Measure Space)))
    --> a : MeasurePreserving (Prod.map id Prod.swap) (volume.prod (volume.prod volume)) (volume.prod (volume.prod volume))
    exact a.comp ((Ta_inv i).m.comp a)
  --> p : Conf × Space × Space  ⊢ ‖p‖ ≤ ‖Tb i p‖
  have := norm_upd p.1 i p.2.2; have := norm_upd' p.1 i p.2.2
  --> this✝ : ‖p.2.2‖ ≤ ‖update p.1 i p.2.2‖;  this : ‖p.1‖ ≤ max ‖p.1 i‖ ‖update p.1 i p.2.2‖
  simp only [Tb, Prod.norm_def]; /-> ⊢ max ‖p.1‖ (max ‖p.2.1‖ ‖p.2.2‖) ≤ max ‖update p.1 i p.2.2‖ (max ‖p.2.1‖ ‖p.1 i‖) -/ refine max_le ?_ (max_le ?_ ?_) <;> simp only [le_max_iff, le_refl] at * <;> tauto
lemma upd_upd (n : i ≠ j) (X : Conf) (y) : update (update X i y) j (X i) = update X j y ∘ Equiv.swap i j := by
  ext1 l; simp only [update_apply, comp_apply, Equiv.swap_apply_def]; /-> l : Fin 10  ⊢ (if l = j then X i else if l = i then y else X l) = if (if l = i then j else if l = j then i else l) = j then y else X (if l = i then j else if l = j then i else l) -/ split_ifs <;> simp_all

def ww2 (ψ : Conf → ℝ) (f : Space × Space → ℝ) (p : Conf × Space × Space) : ℝ := ψ p.1 * f p.2
def YY (w : Conf × Space × Space → ℝ) := Yo Ta (opp 9) (Yo Tb (opp 0) w)
lemma hole_pos (h : Dc ψ) (p : Pauli 5 ψ) {f} (hf : Dc f) : 0 ≤ ∫ q, YY (ww2 ψ f) q * ww2 ψ f q := by
  have d : Dc (ww2 ψ f) := h.prod hf
  have d1 := d.yo Tb_inv (opp 0); have d2 := d1.yo Ta_inv (opp 9)
  --> d1 : Dc (Yo Tb (opp 0) (ww2 ψ f));  d2 : Dc (Yo Ta (opp 9) (Yo Tb (opp 0) (ww2 ψ f)))
  have P {k i j} (a : i ∈ opp k) (b : j ∈ opp k) (n : i ≠ j) (X y) : ψ (update (update X i y) j (X i)) = -ψ (update X j y) := by
    rw [upd_upd n, p i j n]; rw [mem_opp] at a b; /-> a : ¬(↑k < 5 ↔ ↑i < 5);  b : ¬(↑k < 5 ↔ ↑j < 5)  ⊢ ↑i < 5 ↔ ↑j < 5 -/ omega
  have C {i j} (a : i ∈ opp 9) (b : j ∈ opp 0) (q) : Tb j (Ta i q) = Ta i (Tb j q) := by
    have n : i ≠ j := by rintro rfl; simp [mem_opp] at a b; /-> a : ↑i < 5;  b : 5 ≤ ↑i  ⊢ False -/ omega
    simp [Ta, Tb, n, n.symm, update_comm n]
  have B := yo_anti (s := opp 0) (w := ww2 ψ f) Tb_inv fun i a j b n q => by simp [ww2, Tb, P a b n, n.symm]
  --> B : ∀ i ∈ opp 0, ∀ (p : Conf × Space × Space), Yo Tb (opp 0) (ww2 ψ f) (Tb i p) = -Yo Tb (opp 0) (ww2 ψ f) p
  unfold YY
  --> ⊢ 0 ≤ ∫ (q : Conf × Space × Space), Yo Ta (opp 9) (Yo Tb (opp 0) (ww2 ψ f)) q * ww2 ψ f q
  refine yo_int (s := opp 0) Tb_inv d d2 (fun j b q => ?_) (yo_int Ta_inv d1 d2 (yo_anti Ta_inv fun i a j b n q => ?_) (integral_nonneg fun _ => mul_self_nonneg _))
  --> j : Fin 10;  b : j ∈ opp 0;  q : Conf × Space × Space
  --> ⊢ Yo Ta (opp 9) (Yo Tb (opp 0) (ww2 ψ f)) (Tb j q) = -Yo Ta (opp 9) (Yo Tb (opp 0) (ww2 ψ f)) q
  · rw [Yo, B j b, sum_congr rfl fun i a => by rw [← C a b, B j b], sum_neg_distrib, neg_sub_neg, ← neg_sub]; /-> ⊢ -(Yo Tb (opp 0) (ww2 ψ f) q - ∑ x ∈ opp 9, Yo Tb (opp 0) (ww2 ψ f) (Ta x q)) = … -/ rfl
  --> i : Fin 10;  a : i ∈ opp 9;  j : Fin 10;  b : j ∈ opp 9;  n : i ≠ j;  q : Conf × Space × Space
  --> ⊢ Yo Tb (opp 0) (ww2 ψ f) (Ta j (Ta i q)) = -Yo Tb (opp 0) (ww2 ψ f) (Ta j q)
  have A (q) : ww2 ψ f (Ta j (Ta i q)) = -ww2 ψ f (Ta j q) := by simp [ww2, Ta, P a b n, n.symm]
  rw [Yo, A, sum_congr rfl fun l c => by rw [C b c, C a c, A, ← C b c], sum_neg_distrib, neg_sub_neg, ← neg_sub]; /-> ⊢ -(ww2 ψ f (Ta j q) - ∑ x ∈ opp 0, ww2 ψ f (Tb x (Ta j q))) = -Yo Tb (opp 0) (ww2 ψ f) (Ta j q) -/ rfl

def t1 (ψ : Conf → ℝ) (u v : Space → ℝ) : ℝ := ∑ i, ip ψ (Eo i u v ψ)
def t2 (ψ : Conf → ℝ) (u v u' v' : Space → ℝ) : ℝ := ps fun i j => g2 ψ i j u v u' v'
lemma sum_ud (f : Fin 10 → ℝ) : ∑ i, f i = ∑ i ∈ opp 9, f i + ∑ i ∈ opp 0, f i := by
  rw [show opp 0 = (opp 9)ᶜ by decide, sum_add_sum_compl]
lemma hole_val (h : Dc ψ) (n : nrm ψ = 1) (hu : Dc u) (hv : Dc v) (hu' : Dc u') (hv' : Dc v') :
    HI (fun q => YY (ww2 ψ fun p => u p.1 * v p.2) q * ww2 ψ (fun p => u' p.1 * v' p.2) q)
      ((∫ x, u x * u' x) * (∫ x, v x * v' x) - (∫ x, u x * u' x) * ∑ j ∈ opp 0, ip ψ (Eo j v v' ψ) -
        (∫ x, v x * v' x) * ∑ i ∈ opp 9, ip ψ (Eo i u u' ψ) + ∑ i ∈ opp 9, ∑ j ∈ opp 0, g2 ψ i j u v u' v') := by
  have d := h.prod (hu.prod hv); have d' := h.prod (hu'.prod hv')
  --> d : Dc fun p => ψ p.1 * (u p.2.1 * v p.2.2);  d' : Dc fun p => ψ p.1 * (u' p.2.1 * v' p.2.2)
  have K (T : Conf × Space × Space → Conf × Space × Space) (c : Continuous T) (F : Conf → ℝ)
      (e : ∀ X, ∫ p, ww2 ψ (fun p => u p.1 * v p.2) (T (X, p)) * (u' p.1 * v' p.2) = F X) :
      HI (fun q => ww2 ψ (fun p => u p.1 * v p.2) (T q) * ww2 ψ (fun p => u' p.1 * v' p.2) q) (ip ψ F) := by
    have i := (d'.mulL (d.mc c)).int
    --> i : Integrable (fun x => ψ (T x).1 * (u (T x).2.1 * v (T x).2.2) * (ψ x.1 * (u' x.2.1 * v' x.2.2))) volume
    refine ⟨i, (integral_prod _ i).trans ?_⟩
    --> ⊢ ∫ (x : Conf) (y : Space × Space), ψ (T (x, y)).1 * (u (T (x, y)).2.1 * v (T (x, y)).2.2) * (ψ (x, y).1 * (u' (x, y).2.1 * v' (x, y).2.2)) = ip ψ F
    simp only [ip, ← e, ← integral_const_mul, ww2]; congr 1; ext; congr 1; ext; /-> x✝¹ : Conf;  x✝ : Space × Space  ⊢ ψ (T (x✝¹, x✝)).1 * (u (T (x✝¹, x✝)).2.1 * v (T (x✝¹, x✝)).2.2) * (ψ x✝¹ * (u' x✝.1 * v' x✝.2)) = ψ x✝¹ * (ψ (T (x✝¹, x✝)).1 * (u (T (x✝¹, x✝)).2.1 * v (T (x✝¹, x✝)).2.2) * (u' x✝.1 * v' x✝.2)) -/ ring
  have a := K (fun q => q) continuous_id (fun X => (∫ x, u x * u' x) * (∫ x, v x * v' x) * ψ X) fun X => by
    --> X : Conf
    --> ⊢ ∫ (p : Space × Space), ww2 ψ (fun p => u p.1 * v p.2) (X, p) * (u' p.1 * v' p.2) = … * ψ X
    rw [← integral_prod_mul, ← integral_mul_const]; congr 1; ext; simp only [ww2]; /-> x✝ : Space × Space  ⊢ ψ X * (u x✝.1 * v x✝.2) * (u' x✝.1 * v' x✝.2) = u x✝.1 * u' x✝.1 * (v x✝.2 * v' x✝.2) * ψ X -/ ring
  --> a : HI (fun q => ww2 ψ (fun p => u p.1 * v p.2) q * ww2 ψ (fun p => u' p.1 * v' p.2) q) (ip ψ fun X => ((∫ (x : Space), u x * u' x) * ∫ (x : Space), v x * v' x) * ψ X)
  have b (j) := K _ (Tb_inv j).c (fun X => (∫ x, u x * u' x) * Eo j v v' ψ X) fun X => by
    --> j : Fin 10;  X : Conf
    --> ⊢ ∫ (p : Space × Space), ww2 ψ (fun p => u p.1 * v p.2) (Tb j (X, p)) * (u' p.1 * v' p.2) = (∫ (x : Space), u x * u' x) * Eo j v v' ψ X
    rw [Eo, cc, ← integral_const_mul, ← integral_prod_mul]; congr 1; ext; simp only [ww2, Tb]; /-> x✝ : Space × Space  ⊢ ψ (update X j x✝.2) * (u x✝.1 * v (X j)) * (u' x✝.1 * v' x✝.2) = u x✝.1 * u' x✝.1 * (v (X j) * (v' x✝.2 * ψ (update X j x✝.2))) -/ ring
  --> b : ∀ (j : Fin 10), HI (fun q => ww2 ψ (fun p => u p.1 * v p.2) (Tb j q) * ww2 ψ (fun p => u' p.1 * v' p.2) q) (ip ψ fun X => (∫ (x : Space), u x * u' x) * Eo j v v' ψ X)
  have c (i) := K _ (Ta_inv i).c (fun X => (∫ x, v x * v' x) * Eo i u u' ψ X) fun X => by
    --> i : Fin 10;  X : Conf
    --> ⊢ ∫ (p : Space × Space), ww2 ψ (fun p => u p.1 * v p.2) (Ta i (X, p)) * (u' p.1 * v' p.2) = (∫ (x : Space), v x * v' x) * Eo i u u' ψ X
    rw [Eo, cc, ← integral_const_mul, mul_comm, ← integral_prod_mul]; congr 1; ext; simp only [ww2, Ta]; /-> x✝ : Space × Space  ⊢ ψ (update X i x✝.1) * (u (X i) * v x✝.2) * (u' x✝.1 * v' x✝.2) = u (X i) * (u' x✝.1 * ψ (update X i x✝.1)) * (v x✝.2 * v' x✝.2) -/ ring
  --> c : ∀ (i : Fin 10), HI (fun q => ww2 ψ (fun p => u p.1 * v p.2) (Ta i q) * ww2 ψ (fun p => u' p.1 * v' p.2) q) (ip ψ fun X => (∫ (x : Space), v x * v' x) * Eo i u u' ψ X)
  have e (i) (a : i ∈ opp 9) (j) (b : j ∈ opp 0) := K (fun q => Tb j (Ta i q)) ((Tb_inv j).c.comp (Ta_inv i).c) (Eo i u u' (Eo j v v' ψ)) fun X => by
    --> i : Fin 10;  a : i ∈ opp 9;  j : Fin 10;  b : j ∈ opp 0;  X : Conf
    --> ⊢ ∫ (p : Space × Space), ww2 ψ (fun p => u p.1 * v p.2) (Tb j (Ta i (X, p))) * (u' p.1 * v' p.2) = Eo i u u' (Eo j v v' ψ) X
    have n : i ≠ j := by rintro rfl; simp [mem_opp] at a b; omega
    rw [eo_eo n hu' hv' h, zz, ← integral_const_mul]; congr 1; ext; simp only [ww2, Ta, Tb, update_of_ne n.symm]; /-> x✝ : Space × Space  ⊢ ψ (update (update X i x✝.1) j x✝.2) * (u (X i) * v (X j)) * (u' x✝.1 * v' x✝.2) = u (X i) * v (X j) * (u' x✝.1 * v' x✝.2 * ψ (update (update X i x✝.1) j x✝.2)) -/ ring
  --> e : ∀ i ∈ opp 9, ∀ j ∈ opp 0, HI (fun q => ww2 ψ (fun p => u p.1 * v p.2) (Tb j (Ta i q)) * ww2 ψ (fun p => u' p.1 * v' p.2) q) (ip ψ (Eo i u u' (Eo j v v' ψ)))
  have m (c : ℝ) (F : Conf → ℝ) : ip ψ (fun X => c * F X) = c * ip ψ F := by simp only [ip, mul_left_comm _ c, integral_const_mul]
  refine (((a.sub (HI.sum (opp 0) b)).sub (HI.sum (opp 9) c)).add (HI.sum' _ fun i a => HI.sum' _ (e i a))).cg (fun q => ?_) ?_
  --> q : Conf × Space × Space
  --> ⊢ … = ww2 ψ (fun p => u p.1 * v p.2) q * ww2 ψ (fun p => u' p.1 * v' p.2) q - ∑ i ∈ opp 0, ww2 ψ (fun p => u p.1 * v p.2) (Tb i q) * ww2 ψ (fun p => u' p.1 * v' p.2) q - ∑ i ∈ opp 9, ww2 ψ (fun p => u p.1 * v p.2) (Ta i q) * ww2 ψ (fun p => u' p.1 * v' p.2) q + ∑ i ∈ opp 9, ∑ i_1 ∈ opp 0, ww2 ψ (fun p => u p.1 * v p.2) (Tb i_1 (Ta i q)) * ww2 ψ (fun p => u' p.1 * v' p.2) q
  · simp only [YY, Yo, sum_sub_distrib, ← sum_mul]; ring
  --> ⊢ … + … = (((ip ψ fun X => ((∫ (x : Space), u x * u' x) * ∫ (x : Space), v x * v' x) * ψ X) - ∑ i ∈ opp 0, ip ψ fun X => (∫ (x : Space), u x * u' x) * Eo i v v' ψ X) - ∑ i ∈ opp 9, ip ψ fun X => (∫ (x : Space), v x * v' x) * Eo i u u' ψ X) + ∑ i ∈ opp 9, ∑ i_1 ∈ opp 0, ip ψ (Eo i u u' (Eo i_1 v v' ψ))
  · simp only [m, ← mul_sum, g2, show ip ψ ψ = 1 by simpa only [ip, nrm, pow_two] using n, mul_one]

lemma cross_mul (n : i ≠ j) {b : Space → ℝ} (hb : Dc b) (hu : Dc u) (hv : Dc v) (h : Dc ψ) :
    ip (fun X => b (X j) * ψ X) (Eo i u v ψ) = ip (fun X => b (X j) * ψ X) (Eo i v u ψ) :=
  slice_eq (Dc.hp (by dcy) (by dcy)) (Dc.hp (by dcy) (by dcy)) i fun X => by
    --> ⊢ ∫ (y : Space), b (update X i y j) * ψ (update X i y) * Eo i u v ψ (update X i y) = ∫ (y : Space), b (update X i y j) * ψ (update X i y) * Eo i v u ψ (update X i y)
    simp only [update_of_ne n.symm, mul_assoc, integral_const_mul, int_eo]; /-> ⊢ b (X j) * (cc i u ψ X * cc i v ψ X) = b (X j) * (cc i v ψ X * cc i u ψ X) -/ ring
lemma upd_sm (i : Fin 10) (y : Space) : ContDiff ℝ ∞ fun X : Conf => update X i y :=
  contDiff_pi.2 fun j => by simp only [update_apply]; /-> ⊢ ContDiff ℝ ∞ fun x => if j = i then y else x j -/ split_ifs <;> fun_prop
lemma cross_dv (n : i ≠ j) (k) (hu : SD u) (hv : Dc v) (h : Test ψ) :
    ip (Dv (ev j k) ψ) (Eo i u v ψ) = -ip (Dv (ev j k) ψ) (Eo i v u ψ) := by
  have d := h.dc; have d' := (h.dv (ev j k)).dc; have du := hu.d; have us := hu.s; have hs := h.s
  --> d : Dc ψ;  d' : Dc (Dv (ev j k) ψ);  du : Dc u;  us : ContDiff ℝ ∞ u;  hs : ContDiff ℝ ∞ ψ
  have K {F G : Conf → ℝ} (a : Dc F) (b : Dc G) : HI (fun y => v y * ∫ X, F X * (u (X i) * G (update X i y))) (ip F (Eo i u v G)) := by
    have I : Integrable (fun p : Conf × Space => (u (p.1 i) * G (update p.1 i p.2)) * (F p.1 * v p.2)) (volume.prod volume) := by
      have : (volume : Measure (Conf × Space)).IsAddHaarMeasure := Measure.prod.instIsAddHaarMeasure _ _
      exact ((a.prod hv).mulL ((du.mc (by fun_prop)).mul (b.mc (by fun_prop)))).int
    refine HI.cg ⟨I.integral_prod_right, (integral_prod_symm _ I).symm.trans (integral_prod _ I)⟩ (fun y => ?_) ?_
    --> y : Space
    --> ⊢ … = ∫ (x : Conf), u ((x, y).1 i) * G (update (x, y).1 i (x, y).2) * (F (x, y).1 * v (x, y).2)
    · rw [← integral_const_mul]; congr 1; ext; /-> x✝ : Conf  ⊢ v y * (F x✝ * (u (x✝ i) * G (update x✝ i y))) = u ((x✝, y).1 i) * G (update (x✝, y).1 i (x✝, y).2) * (F (x✝, y).1 * v (x✝, y).2) -/ ring
    --> ⊢ ip F (Eo i u v G) = ∫ (x : Conf) (y : Space), u ((x, y).1 i) * G (update (x, y).1 i (x, y).2) * (F (x, y).1 * v (x, y).2)
    · simp only [ip, Eo, cc, ← integral_const_mul]; congr 1; ext; congr 1; ext; /-> x✝¹ : Conf;  x✝ : Space  ⊢ F x✝¹ * (u (x✝¹ i) * (v x✝ * G (update x✝¹ i x✝))) = u (x✝¹ i) * G (update x✝¹ i x✝) * (F x✝¹ * v x✝) -/ ring
  rw [eo_adj hv du d' d, eq_neg_iff_add_eq_zero]
  --> ⊢ ip (Dv (ev j k) ψ) (Eo i u v ψ) + ip ψ (Eo i u v (Dv (ev j k) ψ)) = 0
  refine (((K d' d).add (K d d')).eq Dc.zero.hi fun y => ?_).trans (by simp)
  --> y : Space
  --> ⊢ (v y * ∫ (X : Conf), Dv (ev j k) ψ X * (u (X i) * ψ (update X i y))) + v y * ∫ (X : Conf), ψ X * (u (X i) * Dv (ev j k) ψ (update X i y)) = 0
  have c := upd_sm i y
  --> c : ContDiff ℝ ∞ fun X => update X i y
  have s : ContDiff ℝ ∞ fun X => ψ (update X i y) := hs.comp c
  rw [← mul_add, ((d'.mulR ((du.one i).mul (d.mc c.continuous))).hi.add (d.mulR ((du.one i).mul (d'.mc c.continuous))).hi).eq
    (h.ibp (g := fun X => u (X i) * ψ (update X i y)) (.mul (by fun_prop) s) (ev j k)) fun X => ?_, mul_zero]
  --> X : Conf
  --> ⊢ … + … = Dv (ev j k) ψ X * (u (X i) * ψ (update X i y)) + ψ X * Dv (ev j k) (fun X => u (X i) * ψ (update X i y)) X
  rw [Dv_mul (by fun_prop) s, Dv_one us]; simp only [n, if_false]
  --> ⊢ … = … + ψ X * (0 * ψ (update X i y) + u (X i) * Dv (ev j k) (fun X => ψ (update X i y)) X)
  rw [Dv_aff (v := ev j k) hs c fun t => by ext1 l; by_cases e : l = i <;> simp [e, ev, n]]; /-> ⊢ … = … + ψ X * (0 * ψ (update X i y) + u (X i) * Dv (ev j k) ψ (update X i y)) -/ ring
lemma Test.sl (h : Test ψ) (X i) : Test fun y => ψ (update X i y) :=
  ⟨h.s.comp (contDiff_update _ X i), h.c.comp_isClosedEmbedding (isClosedEmbedding_update X i)⟩
lemma Dv_sl (h : Test ψ) (X i k y) : Dv (ek k) (fun y => ψ (update X i y)) y = Dv (ev i k) ψ (update X i y) :=
  Dv_aff h.s (contDiff_update _ X i) fun t => by ext1 l; /-> l : Fin 10  ⊢ update X i (y + t • ek k) l = (update X i y + t • ev i k) l -/ by_cases e : l = i <;> simp [e, ev]
lemma self_dv (k) (hu : SD u) (hv : Dc v) (h : Test ψ) : ip (Dv (ev i k) ψ) (Eo i u v ψ) = -1 * ip ψ (Eo i (Dv (ek k) u) v ψ) :=
  slice_eq ((h.dv _).dc.hp (hu.d.eo hv h.dc)) ((h.dc.hp ((hu.dv _).eo hv h.dc)).mul _) i fun X => by
    --> ⊢ ∫ (y : Space), Dv (ev i k) ψ (update X i y) * Eo i u v ψ (update X i y) = ∫ (y : Space), -1 * (ψ (update X i y) * Eo i (Dv (ek k) u) v ψ (update X i y))
    rw [integral_const_mul, int_eo, int_eo, ← mul_assoc]; congr 1
    --> ⊢ cc i u (Dv (ev i k) ψ) X = -1 * cc i (Dv (ek k) u) ψ X
    exact (((((h.sl X i).mulR hu.s).hd (ek k)).sub ((h.sl X i).mulL (Dv_sm (v := ek k) hu.s)).hi).cg (fun y => by simp only [Dv_mul (h.sl X i).s hu.s, Dv_sl h]; ring) (by simp [cc])).e

end MS
end

noncomputable section
namespace MS
open Function

def S2 (M : ℕ) (f : ℕ → ℕ → ℝ) : ℝ := ∑ p ∈ range M, ∑ q ∈ range M, f p q
def S4 (M : ℕ) (f : ℕ → ℕ → ℕ → ℕ → ℝ) : ℝ := S2 M fun p q => S2 M (f p q)
def bil (M : ℕ) (W : ℕ → ℕ → ℕ → ℕ → ℝ) (A B : ℕ → ℕ → ℝ) : ℝ := S4 M fun p q r s => A p q * B r s * W p q r s
variable {M : ℕ}
lemma S2_add (f g : ℕ → ℕ → ℝ) : (S2 M fun p q => f p q + g p q) = S2 M f + S2 M g := by simp only [S2, sum_add_distrib]
lemma S2_sub (f g : ℕ → ℕ → ℝ) : (S2 M fun p q => f p q - g p q) = S2 M f - S2 M g := by simp only [S2, sum_sub_distrib]
lemma S2_mul (c : ℝ) (f : ℕ → ℕ → ℝ) : (S2 M fun p q => c * f p q) = c * S2 M f := by simp only [S2, mul_sum]
lemma S2_swap (f : ℕ → ℕ → ℝ) : S2 M f = S2 M fun p q => f q p := sum_comm
lemma S2_sum {ι : Type} (t : Finset ι) (f : ι → ℕ → ℕ → ℝ) : (S2 M fun p q => ∑ i ∈ t, f i p q) = ∑ i ∈ t, S2 M (f i) := by
  simp only [S2, sum_comm (t := t)]
lemma S2_congr {f g : ℕ → ℕ → ℝ} (h : ∀ p < M, ∀ q < M, f p q = g p q) : S2 M f = S2 M g :=
  sum_congr rfl fun p a => sum_congr rfl fun q b => h p (mem_range.1 a) q (mem_range.1 b)
lemma S2_anti {f : ℕ → ℕ → ℝ} (h : ∀ p q, f p q + f q p = 0) : S2 M f = 0 := by
  have := S2_add (M := M) f fun p q => f q p
  --> this : (S2 M fun p q => f p q + f q p) = S2 M f + S2 M fun p q => f q p
  rw [← S2_swap f] at this; simp only [h] at this; rw [S2] at this; simp only [sum_const_zero] at this; /-> this : 0 = S2 M f + S2 M f -/ linarith
lemma S4_add (f g : ℕ → ℕ → ℕ → ℕ → ℝ) : (S4 M fun p q r s => f p q r s + g p q r s) = S4 M f + S4 M g := by simp only [S4, S2_add]
lemma S4_sub (f g : ℕ → ℕ → ℕ → ℕ → ℝ) : (S4 M fun p q r s => f p q r s - g p q r s) = S4 M f - S4 M g := by simp only [S4, S2_sub]
lemma S4_mul (c : ℝ) (f : ℕ → ℕ → ℕ → ℕ → ℝ) : (S4 M fun p q r s => c * f p q r s) = c * S4 M f := by simp only [S4, S2_mul]
lemma S4_sum {ι : Type} (t : Finset ι) (f : ι → ℕ → ℕ → ℕ → ℕ → ℝ) : (S4 M fun p q r s => ∑ i ∈ t, f i p q r s) = ∑ i ∈ t, S4 M (f i) := by
  simp only [S4, S2_sum]
lemma S4_a (f : ℕ → ℕ → ℕ → ℕ → ℝ) : S4 M f = S4 M fun p q r s => f q p r s := S2_swap _
lemma S4_b (f : ℕ → ℕ → ℕ → ℕ → ℝ) : S4 M f = S4 M fun p q r s => f p r q s := by
  unfold S4 S2; exact sum_congr rfl fun _ _ => sum_comm
lemma S4_c (f : ℕ → ℕ → ℕ → ℕ → ℝ) : S4 M f = S4 M fun p q r s => f p q s r := S2_congr fun _ _ _ _ => S2_swap _
lemma S4_d (f : ℕ → ℕ → ℕ → ℕ → ℝ) : S4 M f = S4 M fun p q r s => f q p s r := (S4_a _).trans (S4_c _)
lemma S4_e (f : ℕ → ℕ → ℕ → ℕ → ℝ) : S4 M f = S4 M fun p q r s => f r s p q := ((S4_b _).trans (S4_d _)).trans (S4_b _)
lemma S4_congr {f g : ℕ → ℕ → ℕ → ℕ → ℝ} (h : ∀ p q r s, f p q r s = g p q r s) : S4 M f = S4 M g := by congr; ext; /-> ⊢ f x✝³ x✝² x✝¹ x✝ = g x✝³ x✝² x✝¹ x✝ -/ apply h
lemma bil_sum {ι : Type} (t : Finset ι) (W : ι → ℕ → ℕ → ℕ → ℕ → ℝ) (A B) : ∑ i ∈ t, bil M (W i) A B = bil M (fun p q r s => ∑ i ∈ t, W i p q r s) A B := by
  simp only [bil, mul_sum, S4_sum]

section
variable {E : Type} [NormedAddCommGroup E] [NormedSpace ℝ E] [FiniteDimensional ℝ E] [MeasureSpace E] [BorelSpace E] [(volume : Measure E).IsAddHaarMeasure]
lemma HI.s2 {F : ℕ → ℕ → E → ℝ} {W : ℕ → ℕ → ℝ} (M) (h : ∀ p q, HI (F p q) (W p q)) : HI (fun x => S2 M fun p q => F p q x) (S2 M W) :=
  HI.sum _ fun p => HI.sum _ (h p)
lemma HI.lin {F : E → ℝ} {G : ℕ → ℕ → E → ℝ} {W : ℕ → ℕ → ℝ} (M) (A : ℕ → ℕ → ℝ) (h : ∀ p q, HI (fun x => F x * G p q x) (W p q)) :
    HI (fun x => F x * S2 M fun p q => A p q * G p q x) (S2 M fun p q => A p q * W p q) :=
  (HI.s2 M fun p q => (h p q).mul (A p q)).cg (fun x => by simp only [← S2_mul, mul_left_comm]) rfl
lemma HI.bil {F G : ℕ → ℕ → E → ℝ} {W : ℕ → ℕ → ℕ → ℕ → ℝ} (M) (A B : ℕ → ℕ → ℝ) (h : ∀ p q r s, HI (fun x => F p q x * G r s x) (W p q r s)) :
    HI (fun x => (S2 M fun p q => A p q * F p q x) * S2 M fun p q => B p q * G p q x) (bil M W A B) :=
  (HI.s2 M fun p q => HI.s2 M fun r s => (h p q r s).mul (A p q * B r s)).cg (fun x => by
    --> ⊢ ((S2 M fun p q => A p q * F p q x) * S2 M fun p q => B p q * G p q x) = S2 M fun p q => S2 M fun p_1 q_1 => A p q * B p_1 q_1 * (F p q x * G p_1 q_1 x)
    simp only [S2]; simp only [sum_mul]; simp only [mul_sum]; (repeat refine sum_congr rfl fun _ _ => ?_); ring) rfl
/-- A continuous density that vanishes with the function and its gradient. -/
def Den (F : Space → ℝ → (Fin 3 → ℝ) → ℝ) : Prop := (Continuous fun p : Space × ℝ × (Fin 3 → ℝ) => F p.1 p.2.1 p.2.2) ∧ ∀ x, F x 0 (fun _ => 0) = 0
lemma Den.int {F} (d : Den F) {f : E → ℝ} (h : Test f) {T : E → Space} (c : Continuous T) (v : Fin 3 → E) :
    Integrable fun x => F (T x) (f x) fun k => Dv (v k) f x :=
  Continuous.integrable_of_hasCompactSupport (d.1.comp (c.prodMk (h.s.continuous.prodMk (continuous_pi fun k => Dv_cont h.s))))
    (HasCompactSupport.intro h.c fun x n => by simp [Dv, image_eq_zero_of_notMem_tsupport n, fderiv_of_notMem_tsupport ℝ n, d.2])
lemma Test.hc {f c : E → ℝ} (h : Test f) (hc : Continuous c) : HI (fun x => c x * f x ^ 2) (∫ x, c x * f x ^ 2) :=
  (Dc.cs (hc.mul h.sq.s.continuous) h.sq.c.mul_left).hi
end

section
variable (M) (e : ℕ → Space → ℝ) (ψ : Conf → ℝ) (S : ℕ → ℕ → ℝ)
def Op (A : ℕ → ℕ → ℝ) (i : Fin 10) (X : Conf) : ℝ := S2 M fun p q => A p q * Eo i (e p) (e q) ψ X
def r1 (p q : ℕ) : ℝ := t1 ψ (e p) (e q)
def r2 (p q r s : ℕ) : ℝ := t2 ψ (e p) (e q) (e r) (e s)
def Gm (p q r s : ℕ) : ℝ := S p r * r1 e ψ q s + r2 e ψ q r p s
def Tm (p q r s : ℕ) : ℝ := 3 * (S p r * r1 e ψ q s) - r2 e ψ q r p s - 2 * r2 e ψ q r s p
def Qm (p q r s : ℕ) : ℝ := 2 * (S p r * S q s) - 2 * (S p r * r1 e ψ q s) + r2 e ψ p q r s
structure Ctx : Prop where
  st : St ψ
  sd : ∀ p, SD (e p)
  ov : ∀ p q, ∫ x, e p x * e q x = S p q
end
variable {e : ℕ → Space → ℝ} {ψ : Conf → ℝ} {S : ℕ → ℕ → ℝ}
lemma Ctx.d (C : Ctx e ψ S) (p) : Dc (e p) := (C.sd p).d
lemma Ctx.p (C : Ctx e ψ S) : Dc ψ := C.st.t.dc
lemma Ctx.eo (C : Ctx e ψ S) (i p q) : Dc (Eo i (e p) (e q) ψ) := (C.d p).eo (C.d q) C.p
lemma Ctx.op (C : Ctx e ψ S) (M A i) : Dc (Op M e ψ A i) := Dc.sum (range M) fun p => Dc.sum (range M) fun q => (C.eo i p q).mulL (Ml.const (A p q))
lemma Ctx.same (C : Ctx e ψ S) (i p q r s) : ip (Eo i (e p) (e q) ψ) (Eo i (e r) (e s) ψ) = S p r * ip ψ (Eo i (e q) (e s) ψ) := by
  rw [eo_same (C.d _) (C.d _) (C.d _) (C.d _) C.p, C.ov]
lemma Ctx.two (C : Ctx e ψ S) (i j p q r s) : ip (Eo i (e p) (e q) ψ) (Eo j (e r) (e s) ψ) = g2 ψ i j (e q) (e r) (e p) (e s) :=
  g2_ip (C.d _) (C.d _) (C.d _) (C.d _) C.p
lemma Ctx.hG (C : Ctx e ψ S) (M A B) : HI (fun X => (∑ i, Op M e ψ A i X) * ∑ i, Op M e ψ B i X) (bil M (Gm e ψ S) A B) := by
  refine (HI.sum univ fun i => HI.sum univ fun j => HI.bil M A B fun p q r s => (C.eo i p q).hp (C.eo j r s)).cg (fun X => sum_mul_sum ..) ?_
  --> ⊢ bil M (Gm e ψ S) A B = ∑ i, ∑ i_1, bil M (fun p q r s => ip (Eo i (e p) (e q) ψ) (Eo i_1 (e r) (e s) ψ)) A B
  simp only [bil_sum]; congr 1; ext p q r s
  --> p q r s : ℕ  ⊢ Gm e ψ S p q r s = ∑ i, ∑ i_1, ip (Eo i (e p) (e q) ψ) (Eo i_1 (e r) (e s) ψ)
  simp only [Gm, r1, r2, t1, t2, ← C.two, ps_eq, C.same, mul_sum]; /-> ⊢ ∑ i, S p r * ip ψ (Eo i (e q) (e s) ψ) + (∑ i, ∑ j, ip (Eo i (e p) (e q) ψ) (Eo j (e r) (e s) ψ) - ∑ x, S p r * ip ψ (Eo x (e q) (e s) ψ)) = ∑ i, ∑ j, ip (Eo i (e p) (e q) ψ) (Eo j (e r) (e s) ψ) -/ ring
lemma Ctx.hL (C : Ctx e ψ S) (M A) {F} (h : Dc F) : HI (fun X => F X * ∑ i, Op M e ψ A i X) (∑ i, S2 M fun p q => A p q * ip F (Eo i (e p) (e q) ψ)) :=
  (HI.sum univ fun i => HI.lin M A fun p q => h.hp (C.eo i p q)).cg (fun X => mul_sum ..) rfl
lemma Ctx.h1 (C : Ctx e ψ S) (M A) : HI (fun X => ψ X * ∑ i, Op M e ψ A i X) (S2 M fun p q => A p q * r1 e ψ p q) :=
  (C.hL M A C.p).cg (fun _ => rfl) (by simp only [r1, t1, mul_sum, S2_sum])
lemma Ctx.gpos (C : Ctx e ψ S) (M A) (t : ℝ) : 0 ≤ t ^ 2 + 2 * t * (S2 M fun p q => A p q * r1 e ψ p q) + bil M (Gm e ψ S) A A := by
  simpa [C.st.n] using (((C.st.t.hn.mul (t ^ 2)).add ((C.h1 M A).mul (2 * t))).add (C.hG M A A)).nn fun X => by
    --> X : Conf
    --> ⊢ 0 ≤ t ^ 2 * ψ X ^ 2 + 2 * t * (ψ X * ∑ i, Op M e ψ A i X) + (∑ i, Op M e ψ A i X) * ∑ i, Op M e ψ A i X
    linarith [sq_nonneg (t * ψ X + ∑ i, Op M e ψ A i X)]
lemma Ctx.tpos (C : Ctx e ψ S) (M A) : 0 ≤ bil M (Tm e ψ S) A A := by
  have a := sum_le_sum fun i (_ : i ∈ univ) => flip_pos (i := i) (C.op M A i) fun a ha b hb n X => by
    --> i : Fin 10;  x✝ : i ∈ univ;  a : Fin 10;  ha : a ∈ opp i;  b : Fin 10;  hb : b ∈ opp i;  n : a ≠ b
    --> X : Fin 10 → Space  ⊢ Op M e ψ A i (X ∘ ⇑(Equiv.swap a b)) = -Op M e ψ A i X
    have s := Equiv.swap_apply_of_ne_of_ne (opp_ne ha) (opp_ne hb)
    --> s : (Equiv.swap a b) i = i
    have u (y) : ψ (update (X ∘ Equiv.swap a b) i y) = -ψ (update X i y) := by
      rw [← C.st.p a b n (by rw [mem_opp] at ha hb; omega), update_comp_equiv, Equiv.symm_swap, s]
    simp only [Op, S2, Eo, cc, comp_apply, s, u, mul_neg, integral_neg, sum_neg_distrib]
  --> a : ∑ i, ∑ j ∈ opp i, ip (Op M e ψ A i) (pm (Equiv.swap i j) (Op M e ψ A i)) ≤ ∑ i, ip (Op M e ψ A i) (Op M e ψ A i)
  have x (i j) : ip (Op M e ψ A i) (pm (Equiv.swap i j) (Op M e ψ A i)) = _ :=
    (HI.bil M A A fun p q r s => (C.eo i p q).hp ((C.eo i r s).pm (Equiv.swap i j))).e
  --> x : ∀ (i j : Fin 10), ip (Op M e ψ A i) (pm (Equiv.swap i j) (Op M e ψ A i)) = bil M (fun p q r s => ip (Eo i (e p) (e q) ψ) (pm (Equiv.swap i j) (Eo i (e r) (e s) ψ))) A A
  have y (i) : ip (Op M e ψ A i) (Op M e ψ A i) = _ := (HI.bil M A A fun p q r s => (C.eo i p q).hp (C.eo i r s)).e
  --> y : ∀ (i : Fin 10), ip (Op M e ψ A i) (Op M e ψ A i) = bil M (fun p q r s => ip (Eo i (e p) (e q) ψ) (Eo i (e r) (e s) ψ)) A A
  let z (i : Fin 10) : ℝ := if i.val < 5 then 1 else -1
  have b := (HI.sum univ fun i => HI.sum univ fun j => (HI.bil M A A fun p q r s => (C.eo i p q).hp (C.eo j r s)).mul (z i * z j)).nn fun X =>
    (mul_self_nonneg (∑ i, z i * Op M e ψ A i X)).trans_eq (by rw [sum_mul_sum]; simp only [mul_mul_mul_comm (z _) (Op _ _ _ _ _ _)]; /-> X : Conf  ⊢ ∑ x, ∑ x_1, z x * z x_1 * (Op M e ψ A x X * Op M e ψ A x_1 X) = ∑ i, ∑ i_1, z i * z i_1 * ((S2 M fun p q => A p q * Eo i (e p) (e q) ψ X) * S2 M fun p q => A p q * Eo i_1 (e p) (e q) ψ X) -/ rfl)
  --> b : 0 ≤ ∑ i, ∑ i_1, z i * z i_1 * bil M (fun p q r s => ip (Eo i (e p) (e q) ψ) (Eo i_1 (e r) (e s) ψ)) A A
  simp only [x, y] at a
  --> a : ∑ x, ∑ x_1 ∈ opp x, bil M (fun p q r s => ip (Eo x (e p) (e q) ψ) (pm (Equiv.swap x x_1) (Eo x (e r) (e s) ψ))) A A ≤ ∑ x, bil M (fun p q r s => ip (Eo x (e p) (e q) ψ) (Eo x (e r) (e s) ψ)) A A
  refine (add_nonneg b (mul_nonneg zero_le_two (sub_nonneg.2 a))).trans_eq ?_
  --> ⊢ ∑ i, ∑ i_1, z i * z i_1 * bil M (fun p q r s => ip (Eo i (e p) (e q) ψ) (Eo i_1 (e r) (e s) ψ)) A A + 2 * (∑ x, bil M (fun p q r s => ip (Eo x (e p) (e q) ψ) (Eo x (e r) (e s) ψ)) A A - ∑ x, ∑ x_1 ∈ opp x, bil M (fun p q r s => ip (Eo x (e p) (e q) ψ) (pm (Equiv.swap x x_1) (Eo x (e r) (e s) ψ))) A A) = bil M (Tm e ψ S) A A
  simp only [bil, ← S4_mul, ← S4_sum, ← S4_sub, ← S4_add]
  --> ⊢ (S4 M fun p q r s => ∑ i, ∑ i_1, z i * z i_1 * (A p q * A r s * …) + 2 * (∑ i, A p q * A r s * ip (Eo i (e p) (e q) ψ) (Eo i (e r) (e s) ψ) - ∑ i, ∑ i_1 ∈ opp i, A p q * A r s * ip (Eo i (e p) (e q) ψ) (pm (Equiv.swap i i_1) (Eo i (e r) (e s) ψ)))) = S4 M fun p q r s => A p q * A r s * Tm e ψ S p q r s
  refine S4_congr fun p q r s => ?_
  --> p q r s : ℕ  ⊢ … = A p q * A r s * Tm e ψ S p q r s
  simp only [mul_left_comm (z _ * z _), ← mul_sum, ← mul_sub, mul_left_comm (2:ℝ), ← mul_add]; congr 1
  --> ⊢ ∑ i, ∑ i_1, z i * z i_1 * … + 2 * (∑ i, … - ∑ i, ∑ i_1 ∈ opp i, …) = Tm e ψ S p q r s
  simp only [Tm, r1, r2, t1, t2, ps, mul_sub, mul_sum (s := univ), ← sum_sub_distrib (s := univ), ← sum_add_distrib (s := univ)]
  --> ⊢ ∑ x, (∑ i, z x * z i * ip (Eo x (e p) (e q) ψ) (Eo i (e r) (e s) ψ) + (2 * ip (Eo x (e p) (e q) ψ) (Eo x (e r) (e s) ψ) - 2 * ∑ i ∈ opp x, ip (Eo x (e p) (e q) ψ) (pm (Equiv.swap x i) (Eo x (e r) (e s) ψ)))) = ∑ x, (3 * (S p r * ip ψ (Eo x (e q) (e s) ψ)) - ∑ x_1 ∈ univ.erase x, g2 ψ x x_1 (e q) (e r) (e p) (e s) - 2 * ∑ x_1 ∈ univ.erase x, g2 ψ x x_1 (e q) (e r) (e s) (e p))
  refine sum_congr rfl fun i _ => ?_
  --> i : Fin 10;  x✝ : i ∈ univ
  --> ⊢ ∑ i_1, z i * z i_1 * ip (Eo i (e p) (e q) ψ) (Eo i_1 (e r) (e s) ψ) + (2 * ip (Eo i (e p) (e q) ψ) (Eo i (e r) (e s) ψ) - 2 * ∑ i_1 ∈ opp i, ip (Eo i (e p) (e q) ψ) (pm (Equiv.swap i i_1) (Eo i (e r) (e s) ψ))) = 3 * (S p r * ip ψ (Eo i (e q) (e s) ψ)) - ∑ x ∈ univ.erase i, g2 ψ i x (e q) (e r) (e p) (e s) - 2 * ∑ x ∈ univ.erase i, g2 ψ i x (e q) (e r) (e s) (e p)
  have k : ∑ j ∈ opp i, ip (Eo i (e p) (e q) ψ) (pm (Equiv.swap i j) (Eo i (e r) (e s) ψ)) =
      ∑ j ∈ univ.erase i, (g2 ψ i j (e q) (e r) (e s) (e p) + (1 + z i * z j) * g2 ψ i j (e q) (e r) (e p) (e s) / 2) := by
    rw [← sum_opp]
    --> ⊢ … = ∑ j ∈ opp i, …
    · refine sum_congr rfl fun j h => ?_
      --> j : Fin 10;  h : j ∈ opp i  ⊢ … = g2 ψ i j (e q) (e r) (e s) (e p) + …
      rw [g2_x (opp_ne h) (C.d _) (C.d _) (C.d _) (C.d _) C.p]; rw [mem_opp] at h; simp only [z]; /-> h : ¬(↑i < 5 ↔ ↑j < 5)  ⊢ g2 ψ i j (e q) (e r) (e s) (e p) = g2 ψ i j (e q) (e r) (e s) (e p) + (1 + (if ↑i < 5 then 1 else -1) * if ↑j < 5 then 1 else -1) * g2 ψ i j (e q) (e r) (e p) (e s) / 2 -/ split_ifs <;> first | ring1 | omega
    --> ⊢ ∀ (j : Fin 10), i ≠ j → (↑i < 5 ↔ ↑j < 5) → g2 ψ i j (e q) (e r) (e s) (e p) + … = 0
    · intro j n h; rw [g2_pauli n h C.st.p (C.d _) (C.d _) C.p]; simp only [z, h]; /-> j : Fin 10;  n : i ≠ j;  h : ↑i < 5 ↔ ↑j < 5  ⊢ -g2 ψ i j (e q) (e r) (e p) (e s) + (1 + (if ↑j < 5 then 1 else -1) * if ↑j < 5 then 1 else -1) * g2 ψ i j (e q) (e r) (e p) (e s) / 2 = 0 -/ split_ifs <;> ring
  rw [k, ← add_sum_erase _ _ (mem_univ i), C.same, show z i * z i = 1 by simp only [z]; /-> ⊢ ((if ↑i < 5 then 1 else -1) * if ↑i < 5 then 1 else -1) = 1 -/ split_ifs <;> norm_num]
  --> ⊢ 1 * (S p r * ip ψ (Eo i (e q) (e s) ψ)) + ∑ x ∈ univ.erase i, z i * z x * ip (Eo i (e p) (e q) ψ) (Eo x (e r) (e s) ψ) + (2 * (S p r * ip ψ (Eo i (e q) (e s) ψ)) - 2 * ∑ j ∈ univ.erase i, (g2 ψ i j (e q) (e r) (e s) (e p) + (1 + z i * z j) * g2 ψ i j (e q) (e r) (e p) (e s) / 2)) = …
  simp only [C.two, add_mul, one_mul, sum_add_distrib, ← sum_div]; /-> ⊢ S p r * ip ψ (Eo i (e q) (e s) ψ) + ∑ x ∈ univ.erase i, z i * z x * g2 ψ i x (e q) (e r) (e p) (e s) + (… - 2 * (… + (∑ x ∈ univ.erase i, g2 ψ i x (e q) (e r) (e p) (e s) + ∑ x ∈ univ.erase i, z i * z x * g2 ψ i x (e q) (e r) (e p) (e s)) / 2)) = 3 * (S p r * ip ψ (Eo i (e q) (e s) ψ)) - ∑ x ∈ univ.erase i, g2 ψ i x (e q) (e r) (e p) (e s) - 2 * ∑ x ∈ univ.erase i, g2 ψ i x (e q) (e r) (e s) (e p) -/ ring

lemma Ctx.qpos (C : Ctx e ψ S) (M) {A : ℕ → ℕ → ℝ} (hA : ∀ p q, A p q = A q p) : 0 ≤ bil M (Qm e ψ S) A A := by
  have a := (hole_pos C.p C.st.p (f := fun x => S2 M fun p q => A p q * (e p x.1 * e q x.2))
    (Dc.sum _ fun p => Dc.sum _ fun q => ((C.d p).prod (C.d q)).mulL (Ml.const _))).trans_eq
    ((HI.bil M A A fun p q r s => hole_val C.p C.st.n (C.d p) (C.d q) (C.d r) (C.d s)).cg (fun x => by
      --> x : Conf × Space × Space
      --> ⊢ YY (ww2 ψ fun x => S2 M fun p q => A p q * (e p x.1 * e q x.2)) x * ww2 ψ (fun x => S2 M fun p q => A p q * (e p x.1 * e q x.2)) x = (S2 M fun p q => A p q * YY (ww2 ψ fun p_1 => e p p_1.1 * e q p_1.2) x) * S2 M fun p q => A p q * ww2 ψ (fun p_1 => e p p_1.1 * e q p_1.2) x
      congr 1 <;> simp only [YY, Yo, ww2, mul_sub, mul_sum, S2_sub, S2_sum, mul_left_comm (A _ _) (ψ _), S2_mul]) rfl).e
  --> a : 0 ≤ bil M (fun p q r s => ((∫ (x : Space), e p x * e r x) * ∫ (x : Space), e q x * e s x) - (∫ (x : Space), e p x * e r x) * ∑ j ∈ opp 0, ip ψ (Eo j (e q) (e s) ψ) - (∫ (x : Space), e q x * e s x) * ∑ i ∈ opp 9, ip ψ (Eo i (e p) (e r) ψ) + ∑ i ∈ opp 9, ∑ j ∈ opp 0, g2 ψ i j (e p) (e q) (e r) (e s)) A A
  have sw (W) : bil M W A A = bil M (fun p q r s => W q p s r) A A := (S4_d _).trans (S4_congr fun p q r s => by rw [hA p q, hA r s])
  have c (i j) (n : i ≠ j) : bil M (fun p q r s => g2 ψ i j (e p) (e q) (e r) (e s)) A A = bil M (fun p q r s => g2 ψ j i (e p) (e q) (e r) (e s)) A A := by
    rw [sw]; /-> ⊢ bil M (fun p q r s => g2 ψ i j (e q) (e p) (e s) (e r)) A A = … -/ simp only [g2_comm n (C.d _) (C.d _) C.p]
  have b : bil M (r2 e ψ) A A = 2 * bil M (fun p q r s => ∑ i ∈ opp 9, ∑ j ∈ opp 0, g2 ψ i j (e p) (e q) (e r) (e s)) A A := by
    unfold r2 t2 ps; simp only [← bil_sum]
    --> ⊢ ∑ x, ∑ i ∈ univ.erase x, bil M (fun p q r s => g2 ψ x i (e p) (e q) (e r) (e s)) A A = 2 * ∑ x ∈ opp 9, ∑ i ∈ opp 0, bil M (fun p q r s => g2 ψ x i (e p) (e q) (e r) (e s)) A A
    rw [← sum_congr rfl fun i _ => sum_opp _ fun j n h => ?_, sum_ud, two_mul]
    --> ⊢ ∑ i ∈ opp 9, ∑ j ∈ opp i, bil M (fun p q r s => g2 ψ i j (e p) (e q) (e r) (e s)) A A + ∑ i ∈ opp 0, ∑ j ∈ opp i, bil M (fun p q r s => g2 ψ i j (e p) (e q) (e r) (e s)) A A = … + ∑ x ∈ opp 9, ∑ i ∈ opp 0, bil M (fun p q r s => g2 ψ x i (e p) (e q) (e r) (e s)) A A
    · refine congrArg₂ (· + ·) ?_ ?_
      --> ⊢ ∑ i ∈ opp 9, ∑ j ∈ opp i, bil M (fun p q r s => g2 ψ i j (e p) (e q) (e r) (e s)) A A = ∑ x ∈ opp 9, ∑ i ∈ opp 0, bil M (fun p q r s => g2 ψ x i (e p) (e q) (e r) (e s)) A A
      · exact sum_congr rfl fun i h => by rw [(by decide : ∀ i ∈ opp 9, opp i = opp 0) i h]
      --> ⊢ ∑ i ∈ opp 0, ∑ j ∈ opp i, bil M (fun p q r s => g2 ψ i j (e p) (e q) (e r) (e s)) A A = ∑ x ∈ opp 9, ∑ i ∈ opp 0, bil M (fun p q r s => g2 ψ x i (e p) (e q) (e r) (e s)) A A
      · rw [sum_comm]; exact sum_congr rfl fun i h => by
          --> i : Fin 10;  h : i ∈ opp 0  ⊢ … = ∑ x ∈ opp 9, …
          rw [← (by decide : ∀ i ∈ opp 0, opp i = opp 9) i h]; /-> ⊢ … = ∑ x ∈ opp i, … -/ exact sum_congr rfl fun j k => c i j (opp_ne k)
    --> i : Fin 10;  x✝ : i ∈ univ;  j : Fin 10;  n : i ≠ j;  h : ↑i < 5 ↔ ↑j < 5
    --> ⊢ bil M (fun p q r s => g2 ψ i j (e p) (e q) (e r) (e s)) A A = 0
    rw [bil, S4, S2]; refine sum_eq_zero fun p _ => sum_eq_zero fun q _ => S2_anti fun r s => ?_
    --> p : ℕ;  x✝¹ : p ∈ range M;  q : ℕ;  x✝ : q ∈ range M;  r s : ℕ
    --> ⊢ A p q * A r s * g2 ψ i j (e p) (e q) (e r) (e s) + A p q * A s r * g2 ψ i j (e p) (e q) (e s) (e r) = 0
    rw [g2_pauli n h C.st.p (C.d _) (C.d _) C.p, hA r s]; /-> ⊢ A p q * A s r * -g2 ψ i j (e p) (e q) (e s) (e r) + A p q * A s r * g2 ψ i j (e p) (e q) (e s) (e r) = 0 -/ ring
  have d := sw fun p q r s => S q s * ∑ i ∈ opp 9, ip ψ (Eo i (e p) (e r) ψ)
  --> d : bil M (fun p q r s => S q s * ∑ i ∈ opp 9, ip ψ (Eo i (e p) (e r) ψ)) A A = bil M (fun p q r s => S p r * ∑ i ∈ opp 9, ip ψ (Eo i (e q) (e s) ψ)) A A
  simp only [bil, Qm, r1, t1, sum_ud, C.ov, mul_add, mul_sub, S4_add, S4_sub, mul_left_comm _ (2:ℝ), S4_mul] at a b d ⊢
  --> b : (S4 M fun p q r s => A p q * A r s * r2 e ψ p q r s) = 2 * S4 M fun p q r s => A p q * A r s * …
  --> d : (S4 M fun p q r s => A p q * A r s * (S q s * …)) = S4 M fun p q r s => A p q * A r s * (S p r * …)
  --> a : 0 ≤ (((S4 M fun p q r s => A p q * A r s * (S p r * S q s)) - S4 M fun p q r s => A p q * A r s * (S p r * …)) - S4 M fun p q r s => A p q * A r s * (S q s * …)) + S4 M fun p q r s => A p q * A r s * …
  --> ⊢ 0 ≤ (2 * S4 M fun p q r s => A p q * A r s * (S p r * S q s)) - ((2 * S4 M fun p q r s => A p q * A r s * (S p r * ∑ i ∈ opp 9, ip ψ (Eo i (e q) (e s) ψ))) + 2 * S4 M fun p q r s => A p q * A r s * (S p r * ∑ i ∈ opp 0, ip ψ (Eo i (e q) (e s) ψ))) + S4 M fun p q r s => A p q * A r s * r2 e ψ p q r s
  linarith

lemma Ctx.npos (C : Ctx e ψ S) (P : Numerics.psd M fun p q => (if p = q then 1 else 0) - S p q) (b : ℕ → ℝ) :
    0 ≤ S2 M fun p r => b p * b r * (9 * r1 e ψ p r - ∑ q ∈ range M, r2 e ψ p q r q) := by
  have bes {f : Space → ℝ} (h : Dc f) : 0 ≤ (∫ x, f x * f x) - ∑ q ∈ range M, (∫ x, e q x * f x) * ∫ x, e q x * f x := by
    let z (q) := ∫ x, e q x * f x
    have a := (((h.mulR h.ml).hi.sub ((HI.sum (range M) fun q => ((C.d q).mulR h.ml).hi.mul (z q)).mul 2)).add
      (HI.s2 M fun p q => ((C.d p).mulR (C.d q).ml).hi.mul (z p * z q))).nn fun x => by
        --> x : Space
        --> ⊢ 0 ≤ f x * f x - 2 * ∑ i ∈ range M, z i * (e i x * f x) + S2 M fun p q => z p * z q * (e p x * e q x)
        simp only [S2, mul_mul_mul_comm (z _) (z _), ← sum_mul_sum]; simp only [← mul_assoc, ← sum_mul]
        --> ⊢ 0 ≤ f x * f x - (2 * ∑ i ∈ range M, z i * e i x) * f x + (∑ i ∈ range M, z i * e i x) * ∑ i ∈ range M, z i * e i x
        linarith [sq_nonneg (f x - ∑ q ∈ range M, z q * e q x)]
    --> a : 0 ≤ ((∫ (x : Space), f x * f x) - 2 * ∑ i ∈ range M, z i * ∫ (x : Space), e i x * f x) + S2 M fun p q => z p * z q * ∫ (x : Space), e p x * e q x
    have b := P z
    simp +contextual only [C.ov, mul_sub, sub_mul, sum_sub_distrib, mul_ite, ite_mul, mul_one, mul_zero, zero_mul, sum_ite_eq, if_true, S2, mul_right_comm (z _) (S _ _)] at a b
    --> a : 0 ≤ … + ∑ x ∈ range M, ∑ x_1 ∈ range M, z x * z x_1 * S x x_1
    --> b : 0 ≤ ∑ x ∈ range M, z x * z x - ∑ x ∈ range M, ∑ x_1 ∈ range M, z x * z x_1 * S x x_1
    linarith
  have k (i j) (n : i ≠ j) : 0 ≤ S2 M fun p r => b p * b r * (ip ψ (Eo i (e p) (e r) ψ) - ∑ q ∈ range M, g2 ψ i j (e p) (e q) (e r) (e q)) := by
    have u := Dc.gs one_pos 0
    --> u : Dc (gs 1 0)
    have o : 0 < ∫ x, gs 1 0 x * gs 1 0 x := by rw [(hi_ov one_pos one_pos 0 0).e]; /-> ⊢ 0 < Numerics.ov 1 1 (dd 0 0) -/ exact mul_pos (gv_pos (by norm_num)) (exp_pos _)
    generalize gs 1 0 = g at u o
    --> g : Space → ℝ;  u : Dc g;  o : 0 < ∫ (x : Space), g x * g x
    have d (p) : Dc (Eo i g (e p) ψ) := u.eo (C.d p) C.p
    let F (X) := ∑ p ∈ range M, b p * Eo i g (e p) ψ X
    have dF : Dc F := Dc.sum _ fun p => (d p).mulL (Ml.const _)
    have a := slice_nn ((dF.hp dF).sub (HI.sum (range M) fun q => dF.hp ((C.d q).eo (i := j) (C.d q) dF))) j fun X =>
      (bes (dF.sl X j)).trans_eq (((dF.mulR dF.ml).sl X j).hi.sub (HI.sum _ fun q =>
        ⟨((dF.mulR ((C.d q).eo (i := j) (C.d q) dF).ml).sl X j).int, int_eo X⟩)).e.symm
    --> a : 0 ≤ ip F F - ∑ i ∈ range M, ip F (Eo j (e i) (e i) F)
    refine nonneg_of_mul_nonneg_right (a.trans_eq ?_) o
    --> ⊢ ip F F - ∑ i ∈ range M, ip F (Eo j (e i) (e i) F) = (∫ (x : Space), g x * g x) * …
    rw [← S2_mul]
    --> ⊢ … = S2 M fun p q => (∫ (x : Space), g x * g x) * (b p * b q * (ip ψ (Eo i (e p) (e q) ψ) - ∑ q_1 ∈ range M, g2 ψ i j (e p) (e q_1) (e q) (e q_1)))
    refine (((dF.hp dF).sub (HI.sum (range M) fun q => dF.hp ((C.d q).eo (i := j) (C.d q) dF))).eq (HI.s2 M fun p r =>
      (((d p).hp (d r)).sub (HI.sum (range M) fun q => (d p).hp (u.eo (i := i) (C.d r) (C.eo j q q)))).mul (b p * b r)) fun X => ?_).trans (S2_congr fun p _ r _ => ?_)
    --> X : Conf
    --> ⊢ F X * F X - ∑ i ∈ range M, F X * Eo j (e i) (e i) F X = S2 M fun p q => b p * b q * (Eo i g (e p) ψ X * Eo i g (e q) ψ X - ∑ i_1 ∈ range M, Eo i g (e p) ψ X * Eo i g (e q) (Eo j (e i_1) (e i_1) ψ) X)
    · have l (q) : Eo j (e q) (e q) F X = ∑ r ∈ range M, b r * Eo i g (e r) (Eo j (e q) (e q) ψ) X := by
        have : cc j (e q) F X = _ := ((HI.sum (range M) fun r => ((C.d q).mulR ((d r).sl X j).ml).hi.mul (b r)).cg (fun y => by simp only [F, mul_sum, mul_left_comm]) rfl).e
        --> this : cc j (e q) F X = ∑ i_1 ∈ range M, b i_1 * ∫ (x : Space), e q x * Eo i g (e i_1) ψ (update X j x)
        rw [Eo, this, mul_sum]; refine sum_congr rfl fun r _ => ?_
        --> r : ℕ;  x✝ : r ∈ range M
        --> ⊢ e q (X j) * (b r * ∫ (x : Space), e q x * Eo i g (e r) ψ (update X j x)) = …
        rw [eo_eo n (C.d _) (C.d _) C.p, zz_comm n, mul_comm (g _), ← eo_eo n.symm (C.d _) (C.d _) C.p, mul_left_comm]; /-> ⊢ b r * (e q (X j) * …) = b r * Eo j (e q) (e q) (Eo i g (e r) ψ) X -/ rfl
      simp only [l, mul_sub, S2_sub]; congr 1
      --> ⊢ F X * F X = S2 M fun p q => b p * b q * (Eo i g (e p) ψ X * Eo i g (e q) ψ X)
      · simp only [F, S2, sum_mul_sum, mul_mul_mul_comm (b _) (b _)]
      --> ⊢ ∑ x ∈ range M, F X * ∑ r ∈ range M, b r * Eo i g (e r) (Eo j (e x) (e x) ψ) X = S2 M fun p q => b p * b q * …
      · conv_rhs => simp only [mul_sum, S2_sum]
        --> ⊢ … = ∑ i_1 ∈ range M, S2 M fun p q => b p * b q * (Eo i g (e p) ψ X * …)
        simp only [F, S2, sum_mul_sum, mul_mul_mul_comm (b _) (b _)]
    --> p : ℕ;  x✝¹ : p < M;  r : ℕ;  x✝ : r < M
    --> ⊢ b p * b r * (ip (Eo i g (e p) ψ) (Eo i g (e r) ψ) - ∑ i_1 ∈ range M, ip (Eo i g (e p) ψ) (Eo i g (e r) (Eo j (e i_1) (e i_1) ψ))) = (∫ (x : Space), g x * g x) * (b p * b r * (ip ψ (Eo i (e p) (e r) ψ) - ∑ q ∈ range M, g2 ψ i j (e p) (e q) (e r) (e q)))
    have s {G} (h : Dc G) : ip (Eo i g (e p) ψ) (Eo i g (e r) G) = (∫ x, g x * g x) * ip ψ (Eo i (e p) (e r) G) :=
      slice_eq ((d p).hp (u.eo (C.d r) h)) ((C.p.hp ((C.d p).eo (C.d r) h)).mul _) i fun X => by
        --> G : Conf → ℝ;  h : Dc G;  X : Fin 10 → Space
        --> ⊢ ∫ (y : Space), Eo i g (e p) ψ (update X i y) * Eo i g (e r) G (update X i y) = ∫ (y : Space), (∫ (x : Space), g x * g x) * (ψ (update X i y) * Eo i (e p) (e r) G (update X i y))
        rw [integral_const_mul, int_eo (F := ψ), ← integral_mul_const]; simp only [Eo_upd]; congr 1; ext; /-> x✝ : Space  ⊢ g x✝ * cc i (e p) ψ X * (g x✝ * cc i (e r) G X) = g x✝ * g x✝ * (cc i (e p) ψ X * cc i (e r) G X) -/ ring
    simp only [s C.p, s (C.eo _ _ _), ← mul_sum, g2]; /-> ⊢ b p * b r * ((∫ (x : Space), g x * g x) * ip ψ (Eo i (e p) (e r) ψ) - (∫ (x : Space), g x * g x) * ∑ i_1 ∈ range M, ip ψ (Eo i (e p) (e r) (Eo j (e i_1) (e i_1) ψ))) = (∫ (x : Space), g x * g x) * (b p * b r * (ip ψ (Eo i (e p) (e r) ψ) - ∑ i_1 ∈ range M, ip ψ (Eo i (e p) (e r) (Eo j (e i_1) (e i_1) ψ)))) -/ ring
  refine ((by simp [ps] : (0:ℝ) ≤ ps fun _ _ => 0).trans (ps_le k)).trans_eq ?_
  --> ⊢ (ps fun i j => S2 M fun p r => b p * b r * (ip ψ (Eo i (e p) (e r) ψ) - ∑ q ∈ range M, g2 ψ i j (e p) (e q) (e r) (e q))) = …
  simp only [ps, ← S2_sum, ← mul_sum]; refine S2_congr fun p _ r _ => ?_
  --> p : ℕ;  x✝¹ : p < M;  r : ℕ;  x✝ : r < M
  --> ⊢ b p * b r * ∑ i, ∑ i_1 ∈ univ.erase i, (ip ψ (Eo i (e p) (e r) ψ) - ∑ q ∈ range M, g2 ψ i i_1 (e p) (e q) (e r) (e q)) = …
  rw [r1, t1, ← ps_left]; /-> ⊢ … = b p * b r * ((ps fun i x => ip ψ (Eo i (e p) (e r) ψ)) - ∑ q ∈ range M, r2 e ψ p q r q) -/ simp only [r2, t2, ps, sum_sub_distrib, sum_comm (t := range M)]

lemma Ctx.mom (C : Ctx e ψ S) (M) {A : ℕ → ℕ → ℝ} (hA : ∀ p q, A p q = A q p) (k) :
    HI (fun X => (∑ j, Dv (ev j k) ψ X) * ∑ i, Op M e ψ A i X) (-1 * S2 M fun p q => A p q * t1 ψ (Dv (ek k) (e p)) (e q)) := by
  refine (HI.sum univ fun j => C.hL M A (C.st.t.dv (ev j k)).dc).cg (fun _ => sum_mul ..) ?_
  --> ⊢ … = ∑ i, ∑ i_1, S2 M fun p q => A p q * ip (Dv (ev i k) ψ) (Eo i_1 (e p) (e q) ψ)
  simp only [t1, mul_sum, S2_sum]; refine sum_congr rfl fun j _ => ?_
  --> j : Fin 10;  x✝ : j ∈ univ
  --> ⊢ (-1 * S2 M fun p q => A p q * ip ψ (Eo j (Dv (ek k) (e p)) (e q) ψ)) = ∑ i, S2 M fun p q => A p q * ip (Dv (ev j k) ψ) (Eo i (e p) (e q) ψ)
  rw [Fintype.sum_eq_single j fun i n => S2_anti fun p q => by rw [cross_dv n k (C.sd p) (C.d q) C.st.t, hA p q]; /-> i : Fin 10;  n : i ≠ j;  p q : ℕ  ⊢ A q p * -ip (Dv (ev j k) ψ) (Eo i (e q) (e p) ψ) + A q p * ip (Dv (ev j k) ψ) (Eo i (e q) (e p) ψ) = 0 -/ ring]
  --> ⊢ … = S2 M fun p q => A p q * ip (Dv (ev j k) ψ) (Eo j (e p) (e q) ψ)
  simp only [self_dv k (C.sd _) (C.d _) C.st.t, mul_left_comm _ (-1:ℝ), S2_mul]
lemma Ctx.pot (C : Ctx e ψ S) (M) {A : ℕ → ℕ → ℝ} (hA : ∀ p q, A p q = -A q p) {w : Space → ℝ} (hw : Dc w) (m : ℝ) :
    HI (fun X => ψ X * ((∑ i, Op M e ψ A i X) * (∑ j, w (X j) - m))) (S2 M fun p q => A p q * t1 ψ (fun x => w x * e p x) (e q)) := by
  refine ((HI.sum univ fun j => C.hL M A (C.p.mulL (hw.one j))).sub ((C.h1 M A).mul m)).cg (fun _ => by simp only [← sum_mul]; ring) ?_
  --> ⊢ … = (∑ i, ∑ i_1, S2 M fun p q => A p q * ip (fun x => w (x i) * ψ x) (Eo i_1 (e p) (e q) ψ)) - m * S2 M fun p q => A p q * r1 e ψ p q
  rw [S2_anti (f := fun p q => A p q * r1 e ψ p q) fun p q => by
    --> p q : ℕ  ⊢ A p q * r1 e ψ p q + A q p * r1 e ψ q p = 0
    rw [hA p q, r1, t1, sum_congr rfl fun i _ => eo_adj (C.d p) (C.d q) C.p C.p, r1, t1]; ring, mul_zero, sub_zero]
  --> ⊢ (S2 M fun p q => A p q * t1 ψ (fun x => w x * e p x) (e q)) = ∑ i, ∑ i_1, S2 M fun p q => A p q * ip (fun x => w (x i) * ψ x) (Eo i_1 (e p) (e q) ψ)
  simp only [t1, mul_sum, S2_sum]; refine sum_congr rfl fun j _ => ?_
  --> j : Fin 10;  x✝ : j ∈ univ
  --> ⊢ (S2 M fun p q => A p q * ip ψ (Eo j (fun x => w x * e p x) (e q) ψ)) = ∑ i, S2 M fun p q => A p q * ip (fun x => w (x j) * ψ x) (Eo i (e p) (e q) ψ)
  rw [Fintype.sum_eq_single j fun i n => S2_anti fun p q => by rw [cross_mul n hw (C.d p) (C.d q) C.p, hA p q]; /-> i : Fin 10;  n : i ≠ j;  p q : ℕ  ⊢ -A q p * ip (fun X => w (X j) * ψ X) (Eo i (e q) (e p) ψ) + A q p * ip (fun x => w (x j) * ψ x) (Eo i (e q) (e p) ψ) = 0 -/ ring]
  --> ⊢ … = S2 M fun p q => A p q * ip (fun x => w (x j) * ψ x) (Eo j (e p) (e q) ψ)
  refine S2_congr fun p _ q _ => ?_
  --> p : ℕ;  x✝¹ : p < M;  q : ℕ;  x✝ : q < M
  --> ⊢ A p q * ip ψ (Eo j (fun x => w x * e p x) (e q) ψ) = A p q * ip (fun x => w (x j) * ψ x) (Eo j (e p) (e q) ψ)
  simp only [ip, Eo]; congr 2; ext; /-> x✝ : Conf  ⊢ ψ x✝ * (w (x✝ j) * e p (x✝ j) * cc j (e q) ψ x✝) = w (x✝ j) * ψ x✝ * (e p (x✝ j) * cc j (e q) ψ x✝) -/ ring

lemma Ctx.pair (C : Ctx e ψ S) {V : Space → Space → ℝ} (c : Continuous fun p : Space × Space => V p.1 p.2) (N : ℕ → ℕ → ℕ → ℕ → ℝ)
    (H : ∀ F : Space × Space → ℝ, Dc F → ∃ a, HI (fun x => V x.1 x.2 * F x ^ 2) a ∧
      bil M (fun p q r s => (N p q r s + N q p s r + N r s p q + N s r q p) / 2) (fun p q => ∫ x : Space × Space, e p x.1 * e q x.2 * F x) (fun p q => ∫ x : Space × Space, e p x.1 * e q x.2 * F x) ≤ a) :
    2 * (S4 M fun p q r s => N p q r s * r2 e ψ p q r s) ≤ ps fun i j => ∫ X : Conf, V (X i) (X j) * ψ X ^ 2 := by
  refine le_of_eq_of_le ?_ (ps_le (f := fun i j => S4 M fun p q r s => (N p q r s + N q p s r + N r s p q + N s r q p) / 2 * g2 ψ i j (e p) (e q) (e r) (e s)) fun i j n => ?_)
  --> ⊢ … = ps fun i j => S4 M fun p q r s => (N p q r s + N q p s r + N r s p q + N s r q p) / 2 * g2 ψ i j (e p) (e q) (e r) (e s)
  · have a (p q r s) : r2 e ψ q p s r = r2 e ψ p q r s := (ps_swap _).trans (ps_congr fun i j n => g2_comm n.symm (C.d _) (C.d _) C.p)
    have b (p q r s) : r2 e ψ s r q p = r2 e ψ p q r s := by
      unfold r2 t2; rw [ps_swap]; /-> ⊢ (ps fun i j => g2 ψ j i (e s) (e r) (e q) (e p)) = ps fun i j => g2 ψ i j (e p) (e q) (e r) (e s) -/ exact ps_congr fun i j n => by rw [← C.two, ip_comm, C.two]
    have x (N : ℕ → ℕ → ℕ → ℕ → ℝ) : (S4 M fun p q r s => N p q r s * r2 e ψ p q r s) = S4 M fun p q r s => N q p s r * r2 e ψ p q r s :=
      (S4_d _).trans (S4_congr fun p q r s => by rw [a])
    have y : (S4 M fun p q r s => N p q r s * r2 e ψ p q r s) = S4 M fun p q r s => N r s p q * r2 e ψ p q r s :=
      (S4_e _).trans (S4_congr fun p q r s => by rw [a, b])
    have u := x N; have v := x fun p q r s => N r s p q
    --> u : (S4 M fun p q r s => N p q r s * r2 e ψ p q r s) = S4 M fun p q r s => N q p s r * r2 e ψ p q r s
    --> v : (S4 M fun p q r s => N r s p q * r2 e ψ p q r s) = S4 M fun p q r s => N s r q p * r2 e ψ p q r s
    simp only [ps, ← S4_sum, ← mul_sum]
    --> ⊢ … = S4 M fun p q r s => … * ∑ i, ∑ i_1 ∈ univ.erase i, g2 ψ i i_1 (e p) (e q) (e r) (e s)
    simp only [ps, r2, t2, div_eq_inv_mul, mul_assoc, S4_mul, add_mul, S4_add] at u v y ⊢
    --> u : (S4 M fun p q r s => N p q r s * ∑ x, ∑ x_1 ∈ univ.erase x, g2 ψ x x_1 (e p) (e q) (e r) (e s)) = S4 M fun p q r s => N q p s r * ∑ x, ∑ x_1 ∈ univ.erase x, g2 ψ x x_1 (e p) (e q) (e r) (e s)
    --> v : (S4 M fun p q r s => N r s p q * ∑ x, ∑ x_1 ∈ univ.erase x, g2 ψ x x_1 (e p) (e q) (e r) (e s)) = S4 M fun p q r s => N s r q p * ∑ x, ∑ x_1 ∈ univ.erase x, g2 ψ x x_1 (e p) (e q) (e r) (e s)
    --> y : (S4 M fun p q r s => N p q r s * ∑ x, ∑ x_1 ∈ univ.erase x, g2 ψ x x_1 (e p) (e q) (e r) (e s)) = S4 M fun p q r s => N r s p q * ∑ x, ∑ x_1 ∈ univ.erase x, g2 ψ x x_1 (e p) (e q) (e r) (e s)
    --> ⊢ (long)
    linarith
  --> i j : Fin 10;  n : i ≠ j
  --> ⊢ (S4 M fun p q r s => (N p q r s + N q p s r + N r s p q + N s r q p) / 2 * g2 ψ i j (e p) (e q) (e r) (e s)) ≤ …
  refine sub_nonneg.1 (slice2_nn ((C.st.t.hc (c := fun X => V (X i) (X j)) (by fun_prop)).sub (HI.s2 M fun p q => HI.s2 M fun r s =>
    (C.p.hp ((C.d p).eo (i := i) (C.d r) (C.eo j q s))).mul _)) n fun X => ?_)
  --> X : Fin 10 → Space
  --> ⊢ 0 ≤ ∫ (x : Space) (y : Space), V (update (update X i x) j y i) (update (update X i x) j y j) * ψ (update (update X i x) j y) ^ 2 - S2 M fun p q => S2 M fun p_1 q_1 => (N p q p_1 q_1 + N q p q_1 p_1 + N p_1 q_1 p q + N q_1 p_1 q p) / 2 * (ψ (update (update X i x) j y) * Eo i (e p) (e p_1) (Eo j (e q) (e q_1) ψ) (update (update X i x) j y))
  have d : Dc fun x : Space × Space => ψ (update (update X i x.1) j x.2) :=
    C.p.comp (by fun_prop) fun x => max_le (by rw [update_comm n]; exact norm_upd ..) (norm_upd ..)
  obtain ⟨a, h, l⟩ := H _ d
  --> a : ℝ;  h : HI (fun x => V x.1 x.2 * ψ (update (update X i x.1) j x.2) ^ 2) a
  --> l : (bil M (fun p q r s => (N p q r s + N q p s r + N r s p q + N s r q p) / 2) (fun p q => ∫ (x : Space × Space), e p x.1 * e q x.2 * ψ (update (update X i x.1) j x.2)) fun p q => ∫ (x : Space × Space), e p x.1 * e q x.2 * ψ (update (update X i x.1) j x.2)) ≤ a
  have k := h.sub (HI.s2 M fun p q => HI.s2 M fun r s => (((C.d p).prod (C.d q)).mulR d.ml).hi.mul
    ((N p q r s + N q p s r + N r s p q + N s r q p) / 2 * zz i j (e r) (e s) ψ X))
  refine le_of_le_of_eq ?_ ((k.e.symm.trans (integral_prod _ k.i)).trans ?_)
  --> ⊢ 0 ≤ a - S2 M fun p q => S2 M fun r s => (N p q r s + N q p s r + N r s p q + N s r q p) / 2 * zz i j (e r) (e s) ψ X * ∫ (x : Space × Space), e p x.1 * e q x.2 * ψ (update (update X i x.1) j x.2)
  · exact sub_nonneg.2 (le_of_eq_of_le (S4_congr fun p q r s => by unfold zz; ring) l)
  congr 1; ext x; congr 1; ext y
  --> x y : Space  ⊢ (long)
  have z (r s) : zz i j (e r) (e s) ψ (update (update X i x) j y) = zz i j (e r) (e s) ψ X := by
    simp only [zz, update_comm n.symm, update_idem]
  simp only [eo_eo n (C.d _) (C.d _) C.p, z, update_self, update_of_ne n]; congr 1
  --> ⊢ (S2 M fun p q => S2 M fun p_1 q_1 => … * zz i j (e p_1) (e q_1) ψ X * (e p x * e q y * ψ (update (update X i x) j y))) = S2 M fun p q => S2 M fun p_1 q_1 => (N p q p_1 q_1 + N q p q_1 p_1 + N p_1 q_1 p q + N q_1 p_1 q p) / 2 * (ψ (update (update X i x) j y) * (e p x * e q y * zz i j (e p_1) (e q_1) ψ X))
  exact S4_congr fun p q r s => by ring

lemma Ctx.one (C : Ctx e ψ S) {F} (d : Den F) (B : ℕ → ℕ → ℝ) (eps : ℝ) (ns : ℕ) (A : ℕ → ℕ → ℕ → ℝ) {o : ℕ → ℕ → Space → ℝ} (ho : ∀ s p, Dc (o s p))
    (H : ∀ f : Space → ℝ, Test f → (S2 M fun p q => B p q * ((∫ x, e p x * f x) * ∫ x, e q x * f x)) ≤ (∫ x, F x (f x) fun k => Dv (ek k) f x) + eps * (∫ x, f x ^ 2) +
      2 * ∑ s ∈ range ns, S2 M fun p q => A s p q * ((∫ x, o s p x * f x) * ∫ x, e q x * f x)) :
    (S2 M fun p q => B p q * r1 e ψ p q) ≤ ∑ i, (∫ X : Conf, F (X i) (ψ X) (gr ψ X i)) + 10 * eps + 2 * ∑ s ∈ range ns, S2 M fun p q => A s p q * t1 ψ (o s p) (e q) := by
  have t := C.st.t
  --> t : Test ψ
  have k (i) := slice_nn (((HI.add (f := fun X => F (X i) (ψ X) (gr ψ X i)) ⟨d.int t (continuous_apply i) (ev i), rfl⟩ (t.hn.mul eps)).add ((HI.sum (range ns) fun s => HI.s2 M fun p q =>
    (C.p.hp ((ho s p).eo (i := i) (C.d q) C.p)).mul (A s p q)).mul 2)).sub (HI.s2 M fun p q => (C.p.hp (C.eo i p q)).mul (B p q))) i fun X => by
      --> i : Fin 10;  X : Fin 10 → Space
      --> ⊢ 0 ≤ ∫ (y : Space), (F (update X i y i) (ψ (update X i y)) (gr ψ (update X i y) i) + eps * ψ (update X i y) ^ 2 + 2 * ∑ i_1 ∈ range ns, S2 M fun p q => A i_1 p q * (ψ (update X i y) * Eo i (o i_1 p) (e q) ψ (update X i y))) - S2 M fun p q => B p q * (ψ (update X i y) * Eo i (e p) (e q) ψ (update X i y))
      have h {u} (hu : Dc u) (q) : HI (fun y => ψ (update X i y) * Eo i u (e q) ψ (update X i y)) _ :=
        ⟨((C.p.mulR (hu.eo (i := i) (C.d q) C.p).ml).sl X i).int, int_eo X⟩
      --> h : ∀ {u : Space → ℝ}, Dc u → ∀ (q : ℕ), HI (fun y => ψ (update X i y) * Eo i u (e q) ψ (update X i y)) (cc i u ψ X * cc i (e q) ψ X)
      refine (sub_nonneg.2 (H _ (t.sl X i))).trans_eq ((((HI.add ⟨d.int (t.sl X i) continuous_id' ek, rfl⟩ ((t.sl X i).sq.hi.mul eps)).add
        ((HI.sum (range ns) fun s => HI.s2 M fun p q => (h (ho s p) q).mul (A s p q)).mul 2)).sub (HI.s2 M fun p q => (h (C.d p) q).mul (B p q))).cg (fun y => ?_) rfl).e.symm
      --> y : Space
      --> ⊢ (… - …) = ((F y (ψ (update X i y)) fun k => Dv (ek k) (fun y => ψ (update X i y)) y) + eps * ψ (update X i y) ^ 2 + 2 * ∑ i_1 ∈ range ns, S2 M fun p q => A i_1 p q * (ψ (update X i y) * Eo i (o i_1 p) (e q) ψ (update X i y))) - S2 M fun p q => B p q * (ψ (update X i y) * Eo i (e p) (e q) ψ (update X i y))
      simp only [Dv_sl t, update_self]; /-> ⊢ ((F y (ψ (update X i y)) (gr ψ (update X i y) i) + eps * ψ (update X i y) ^ 2 + …) - …) = ((F y (ψ (update X i y)) fun k => Dv (ev i k) ψ (update X i y)) + eps * ψ (update X i y) ^ 2 + …) - … -/ rfl
  --> k : ∀ (i : Fin 10), 0 ≤ ((∫ (x : Conf), F (x i) (ψ x) (gr ψ x i)) + eps * nrm ψ + 2 * ∑ i_1 ∈ range ns, S2 M fun p q => A i_1 p q * ip ψ (Eo i (o i_1 p) (e q) ψ)) - S2 M fun p q => B p q * ip ψ (Eo i (e p) (e q) ψ)
  have := sum_nonneg fun i (_ : i ∈ univ) => k i
  --> this : 0 ≤ ∑ i, (((∫ (x : Conf), F (x i) (ψ x) (gr ψ x i)) + eps * nrm ψ + 2 * ∑ i_1 ∈ range ns, S2 M fun p q => A i_1 p q * ip ψ (Eo i (o i_1 p) (e q) ψ)) - S2 M fun p q => B p q * ip ψ (Eo i (e p) (e q) ψ))
  simp only [sum_sub_distrib, sum_add_distrib, ← mul_sum, sum_comm (s := univ) (t := range ns), ← S2_sum (t := univ), C.st.n, sum_const, card_univ, Fintype.card_fin, nsmul_eq_mul] at this
  --> this : 0 ≤ ((∑ x, ∫ (x_1 : Conf), F (x_1 x) (ψ x_1) (gr ψ x_1 x)) + eps * (↑10 * 1) + 2 * ∑ x ∈ range ns, S2 M fun p q => A x p q * ∑ i, ip ψ (Eo i (o x p) (e q) ψ)) - S2 M fun p q => B p q * ∑ i, ip ψ (Eo i (e p) (e q) ψ)
  simp only [r1, t1]; push_cast at this; /-> this : 0 ≤ (… + eps * (10 * 1) + …) - …  ⊢ (S2 M fun p q => B p q * ∑ i, ip ψ (Eo i (e p) (e q) ψ)) ≤ … + 2 * ∑ s ∈ range ns, S2 M fun p q => A s p q * ∑ i, ip ψ (Eo i (o s p) (e q) ψ) -/ linarith

/-- The sum of squares, in the form that the numerics have. -/
lemma Ctx.sos (C : Ctx e ψ S) (P : Numerics.psd M fun p q => (if p = q then 1 else 0) - S p q) (lb : ℕ → ℕ → ℕ) (hl : ∀ p q, lb p q < 2) (nG nT nQ : ℕ)
    (AG AT AQ : ℕ → ℕ → ℕ → ℝ) (A0 : ℕ → ℝ) (AN : ℕ → ℕ → ℝ) (hA : ∀ l p q, AQ p q l = AQ q p l) (X WG WT WQ : ℕ → ℕ → ℕ → ℕ → ℝ) (WN : ℕ → ℕ → ℝ)
    (hG : ∀ p q r s, WG p q r s = (if lb p q = lb r s then ∑ l ∈ range nG, AG p q l * AG r s l else 0) + X p q r s)
    (hT : ∀ p q r s, WT p q r s = if lb p q = lb r s then ∑ l ∈ range nT, AT p q l * AT r s l else 0)
    (hQ : ∀ p q r s, WQ p q r s = ∑ l ∈ range nQ, AQ p q l * AQ r s l) (hN : ∀ p r, WN p r = ∑ l ∈ range M, AN p l * AN r l) :
    (S4 M fun p q r s => X p q r s * Gm e ψ S p q r s) ≤ (∑ l ∈ range nG, A0 l ^ 2 + 2 * S2 M fun q s => (S2 M fun p r => S p r * WQ p q r s) * S q s) +
      (S2 M fun q s => ((S2 M fun p r => S p r * (WG p q r s + 3 * WT p q r s)) - 2 * (S2 M fun p r => S p r * WQ p q r s) + 9 * WN q s +
        2 * if lb q s = 0 then ∑ l ∈ range nG, A0 l * AG q s l else 0) * r1 e ψ q s) +
      S4 M fun p q r s => (WG r p q s - WT r p q s - 2 * WT s p q r + WQ p q r s - if q = s then WN p r else 0) * r2 e ψ p q r s := by
  have m (n) (A : ℕ → ℕ → ℕ → ℝ) (W) : ∑ l ∈ range n, (bil M W (fun p q => if lb p q = 0 then A p q l else 0) (fun p q => if lb p q = 0 then A p q l else 0) +
      bil M W (fun p q => if lb p q = 0 then 0 else A p q l) (fun p q => if lb p q = 0 then 0 else A p q l)) =
      S4 M fun p q r s => (if lb p q = lb r s then ∑ l ∈ range n, A p q l * A r s l else 0) * W p q r s := by
    simp only [bil, ← S4_add, ← S4_sum]; refine S4_congr fun p q r s => ?_
    --> p q r s : ℕ
    --> ⊢ ∑ i ∈ range n, (((if lb p q = 0 then A p q i else 0) * if lb r s = 0 then A r s i else 0) * W p q r s + ((if lb p q = 0 then 0 else A p q i) * if lb r s = 0 then 0 else A r s i) * W p q r s) = …
    have := hl p q; have := hl r s
    --> this✝ : lb p q < 2;  this : lb r s < 2
    split_ifs <;> first | omega | simp [sum_mul]
  have g := sum_nonneg fun l (_ : l ∈ range nG) => add_nonneg (C.gpos M (fun p q => if lb p q = 0 then AG p q l else 0) (A0 l))
    ((C.hG M (fun p q => if lb p q = 0 then 0 else AG p q l) _).nn fun _ => mul_self_nonneg _)
  --> g : 0 ≤ ∑ i ∈ range nG, (((A0 i ^ 2 + 2 * A0 i * S2 M fun p q => (if lb p q = 0 then AG p q i else 0) * r1 e ψ p q) + bil M (Gm e ψ S) (fun p q => if lb p q = 0 then AG p q i else 0) fun p q => if lb p q = 0 then AG p q i else 0) + bil M (Gm e ψ S) (fun p q => if lb p q = 0 then 0 else AG p q i) fun p q => if lb p q = 0 then 0 else AG p q i)
  simp only [add_assoc _ (bil ..)] at g
  --> g : 0 ≤ ∑ x ∈ range nG, ((A0 x ^ 2 + 2 * A0 x * S2 M fun p q => (if lb p q = 0 then AG p q x else 0) * r1 e ψ p q) + ((bil M (Gm e ψ S) (fun p q => if lb p q = 0 then AG p q x else 0) fun p q => if lb p q = 0 then AG p q x else 0) + bil M (Gm e ψ S) (fun p q => if lb p q = 0 then 0 else AG p q x) fun p q => if lb p q = 0 then 0 else AG p q x))
  rw [sum_add_distrib, m, sum_add_distrib] at g
  --> g : 0 ≤ (∑ x ∈ range nG, A0 x ^ 2 + ∑ x ∈ range nG, …) + S4 M fun p q r s => (if lb p q = lb r s then ∑ l ∈ range nG, AG p q l * AG r s l else 0) * Gm e ψ S p q r s
  have g1 : ∑ l ∈ range nG, 2 * A0 l * (S2 M fun p q => (if lb p q = 0 then AG p q l else 0) * r1 e ψ p q) =
      2 * S2 M fun q s => (if lb q s = 0 then ∑ l ∈ range nG, A0 l * AG q s l else 0) * r1 e ψ q s := by
    simp only [← S2_mul, ← S2_sum]; refine S2_congr fun p _ q _ => ?_
    --> p : ℕ;  x✝¹ : p < M;  q : ℕ;  x✝ : q < M
    --> ⊢ ∑ i ∈ range nG, 2 * A0 i * ((if lb p q = 0 then AG p q i else 0) * r1 e ψ p q) = 2 * ((if lb p q = 0 then ∑ l ∈ range nG, A0 l * AG p q l else 0) * r1 e ψ p q)
    split_ifs <;> simp [sum_mul, mul_sum, mul_assoc]
  have t := (sum_nonneg fun l _ => add_nonneg (C.tpos M _) (C.tpos M _)).trans_eq (m nT AT _)
  --> t : 0 ≤ S4 M fun p q r s => (if lb p q = lb r s then ∑ l ∈ range nT, AT p q l * AT r s l else 0) * Tm e ψ S p q r s
  have q := sum_nonneg fun l (_ : l ∈ range nQ) => C.qpos M (hA l)
  --> q : 0 ≤ ∑ i ∈ range nQ, bil M (Qm e ψ S) (fun p q => AQ p q i) fun p q => AQ p q i
  have n := sum_nonneg fun l (_ : l ∈ range M) => C.npos P (AN · l)
  --> n : 0 ≤ ∑ i ∈ range M, S2 M fun p r => AN p i * AN r i * (9 * r1 e ψ p r - ∑ q ∈ range M, r2 e ψ p q r q)
  simp only [g1, fun p q r s => eq_sub_of_add_eq (hG p q r s).symm, ← hT, bil, ← S4_sum, ← S2_sum, ← sum_mul, ← hQ, ← hN] at g t q n
  --> g : 0 ≤ (∑ x ∈ range nG, A0 x ^ 2 + 2 * S2 M fun q s => (if lb q s = 0 then ∑ l ∈ range nG, A0 l * AG q s l else 0) * r1 e ψ q s) + S4 M fun p q r s => (WG p q r s - X p q r s) * Gm e ψ S p q r s
  --> t : 0 ≤ S4 M fun p q r s => WT p q r s * Tm e ψ S p q r s
  --> q : 0 ≤ S4 M fun p q r s => WQ p q r s * Qm e ψ S p q r s
  --> n : 0 ≤ S2 M fun p q => WN p q * (9 * r1 e ψ p q - ∑ q_1 ∈ range M, r2 e ψ p q_1 q q_1)
  have c (W : ℕ → ℕ → ℕ → ℕ → ℝ) (f : ℕ → ℕ → ℝ) : (S2 M fun q s => (S2 M fun p r => S p r * W p q r s) * f q s) = S4 M fun p q r s => W p q r s * (S p r * f q s) := by
    rw [S4_b, S4_e]; simp only [S4, S2, sum_mul]; (repeat refine sum_congr rfl fun _ _ => ?_); /-> x✝⁶ : x✝⁷ ∈ range M;  x✝⁴ : x✝⁵ ∈ range M;  x✝² : x✝³ ∈ range M;  x✝ : x✝¹ ∈ range M  ⊢ S x✝³ x✝¹ * W x✝³ x✝⁷ x✝¹ x✝⁵ * f x✝⁷ x✝⁵ = W x✝³ x✝⁷ x✝¹ x✝⁵ * (S x✝³ x✝¹ * f x✝⁷ x✝⁵) -/ ring
  have d (W : ℕ → ℕ → ℕ → ℕ → ℝ) : (S4 M fun p q r s => W p q r s * r2 e ψ q r p s) = S4 M fun p q r s => W r p q s * r2 e ψ p q r s := (S4_a _).trans (S4_b _)
  have d1 := d WG; have d2 := d WT
  --> d1 : (S4 M fun p q r s => WG p q r s * r2 e ψ q r p s) = S4 M fun p q r s => WG r p q s * r2 e ψ p q r s
  --> d2 : (S4 M fun p q r s => WT p q r s * r2 e ψ q r p s) = S4 M fun p q r s => WT r p q s * r2 e ψ p q r s
  have d3 : (S4 M fun p q r s => WT p q r s * r2 e ψ q r s p) = S4 M fun p q r s => WT s p q r * r2 e ψ p q r s := ((S4_a _).trans (S4_b _)).trans (S4_c _)
  have d4 : (S4 M fun p q r s => (if q = s then WN p r else 0) * r2 e ψ p q r s) = S2 M fun p r => WN p r * ∑ q ∈ range M, r2 e ψ p q r q := by
    rw [S4_b]; refine S2_congr fun p _ r _ => ?_
    --> p : ℕ;  x✝¹ : p < M;  r : ℕ;  x✝ : r < M
    --> ⊢ S2 M ((fun p q r s => (if r = s then WN p q else 0) * r2 e ψ p r q s) p r) = …
    rw [mul_sum]; /-> ⊢ … = ∑ i ∈ range M, WN p r * r2 e ψ p i r i -/ exact sum_congr rfl fun q h => by simp only [ite_mul, zero_mul, sum_ite_eq, h, if_true]
  simp only [sub_mul, S4_sub] at g
  --> g : 0 ≤ … + ((S4 M fun p q r s => WG p q r s * Gm e ψ S p q r s) - S4 M fun p q r s => X p q r s * Gm e ψ S p q r s)
  generalize (S4 M fun p q r s => X p q r s * Gm e ψ S p q r s) = x at g ⊢
  --> x : ℝ
  --> g : 0 ≤ (∑ x ∈ range nG, A0 x ^ 2 + 2 * S2 M fun q s => (if lb q s = 0 then ∑ l ∈ range nG, A0 l * AG q s l else 0) * r1 e ψ q s) + ((S4 M fun p q r s => WG p q r s * Gm e ψ S p q r s) - x)
  --> ⊢ (long)
  simp only [Gm, Tm, Qm, mul_add, mul_sub, add_mul, sub_mul, S4_add, S4_sub, S2_add, S2_sub, mul_left_comm _ (2:ℝ), mul_left_comm _ (3:ℝ), mul_left_comm _ (9:ℝ),
    mul_assoc, S4_mul, S2_mul, c] at g t q n ⊢
  --> g : 0 ≤ … + (((S4 M fun p q r s => WG p q r s * (S p r * r1 e ψ q s)) + S4 M fun p q r s => WG p q r s * r2 e ψ q r p s) - x)
  --> t : 0 ≤ ((3 * S4 M fun p q r s => WT p q r s * (S p r * r1 e ψ q s)) - S4 M fun p q r s => WT p q r s * r2 e ψ q r p s) - 2 * S4 M fun p q r s => WT p q r s * r2 e ψ q r s p
  --> q : 0 ≤ ((2 * S4 M fun p q r s => WQ p q r s * (S p r * S q s)) - 2 * S4 M fun p q r s => WQ p q r s * (S p r * r1 e ψ q s)) + S4 M fun p q r s => WQ p q r s * r2 e ψ p q r s
  --> n : 0 ≤ (9 * S2 M fun p q => WN p q * r1 e ψ p q) - S2 M fun p q => WN p q * ∑ q_1 ∈ range M, r2 e ψ p q_1 q q_1
  --> ⊢ (long)
  linarith

end MS
end

noncomputable section
namespace MS
open Numerics

structure In (x : ℝ) (I : ℕ → ℝ) : Prop where
  l : I 0 ≤ x
  u : x ≤ I 1
section
variable {x y : ℝ} {I J : ℕ → ℝ}
@[simp] lemma iv0 (x y) : iv 0 x y = x := rfl
@[simp] lemma iv1 (x y) : iv 1 x y = y := rfl
lemma In.const (x : ℝ) : In x fun _ => x := ⟨le_rfl, le_rfl⟩
lemma In.add (a : In x I) (b : In y J) : In (x + y) fun b => I b + J b := ⟨add_le_add a.l b.l, add_le_add a.u b.u⟩
lemma In.sub (a : In x I) (b : In y J) : In (x - y) fun b => I b - J (1 - b) := ⟨sub_le_sub a.l b.u, sub_le_sub a.u b.l⟩
lemma In.neg (a : In x I) : In (-x) fun b => -I (1 - b) := ⟨neg_le_neg a.u, neg_le_neg a.l⟩
lemma In.smul (c : ℝ) (h : 0 ≤ c) (a : In x I) : In (c * x) fun b => c * I b := ⟨mul_le_mul_of_nonneg_left a.l h, mul_le_mul_of_nonneg_left a.u h⟩
lemma In.div (c : ℝ) (h : 0 ≤ c) (a : In x I) : In (x / c) fun b => I b / c := ⟨div_le_div_of_nonneg_right a.l h, div_le_div_of_nonneg_right a.u h⟩
lemma In.scale (b : In y J) (c : ℝ) : min (c * J 0) (c * J 1) ≤ c * y ∧ c * y ≤ max (c * J 0) (c * J 1) := by
  rcases le_total 0 c with h | h
  --> h : 0 ≤ c
  · exact ⟨min_le_of_left_le (b.smul c h).l, le_max_of_le_right (b.smul c h).u⟩
  --> h : c ≤ 0
  · exact ⟨min_le_of_right_le (by nlinarith [b.u]), le_max_of_le_left (by nlinarith [b.l])⟩
lemma In.mul (a : In x I) (b : In y J) : In (x * y) fun b => imul b (I 0) (I 1) (J 0) (J 1) := by
  have := a.scale y; simp only [mul_comm y] at this
  --> this : min (I 0 * y) (I 1 * y) ≤ x * y ∧ x * y ≤ max (I 0 * y) (I 1 * y)
  exact ⟨(min_le_min (b.scale _).1 (b.scale _).1).trans this.1, this.2.trans (max_le_max (b.scale _).2 (b.scale _).2)⟩
lemma ipos_le {X : ℝ} (a : x ≤ X) (b : In y J) (h : 0 ≤ y) : x * y ≤ ipos 1 X (J 0) (J 1) := (mul_le_mul_of_nonneg_right a h).trans (b.scale _).2
lemma In.pos (a : In x I) (b : In y J) (h : 0 ≤ y) : In (x * y) fun b => ipos b (I b) (J 0) (J 1) :=
  ⟨(b.scale _).1.trans (mul_le_mul_of_nonneg_right a.l h), ipos_le a.u b h⟩
lemma In.sq (a : In x I) : In (x ^ 2) fun b => isq b (I 0) (I 1) := by
  have := a.l; have := a.u
  --> this✝ : I 0 ≤ x;  this : x ≤ I 1
  rw [← sq_abs]; /-> ⊢ In (|x| ^ 2) fun b => isq b (I 0) (I 1) -/ constructor <;> simp only [isq, one_ne_zero, if_true, if_false] <;> gcongr <;> grind
lemma In.max (a : In x I) (b : In y J) : In (max x y) fun b => max (I b) (J b) := ⟨max_le_max a.l b.l, max_le_max a.u b.u⟩
lemma In.sum {s : Finset ℕ} {x : ℕ → ℝ} {I : ℕ → ℕ → ℝ} (h : ∀ k, In (x k) (I k)) : In (∑ k ∈ s, x k) fun b => ∑ k ∈ s, I k b :=
  ⟨sum_le_sum fun k _ => (h k).l, sum_le_sum fun k _ => (h k).u⟩
lemma In.ite (p : Prop) [Decidable p] (a : In x I) (b : In y J) : In (if p then x else y) fun b => if p then I b else J b := by
  split_ifs <;> assumption
end

lemma PA_pos (C j t) : 0 < PA C j t := by unfold PA; /-> ⊢ 0 < |dSA C (min j 16) t| + 1e-30 -/ positivity
lemma wb_pos (s k) : 0 < wb s k := PA_pos ..
lemma SA_pos (C j t) : 0 < SA C j t := by
  unfold SA; split; /-> h✝ : j = 0  ⊢ 0 < rm (2 * wb (C / 7 % 2) (t % 4)) (PA C 0 t) -/ exacts [rm_pos (mul_pos two_pos (wb_pos ..)) (PA_pos ..), PA_pos ..]
lemma R2_pos (C) : 0 < R2 C := by unfold R2; /-> ⊢ 0 < |dR2 C| + 1e-30 -/ positivity
def es (C j p : ℕ) (y : ℝ) : ℝ := ∑ t ∈ range (SN C j), SC C j t * SA C j t ^ p * exp (-(SA C j t * y))
def Cell (lo hi y : ℝ) : Prop := 0 ≤ lo ∧ lo ≤ y ∧ (hi < 0 ∨ y ≤ hi)
variable {lo hi y ρ η : ℝ}
lemma taylor (n) {x : ℝ} (h : 0 ≤ x) : |exp (-x) - ∑ m ∈ range n, (-x) ^ m / m.factorial| ≤ x ^ n / n.factorial := …  -- left out, as it's proved elsewhere
lemma ez_in (h : Cell lo hi y) {o : ℝ} (o0 : 0 ≤ o) (C j p k) : In ((o + y) ^ k * es C j p y) fun b => ez C j p k b o lo hi := by
  obtain ⟨l0, l, u⟩ := h
  --> l0 : 0 ≤ lo;  l : lo ≤ y;  u : hi < 0 ∨ y ≤ hi
  obtain ⟨d, d0, rfl⟩ := exists_nonneg_add_of_le l
  --> d : ℝ;  d0 : 0 ≤ d;  l : lo ≤ lo + d;  u : hi < 0 ∨ lo + d ≤ hi
  --> ⊢ In ((o + (lo + d)) ^ k * es C j p (lo + d)) fun b => ez C j p k b o lo hi
  unfold ez; split_ifs with n
  --> n : hi < 0  ⊢ In ((o + (lo + d)) ^ k * es C j p (lo + d)) fun b => iv b (-1) 1 * ezt C j p k o lo
  · suffices |(o + (lo + d)) ^ k * es C j p (lo + d)| ≤ ezt C j p k o lo from ⟨by simpa using (abs_le.1 this).1, by simpa using (abs_le.1 this).2⟩
    rw [es, mul_sum]; refine (abs_sum_le_sum_abs _ _).trans (sum_le_sum fun t _ => ?_)
    --> t : ℕ;  x✝ : t ∈ range (SN C j)
    --> ⊢ |(o + (lo + d)) ^ k * (SC C j t * SA C j t ^ p * rexp (-(SA C j t * (lo + d))))| ≤ |SC C j t * SA C j t ^ p| * ((o + lo + ↑k / SA C j t) ^ k * rexp (-(SA C j t * lo)))
    have a0 := SA_pos C j t
    --> a0 : 0 < SA C j t
    generalize SA C j t = a at *
    --> a : ℝ;  a0 : 0 < a
    --> ⊢ |(o + (lo + d)) ^ k * (SC C j t * a ^ p * rexp (-(a * (lo + d))))| ≤ |SC C j t * a ^ p| * ((o + lo + ↑k / a) ^ k * rexp (-(a * lo)))
    rw [mul_left_comm, abs_mul]; refine mul_le_mul_of_nonneg_left ?_ (abs_nonneg _)
    --> ⊢ |(o + (lo + d)) ^ k * rexp (-(a * (lo + d)))| ≤ (o + lo + ↑k / a) ^ k * rexp (-(a * lo))
    have : (o + (lo + d)) ^ k ≤ (o + lo + k / a) ^ k * exp (a * d) := by
      rcases k.eq_zero_or_pos with rfl | k0
      --> ⊢ (o + (lo + d)) ^ 0 ≤ (o + lo + ↑0 / a) ^ 0 * rexp (a * d)
      · simp; /-> ⊢ 0 ≤ a * d -/ positivity
      --> k0 : k > 0
      rw [show a * d = k * (a * d / k) by field_simp, exp_nat_mul, ← mul_pow]; refine pow_le_pow_left₀ (by positivity) ?_ _
      --> ⊢ o + (lo + d) ≤ (o + lo + ↑k / a) * rexp (a * d / ↑k)
      grw [← add_one_le_exp]; field_simp; /-> ⊢ (o + (lo + d)) * ↑k * a ≤ ((o + lo) * a + ↑k) * (d * a + ↑k) -/ linarith [show 0 ≤ (o + lo) * a * a * d + k * k by positivity]
    rw [abs_of_nonneg (by positivity)]; grw [this, mul_assoc, ← exp_add]; /-> ⊢ (o + lo + ↑k / a) ^ k * rexp (a * d + -(a * (lo + d))) ≤ (o + lo + ↑k / a) ^ k * rexp (-(a * lo)) -/ exact le_of_eq (by congr 2; /-> ⊢ a * d + -(a * (lo + d)) = -(a * lo) -/ ring)
  --> n : ¬hi < 0  ⊢ In … fun b => ipos b (ezf C j p b lo (hi - lo)) ((o + lo) ^ k) ((o + hi) ^ k)
  have u := u.resolve_left n
  --> u : lo + d ≤ hi
  rw [mul_comm]
  --> ⊢ In (es C j p (lo + d) * (o + (lo + d)) ^ k) …
  refine In.pos (I := fun b => ezf C j p b lo (hi - lo)) (J := fun b => (o + iv b lo hi) ^ k) ?_ ⟨by rw [iv0]; gcongr, by rw [iv1]; gcongr⟩ (by positivity)
  --> ⊢ In (es C j p (lo + d)) fun b => ezf C j p b lo (hi - lo)
  let c (t) := SC C j t * SA C j t ^ p * exp (-(SA C j t * lo))
  let f (m) := ∑ t ∈ range (SN C j), c t * SP C j m t
  have dh : d ≤ hi - lo := by linarith
  have e0 (n) : |es C j p (lo + d) - ∑ m ∈ range n, f m * (-d) ^ m| ≤ (∑ t ∈ range (SN C j), |c t| * SP C j n t) * (hi - lo) ^ n := by
    simp only [f, es, sum_mul]; rw [sum_comm, ← sum_sub_distrib]; refine (abs_sum_le_sum_abs _ _).trans (sum_le_sum fun t _ => ?_)
    --> t : ℕ;  x✝ : t ∈ range (SN C j)
    --> ⊢ |SC C j t * SA C j t ^ p * rexp (-(SA C j t * (lo + d))) - ∑ x ∈ range n, c t * SP C j x t * (-d) ^ x| ≤ |c t| * SP C j n t * (hi - lo) ^ n
    have a0 := SA_pos C j t
    --> a0 : 0 < SA C j t
    have T := taylor n (mul_nonneg a0.le d0)
    --> T : |rexp (-(SA C j t * d)) - ∑ m ∈ range n, (-(SA C j t * d)) ^ m / ↑m.factorial| ≤ (SA C j t * d) ^ n / ↑n.factorial
    refine le_trans (le_of_eq ?_) ((mul_le_mul_of_nonneg_left T (abs_nonneg (c t))).trans ?_)
    --> ⊢ … = |c t| * |rexp (-(SA C j t * d)) - ∑ m ∈ range n, (-(SA C j t * d)) ^ m / ↑m.factorial|
    · rw [← abs_mul, mul_sub, mul_sum, mul_add, neg_add, exp_add, ← mul_assoc]; congr 2; /-> ⊢ ∑ x ∈ range n, c t * SP C j x t * (-d) ^ x = ∑ i ∈ range n, c t * ((-(SA C j t * d)) ^ i / ↑i.factorial) -/ exact sum_congr rfl fun m _ => by rw [SP, ← mul_neg, mul_pow]; /-> m : ℕ;  x✝ : m ∈ range n  ⊢ c t * (SA C j t ^ m / ↑m.factorial) * (-d) ^ m = c t * (SA C j t ^ m * (-d) ^ m / ↑m.factorial) -/ ring
    --> ⊢ |c t| * ((SA C j t * d) ^ n / ↑n.factorial) ≤ |c t| * SP C j n t * (hi - lo) ^ n
    · grw [dh]; /-> ⊢ |c t| * ((SA C j t * (hi - lo)) ^ n / ↑n.factorial) ≤ |c t| * SP C j n t * (hi - lo) ^ n -/ exact le_of_eq (by rw [SP, mul_pow]; /-> ⊢ |c t| * (SA C j t ^ n * (hi - lo) ^ n / ↑n.factorial) = |c t| * (SA C j t ^ n / ↑n.factorial) * (hi - lo) ^ n -/ ring)
  have e1 : |∑ m ∈ range (SO C j), f (m + 1 + 1) * (-d) ^ (m + 1 + 1)| ≤ ∑ m ∈ range (SO C j), |f (m + 2)| * (hi - lo) ^ (m + 2) :=
    (abs_sum_le_sum_abs _ _).trans (sum_le_sum fun m _ => by rw [abs_mul, abs_pow, abs_neg, abs_of_nonneg d0]; /-> m : ℕ;  x✝ : m ∈ range (SO C j)  ⊢ |f (m + 1 + 1)| * d ^ (m + 1 + 1) ≤ |f (m + 2)| * (hi - lo) ^ (m + 2) -/ gcongr)
  have e := (abs_add_le _ _).trans (add_le_add (e0 (SO C j + 2)) e1)
  --> e : |es C j p (lo + d) - ∑ m ∈ range (SO C j + 2), f m * (-d) ^ m + ∑ m ∈ range (SO C j), f (m + 1 + 1) * (-d) ^ (m + 1 + 1)| ≤ (∑ t ∈ range (SN C j), |c t| * SP C j (SO C j + 2) t) * (hi - lo) ^ (SO C j + 2) + ∑ m ∈ range (SO C j), |f (m + 2)| * (hi - lo) ^ (m + 2)
  rw [sum_range_succ', sum_range_succ', show f 0 = ∑ t ∈ range (SN C j), c t by simp [f, SP], show f (0 + 1) = ∑ t ∈ range (SN C j), c t * SA C j t by simp [f, SP]] at e
  --> e : |es C j p (lo + d) - (∑ k ∈ range (SO C j), f (k + 1 + 1) * (-d) ^ (k + 1 + 1) + (∑ t ∈ range (SN C j), c t * SA C j t) * (-d) ^ (0 + 1) + (∑ t ∈ range (SN C j), c t) * (-d) ^ 0) + …| ≤ …
  simp only [f, c, zero_add, pow_zero, pow_one] at e
  have s := In.scale (J := fun b => iv b 0 (hi - lo)) (y := d) ⟨d0, by rw [iv1]; linarith⟩ (-∑ t ∈ range (SN C j), SC C j t * SA C j t ^ p * exp (-(SA C j t * lo)) * SA C j t)
  simp only [iv0, iv1, neg_mul, mul_zero, abs_le, es] at s e
  --> s : min 0 (-((∑ t ∈ range (SN C j), SC C j t * SA C j t ^ p * rexp (-(SA C j t * lo)) * SA C j t) * (hi - lo))) ≤ -((∑ t ∈ range (SN C j), SC C j t * SA C j t ^ p * rexp (-(SA C j t * lo)) * SA C j t) * d) ∧ -((∑ t ∈ range (SN C j), SC C j t * SA C j t ^ p * rexp (-(SA C j t * lo)) * SA C j t) * d) ≤ max 0 (-((∑ t ∈ range (SN C j), SC C j t * SA C j t ^ p * rexp (-(SA C j t * lo)) * SA C j t) * (hi - lo)))
  constructor <;> simp only [ezf, iv0, iv1, es] <;> linarith [s.1, s.2, e.1, e.2]
lemma es_in (h : Cell lo hi y) (C j p) : In (es C j p y) fun b => ez C j p 0 b 0 lo hi := by simpa using ez_in h le_rfl C j p 0

def bt (a : ℝ) (k : ℕ) (t : ℝ) : ℝ := exp a / a ^ k * ((t / a)⁻¹ ^ k * expNegInvGlue (t / a))
def bq (C j p k : ℕ) (ρ : ℝ) : ℝ := ∑ t ∈ range (SN C j), SC C j t * SA C j t ^ p * bt (SA C j t) k (1 - ρ / R2 C)
def bp (C j n : ℕ) (ρ : ℝ) : ℝ := (2 / R2 C) ^ n * if n = 0 then bq C j 0 0 ρ else if n = 1 then -bq C j 1 2 ρ else
  if n = 2 then bq C j 2 4 ρ - 2 * bq C j 1 3 ρ else 6 * bq C j 2 5 ρ - bq C j 3 6 ρ - 6 * bq C j 1 4 ρ
@[fun_prop] lemma bt_sm (a k) : ContDiff ℝ ∞ fun t => bt a k t := by
  have := expNegInvGlue.contDiff_polynomial_eval_inv_mul (n := ⊤) (Polynomial.X ^ k)
  --> this : ContDiff ℝ ∞ fun x => Polynomial.eval x⁻¹ (Polynomial.X ^ k) * expNegInvGlue x
  simp only [Polynomial.eval_pow, Polynomial.eval_X] at this
  --> this : ContDiff ℝ ∞ fun x => x⁻¹ ^ k * expNegInvGlue x
  exact contDiff_const.mul (this.comp (contDiff_id.div_const a))
@[fun_prop] lemma bp_sm (C j n) : ContDiff ℝ ∞ fun t => bp C j n t := by unfold bp bq; split_ifs <;> fun_prop
@[fun_prop] lemma bp_cont (C j n) : Continuous fun t => bp C j n t := (bp_sm C j n).continuous
lemma bq_der (C j p k ρ) : HasDerivAt (bq C j p k) ((k * bq C j p (k + 1) ρ - bq C j (p + 1) (k + 2) ρ) / R2 C) ρ := by
  unfold bq; rw [mul_sum, ← sum_sub_distrib, sum_div]; refine HasDerivAt.fun_sum fun t _ => ?_
  --> t : ℕ;  x✝ : t ∈ range (SN C j)
  --> ⊢ HasDerivAt (fun ρ => SC C j t * SA C j t ^ p * bt (SA C j t) k (1 - ρ / R2 C)) ((↑k * (SC C j t * SA C j t ^ p * bt (SA C j t) (k + 1) (1 - ρ / R2 C)) - SC C j t * SA C j t ^ (p + 1) * bt (SA C j t) (k + 2) (1 - ρ / R2 C)) / R2 C) ρ
  have a0 := SA_pos C j t
  --> a0 : 0 < SA C j t
  generalize SA C j t = a at *
  --> a : ℝ;  a0 : 0 < a
  --> ⊢ HasDerivAt (fun ρ => SC C j t * a ^ p * bt a k (1 - ρ / R2 C)) ((↑k * (SC C j t * a ^ p * bt a (k + 1) (1 - ρ / R2 C)) - SC C j t * a ^ (p + 1) * bt a (k + 2) (1 - ρ / R2 C)) / R2 C) ρ
  have := (expNegInvGlue.hasDerivAt_polynomial_eval_inv_mul (Polynomial.X ^ k) _).comp ρ ((((hasDerivAt_id' ρ).div_const (R2 C)).const_sub 1).div_const a)
  --> this : HasDerivAt ((fun x => Polynomial.eval x⁻¹ (Polynomial.X ^ k) * expNegInvGlue x) ∘ fun x => (1 - x / R2 C) / a) (Polynomial.eval ((1 - ρ / R2 C) / a)⁻¹ (Polynomial.X ^ 2 * (Polynomial.X ^ k - Polynomial.derivative (Polynomial.X ^ k))) * expNegInvGlue ((1 - ρ / R2 C) / a) * (-(1 / R2 C) / a)) ρ
  simp only [Polynomial.eval_pow, Polynomial.eval_X, Function.comp_def] at this
  --> this : HasDerivAt (fun x => ((1 - x / R2 C) / a)⁻¹ ^ k * expNegInvGlue ((1 - x / R2 C) / a)) … ρ
  refine ((this.const_mul _).const_mul _).congr_deriv ?_
  --> ⊢ SC C j t * a ^ p * (rexp a / a ^ k * (Polynomial.eval ((1 - ρ / R2 C) / a)⁻¹ (Polynomial.X ^ 2 * (Polynomial.X ^ k - Polynomial.derivative (Polynomial.X ^ k))) * expNegInvGlue ((1 - ρ / R2 C) / a) * (-(1 / R2 C) / a))) = … / R2 C
  unfold bt; generalize ((1 - ρ / R2 C) / a)⁻¹ = z; generalize expNegInvGlue _ = g
  --> z g : ℝ
  --> ⊢ SC C j t * a ^ p * (rexp a / a ^ k * (Polynomial.eval z … * g * (-(1 / R2 C) / a))) = (↑k * (SC C j t * a ^ p * (rexp a / a ^ (k + 1) * (z ^ (k + 1) * g))) - SC C j t * a ^ (p + 1) * (rexp a / a ^ (k + 2) * (z ^ (k + 2) * g))) / R2 C
  cases k <;> simp [Polynomial.derivative_X_pow] <;> field_simp <;> ring
lemma bp_der (C j n ρ) (h : n < 3) : HasDerivAt (bp C j n) (bp C j (n + 1) ρ / 2) ρ := by
  unfold bp; interval_cases n
  --> h : 0 < 3
  --> ⊢ HasDerivAt (fun ρ => (2 / R2 C) ^ 0 * if 0 = 0 then bq C j 0 0 ρ else if 0 = 1 then -bq C j 1 2 ρ else if 0 = 2 then bq C j 2 4 ρ - 2 * bq C j 1 3 ρ else 6 * bq C j 2 5 ρ - bq C j 3 6 ρ - 6 * bq C j 1 4 ρ) (((2 / R2 C) ^ (0 + 1) * if 0 + 1 = 0 then bq C j 0 0 ρ else if 0 + 1 = 1 then -bq C j 1 2 ρ else if 0 + 1 = 2 then bq C j 2 4 ρ - 2 * bq C j 1 3 ρ else 6 * bq C j 2 5 ρ - bq C j 3 6 ρ - 6 * bq C j 1 4 ρ) / 2) ρ
  · exact ((bq_der C j 0 0 ρ).const_mul _).congr_deriv (by simp; /-> ⊢ -bq C j 1 2 ρ / R2 C = -(2 / R2 C * bq C j 1 2 ρ) / 2 -/ ring)
  --> h : 1 < 3
  --> ⊢ HasDerivAt (fun ρ => (2 / R2 C) ^ 1 * if 1 = 0 then bq C j 0 0 ρ else if 1 = 1 then -bq C j 1 2 ρ else if 1 = 2 then bq C j 2 4 ρ - 2 * bq C j 1 3 ρ else 6 * bq C j 2 5 ρ - bq C j 3 6 ρ - 6 * bq C j 1 4 ρ) (((2 / R2 C) ^ (1 + 1) * if 1 + 1 = 0 then bq C j 0 0 ρ else if 1 + 1 = 1 then -bq C j 1 2 ρ else if 1 + 1 = 2 then bq C j 2 4 ρ - 2 * bq C j 1 3 ρ else 6 * bq C j 2 5 ρ - bq C j 3 6 ρ - 6 * bq C j 1 4 ρ) / 2) ρ
  · exact ((bq_der C j 1 2 ρ).neg.const_mul _).congr_deriv (by simp; /-> ⊢ -(2 / R2 C * ((2 * bq C j 1 3 ρ - bq C j 2 4 ρ) / R2 C)) = (2 / R2 C) ^ 2 * (bq C j 2 4 ρ - 2 * bq C j 1 3 ρ) / 2 -/ ring)
  --> h : 2 < 3
  --> ⊢ HasDerivAt (fun ρ => (2 / R2 C) ^ 2 * if 2 = 0 then bq C j 0 0 ρ else if 2 = 1 then -bq C j 1 2 ρ else if 2 = 2 then bq C j 2 4 ρ - 2 * bq C j 1 3 ρ else 6 * bq C j 2 5 ρ - bq C j 3 6 ρ - 6 * bq C j 1 4 ρ) (((2 / R2 C) ^ (2 + 1) * if 2 + 1 = 0 then bq C j 0 0 ρ else if 2 + 1 = 1 then -bq C j 1 2 ρ else if 2 + 1 = 2 then bq C j 2 4 ρ - 2 * bq C j 1 3 ρ else 6 * bq C j 2 5 ρ - bq C j 3 6 ρ - 6 * bq C j 1 4 ρ) / 2) ρ
  · exact (((bq_der C j 2 4 ρ).sub ((bq_der C j 1 3 ρ).const_mul 2)).const_mul _).congr_deriv (by simp; /-> ⊢ (2 / R2 C) ^ 2 * ((4 * bq C j 2 5 ρ - bq C j 3 6 ρ) / R2 C - 2 * ((3 * bq C j 1 4 ρ - bq C j 2 5 ρ) / R2 C)) = (2 / R2 C) ^ 3 * (6 * bq C j 2 5 ρ - bq C j 3 6 ρ - 6 * bq C j 1 4 ρ) / 2 -/ ring)
lemma bq_zero {C} (h : R2 C ≤ ρ) (j p k) : bq C j p k ρ = 0 := sum_eq_zero fun t _ => by
  --> ⊢ SC C j t * SA C j t ^ p * bt (SA C j t) k (1 - ρ / R2 C) = 0
  rw [bt, expNegInvGlue.zero_of_nonpos (div_nonpos_of_nonpos_of_nonneg (sub_nonpos.2 ((one_le_div (R2_pos C)).2 h)) (SA_pos ..).le)]; /-> ⊢ SC C j t * SA C j t ^ p * (rexp (SA C j t) / SA C j t ^ k * (((1 - ρ / R2 C) / SA C j t)⁻¹ ^ k * 0)) = 0 -/ simp
lemma bp_zero {C} (h : R2 C ≤ ρ) (j n) : bp C j n ρ = 0 := by simp [bp, bq_zero h]
lemma bq_eq {C} (h : ρ < R2 C) (j p k) : bq C j p k ρ = (1 + (1 / (1 - ρ / R2 C) - 1)) ^ k * es C j p (1 / (1 - ρ / R2 C) - 1) := by
  have z0 := sub_pos.2 ((div_lt_one (R2_pos C)).2 h)
  --> z0 : 0 < 1 - ρ / R2 C
  rw [es, mul_sum]; refine sum_congr rfl fun t _ => ?_
  --> t : ℕ;  x✝ : t ∈ range (SN C j)
  --> ⊢ SC C j t * SA C j t ^ p * bt (SA C j t) k (1 - ρ / R2 C) = (1 + (1 / (1 - ρ / R2 C) - 1)) ^ k * (SC C j t * SA C j t ^ p * rexp (-(SA C j t * (1 / (1 - ρ / R2 C) - 1))))
  have a0 := SA_pos C j t
  --> a0 : 0 < SA C j t
  generalize SA C j t = a at *; generalize 1 - ρ / R2 C = z at *
  --> a : ℝ;  a0 : 0 < a;  z : ℝ;  z0 : 0 < z
  --> ⊢ SC C j t * a ^ p * bt a k z = (1 + (1 / z - 1)) ^ k * (SC C j t * a ^ p * rexp (-(a * (1 / z - 1))))
  rw [bt, expNegInvGlue, if_neg (div_pos z0 a0).not_ge, inv_div, show -(a * (1 / z - 1)) = a + -(a / z) by ring, exp_add, add_sub_cancel, div_pow, div_pow, one_pow]
  --> ⊢ SC C j t * a ^ p * (rexp a / a ^ k * (a ^ k / z ^ k * rexp (-(a / z)))) = 1 / z ^ k * (SC C j t * a ^ p * (rexp a * rexp (-(a / z))))
  field_simp
lemma bp_at0 (C j) : bp C j 0 0 = ∑ t ∈ range (SN C j), SC C j t := by simp [bp, bq_eq (R2_pos C), es]
lemma bp_nn {C j} (h : ∀ t < SN C j, 0 ≤ SC C j t) (ρ) : 0 ≤ bp C j 0 ρ := by
  simp only [bp, bq, bt, pow_zero, one_mul, mul_one, div_one, if_true]
  --> ⊢ 0 ≤ ∑ x ∈ range (SN C j), SC C j x * (rexp (SA C j x) * expNegInvGlue ((1 - ρ / R2 C) / SA C j x))
  exact sum_nonneg fun t m => mul_nonneg (h t (mem_range.1 m)) (mul_nonneg (exp_nonneg _) (expNegInvGlue.nonneg _))
lemma bn_in (h : Cell lo hi ρ) (C j n) : In (bp C j n ρ) (bn C j n lo hi) := by
  have R := R2_pos C
  --> R : 0 < R2 C
  obtain ⟨l0, l, u⟩ := h
  --> l0 : 0 ≤ lo;  l : lo ≤ ρ;  u : hi < 0 ∨ ρ ≤ hi
  have m1 : 0 < 1 - min (lo / R2 C) 0.999 := by linarith [min_le_right (lo / R2 C) 0.999]
  have m2 : 0 ≤ 1 / (1 - min (lo / R2 C) 0.999) - 1 := sub_nonneg.2 ((one_le_div m1).2 (sub_le_self _ (by positivity)))
  have q (p k) : In (bq C j p k ρ) fun b => ez C j p k b 1 (1 / (1 - min (lo / R2 C) 0.999) - 1)
      (if hi < 0 ∨ 0.999 < hi / R2 C ∨ 1 / (1 - lo / R2 C) + 3.3 < 1 / (1 - hi / R2 C) then -1 else 1 / (1 - hi / R2 C) - 1) := by
    rcases lt_or_ge ρ (R2 C) with c | c
    --> c : ρ < R2 C
    · have z0 := sub_pos.2 ((div_lt_one R).2 c)
      --> z0 : 0 < 1 - ρ / R2 C
      rw [bq_eq c]; refine ez_in ⟨m2, ?_, ?_⟩ zero_le_one ..
      --> ⊢ 1 / (1 - min (lo / R2 C) 0.999) - 1 ≤ 1 / (1 - ρ / R2 C) - 1
      · gcongr; /-> ⊢ min (lo / R2 C) 0.999 ≤ ρ / R2 C -/ exact min_le_of_left_le (by gcongr)
      --> ⊢ … < 0 ∨ 1 / (1 - ρ / R2 C) - 1 ≤ if hi < 0 ∨ 0.999 < hi / R2 C ∨ 1 / (1 - lo / R2 C) + 3.3 < 1 / (1 - hi / R2 C) then -1 else 1 / (1 - hi / R2 C) - 1
      split_ifs with d
      --> d : hi < 0 ∨ 0.999 < hi / R2 C ∨ 1 / (1 - lo / R2 C) + 3.3 < 1 / (1 - hi / R2 C)
      --> ⊢ -1 < 0 ∨ 1 / (1 - ρ / R2 C) - 1 ≤ -1
      · simp
      --> d : ¬(hi < 0 ∨ 0.999 < hi / R2 C ∨ 1 / (1 - lo / R2 C) + 3.3 < 1 / (1 - hi / R2 C))
      --> ⊢ 1 / (1 - hi / R2 C) - 1 < 0 ∨ 1 / (1 - ρ / R2 C) - 1 ≤ 1 / (1 - hi / R2 C) - 1
      simp only [not_or, not_lt] at d
      --> d : 0 ≤ hi ∧ hi / R2 C ≤ 0.999 ∧ 1 / (1 - hi / R2 C) ≤ 1 / (1 - lo / R2 C) + 3.3
      right; gcongr; /-> ⊢ 0 < 1 - hi / R2 C -/ exacts [by linarith [d.2.1], u.resolve_left d.1.not_gt]
    --> c : R2 C ≤ ρ
    rw [bq_zero c, if_pos (u.imp_right fun u => .inl (by rw [lt_div_iff₀ R]; /-> u : ρ ≤ hi  ⊢ 0.999 * R2 C < hi -/ linarith))]
    --> ⊢ In 0 fun b => ez C j p k b 1 (1 / (1 - min (lo / R2 C) 0.999) - 1) (-1)
    have : 0 ≤ ezt C j p k 1 (1 / (1 - min (lo / R2 C) 0.999) - 1) := sum_nonneg fun t _ => by have := SA_pos C j t; /-> t : ℕ;  x✝ : t ∈ range (SN C j);  this : 0 < SA C j t  ⊢ 0 ≤ |SC C j t * SA C j t ^ p| * ((1 + … + ↑k / SA C j t) ^ k * rexp (-(SA C j t * (1 / (1 - min (lo / R2 C) 0.999) - 1)))) -/ positivity
    constructor <;> simpa [ez] using this
  exact In.smul _ (by positivity) (In.ite _ (q 0 0) (In.ite _ (q 1 2).neg (In.ite _ ((q 2 4).sub ((q 1 3).smul 2 (by simp)))
    ((((q 2 5).smul 6 (by simp)).sub (q 3 6)).sub ((q 1 4).smul 6 (by simp))))))

lemma ex_cell (f8 : Fa8) {C} (hC : C < 16) (h : 0 ≤ ρ) : ∃ i < CT C + 1, CN (OF C + i) = C ∧ Cell (RL (OF C + i)) (RH (OF C + i)) ρ := by
  obtain ⟨a, b, c, d⟩ := f8 C hC
  --> a : RL (OF C) ≤ 0;  b : RH (OF C + CT C) < 0
  --> c : ∀ i < CT C + 1, CN (OF C + i) = C ∧ 0 ≤ RL (OF C + i)
  --> d : ∀ i < CT C, RL (OF C + (i + 1)) ≤ RH (OF C + i)
  by_contra n
  --> n : ¬∃ i < CT C + 1, CN (OF C + i) = C ∧ Cell (RL (OF C + i)) (RH (OF C + i)) ρ  ⊢ False
  have k (i) (hi : i < CT C + 1) (l : RL (OF C + i) ≤ ρ) : ¬(RH (OF C + i) < 0 ∨ ρ ≤ RH (OF C + i)) := fun u => n ⟨i, hi, (c i hi).1, (c i hi).2, l, u⟩
  have l (i) (hi : i < CT C + 1) : RL (OF C + i) ≤ ρ := by
    induction i with
    --> hi : 0 < CT C + 1  ⊢ RL (OF C + 0) ≤ ρ
    | zero => exact a.trans h
    --> ih : i < CT C + 1 → RL (OF C + i) ≤ ρ;  hi : i + 1 < CT C + 1  ⊢ RL (OF C + (i + 1)) ≤ ρ
    | succ i ih => exact (d i (by omega)).trans (not_le.1 (not_or.1 (k i (by omega) (ih (by omega)))).2).le
  exact k _ (by omega) (l _ (by omega)) (.inl b)
lemma RI_in {c x z} (h : Cell (RL c) (RH c) (sq3 x z)) (h0 : 0 < η) (h1 : η ^ 2 ≤ 1e-20) : 0 ≤ RI c ∧ RI c ≤ rc η x z := by
  unfold RI; split_ifs with n
  --> n : RH c < 0  ⊢ 0 ≤ 0 ∧ 0 ≤ rc η x z
  · exact ⟨le_rfl, (rc_pos h0 _ _).le⟩
  --> n : ¬RH c < 0  ⊢ 0 ≤ 1 / √(RH c + 1e-20) ∧ 1 / √(RH c + 1e-20) ≤ rc η x z
  have := rc_arg h0 x z
  --> this : 0 < sq3 x z + η ^ 2
  exact ⟨by positivity, by rw [one_div, rc]; gcongr; /-> ⊢ sq3 x z ≤ RH c -/ exact h.2.2.resolve_left n⟩
lemma ge_in {c} (h : Cell (RL c) (RH c) ρ) (j) : In (es (CN c) j 0 ρ) (ge c j) := es_in h ..

def Vs (s : ℕ) (η : ℝ) (x z : Space) : ℝ := (1 - es (14 + s) 1 0 (sq3 x z)) * rc η x z - es (14 + s) 2 0 (sq3 x z) + CC (14 + s) 1
def Uk (s : ℕ) (x z : Space) : ℝ := CC (14 + s) 0 + es (14 + s) 3 0 (sq3 x z)
lemma kernel (f8 : Fa8) (f9 : Fa9) {s} (hs : s < 2) (h0 : 0 < η) (h1 : η ^ 2 ≤ 1e-20) (x z) (a b : ℝ) : 2 * (b * a) - Uk s x z * (b * b) ≤ Vs s η x z * a ^ 2 := by
  obtain ⟨i, hi, e, h⟩ := ex_cell f8 (show 14 + s < 16 by omega) (sq3_nn x z)
  --> i : ℕ;  hi : i < CT (14 + s) + 1;  e : CN (OF (14 + s) + i) = 14 + s
  --> h : Cell (RL (OF (14 + s) + i)) (RH (OF (14 + s) + i)) (sq3 x z)
  have k := f9 s hs i hi
  --> k : 0 < kern (ge (OF (14 + s) + i) 1 1) (CC (14 + s) 0 + ge (OF (14 + s) + i) 3 0) (RI (OF (14 + s) + i)) (ge (OF (14 + s) + i) 2 1 - CC (14 + s) 1)
  generalize OF (14 + s) + i = c at *
  --> c : ℕ;  e : CN c = 14 + s;  h : Cell (RL c) (RH c) (sq3 x z)
  --> k : 0 < kern (ge c 1 1) (CC (14 + s) 0 + ge c 3 0) (RI c) (ge c 2 1 - CC (14 + s) 1)
  have g := ge_in h; have r := RI_in h h0 h1
  --> g : ∀ (j : ℕ), In (es (CN c) j 0 (sq3 x z)) (ge c j);  r : 0 ≤ RI c ∧ RI c ≤ rc η x z
  rw [e] at g; simp only [kern, lt_min_iff] at k
  --> g : ∀ (j : ℕ), In (es (14 + s) j 0 (sq3 x z)) (ge c j)
  --> k : (0 < 1 - ge c 1 1 ∧ 0 < CC (14 + s) 0 + ge c 3 0) ∧ 0 < (1 - ge c 1 1) * RI c - 1 / (CC (14 + s) 0 + ge c 3 0) - (ge c 2 1 - CC (14 + s) 1)
  obtain ⟨⟨k1, k2⟩, k3⟩ := k
  --> k3 : 0 < (1 - ge c 1 1) * RI c - 1 / (CC (14 + s) 0 + ge c 3 0) - (ge c 2 1 - CC (14 + s) 1)
  --> k1 : 0 < 1 - ge c 1 1;  k2 : 0 < CC (14 + s) 0 + ge c 3 0
  have u : CC (14 + s) 0 + ge c 3 0 ≤ Uk s x z := add_le_add le_rfl (g 3).l
  have u0 := k2.trans_le u
  --> u0 : 0 < Uk s x z
  have v : 1 / Uk s x z ≤ Vs s η x z := by
    have := mul_le_mul (sub_le_sub_left (g 1).u 1) r.2 r.1 (by linarith [(g 1).u])
    --> this : (1 - ge c 1 1) * RI c ≤ (1 - es (14 + s) 1 0 (sq3 x z)) * rc η x z
    unfold Vs; /-> ⊢ 1 / Uk s x z ≤ (1 - es (14 + s) 1 0 (sq3 x z)) * rc η x z - es (14 + s) 2 0 (sq3 x z) + CC (14 + s) 1 -/ linarith [one_div_le_one_div_of_le k2 u, (g 2).u]
  grw [← v]; field_simp; /-> ⊢ b * Uk s x z * (2 * a - b * Uk s x z) ≤ a ^ 2 -/ linarith [sq_nonneg (a - Uk s x z * b)]

lemma psd_in {n} {I : ℕ → ℕ → ℕ → ℝ} {q : ℕ → ℝ} {M : ℕ → ℕ → ℝ} (q0 : ∀ i, 0 < q i) (s : ∀ i j, I i j = I j i) (h : ∀ i j, In (M i j) (I i j))
    (P : psd n fun i j => (I i j 0 + I i j 1) / 2 - if i = j then ∑ l ∈ range n, (I i l 1 - I i l 0) / 2 * (q i / q l) else 0) : psd n M := fun x => by
  have a := P x
  have b := sum_le_sum fun i (_ : i ∈ range n) => sum_le_sum fun j (_ : j ∈ range n) =>
    show x i * ((I i j 0 + I i j 1) / 2) * x j ≤ x i * M i j * x j + (x i * ((I i j 1 - I i j 0) / 2 * (q i / q j)) * x i + x j * ((I j i 1 - I j i 0) / 2 * (q j / q i)) * x j) / 2 by
      have := q0 i; have := q0 j
      --> this✝ : 0 < q i;  this : 0 < q j
      rw [s j i]; field_simp
      --> ⊢ x i * (I i j 0 + I i j 1) * 2 * x j * q i * q j ≤ x i * 2 ^ 2 * x j * M i j * q i * q j + (I i j 1 - I i j 0) * (x i ^ 2 * q i ^ 2 + x j ^ 2 * q j ^ 2)
      linarith [mul_nonneg (sub_nonneg.2 (h i j).l) (sq_nonneg (x i * q i + x j * q j)), mul_nonneg (sub_nonneg.2 (h i j).u) (sq_nonneg (x i * q i - x j * q j))]
  --> b : ∑ i ∈ range n, ∑ i_1 ∈ range n, x i * ((I i i_1 0 + I i i_1 1) / 2) * x i_1 ≤ ∑ i ∈ range n, ∑ i_1 ∈ range n, (x i * M i i_1 * x i_1 + (x i * ((I i i_1 1 - I i i_1 0) / 2 * (q i / q i_1)) * x i + x i_1 * ((I i_1 i 1 - I i_1 i 0) / 2 * (q i_1 / q i)) * x i_1) / 2)
  simp +contextual only [mul_sub (x _), sub_mul _ _ (x _), sum_sub_distrib, mul_ite, ite_mul, mul_zero, zero_mul, sum_ite_eq, if_true, mul_sum, sum_mul] at a
  simp only [sum_add_distrib, ← sum_div] at b
  --> b : … ≤ ∑ x_1 ∈ range n, ∑ x_2 ∈ range n, x x_1 * M x_1 x_2 * x x_2 + (∑ x_1 ∈ range n, ∑ x_2 ∈ range n, x x_1 * ((I x_1 x_2 1 - I x_1 x_2 0) / 2 * (q x_1 / q x_2)) * x x_1 + ∑ x_1 ∈ range n, ∑ x_2 ∈ range n, x x_2 * ((I x_2 x_1 1 - I x_2 x_1 0) / 2 * (q x_2 / q x_1)) * x x_2) / 2
  rw [sum_comm (f := fun i j => x j * ((I j i 1 - I j i 0) / 2 * (q j / q i)) * x j)] at b
  --> b : … ≤ … + (… + ∑ y ∈ range n, ∑ x_1 ∈ range n, x y * ((I y x_1 1 - I y x_1 0) / 2 * (q y / q x_1)) * x y) / 2
  linarith

def fmt (C k : ℕ) (r ρ : ℝ) : ℝ := (3 * (r * (bp C (16 + k) 1 ρ ^ 2)))
def fmk (C k : ℕ) (r ρ : ℝ) : ℝ := ((3 * (((3 * bp C (16 + k) 1 ρ) + (r * bp C (16 + k) 2 ρ)) ^ 2)) / 2)
def fmp (C k : ℕ) (r ρ : ℝ) : ℝ := (((((3 * bp C (16 + k) 1 ρ) + (r * bp C (16 + k) 2 ρ)) * (((13 * bp C (16 + k) 1 ρ) + (22 * (r * bp C (16 + k) 2 ρ))) + (3 * (r * (r * bp C (16 + k) 3 ρ))))) + (bp C (16 + k) 1 ρ * ((26 * bp C (16 + k) 1 ρ) + (10 * (r * bp C (16 + k) 2 ρ))))) / 4)
def fmw (C k : ℕ) (r ρ : ℝ) : ℝ := (((((((5 * bp C (16 + k) 1 ρ) + (8 * (r * bp C (16 + k) 2 ρ))) + (r * (r * bp C (16 + k) 3 ρ))) ^ 2) + (2 * (((5 * bp C (16 + k) 1 ρ) + (r * bp C (16 + k) 2 ρ)) ^ 2))) / 8) + ((((U0 (16 + k)) + bp C (16 + (16 + k)) 0 ρ) ^ 2) + ((((((U0 (16 + k)) + bp C (16 + (16 + k)) 0 ρ) + (r * bp C (16 + (16 + k)) 1 ρ)) ^ 2) - (3 * ((U0 (16 + k)) ^ 2))) / 2)))
def fm1 (C k : ℕ) (r ρ : ℝ) : ℝ := (bp C (16 + k) 1 ρ * ((2 * ((U0 k) + bp C (16 + k) 0 ρ)) + (r * bp C (16 + k) 1 ρ)))

def rv (A : ℕ) (x : Space) (k : Fin 3) : ℝ := x k - Rn A k
def dt (a b : Fin 3 → ℝ) : ℝ := a 0 * b 0 + a 1 * b 1 + a 2 * b 2
def tidal (η : ℝ) (A : ℕ) (x : Space) (B : ℕ) : ℝ := sq3 x (Rn A) * rc η x (Rn B) ^ 3 - 3 * dt (rv A x) (rv B x) ^ 2 * rc η x (Rn B) ^ 5
def force (η : ℝ) (A : ℕ) (x : Space) (B : ℕ) : ℝ := dt (rv A x) (rv B x) * rc η x (Rn B) ^ 3
def FM (C A k : ℕ) (η : ℝ) (x : Space) (u : ℝ) (a : Fin 3 → ℝ) : ℝ :=
  let ρ := sq3 x (Rn A)
  fmt C k ρ ρ * dt a a + fmk C k ρ ρ * dt (rv A x) a ^ 2 + fmp C k ρ ρ * (2 * dt (rv A x) a * u) + fmw C k ρ ρ * u ^ 2 +
    fm1 C k ρ ρ * ((∑ B ∈ range 7, NZ B * tidal η A x B) / 2 * u ^ 2)
def FW (C A : ℕ) (η : ℝ) (x : Space) (u : ℝ) (a : Fin 3 → ℝ) : ℝ :=
  let ρ := sq3 x (Rn A); let t := rc η x (Rn A)
  (bp C 10 0 ρ + bp C 11 0 ρ * t / 2) * dt a a + bp C 10 1 ρ * dt (rv A x) a ^ 2 + (5 * bp C 10 1 ρ + ρ * bp C 10 2 ρ) / 2 * dt (rv A x) a * u -
    (9 * bp C 12 0 ρ + bp C 10 0 ρ * ∑ B ∈ range 7, NZ B * force η A x B + bp C 11 0 ρ * t * ∑ B ∈ range 7, NZ B * rc η x (Rn B) +
      t * ((3 - 2 * ρ * t ^ 2) * bp C 11 1 ρ + ρ * bp C 11 2 ρ) / 4) * u ^ 2
def FL (C A : ℕ) (η : ℝ) (x : Space) (u : ℝ) (a : Fin 3 → ℝ) : ℝ := FW C A η x u a - ∑ k ∈ range (nk C), FM C A k η x u a
lemma ND_eq (A B) : ND A B = sq3 (Rn A) (Rn B) := dd_eq (nx A) (nx B)
lemma dt_rv (A x) : dt (rv A x) (rv A x) = sq3 x (Rn A) := by simp only [dt, rv, sq3]; /-> ⊢ (x.ofLp 0 - (Rn A).ofLp 0) * (x.ofLp 0 - (Rn A).ofLp 0) + (x.ofLp 1 - (Rn A).ofLp 1) * (x.ofLp 1 - (Rn A).ofLp 1) + (x.ofLp 2 - (Rn A).ofLp 2) * (x.ofLp 2 - (Rn A).ofLp 2) = (x.ofLp 0 - (Rn A).ofLp 0) ^ 2 + (x.ofLp 1 - (Rn A).ofLp 1) ^ 2 + (x.ofLp 2 - (Rn A).ofLp 2) ^ 2 -/ ring
lemma dt_nn (a) : 0 ≤ dt a a := by simp only [dt, ← pow_two]; /-> ⊢ 0 ≤ a 0 ^ 2 + a 1 ^ 2 + a 2 ^ 2 -/ positivity
lemma dt_cs (a b) : dt a b ^ 2 ≤ dt a a * dt b b := by simpa only [Fin.sum_univ_three, dt, pow_two] using sum_mul_sq_le_sq_mul_sq univ a b

lemma other (h0 : 0 < η) {A B : ℕ} {x : Space} {q : ℝ} (l : sq3 x (Rn A) ≤ q) (u : q < ND A B) :
    rc η x (Rn B) ≤ ob 0 (ND A B) q ∧ force η A x B ≤ ob 1 (ND A B) q ∧ -force η A x B ≤ ob 2 (ND A B) q ∧
    tidal η A x B ≤ sq3 x (Rn A) * ob 3 (ND A B) q ∧ -tidal η A x B ≤ sq3 x (Rn A) * ob 4 (ND A B) q := by
  have cs := dt_cs (rv A x) (rv B x)
  --> cs : dt (rv A x) (rv B x) ^ 2 ≤ dt (rv A x) (rv A x) * dt (rv B x) (rv B x)
  have e : ND A B = sq3 x (Rn A) - 2 * dt (rv A x) (rv B x) + sq3 x (Rn B) := by simp only [ND_eq, dt, rv, sq3]; ring
  have r0 := sq3_nn x (Rn A)
  --> r0 : 0 ≤ sq3 x (Rn A)
  have s0 := sqrt_pos.2 (rc_arg h0 x (Rn B))
  --> s0 : 0 < √(sq3 x (Rn B) + η ^ 2)
  have s1 : sq3 x (Rn B) ≤ √(sq3 x (Rn B) + η ^ 2) ^ 2 := by rw [sq_sqrt (rc_arg h0 _ _).le]; /-> ⊢ sq3 x (Rn B) ≤ sq3 x (Rn B) + η ^ 2 -/ linarith [sq_nonneg η]
  simp only [dt_rv] at cs
  --> cs : dt (rv A x) (rv B x) ^ 2 ≤ sq3 x (Rn A) * sq3 x (Rn B)
  simp only [ob, force, tidal, rc, Nat.reduceEqDiff, reduceIte, one_ne_zero, OfNat.ofNat_ne_zero, OfNat.ofNat_ne_one]
  generalize √(sq3 x (Rn B) + η ^ 2) = s at *; generalize sq3 x (Rn A) = ρ at *; generalize dt (rv A x) (rv B x) = h at *; generalize ND A B = d at *
  --> s : ℝ;  s0 : 0 < s;  s1 : sq3 x (Rn B) ≤ s ^ 2;  ρ : ℝ;  l : ρ ≤ q;  r0 : 0 ≤ ρ;  h : ℝ
  --> cs : h ^ 2 ≤ ρ * sq3 x (Rn B);  d : ℝ;  u : q < d;  e : d = ρ - 2 * h + sq3 x (Rn B)
  --> ⊢ s⁻¹ ≤ 1 / (√d - √q) ∧ h * s⁻¹ ^ 3 ≤ √q / (d - q) ∧ -(h * s⁻¹ ^ 3) ≤ √q / (√d - √q) ^ 2 ∧ ρ * s⁻¹ ^ 3 - 3 * h ^ 2 * s⁻¹ ^ 5 ≤ ρ * tid ((d - q) / (2 * d)) d q ∧ -(ρ * s⁻¹ ^ 3 - 3 * h ^ 2 * s⁻¹ ^ 5) ≤ ρ * (2 / (√d - √q) ^ 3)
  have q0 : 0 ≤ q := by linarith
  have d0 : 0 < d := by linarith
  have c1 : h ^ 2 ≤ ρ * s ^ 2 := cs.trans (by gcongr)
  have c2 := abs_le.1 (abs_le_of_sq_le_sq (b := √q * s) (c1.trans (by rw [mul_pow, sq_sqrt q0]; gcongr)) (by positivity))
  --> c2 : -(√q * s) ≤ h ∧ h ≤ √q * s
  have g : 0 < √d - √q := sub_pos.2 (sqrt_lt_sqrt q0 u)
  have f : √d - √q ≤ s := sub_le_iff_le_add.2 (sqrt_le_iff.2 ⟨by positivity, by linarith [sq_sqrt q0, c2.1]⟩)
  have dq := sub_pos.2 u
  --> dq : 0 < d - q
  refine ⟨by rw [one_div]; gcongr, ?_, ?_, ?_, ?_⟩
  --> ⊢ h * s⁻¹ ^ 3 ≤ √q / (d - q)
  · rcases le_total h 0 with n | n
    --> n : h ≤ 0
    · exact (mul_nonpos_of_nonpos_of_nonneg n (by positivity)).trans (by positivity)
    --> n : 0 ≤ h
    · refine le_trans (b := √q / s ^ 2) (by field_simp; linarith [c2.2]) (by gcongr; /-> ⊢ d - q ≤ s ^ 2 -/ linarith)
  --> ⊢ -(h * s⁻¹ ^ 3) ≤ √q / (√d - √q) ^ 2
  · exact le_trans (b := √q / s ^ 2) (by field_simp; linarith [c2.1]) (by gcongr)
  --> ⊢ ρ * s⁻¹ ^ 3 - 3 * h ^ 2 * s⁻¹ ^ 5 ≤ ρ * tid ((d - q) / (2 * d)) d q
  · have l0 : 0 < (d - q) / (2 * d) := by positivity
    have l1 : 0 < d - q - (d - q) / (2 * d) * q := by field_simp; /-> ⊢ 0 * d * 2 < (d - q) * (d * 2 - q) -/ nlinarith
    generalize (d - q) / (2 * d) = m at *
    --> m : ℝ;  l0 : 0 < m;  l1 : 0 < d - q - m * q  ⊢ ρ * s⁻¹ ^ 3 - 3 * h ^ 2 * s⁻¹ ^ 5 ≤ ρ * tid m d q
    have b0 : 0 < 3 * m * (d - q - m * q) := by positivity
    refine le_trans (b := ρ * ((1 + 3 * m) * s⁻¹ ^ 3 - 3 * m * (d - q - m * q) * s⁻¹ ^ 5)) ?_ (mul_le_mul_of_nonneg_left ?_ r0)
    --> ⊢ ρ * s⁻¹ ^ 3 - 3 * h ^ 2 * s⁻¹ ^ 5 ≤ ρ * ((1 + 3 * m) * s⁻¹ ^ 3 - 3 * m * (d - q - m * q) * s⁻¹ ^ 5)
    · field_simp
      --> ⊢ ρ * s ^ 2 - 3 * h ^ 2 ≤ ρ * (s ^ 2 * (1 + 3 * m) - 3 * m * (d - q - m * q))
      linarith [sq_nonneg (h + m * ρ), mul_nonneg (mul_nonneg l0.le r0) (show 0 ≤ s ^ 2 - (d - q) - 2 * h + m * (q - ρ) by nlinarith)]
    --> ⊢ (1 + 3 * m) * s⁻¹ ^ 3 - 3 * m * (d - q - m * q) * s⁻¹ ^ 5 ≤ tid m d q
    unfold tid tid2
    --> ⊢ … ≤ 2 / 5 * (1 + 3 * m) * √(3 * (1 + 3 * m) / (5 * (3 * m * (d - q - m * q)))) ^ 3
    have a0 : 0 < 1 + 3 * m := by positivity
    generalize 3 * m * (d - q - m * q) = b at *; generalize 1 + 3 * m = a at *
    --> b : ℝ;  b0 : 0 < b;  a : ℝ;  a0 : 0 < a
    --> ⊢ a * s⁻¹ ^ 3 - b * s⁻¹ ^ 5 ≤ 2 / 5 * a * √(3 * a / (5 * b)) ^ 3
    have t := sq_sqrt (show 0 ≤ 3 * a / (5 * b) by positivity)
    --> t : √(3 * a / (5 * b)) ^ 2 = 3 * a / (5 * b)
    have t0 := sqrt_nonneg (3 * a / (5 * b))
    --> t0 : 0 ≤ √(3 * a / (5 * b))
    generalize √(3 * a / (5 * b)) = τ at *
    --> τ : ℝ;  t : τ ^ 2 = 3 * a / (5 * b);  t0 : 0 ≤ τ  ⊢ a * s⁻¹ ^ 3 - b * s⁻¹ ^ 5 ≤ 2 / 5 * a * τ ^ 3
    obtain rfl : a = 5 * b * τ ^ 2 / 3 := by rw [t]; /-> ⊢ a = 5 * b * (3 * a / (5 * b)) / 3 -/ field_simp
    --> ⊢ 5 * b * τ ^ 2 / 3 * s⁻¹ ^ 3 - b * s⁻¹ ^ 5 ≤ 2 / 5 * (5 * b * τ ^ 2 / 3) * τ ^ 3
    linarith [show 0 ≤ b * (s⁻¹ - τ) ^ 2 * (3 * s⁻¹ ^ 3 + 6 * s⁻¹ ^ 2 * τ + 4 * s⁻¹ * τ ^ 2 + 2 * τ ^ 3) by positivity]
  --> ⊢ -(ρ * s⁻¹ ^ 3 - 3 * h ^ 2 * s⁻¹ ^ 5) ≤ ρ * (2 / (√d - √q) ^ 3)
  · exact le_trans (b := ρ * (2 / s ^ 3)) (by field_simp; linarith) (by gcongr)

def dvg (C A j : ℕ) (η : ℝ) (x : Space) (u v : ℝ) (a b : Fin 3 → ℝ) : ℝ :=
  let ρ := sq3 x (Rn A); let t := rc η x (Rn A)
  t ^ 2 * ((es C j 0 ρ * (3 - 2 * ρ * t ^ 2) - 2 * ρ * es C j 1 ρ) * u * v + es C j 0 ρ * (dt (rv A x) a * v + u * dt (rv A x) b))
def F1 (C A : ℕ) (x : Space) (u v : ℝ) (a b : Fin 3 → ℝ) : ℝ :=
  let ρ := sq3 x (Rn A)
  (es C 0 0 ρ + es C 1 0 ρ - CC C 0) * (u * v) + (es C 2 0 ρ - CC C 1) * dt a b + es C 3 0 ρ * (dt (rv A x) a * dt (rv A x) b)

def FX (C A : ℕ) (x : Space) (u : ℝ) (a g : Fin 3 → ℝ) : ℝ :=
  let ρ := sq3 x (Rn A)
  es C 13 0 ρ * dt a g + (es C 14 0 ρ * dt (rv A x) a + es C 15 0 ρ * u) * dt (rv A x) g

set_option maxHeartbeats 4000000 in
lemma radial (f4 : Fa4) (f8 : Fa8) (f10 : Fa10) (f11 : Fa11) (f12 : Fa12) {C A : ℕ} (hC : C < 14) (hA : A = C % 7) (h0 : 0 < η) (h1 : η ^ 2 ≤ 1e-20)
    (x : Space) (u v : ℝ) (a b γ : Fin 3 → ℝ) :
    2 * FX C A x u a γ + 2 * (CC C 5 * dt b γ) - CC C 6 * dt γ γ + F1 C A x u u a a - (NZ A + CC C 4) * (rc η x (Rn A) * (u * u)) + 2 * (es C 4 0 (sq3 x (Rn A)) * (u * v)) ≤
      FL C A η x (u + v) (fun k => a k + b k) + (es C 0 0 (sq3 x (Rn A)) - NZ A * rc η x (Rn A)) * (u + v) ^ 2 +
      (es C 5 0 (sq3 x (Rn A)) + CC C 2) * v ^ 2 + (es C 6 0 (sq3 x (Rn A)) + CC C 3) * dt b b +
      (dvg C A 7 η x u u a a + 2 * dvg C A 8 η x u v a b + dvg C A 9 η x v v b b) := by
  obtain ⟨c, hc, rfl, h⟩ : ∃ c < NC, CN c = C ∧ Cell (RL c) (RH c) (sq3 x (Rn A)) := by
    obtain ⟨i, hi, e⟩ := ex_cell f8 (show C < 16 by omega) (sq3_nn x (Rn A))
    --> i : ℕ;  hi : i < CT C + 1
    --> e : CN (OF C + i) = C ∧ Cell (RL (OF C + i)) (RH (OF C + i)) (sq3 x (Rn A))
    exact ⟨_, by have := f12 C hC; omega, e⟩
  subst hA
  --> h : Cell (RL c) (RH c) (sq3 x (Rn (CN c % 7)))  ⊢ (long)
  have ri := RI_in h h0 h1
  --> ri : 0 ≤ RI c ∧ RI c ≤ rc η x (Rn (CN c % 7))  ⊢ (long)
  have t0 := rc_pos h0 x (Rn (CN c % 7)); have ts := rc_sq h0 x (Rn (CN c % 7))
  --> t0 : 0 < rc η x (Rn (CN c % 7))
  --> ts : rc η x (Rn (CN c % 7)) ^ 2 * (sq3 x (Rn (CN c % 7)) + η ^ 2) = 1  ⊢ (long)
  let oth (f : ℕ → ℝ) := ∑ B ∈ range 7, if B = CN c % 7 then 0 else NZ B * f B
  have sp (f : ℕ → ℝ) : ∑ B ∈ range 7, NZ B * f B = NZ (CN c % 7) * f (CN c % 7) + oth f := by
    have m := mem_range.2 (Nat.mod_lt (CN c) (show 0 < 7 by simp))
    --> m : CN c % 7 ∈ range 7
    simp only [oth]; rw [← add_sum_erase _ _ m, ← add_sum_erase _ _ m, if_pos rfl, zero_add]
    --> ⊢ NZ (CN c % 7) * f (CN c % 7) + ∑ x ∈ (range 7).erase (CN c % 7), NZ x * f x = NZ (CN c % 7) * f (CN c % 7) + ∑ x ∈ (range 7).erase (CN c % 7), if x = CN c % 7 then 0 else NZ x * f x
    exact congrArg _ (sum_congr rfl fun B k => (if_neg (ne_of_mem_erase k)).symm)
  have O (l : sq3 x (Rn (CN c % 7)) ≤ RB c 1) : oth (fun B => rc η x (Rn B)) ≤ OB c 0 ∧ In (oth (force η (CN c % 7) x)) (fun b => iv b (-OB c 2) (OB c 1)) ∧
      In (oth (tidal η (CN c % 7) x)) fun b => sq3 x (Rn (CN c % 7)) * iv b (-OB c 4) (OB c 3) := by
    have u : RB c 1 ≤ R2 (CN c) := by rw [RB, iv1]; /-> ⊢ (if RH c < 0 then R2 (CN c) else min (RH c) (R2 (CN c))) ≤ R2 (CN c) -/ split_ifs <;> simp
    refine ⟨?_, ⟨?_, ?_⟩, ?_, ?_⟩ <;> simp only [iv0, iv1, OB, oth, ← sum_neg_distrib, mul_sum] <;> refine sum_le_sum fun B m => ?_ <;> split_ifs with n <;>
      first | (simp; done) | skip
    --> B : ℕ;  m : B ∈ range 7;  n : ¬B = CN c % 7
    --> ⊢ NZ B * rc η x (Rn B) ≤ NZ B * ob 0 (ND (CN c % 7) B) (RB c 1)
    all_goals
      obtain ⟨o0, o1, o2, o3, o4⟩ := other h0 l (u.trans_lt ((f10 _ hC B (mem_range.1 m)).resolve_left n))
      have z {a b : ℝ} (l : a ≤ b) : NZ B * a ≤ NZ B * b := mul_le_mul_of_nonneg_left l (Zn_pos B).le
      linarith [z o0, z o1, z o2, z o3, z o4]
  have d1 (r) : dt r (fun k => a k + b k) = dt r a + dt r b := by unfold dt; /-> ⊢ r 0 * (fun k => a k + b k) 0 + r 1 * (fun k => a k + b k) 1 + r 2 * (fun k => a k + b k) 2 = r 0 * a 0 + r 1 * a 1 + r 2 * a 2 + (r 0 * b 0 + r 1 * b 1 + r 2 * b 2) -/ ring
  have d2 : dt (fun k => a k + b k) (fun k => a k + b k) = dt a a + 2 * dt a b + dt b b := by unfold dt; /-> ⊢ (fun k => a k + b k) 0 * (fun k => a k + b k) 0 + (fun k => a k + b k) 1 * (fun k => a k + b k) 1 + (fun k => a k + b k) 2 * (fun k => a k + b k) 2 = a 0 * a 0 + a 1 * a 1 + a 2 * a 2 + 2 * (a 0 * b 0 + a 1 * b 1 + a 2 * b 2) + (b 0 * b 0 + b 1 * b 1 + b 2 * b 2) -/ ring
  have d3 := dt_nn fun k => a k + b k
  --> d3 : 0 ≤ dt (fun k => a k + b k) fun k => a k + b k  ⊢ (long)
  have d4 := dt_rv (CN c % 7) x
  --> d4 : dt (rv (CN c % 7) x) (rv (CN c % 7) x) = sq3 x (Rn (CN c % 7))  ⊢ (long)
  simp only [FL, FM, FW, F1, FX, dvg, d2, sum_add_distrib, ← sum_mul, sp] at d3 ⊢
  --> d3 : 0 ≤ dt a a + 2 * dt a b + dt b b  ⊢ (long)
  simp only [d1]; rw [tidal, force, dt_rv]
  generalize oth (fun B => rc η x (Rn B)) = o0 at *; generalize oth (force η (CN c % 7) x) = o1 at *; generalize oth (tidal η (CN c % 7) x) = o2 at *
  --> o0 o1 o2 : ℝ
  --> O : sq3 x (Rn (CN c % 7)) ≤ RB c 1 → o0 ≤ OB c 0 ∧ (In o1 fun b => iv b (-OB c 2) (OB c 1)) ∧ In o2 …
  --> ⊢ (long)
  generalize rc η x (Rn (CN c % 7)) = t at *; generalize sq3 x (Rn (CN c % 7)) = ρ at *; generalize rv (CN c % 7) x = n at *
  --> t : ℝ;  ri : 0 ≤ RI c ∧ RI c ≤ t;  t0 : 0 < t;  ρ : ℝ;  h : Cell (RL c) (RH c) ρ
  --> O : ρ ≤ RB c 1 → o0 ≤ OB c 0 ∧ … ∧ In o2 fun b => ρ * iv b (-OB c 4) (OB c 3)
  --> ts : t ^ 2 * (ρ + η ^ 2) = 1;  n : Fin 3 → ℝ;  d4 : dt n n = ρ  ⊢ (long)
  clear sp oth d1 d2
  obtain ⟨r, hr, cs⟩ : ∃ r, In r (RB c) ∧ (r = ρ ∨ R2 (CN c) ≤ ρ) := by
    refine ⟨min ρ (R2 (CN c)), ⟨min_le_min h.2.1 le_rfl, ?_⟩, by simpa using le_total _ _⟩
    --> ⊢ min ρ (R2 (CN c)) ≤ RB c 1
    rw [RB, iv1]; split_ifs with k; /-> k : RH c < 0  ⊢ min ρ (R2 (CN c)) ≤ R2 (CN c) -/ exacts [min_le_right _ _, min_le_min (h.2.2.resolve_left k) le_rfl]
  have hmt : In (∑ k ∈ range (nk (CN c)), fmt (CN c) k ρ ρ) (Smt c) := by
    unfold Smt; refine In.sum fun k => ?_
    --> k : ℕ
    --> ⊢ In (fmt (CN c) k ρ ρ) fun b => 3 * imul b (RB c 0) (RB c 1) (isq 0 (MP c k 1 0) (MP c k 1 1)) (isq 1 (MP c k 1 0) (MP c k 1 1))
    rw [show fmt (CN c) k ρ ρ = fmt (CN c) k r ρ by rcases cs with e | e; rw [e]; /-> e : R2 (CN c) ≤ ρ -/ simp [fmt, bp_zero e]]
    --> ⊢ In (fmt (CN c) k r ρ) …
    have hp0 : In _ (MP c k 0) := bn_in h (CN c) (16 + k) 0
    --> hp0 : In (bp (CN c) (16 + k) 0 ρ) (MP c k 0)
    have hp1 : In _ (MP c k 1) := bn_in h (CN c) (16 + k) 1
    --> hp1 : In (bp (CN c) (16 + k) 1 ρ) (MP c k 1)
    have hp2 : In _ (MP c k 2) := bn_in h (CN c) (16 + k) 2
    --> hp2 : In (bp (CN c) (16 + k) 2 ρ) (MP c k 2)
    have hp3 : In _ (MP c k 3) := bn_in h (CN c) (16 + k) 3
    --> hp3 : In (bp (CN c) (16 + k) 3 ρ) (MP c k 3)
    have hf0 : In _ (MF c k 0) := bn_in h (CN c) (16 + (16 + k)) 0
    --> hf0 : In (bp (CN c) (16 + (16 + k)) 0 ρ) (MF c k 0)
    have hf1 : In _ (MF c k 1) := bn_in h (CN c) (16 + (16 + k)) 1
    --> hf1 : In (bp (CN c) (16 + (16 + k)) 1 ρ) (MF c k 1)
    exact ((In.smul 3 (by norm_num) (In.mul hr (In.sq hp1))) :)
  set mt := ∑ k ∈ range (nk (CN c)), fmt (CN c) k ρ ρ
  have hmk : In (∑ k ∈ range (nk (CN c)), fmk (CN c) k ρ ρ) (Smk c) := by
    unfold Smk; refine In.sum fun k => ?_
    --> k : ℕ
    --> ⊢ In (fmk (CN c) k ρ ρ) fun b => 3 * isq b (3 * MP c k 1 0 + imul 0 (RB c 0) (RB c 1) (MP c k 2 0) (MP c k 2 1)) (3 * MP c k 1 1 + imul 1 (RB c 0) (RB c 1) (MP c k 2 0) (MP c k 2 1)) / 2
    rw [show fmk (CN c) k ρ ρ = fmk (CN c) k r ρ by rcases cs with e | e; rw [e]; simp [fmk, bp_zero e]]
    --> ⊢ In (fmk (CN c) k r ρ) …
    have hp0 : In _ (MP c k 0) := bn_in h (CN c) (16 + k) 0
    --> hp0 : In (bp (CN c) (16 + k) 0 ρ) (MP c k 0)
    have hp1 : In _ (MP c k 1) := bn_in h (CN c) (16 + k) 1
    --> hp1 : In (bp (CN c) (16 + k) 1 ρ) (MP c k 1)
    have hp2 : In _ (MP c k 2) := bn_in h (CN c) (16 + k) 2
    --> hp2 : In (bp (CN c) (16 + k) 2 ρ) (MP c k 2)
    have hp3 : In _ (MP c k 3) := bn_in h (CN c) (16 + k) 3
    --> hp3 : In (bp (CN c) (16 + k) 3 ρ) (MP c k 3)
    have hf0 : In _ (MF c k 0) := bn_in h (CN c) (16 + (16 + k)) 0
    --> hf0 : In (bp (CN c) (16 + (16 + k)) 0 ρ) (MF c k 0)
    have hf1 : In _ (MF c k 1) := bn_in h (CN c) (16 + (16 + k)) 1
    --> hf1 : In (bp (CN c) (16 + (16 + k)) 1 ρ) (MF c k 1)
    exact ((In.div 2 (by norm_num) (In.smul 3 (by norm_num) (In.sq (In.add (In.smul 3 (by norm_num) hp1) (In.mul hr hp2))))) :)
  set mk := ∑ k ∈ range (nk (CN c)), fmk (CN c) k ρ ρ
  have hmp : In (∑ k ∈ range (nk (CN c)), fmp (CN c) k ρ ρ) (Smp c) := by
    unfold Smp; refine In.sum fun k => ?_
    --> k : ℕ  ⊢ (long)
    rw [show fmp (CN c) k ρ ρ = fmp (CN c) k r ρ by rcases cs with e | e; rw [e]; simp [fmp, bp_zero e]]
    have hp0 : In _ (MP c k 0) := bn_in h (CN c) (16 + k) 0
    --> hp0 : In (bp (CN c) (16 + k) 0 ρ) (MP c k 0)  ⊢ (long)
    have hp1 : In _ (MP c k 1) := bn_in h (CN c) (16 + k) 1
    --> hp1 : In (bp (CN c) (16 + k) 1 ρ) (MP c k 1)  ⊢ (long)
    have hp2 : In _ (MP c k 2) := bn_in h (CN c) (16 + k) 2
    --> hp2 : In (bp (CN c) (16 + k) 2 ρ) (MP c k 2)  ⊢ (long)
    have hp3 : In _ (MP c k 3) := bn_in h (CN c) (16 + k) 3
    --> hp3 : In (bp (CN c) (16 + k) 3 ρ) (MP c k 3)  ⊢ (long)
    have hf0 : In _ (MF c k 0) := bn_in h (CN c) (16 + (16 + k)) 0
    --> hf0 : In (bp (CN c) (16 + (16 + k)) 0 ρ) (MF c k 0)  ⊢ (long)
    have hf1 : In _ (MF c k 1) := bn_in h (CN c) (16 + (16 + k)) 1
    --> hf1 : In (bp (CN c) (16 + (16 + k)) 1 ρ) (MF c k 1)  ⊢ (long)
    exact ((In.div 4 (by norm_num) (In.add (In.mul (In.add (In.smul 3 (by norm_num) hp1) (In.mul hr hp2)) (In.add (In.add (In.smul 13 (by norm_num) hp1) (In.smul 22 (by norm_num) (In.mul hr hp2))) (In.smul 3 (by norm_num) (In.mul hr (In.mul hr hp3))))) (In.mul hp1 (In.add (In.smul 26 (by norm_num) hp1) (In.smul 10 (by norm_num) (In.mul hr hp2)))))) :)
  set mp := ∑ k ∈ range (nk (CN c)), fmp (CN c) k ρ ρ
  have hmw : In (∑ k ∈ range (nk (CN c)), fmw (CN c) k ρ ρ) (Smw c) := by
    unfold Smw; refine In.sum fun k => ?_
    --> k : ℕ  ⊢ (long)
    rw [show fmw (CN c) k ρ ρ = fmw (CN c) k r ρ by rcases cs with e | e; rw [e]; simp [fmw, bp_zero e]]
    have hp0 : In _ (MP c k 0) := bn_in h (CN c) (16 + k) 0
    --> hp0 : In (bp (CN c) (16 + k) 0 ρ) (MP c k 0)  ⊢ (long)
    have hp1 : In _ (MP c k 1) := bn_in h (CN c) (16 + k) 1
    --> hp1 : In (bp (CN c) (16 + k) 1 ρ) (MP c k 1)  ⊢ (long)
    have hp2 : In _ (MP c k 2) := bn_in h (CN c) (16 + k) 2
    --> hp2 : In (bp (CN c) (16 + k) 2 ρ) (MP c k 2)  ⊢ (long)
    have hp3 : In _ (MP c k 3) := bn_in h (CN c) (16 + k) 3
    --> hp3 : In (bp (CN c) (16 + k) 3 ρ) (MP c k 3)  ⊢ (long)
    have hf0 : In _ (MF c k 0) := bn_in h (CN c) (16 + (16 + k)) 0
    --> hf0 : In (bp (CN c) (16 + (16 + k)) 0 ρ) (MF c k 0)  ⊢ (long)
    have hf1 : In _ (MF c k 1) := bn_in h (CN c) (16 + (16 + k)) 1
    --> hf1 : In (bp (CN c) (16 + (16 + k)) 1 ρ) (MF c k 1)  ⊢ (long)
    exact ((In.add (In.div 8 (by norm_num) (In.add (In.sq (In.add (In.add (In.smul 5 (by norm_num) hp1) (In.smul 8 (by norm_num) (In.mul hr hp2))) (In.mul hr (In.mul hr hp3)))) (In.smul 2 (by norm_num) (In.sq (In.add (In.smul 5 (by norm_num) hp1) (In.mul hr hp2)))))) (In.add (In.sq (In.add (In.const (U0 (16 + k))) hf0)) (In.div 2 (by norm_num) (In.sub (In.sq (In.add (In.add (In.const (U0 (16 + k))) hf0) (In.mul hr hf1))) (In.smul 3 (by norm_num) (In.sq (In.const (U0 (16 + k))))))))) :)
  set mw := ∑ k ∈ range (nk (CN c)), fmw (CN c) k ρ ρ
  have hm1 : In (∑ k ∈ range (nk (CN c)), fm1 (CN c) k ρ ρ) (Sm1 c) := by
    unfold Sm1; refine In.sum fun k => ?_
    --> k : ℕ
    --> ⊢ In (fm1 (CN c) k ρ ρ) fun b => imul b (MP c k 1 0) (MP c k 1 1) (2 * (U0 k + MP c k 0 0) + imul 0 (RB c 0) (RB c 1) (MP c k 1 0) (MP c k 1 1)) (2 * (U0 k + MP c k 0 1) + imul 1 (RB c 0) (RB c 1) (MP c k 1 0) (MP c k 1 1))
    rw [show fm1 (CN c) k ρ ρ = fm1 (CN c) k r ρ by rcases cs with e | e; rw [e]; simp [fm1, bp_zero e]]
    --> ⊢ In (fm1 (CN c) k r ρ) …
    have hp0 : In _ (MP c k 0) := bn_in h (CN c) (16 + k) 0
    --> hp0 : In (bp (CN c) (16 + k) 0 ρ) (MP c k 0)
    have hp1 : In _ (MP c k 1) := bn_in h (CN c) (16 + k) 1
    --> hp1 : In (bp (CN c) (16 + k) 1 ρ) (MP c k 1)
    have hp2 : In _ (MP c k 2) := bn_in h (CN c) (16 + k) 2
    --> hp2 : In (bp (CN c) (16 + k) 2 ρ) (MP c k 2)
    have hp3 : In _ (MP c k 3) := bn_in h (CN c) (16 + k) 3
    --> hp3 : In (bp (CN c) (16 + k) 3 ρ) (MP c k 3)
    have hf0 : In _ (MF c k 0) := bn_in h (CN c) (16 + (16 + k)) 0
    --> hf0 : In (bp (CN c) (16 + (16 + k)) 0 ρ) (MF c k 0)
    have hf1 : In _ (MF c k 1) := bn_in h (CN c) (16 + (16 + k)) 1
    --> hf1 : In (bp (CN c) (16 + (16 + k)) 1 ρ) (MF c k 1)
    exact ((In.mul hp1 (In.add (In.smul 2 (by norm_num) (In.add (In.const (U0 k)) hp0)) (In.mul hr hp1))) :)
  set m1 := ∑ k ∈ range (nk (CN c)), fm1 (CN c) k ρ ρ
  have b00 := bp_nn (f4 _ hC) ρ
  --> b00 : 0 ≤ bp (CN c) 11 0 ρ  ⊢ (long)
  have hk1 : In (ρ * es (CN c) 14 0 ρ) (GJ c 1 1) := by have := ez_in h le_rfl (CN c) 14 0 1; /-> this : In ((0 + ρ) ^ 1 * es (CN c) 14 0 ρ) fun b => ez (CN c) 14 0 1 b 0 (RL c) (RH c) -/ rwa [zero_add, pow_one] at this
  have hk2 : In (ρ * es (CN c) 15 0 ρ) (GJ c 2 1) := by have := ez_in h le_rfl (CN c) 15 0 1; /-> this : In ((0 + ρ) ^ 1 * es (CN c) 15 0 ρ) fun b => ez (CN c) 15 0 1 b 0 (RL c) (RH c) -/ rwa [zero_add, pow_one] at this
  have hgk : In (ρ * es (CN c) 3 0 ρ) (GK c) := by have := ez_in h le_rfl (CN c) 3 0 1; /-> this : In ((0 + ρ) ^ 1 * es (CN c) 3 0 ρ) fun b => ez (CN c) 3 0 1 b 0 (RL c) (RH c) -/ rwa [zero_add, pow_one] at this
  have hw0 : In (bp (CN c) 10 0 ρ) (BP c 0 0) := bn_in h ..
  set w0 := bp (CN c) 10 0 ρ
  have hw1 : In (bp (CN c) 10 1 ρ) (BP c 0 1) := bn_in h ..
  set w1 := bp (CN c) 10 1 ρ
  have hw2 : In (bp (CN c) 10 2 ρ) (BP c 0 2) := bn_in h ..
  set w2 := bp (CN c) 10 2 ρ
  have hb0 : In (bp (CN c) 11 0 ρ) (BP c 1 0) := bn_in h ..
  set b0 := bp (CN c) 11 0 ρ
  have hb1 : In (bp (CN c) 11 1 ρ) (BP c 1 1) := bn_in h ..
  set b1 := bp (CN c) 11 1 ρ
  have hb2 : In (bp (CN c) 11 2 ρ) (BP c 1 2) := bn_in h ..
  set b2 := bp (CN c) 11 2 ρ
  have haa : In (bp (CN c) 12 0 ρ) (BP c 2 0) := bn_in h ..
  set aa := bp (CN c) 12 0 ρ
  have hg0 : In (es (CN c) 0 0 ρ) (Numerics.GE c 0) := es_in h ..
  set g0 := es (CN c) 0 0 ρ
  have hg1 : In (es (CN c) 1 0 ρ) (Numerics.GE c 1) := es_in h ..
  set g1 := es (CN c) 1 0 ρ
  have hg2 : In (es (CN c) 2 0 ρ) (Numerics.GE c 2) := es_in h ..
  set g2 := es (CN c) 2 0 ρ
  have hg3 : In (es (CN c) 3 0 ρ) (Numerics.GE c 3) := es_in h ..
  set g3 := es (CN c) 3 0 ρ
  have hg4 : In (es (CN c) 4 0 ρ) (Numerics.GE c 4) := es_in h ..
  set g4 := es (CN c) 4 0 ρ
  have hg5 : In (es (CN c) 5 0 ρ) (Numerics.GE c 5) := es_in h ..
  set g5 := es (CN c) 5 0 ρ
  have hg6 : In (es (CN c) 6 0 ρ) (Numerics.GE c 6) := es_in h ..
  set g6 := es (CN c) 6 0 ρ
  have hg7 : In (es (CN c) 7 0 ρ) (Numerics.GE c 7) := es_in h ..
  set g7 := es (CN c) 7 0 ρ
  have hg8 : In (es (CN c) 8 0 ρ) (Numerics.GE c 8) := es_in h ..
  set g8 := es (CN c) 8 0 ρ
  have hg9 : In (es (CN c) 9 0 ρ) (Numerics.GE c 9) := es_in h ..
  set g9 := es (CN c) 9 0 ρ
  have hd0 : In (es (CN c) 7 1 ρ) (GD c 0) := es_in h ..
  set d0 := es (CN c) 7 1 ρ
  have hd1 : In (es (CN c) 8 1 ρ) (GD c 1) := es_in h ..
  set d1 := es (CN c) 8 1 ρ
  have hd2 : In (es (CN c) 9 1 ρ) (GD c 2) := es_in h ..
  set d2 := es (CN c) 9 1 ρ
  have hj0 : In (es (CN c) 13 0 ρ) (GJ c 0 0) := es_in h ..
  set j0 := es (CN c) 13 0 ρ
  have hj1 : In (es (CN c) 14 0 ρ) (GJ c 1 0) := es_in h ..
  set j1 := es (CN c) 14 0 ρ
  have hj2 : In (es (CN c) 15 0 ρ) (GJ c 2 0) := es_in h ..
  set j2 := es (CN c) 15 0 ρ
  replace cs : r = ρ ∨ w0 = 0 ∧ w1 = 0 ∧ w2 = 0 ∧ b0 = 0 ∧ b2 = 0 ∧ mk = 0 ∧ mp = 0 ∧ m1 = 0 :=
    cs.imp_right fun k => by simp [w0, w1, w2, b0, b2, mk, mp, m1, fmk, fmp, fm1, bp_zero k]
  clear_value mt mk mp mw m1 w0 w1 w2 b0 b1 b2 aa g0 g1 g2 g3 g4 g5 g6 g7 g8 g9 d0 d1 d2
  have l0 := h.1
  --> l0 : 0 ≤ RL c  ⊢ (long)
  let w := t / (1 + t); let z := ρ * t ^ 2; let e := η ^ 2; let gk := ρ * g3; let k1 := ρ * j1; let k2 := ρ * j2
  have z1 : ρ * t ^ 2 ≤ 1 := by linarith only [ts, sq_nonneg (t * η)]
  have hw : In w (RW c) := by
    have := ri.1
    --> this : 0 ≤ RI c
    constructor <;> simp only [RW, iv0, iv1, w] <;> field_simp
    --> ⊢ RI c * (1 + t) ≤ (1 + RI c) * t
    · linarith only [ri.2]
    --> ⊢ t * (1 + √(RL c)) ≤ 1 + t
    · have : t * √(RL c) ≤ 1 := abs_le_of_sq_le_sq' (by rw [mul_pow, sq_sqrt l0]; nlinarith only [z1, h.2.1, sq_nonneg t]) zero_le_one |>.2
      linarith only [this]
  have hz : In z (RZ c) := ⟨by
    --> ⊢ RZ c 0 ≤ z
    rw [RZ, iv0, div_le_iff₀ (by positivity)]
    --> ⊢ RL c ≤ z * (RL c + 1e-20)
    linear_combination t ^ 2 * mul_le_mul h.2.1 h1 (sq_nonneg η) (l0.trans h.2.1) - RL c * ts, z1⟩
  have he : In e fun b => iv b 0 0.00000000000000000001 := ⟨sq_nonneg η, h1⟩
  let Tt := ((w0 - mt) + (TB c))
  have hTt : In Tt (CTt c) := by
    exact ((In.add (In.sub hw0 hmt) (In.const (TB c))) :)
  let Kk := ((w1 - mk) * (ρ + e))
  have hKk : In Kk (CKk c) := by
    rw [show Kk = ((w1 - mk) * (r + e)) by rcases cs with k | k <;> simp [Kk, k]]
    --> ⊢ In ((w1 - mk) * (r + e)) (CKk c)
    exact ((In.mul (In.sub hw1 hmk) (In.add hr he)) :)
  let Pp := ((((((5 * w1) + (ρ * w2)) / 4) - mp) * (ρ + e)) * w)
  have hPp : In Pp (CPp c) := by
    rw [show Pp = ((((((5 * w1) + (r * w2)) / 4) - mp) * (r + e)) * w) by rcases cs with k | k <;> simp [Pp, k]]
    --> ⊢ In (((5 * w1 + r * w2) / 4 - mp) * (r + e) * w) (CPp c)
    exact ((In.mul (In.mul (In.sub (In.div 4 (by norm_num) (In.add (In.smul 5 (by norm_num) hw1) (In.mul hr hw2))) hmp) (In.add hr he)) hw) :)
  let Vv := (-(((((mw + (9 * aa)) + (((max ((ρ * m1) * (OB c 3)) (-((ρ * m1) * (OB c 4)))) / 2) + (max (w0 * (OB c 1)) (-(w0 * (OB c 2)))))) * ((((1 : ℝ)) - w) ^ 2)) + ((((((NZ (CN c % 7)) * z) * (((m1 * (((1 : ℝ)) - (3 * z))) / 2) + w0)) + ((((((3 : ℝ)) - (2 * z)) * b1) + (ρ * b2)) / 4)) + (b0 * (OB c 0))) * ((((1 : ℝ)) - w) * w))) + (((NZ (CN c % 7)) * b0) * (w ^ 2))))
  have hVv : In Vv (CVv c) := by
    rw [show Vv = (-(((((mw + (9 * aa)) + (((max ((r * m1) * (OB c 3)) (-((r * m1) * (OB c 4)))) / 2) + (max (w0 * (OB c 1)) (-(w0 * (OB c 2)))))) * ((((1 : ℝ)) - w) ^ 2)) + ((((((NZ (CN c % 7)) * z) * (((m1 * (((1 : ℝ)) - (3 * z))) / 2) + w0)) + ((((((3 : ℝ)) - (2 * z)) * b1) + (r * b2)) / 4)) + (b0 * (OB c 0))) * ((((1 : ℝ)) - w) * w))) + (((NZ (CN c % 7)) * b0) * (w ^ 2)))) by rcases cs with k | k <;> simp [Vv, k]]
    --> ⊢ In (-((mw + 9 * aa + (max (r * m1 * OB c 3) (-(r * m1 * OB c 4)) / 2 + max (w0 * OB c 1) (-(w0 * OB c 2)))) * (1 - w) ^ 2 + (NZ (CN c % 7) * z * (m1 * (1 - 3 * z) / 2 + w0) + ((3 - 2 * z) * b1 + r * b2) / 4 + b0 * OB c 0) * ((1 - w) * w) + NZ (CN c % 7) * b0 * w ^ 2)) (CVv c)
    exact ((In.neg (In.add (In.add (In.mul (In.add (In.add hmw (In.smul 9 (by norm_num) haa)) (In.add (In.div 2 (by norm_num) (In.max (In.mul (In.mul hr hm1) (In.const (OB c 3))) (In.neg (In.mul (In.mul hr hm1) (In.const (OB c 4)))))) (In.max (In.mul hw0 (In.const (OB c 1))) (In.neg (In.mul hw0 (In.const (OB c 2))))))) (In.sq (In.sub (In.const ((1 : ℝ))) hw))) (In.mul (In.add (In.add (In.mul (In.mul (In.const (NZ (CN c % 7))) hz) (In.add (In.div 2 (by norm_num) (In.mul hm1 (In.sub (In.const ((1 : ℝ))) (In.smul 3 (by norm_num) hz)))) hw0)) (In.div 4 (by norm_num) (In.add (In.mul (In.sub (In.const ((3 : ℝ))) (In.smul 2 (by norm_num) hz)) hb1) (In.mul hr hb2)))) (In.mul hb0 (In.const (OB c 0)))) (In.mul (In.sub (In.const ((1 : ℝ))) hw) hw))) (In.mul (In.mul (In.const (NZ (CN c % 7))) hb0) (In.sq hw)))) :)
  let E00 := (((Vv + ((CC (CN c) 4) * ((((1 : ℝ)) - w) * w))) + (((CC (CN c) 0) - g1) * ((((1 : ℝ)) - w) ^ 2))) + ((g7 * ((((3 : ℝ)) - (2 * z)) * (w ^ 2))) - (2 * ((z * d0) * ((((1 : ℝ)) - w) ^ 2)))))
  have hE00 : In E00 (Numerics.E00 c) := ((In.add (In.add (In.add hVv (In.mul (In.const (CC (CN c) 4)) (In.mul (In.sub (In.const ((1 : ℝ))) hw) hw))) (In.mul (In.sub (In.const (CC (CN c) 0)) hg1) (In.sq (In.sub (In.const ((1 : ℝ))) hw)))) (In.sub (In.mul hg7 (In.mul (In.sub (In.const ((3 : ℝ))) (In.smul 2 (by norm_num) hz)) (In.sq hw))) (In.smul 2 (by norm_num) (In.mul (In.mul hz hd0) (In.sq (In.sub (In.const ((1 : ℝ))) hw)))))) :)
  let E01 := (Pp + (g7 * w))
  have hE01 : In E01 (Numerics.E01 c) := ((In.add hPp (In.mul hg7 hw)) :)
  let E11 := (((((Tt + Kk) - g2) + (CC (CN c) 1)) - gk) - (e * g3))
  have hE11 : In E11 (Numerics.E11 c) := ((In.sub (In.sub (In.add (In.sub (In.add hTt hKk) hg2) (In.const (CC (CN c) 1))) hgk) (In.mul he hg3)) :)
  let E02 := (((Vv - ((NZ (CN c % 7)) * ((((1 : ℝ)) - w) * w))) + ((g0 - g4) * ((((1 : ℝ)) - w) ^ 2))) + ((g8 * ((((3 : ℝ)) - (2 * z)) * (w ^ 2))) - (2 * ((z * d1) * ((((1 : ℝ)) - w) ^ 2)))))
  have hE02 : In E02 (Numerics.E02 c) := ((In.add (In.add (In.sub hVv (In.mul (In.const (NZ (CN c % 7))) (In.mul (In.sub (In.const ((1 : ℝ))) hw) hw))) (In.mul (In.sub hg0 hg4) (In.sq (In.sub (In.const ((1 : ℝ))) hw)))) (In.sub (In.mul hg8 (In.mul (In.sub (In.const ((3 : ℝ))) (In.smul 2 (by norm_num) hz)) (In.sq hw))) (In.smul 2 (by norm_num) (In.mul (In.mul hz hd1) (In.sq (In.sub (In.const ((1 : ℝ))) hw)))))) :)
  let E03 := (Pp + (g8 * w))
  have hE03 : In E03 (Numerics.E03 c) := ((In.add hPp (In.mul hg8 hw)) :)
  let E13 := (Tt + Kk)
  have hE13 : In E13 (Numerics.E13 c) := ((In.add hTt hKk) :)
  let E22 := (((Vv - ((NZ (CN c % 7)) * ((((1 : ℝ)) - w) * w))) + (((g0 + g5) + (CC (CN c) 2)) * ((((1 : ℝ)) - w) ^ 2))) + ((g9 * ((((3 : ℝ)) - (2 * z)) * (w ^ 2))) - (2 * ((z * d2) * ((((1 : ℝ)) - w) ^ 2)))))
  have hE22 : In E22 (Numerics.E22 c) := ((In.add (In.add (In.sub hVv (In.mul (In.const (NZ (CN c % 7))) (In.mul (In.sub (In.const ((1 : ℝ))) hw) hw))) (In.mul (In.add (In.add hg0 hg5) (In.const (CC (CN c) 2))) (In.sq (In.sub (In.const ((1 : ℝ))) hw)))) (In.sub (In.mul hg9 (In.mul (In.sub (In.const ((3 : ℝ))) (In.smul 2 (by norm_num) hz)) (In.sq hw))) (In.smul 2 (by norm_num) (In.mul (In.mul hz hd2) (In.sq (In.sub (In.const ((1 : ℝ))) hw)))))) :)
  let E23 := (Pp + (g9 * w))
  have hE23 : In E23 (Numerics.E23 c) := ((In.add hPp (In.mul hg9 hw)) :)
  let E33 := (((Tt + Kk) + g6) + (CC (CN c) 3))
  have hE33 : In E33 (Numerics.E33 c) := ((In.add (In.add (In.add hTt hKk) hg6) (In.const (CC (CN c) 3))) :)
  let E44 := ((Tt - g2) + (CC (CN c) 1))
  have hE44 : In E44 (Numerics.E44 c) := ((In.add (In.sub hTt hg2) (In.const (CC (CN c) 1))) :)
  let E45 := Tt
  have hE45 : In E45 (Numerics.E45 c) := (hTt :)
  let E55 := ((Tt + g6) + (CC (CN c) 3))
  have hE55 : In E55 (Numerics.E55 c) := ((In.add (In.add hTt hg6) (In.const (CC (CN c) 3))) :)
  let E06 := (-((k2 + (e * j2)) * w))
  have hE06 : In E06 (Numerics.E06 c) := ((In.neg (In.mul (In.add hk2 (In.mul he hj2)) hw)) :)
  let E16 := (-((j0 + k1) + (e * j1)))
  have hE16 : In E16 (Numerics.E16 c) := ((In.neg (In.add (In.add hj0 hk1) (In.mul he hj1))) :)
  let E36 := (-(CC (CN c) 5))
  have hE36 : In E36 (Numerics.E36 c) := ((In.neg (In.const (CC (CN c) 5))) :)
  let E66 := (CC (CN c) 6)
  have hE66 : In E66 (Numerics.E66 c) := ((In.const (CC (CN c) 6)) :)
  let E47 := (-j0)
  have hE47 : In E47 (Numerics.E47 c) := ((In.neg hj0) :)
  let E57 := (-(CC (CN c) 5))
  have hE57 : In E57 (Numerics.E57 c) := ((In.neg (In.const (CC (CN c) 5))) :)
  let E77 := (CC (CN c) 6)
  have hE77 : In E77 (Numerics.E77 c) := ((In.const (CC (CN c) 6)) :)
  have ent (k : ℕ) := In.ite (k = 0) hE00 <| In.ite (k = 1) hE01 <| In.ite (k = 11) hE11 <| In.ite (k = 2) hE02 <| In.ite (k = 3) hE03 <| In.ite (k = 13) hE13 <| In.ite (k = 22) hE22 <| In.ite (k = 23) hE23 <| In.ite (k = 33) hE33 <| In.ite (k = 44) hE44 <| In.ite (k = 45) hE45 <| In.ite (k = 55) hE55 <| In.ite (k = 6) hE06 <| In.ite (k = 16) hE16 <| In.ite (k = 36) hE36 <| In.ite (k = 66) hE66 <| In.ite (k = 47) hE47 <| In.ite (k = 57) hE57 <| In.ite (k = 77) hE77 <| In.ite (k = 12) hE03 <| In.const 0
  have P := psd_in (q := RQ c) (I := RM c) (fun i => by unfold RQ; positivity) (fun i j => by unfold RM; /-> i j : ℕ  ⊢ (fun b => RE c (10 * min i j + max i j) b) = fun b => RE c (10 * min j i + max j i) b -/ rw [min_comm, max_comm])
    (fun i j => ent (10 * min i j + max i j)) (f11 c hc)
  have P1 := P fun i => if i = 0 then u * (1 + t) else if i = 1 then t * dt n a else if i = 2 then v * (1 + t) else if i = 3 then t * dt n b else if i = 6 then t * dt n γ else 0
  have P2 (p q r : ℝ) : 0 ≤ E44 * p ^ 2 + 2 * E45 * p * q + E55 * q ^ 2 + 2 * E47 * p * r + 2 * E57 * q * r + E77 * r ^ 2 := by
    have := P fun i => if i = 4 then p else if i = 5 then q else if i = 7 then r else 0
    norm_num [sum_range_succ] at this; /-> this : 0 ≤ p * E44 * p + p * E45 * q + p * E47 * r + (q * E45 * p + q * E55 * q + q * E57 * r) + (r * E47 * p + r * E57 * q + r * E77 * r) -/ linarith only [this]
  have P3 : 0 ≤ E44 * (dt a a - t ^ 2 * dt n a ^ 2) + 2 * E45 * (dt a b - t ^ 2 * dt n a * dt n b) + E55 * (dt b b - t ^ 2 * dt n b ^ 2) +
      2 * E47 * (dt a γ - t ^ 2 * dt n a * dt n γ) + 2 * E57 * (dt b γ - t ^ 2 * dt n b * dt n γ) + E77 * (dt γ γ - t ^ 2 * dt n γ ^ 2) := by
    have k (k) := P2 (a k - n k * t ^ 2 * dt n a) (b k - n k * t ^ 2 * dt n b) (γ k - n k * t ^ 2 * dt n γ)
    --> k : ∀ (k : Fin 3), 0 ≤ E44 * (a k - n k * t ^ 2 * dt n a) ^ 2 + 2 * E45 * (a k - n k * t ^ 2 * dt n a) * (b k - n k * t ^ 2 * dt n b) + E55 * (b k - n k * t ^ 2 * dt n b) ^ 2 + 2 * E47 * (a k - n k * t ^ 2 * dt n a) * (γ k - n k * t ^ 2 * dt n γ) + 2 * E57 * (b k - n k * t ^ 2 * dt n b) * (γ k - n k * t ^ 2 * dt n γ) + E77 * (γ k - n k * t ^ 2 * dt n γ) ^ 2
    have l := P2 (η * t ^ 2 * dt n a) (η * t ^ 2 * dt n b) (η * t ^ 2 * dt n γ)
    --> l : 0 ≤ E44 * (η * t ^ 2 * dt n a) ^ 2 + 2 * E45 * (η * t ^ 2 * dt n a) * (η * t ^ 2 * dt n b) + E55 * (η * t ^ 2 * dt n b) ^ 2 + 2 * E47 * (η * t ^ 2 * dt n a) * (η * t ^ 2 * dt n γ) + 2 * E57 * (η * t ^ 2 * dt n b) * (η * t ^ 2 * dt n γ) + E77 * (η * t ^ 2 * dt n γ) ^ 2
    have m := congrArg (· * (t ^ 2 * (E44 * dt n a ^ 2 + 2 * E45 * dt n a * dt n b + E55 * dt n b ^ 2 + 2 * E47 * dt n a * dt n γ + 2 * E57 * dt n b * dt n γ + E77 * dt n γ ^ 2))) (d4 ▸ ts)
    --> m : t ^ 2 * (dt n n + η ^ 2) * (t ^ 2 * (E44 * dt n a ^ 2 + 2 * E45 * dt n a * dt n b + E55 * dt n b ^ 2 + 2 * E47 * dt n a * dt n γ + 2 * E57 * dt n b * dt n γ + E77 * dt n γ ^ 2)) = 1 * (t ^ 2 * (E44 * dt n a ^ 2 + 2 * E45 * dt n a * dt n b + E55 * dt n b ^ 2 + 2 * E47 * dt n a * dt n γ + 2 * E57 * dt n b * dt n γ + E77 * dt n γ ^ 2))
    clear_value E44 E45 E55 E47 E57 E77
    simp only [dt] at k l m ⊢
    linarith only [k 0, k 1, k 2, l, m]
  norm_num [sum_range_succ] at P1
  have T : TB c ≤ b0 * t / 2 := by unfold TB; refine min_le_of_right_le ?_; gcongr; /-> ⊢ 0 ≤ RI c -/ exacts [ri.1, max_le b00 hb0.l, ri.2]
  have V : m1 * o2 / 2 + w0 * o1 + b0 * t * o0 ≤ max (ρ * m1 * OB c 3) (-(ρ * m1 * OB c 4)) / 2 + max (w0 * OB c 1) (-(w0 * OB c 2)) + b0 * t * OB c 0 := by
    rcases cs with k | k
    --> k : r = ρ
    · obtain ⟨x, y, z⟩ := O (k ▸ hr.u)
      --> hz : In z✝ (RZ c);  x : o0 ≤ OB c 0;  y : In o1 fun b => iv b (-OB c 2) (OB c 1)
      --> z : In o2 fun b => ρ * iv b (-OB c 4) (OB c 3)
      gcongr ?_ / 2 + ?_ + _ * ?_
      --> ⊢ m1 * o2 ≤ max (ρ * m1 * OB c 3) (-(ρ * m1 * OB c 4))
      · exact (z.scale m1).2.trans_eq (by rw [max_comm, iv0, iv1]; /-> ⊢ max (m1 * (ρ * OB c 3)) (m1 * (ρ * -OB c 4)) = max (ρ * m1 * OB c 3) (-(ρ * m1 * OB c 4)) -/ congr 1 <;> ring)
      --> ⊢ w0 * o1 ≤ max (w0 * OB c 1) (-(w0 * OB c 2))
      · exact (y.scale w0).2.trans_eq (by rw [max_comm, iv0, iv1, mul_neg])
    --> k : w0 = 0 ∧ w1 = 0 ∧ w2 = 0 ∧ b0 = 0 ∧ b2 = 0 ∧ mk = 0 ∧ mp = 0 ∧ m1 = 0
    · simp [k]
  refine sub_nonneg.1 ((add_nonneg (add_nonneg P1 P3) (add_nonneg (mul_nonneg (sub_nonneg.2 T) d3) (mul_nonneg (sub_nonneg.2 V) (sq_nonneg (u + v))))).trans_eq ?_)
  have ee : e = 1 / t ^ 2 - ρ := by simp only [e]; field_simp; /-> ⊢ η ^ 2 * t ^ 2 = 1 - t ^ 2 * ρ -/ linarith only [ts]
  simp only [E00, E01, E11, E02, E03, E13, E22, E23, E33, E44, E45, E55, E06, E16, E36, E66, E47, E57, E77, k1, k2, Tt, Kk, Pp, Vv, gk, ee, w, z]
  rw [show 1 - t / (1 + t) = 1 / (1 + t) by field_simp; /-> ⊢ 1 + t - t = 1 -/ ring]
  have : 0 < 1 + t := by positivity
  generalize 1 + t = s at this ⊢
  --> s : ℝ;  this : 0 < s  ⊢ (long)
  generalize max (ρ * m1 * OB c 3) _ = X; generalize max (w0 * OB c 1) _ = Y
  --> X Y : ℝ  ⊢ (long)
  field_simp; ring

end MS
end

noncomputable section
namespace MS
open Numerics

variable {η : ℝ}
lemma bh_in {lo hi ρ : ℝ} (l0 : 0 ≤ lo) (l : lo ≤ ρ) (u : ρ ≤ hi) (C j n) : In (bp C j n ρ) (bh C j n lo hi) := by
  suffices ∀ d, In (bp C j n ρ) fun b => Numerics.bs d C j n b lo hi from this _
  --> ⊢ ∀ (d : ℕ), In (bp C j n ρ) fun b => bs d C j n b lo hi
  intro d
  --> d : ℕ
  induction d generalizing lo hi with
  --> ⊢ In (bp C j n ρ) fun b => bs 0 C j n b lo hi
  | zero => unfold Numerics.bs; /-> ⊢ In (bp C j n ρ) fun b => if 0 = 0 then bn C j n lo hi b else hull b (bs (0 - 1) C j n b lo ((lo + hi) / 2)) (bs (0 - 1) C j n b ((lo + hi) / 2) hi) -/ exact bn_in ⟨l0, l, .inr u⟩ ..
  | succ d ih =>
    --> ih : ∀ {lo hi : ℝ}, 0 ≤ lo → lo ≤ ρ → ρ ≤ hi → In (bp C j n ρ) fun b => bs d C j n b lo hi
    --> ⊢ In (bp C j n ρ) fun b => bs (d + 1) C j n b lo hi
    unfold Numerics.bs
    --> ⊢ In (bp C j n ρ) fun b => if d + 1 = 0 then bn C j n lo hi b else hull b (bs (d + 1 - 1) C j n b lo ((lo + hi) / 2)) (bs (d + 1 - 1) C j n b ((lo + hi) / 2) hi)
    rcases le_total ρ ((lo + hi) / 2) with m | m
    --> m : ρ ≤ (lo + hi) / 2
    · exact ⟨min_le_of_left_le (ih l0 l m).l, le_max_of_le_left (ih l0 l m).u⟩
    --> m : (lo + hi) / 2 ≤ ρ
    · have := ih (by linarith) m u
      --> this : In (bp C j n ρ) fun b => bs d C j n b ((lo + hi) / 2) hi
      exact ⟨min_le_of_right_le this.l, le_max_of_le_right this.u⟩

def nr2 (c : ℝ) (x y : ℕ → ℝ) : ℝ := √(∑ k ∈ range NK, (c * x k ^ 2 + y k ^ 2))
lemma nr2_sq {c : ℝ} (c0 : 0 ≤ c) (x y) : nr2 c x y ^ 2 = ∑ k ∈ range NK, (c * x k ^ 2 + y k ^ 2) := sq_sqrt (by positivity)
lemma nr2_tri {c : ℝ} (c0 : 0 ≤ c) {x y a b p q : ℕ → ℝ} (h : ∀ k, |x k| ≤ |a k| + |p k|) (h' : ∀ k, |y k| ≤ |b k| + |q k|) : nr2 c x y ≤ nr2 c a b + nr2 c p q := by
  have cs := Real.sum_mul_le_sqrt_mul_sqrt (range NK ×ˢ (univ : Finset Bool)) (fun k => if k.2 then √c * |a k.1| else |b k.1|) fun k => if k.2 then √c * |p k.1| else |q k.1|
  --> cs : (∑ i ∈ range NK ×ˢ univ, (if i.2 = true then √c * |a i.1| else |b i.1|) * if i.2 = true then √c * |p i.1| else |q i.1|) ≤ √(∑ i ∈ range NK ×ˢ univ, (if i.2 = true then √c * |a i.1| else |b i.1|) ^ 2) * √(∑ i ∈ range NK ×ˢ univ, (if i.2 = true then √c * |p i.1| else |q i.1|) ^ 2)
  simp only [sum_product, Fintype.sum_bool, if_true, Bool.false_eq_true, if_false, mul_pow, sq_abs, sq_sqrt c0, mul_mul_mul_comm √c _ √c, mul_self_sqrt c0] at cs
  --> cs : ∑ x ∈ range NK, (c * (|a x| * |p x|) + |b x| * |q x|) ≤ √(∑ x ∈ range NK, (c * a x ^ 2 + b x ^ 2)) * √(∑ x ∈ range NK, (c * p x ^ 2 + q x ^ 2))
  refine sqrt_le_iff.2 ⟨by unfold nr2; positivity, ?_⟩
  --> ⊢ ∑ k ∈ range NK, (c * x k ^ 2 + y k ^ 2) ≤ (nr2 c a b + nr2 c p q) ^ 2
  rw [add_sq, nr2_sq c0, nr2_sq c0, mul_assoc]; unfold nr2; grw [← cs, mul_sum, ← sum_add_distrib, ← sum_add_distrib]
  --> ⊢ … ≤ ∑ x ∈ range NK, (c * a x ^ 2 + b x ^ 2 + 2 * (c * (|a x| * |p x|) + |b x| * |q x|) + (c * p x ^ 2 + q x ^ 2))
  refine sum_le_sum fun k _ => ?_
  --> k : ℕ;  x✝ : k ∈ range NK
  --> ⊢ c * x k ^ 2 + y k ^ 2 ≤ c * a k ^ 2 + b k ^ 2 + 2 * (c * (|a k| * |p k|) + |b k| * |q k|) + (c * p k ^ 2 + q k ^ 2)
  grw [← sq_abs (x k), ← sq_abs (y k), h k, h' k]; simp only [add_sq, sq_abs]; /-> ⊢ c * (a k ^ 2 + 2 * |a k| * |p k| + p k ^ 2) + (b k ^ 2 + 2 * |b k| * |q k| + q k ^ 2) ≤ … -/ linarith
lemma nr2_in {c : ℝ} (c0 : 0 ≤ c) {x y x' y' : ℕ → ℝ} {I J I' J' : ℕ → ℕ → ℝ} (a : ∀ k, In (x k) (I k)) (b : ∀ k, In (y k) (J k)) (a' : ∀ k, In (x' k) (I' k)) (b' : ∀ k, In (y' k) (J' k)) :
    let V (I : ℕ → ℕ → ℝ) (b k) := (I k 1 + iv b 1 (-1) * I k 0) / 2
    |nr2 c (fun k => x k - x' k) (fun k => y k - y' k) - nr2 c (fun k => V I 0 k - V I' 0 k) fun k => V J 0 k - V J' 0 k| ≤ nr2 c (V I 1) (V J 1) + nr2 c (V I' 1) (V J' 1) := by
  intro V
  --> V : (ℕ → ℕ → ℝ) → ℕ → ℕ → ℝ
  --> ⊢ |(nr2 c (fun k => x k - x' k) fun k => y k - y' k) - nr2 c (fun k => V I 0 k - V I' 0 k) fun k => V J 0 k - V J' 0 k| ≤ nr2 c (V I 1) (V J 1) + nr2 c (V I' 1) (V J' 1)
  refine le_trans ?_ (nr2_tri c0 (fun _ => abs_add_le _ _) fun _ => abs_add_le _ _)
  --> ⊢ … ≤ nr2 c (fun x => V I 1 x + V I' 1 x) fun x => V J 1 x + V J' 1 x
  have k {x x' : ℕ → ℝ} {I I'} (a : ∀ k, In (x k) (I k)) (a' : ∀ k, In (x' k) (I' k)) (k) : |(|x k - x' k| - |V I 0 k - V I' 0 k|)| ≤ |V I 1 k + V I' 1 k| := by
    refine (abs_abs_sub_abs_le _ _).trans (le_trans ?_ (le_abs_self _))
    --> ⊢ |x k - x' k - (V I 0 k - V I' 0 k)| ≤ V I 1 k + V I' 1 k
    simp only [V, iv0, iv1, abs_le]; /-> ⊢ -((I k 1 + -1 * I k 0) / 2 + (I' k 1 + -1 * I' k 0) / 2) ≤ x k - x' k - ((I k 1 + 1 * I k 0) / 2 - (I' k 1 + 1 * I' k 0) / 2) ∧ x k - x' k - ((I k 1 + 1 * I k 0) / 2 - (I' k 1 + 1 * I' k 0) / 2) ≤ (I k 1 + -1 * I k 0) / 2 + (I' k 1 + -1 * I' k 0) / 2 -/ constructor <;> linarith [(a k).l, (a k).u, (a' k).l, (a' k).u]
  have e {p q r : ℝ} : |p - q| ≤ r ↔ p ≤ q + r ∧ q ≤ p + r := by simp only [abs_sub_le_iff, sub_le_iff_le_add']
  exact e.2 ⟨nr2_tri c0 (fun i => (e.1 (k a a' i)).1) fun i => (e.1 (k b b' i)).1, nr2_tri c0 (fun i => (e.1 (k a a' i)).2) fun i => (e.1 (k b b' i)).2⟩

section
variable (C k : ℕ) (h p : ℝ)
def cnn : ℝ := bp C (16 + k) 0 (p ^ 2 + h ^ 2) + bp C (16 + k) 1 (p ^ 2 + h ^ 2) * p ^ 2
def cnb : ℝ := bp C (16 + k) 1 (p ^ 2 + h ^ 2) * (p * h)
def cbb : ℝ := bp C (16 + k) 0 (p ^ 2 + h ^ 2) + bp C (16 + k) 1 (p ^ 2 + h ^ 2) * h ^ 2
def ccc : ℝ := bp C (16 + k) 0 (p ^ 2 + h ^ 2)
def cwn : ℝ := bp C 10 0 (p ^ 2 + h ^ 2) * p
def dnn : ℝ := (3 * bp C (16 + k) 1 (p ^ 2 + h ^ 2) + bp C (16 + k) 2 (p ^ 2 + h ^ 2) * p ^ 2) * p
def dnb : ℝ := (bp C (16 + k) 1 (p ^ 2 + h ^ 2) + bp C (16 + k) 2 (p ^ 2 + h ^ 2) * p ^ 2) * h
def dwn : ℝ := bp C 10 0 (p ^ 2 + h ^ 2) + bp C 10 1 (p ^ 2 + h ^ 2) * p ^ 2
def cq (q : ℝ) : ℝ := ((2 * (cnn C k h p - cnn C k h q) ^ 2 + (cnb C k h p - cnb C k h q) ^ 2) - ((cbb C k h p - cbb C k h q) ^ 2 + (ccc C k h p - ccc C k h q) ^ 2)) / 2
end

structure WV (A l i : ℕ) (h p : ℝ) : Prop where
  o : WO A l i = 1 → R2 (7 + A) ≤ p ^ 2 + h ^ 2
  w : In (cwn (7 + A) h p) (WW A l i)
  a0 : 0 ≤ WA A l i
  a : WA A l i ≤ bp (7 + A) 12 0 (p ^ 2 + h ^ 2)
  t : WT A l i ≤ zone A (p ^ 2 + h ^ 2)
  m : A = 4 → ∀ k, In (cnn 11 k h p) (Wnn l i k) ∧ In (cnb 11 k h p) (Wnb l i k) ∧ In (cbb 11 k h p) (Wbb l i k) ∧ In (ccc 11 k h p) (WM l i k 0)

lemma zone_nn (f15 : Fa15) {A} (hA : A < 7) (q) : 0 ≤ zone A q := by
  have := (f15 A (by omega)).1; have := (f15 7 (by omega)).1; unfold zone; /-> this✝ : 0 ≤ ZT A;  this : 0 ≤ ZT 7  ⊢ 0 ≤ (if q < ZR A ^ 2 then ZT A else 0) + if A = 4 ∧ q < ZR 7 ^ 2 then ZT 7 else 0 -/ positivity
lemma zone_mono (f15 : Fa15) {A} (hA : A < 7) {p q : ℝ} (l : p ≤ q) : zone A q ≤ zone A p := by
  have := (f15 A (by omega)).1; have := (f15 7 (by omega)).1
  --> this✝ : 0 ≤ ZT A;  this : 0 ≤ ZT 7
  unfold zone; generalize ZR A ^ 2 = x; generalize ZR 7 ^ 2 = y; /-> x y : ℝ  ⊢ ((if q < x then ZT A else 0) + if A = 4 ∧ q < y then ZT 7 else 0) ≤ (if p < x then ZT A else 0) + if A = 4 ∧ p < y then ZT 7 else 0 -/ grind

lemma wcell (f5 : Fa5) (f15 : Fa15) {A l i : ℕ} {h p : ℝ} (hA : A < 7) (hl : l ≤ WN A 1) (hi : i ≤ WN A 0) (h' : WH A l ≤ h ∧ h ≤ WH A (l + 1)) (p' : WP A i ≤ p ∧ p ≤ WP A (i + 1)) :
    WV A l i h p ∧ ∑ k ∈ range (nk (7 + A)), (dnn (7 + A) k h p ^ 2 + dnb (7 + A) k h p ^ 2 / 2) - dwn (7 + A) h p ≤ WL A l i := by
  have hh : In h fun b => iv b (WH A l) (WH A (l + 1)) := ⟨h'.1, h'.2⟩
  have hp : In p fun b => iv b (WP A i) (WP A (i + 1)) := ⟨p'.1, p'.2⟩
  have r : In (p ^ 2 + h ^ 2) (WR A l i) := hp.sq.add hh.sq
  have r0 : 0 ≤ WR A l i 0 := add_nonneg (sq_nonneg _) (sq_nonneg _)
  have B := bh_in r0 r.l r.u
  --> B : ∀ (C j n : ℕ), In (bp C j n (p ^ 2 + h ^ 2)) (bh C j n (WR A l i 0) (WR A l i 1))
  have n : ¬(WN A 1 < l ∨ WN A 0 < i) := by omega
  have hw0 := B (7 + A) 10 0; have hw1 := B (7 + A) 10 1
  --> hw0 : In (bp (7 + A) 10 0 (p ^ 2 + h ^ 2)) (bh (7 + A) 10 0 (WR A l i 0) (WR A l i 1))
  --> hw1 : In (bp (7 + A) 10 1 (p ^ 2 + h ^ 2)) (bh (7 + A) 10 1 (WR A l i 0) (WR A l i 1))
  refine ⟨⟨fun o => le_trans (le_of_lt (by simpa [WO] using o)) r.l, ?_, by simp [WA, n], ?_, zone_mono f15 hA r.u, ?_⟩, ?_⟩
  --> ⊢ In (cwn (7 + A) h p) (WW A l i)
  · unfold WW; simp only [if_neg n]; /-> ⊢ In (cwn (7 + A) h p) fun b => imul b (bh (7 + A) 10 0 (WR A l i 0) (WR A l i 1) 0) (bh (7 + A) 10 0 (WR A l i 0) (WR A l i 1) 1) (iv 0 (WP A i) (WP A (i + 1))) (iv 1 (WP A i) (WP A (i + 1))) -/ exact ((In.mul hw0 hp) :)
  --> ⊢ WA A l i ≤ bp (7 + A) 12 0 (p ^ 2 + h ^ 2)
  · rw [WA, if_neg n]; /-> ⊢ max 0 (bn (7 + A) 12 0 (WR A l i 0) (WR A l i 1) 0) ≤ bp (7 + A) 12 0 (p ^ 2 + h ^ 2) -/ exact max_le (bp_nn (f5 _ (by omega)) _) (bn_in ⟨r0, r.l, .inr r.u⟩ ..).l
  --> ⊢ A = 4 → ∀ (k : ℕ), In (cnn 11 k h p) (Wnn l i k) ∧ In (cnb 11 k h p) (Wnb l i k) ∧ In (cbb 11 k h p) (Wbb l i k) ∧ In (ccc 11 k h p) (WM l i k 0)
  · rintro rfl k
    --> hA : 4 < 7;  hl : l ≤ WN 4 1;  hi : i ≤ WN 4 0;  h' : WH 4 l ≤ h ∧ h ≤ WH 4 (l + 1)
    --> p' : WP 4 i ≤ p ∧ p ≤ WP 4 (i + 1);  hh : In h fun b => iv b (WH 4 l) (WH 4 (l + 1))
    --> hp : In p fun b => iv b (WP 4 i) (WP 4 (i + 1));  r : In (p ^ 2 + h ^ 2) (WR 4 l i)
    --> r0 : 0 ≤ WR 4 l i 0
    --> B : ∀ (C j n : ℕ), In (bp C j n (p ^ 2 + h ^ 2)) (bh C j n (WR 4 l i 0) (WR 4 l i 1))
    --> n : ¬(WN 4 1 < l ∨ WN 4 0 < i)
    --> hw0 : In (bp (7 + 4) 10 0 (p ^ 2 + h ^ 2)) (bh (7 + 4) 10 0 (WR 4 l i 0) (WR 4 l i 1))
    --> hw1 : In (bp (7 + 4) 10 1 (p ^ 2 + h ^ 2)) (bh (7 + 4) 10 1 (WR 4 l i 0) (WR 4 l i 1));  k : ℕ
    have hp0 : In _ (WM l i k 0) := B 11 (16 + k) 0; have hp1 : In _ (WM l i k 1) := B 11 (16 + k) 1
    --> hp0 : In (bp 11 (16 + k) 0 (p ^ 2 + h ^ 2)) (WM l i k 0)
    --> hp1 : In (bp 11 (16 + k) 1 (p ^ 2 + h ^ 2)) (WM l i k 1)
    exact ⟨((In.add hp0 (In.mul hp1 (In.sq hp))) :), ((In.mul hp1 (In.mul hp hh)) :), ((In.add hp0 (In.mul hp1 (In.sq hh))) :), hp0⟩
  --> ⊢ ∑ k ∈ range (nk (7 + A)), (dnn (7 + A) k h p ^ 2 + dnb (7 + A) k h p ^ 2 / 2) - dwn (7 + A) h p ≤ WL A l i
  rw [WL, if_neg n]; refine sub_le_sub (sum_le_sum fun k m => ?_) ((In.add hw0 (In.mul hw1 (In.sq hp))) :).l
  --> k : ℕ;  m : k ∈ range (nk (7 + A))  ⊢ (long)
  obtain rfl : A = 4 := by simp only [nk, mem_range] at m; /-> m : k < if 7 + A = 11 then NK else 0 -/ split_ifs at m <;> omega
  have hp1 : In _ (WM l i k 1) := B 11 (16 + k) 1; have hp2 : In _ (WM l i k 2) := B 11 (16 + k) 2
  --> hp1 : In (bp 11 (16 + k) 1 (p ^ 2 + h ^ 2)) (WM l i k 1)
  --> hp2 : In (bp 11 (16 + k) 2 (p ^ 2 + h ^ 2)) (WM l i k 2)  ⊢ (long)
  exact ((In.add (In.sq (In.mul (In.add (In.smul 3 (by norm_num) hp1) (In.mul hp2 (In.sq hp))) hp)) (In.div 2 (by norm_num) (In.sq (In.mul (In.add hp1 (In.mul hp2 (In.sq hp))) hh)))) :).u

lemma wline (f5 : Fa5) (f6 : Fa6) (f15 : Fa15) (f18 : Fa18) (f19 : Fa19) {A : ℕ} (hA : A < 7) {h p q : ℝ} (h0 : 0 ≤ h) (pq : q < p) :
    ((∑ k ∈ range (nk (7 + A)), cq (7 + A) k h p q) * (p - q)⁻¹ - (cwn (7 + A) h p - cwn (7 + A) h q)) * (p - q)⁻¹ ≤
      (zone A (p ^ 2 + h ^ 2) + zone A (q ^ 2 + h ^ 2)) * es 15 1 0 ((p - q) ^ 2) + (bp (7 + A) 12 0 (p ^ 2 + h ^ 2) + bp (7 + A) 12 0 (q ^ 2 + h ^ 2) + cW) * (p - q) := by
  have r0 := sub_pos.2 pq
  --> r0 : 0 < p - q
  have zn := zone_nn f15 hA
  --> zn : ∀ (q : ℝ), 0 ≤ zone A q
  have c0 : 0 ≤ cW := abs_nonneg _
  have F0 : 0 ≤ es 15 1 0 ((p - q) ^ 2) := sum_nonneg fun t m => by have := f6 t (mem_range.1 m); rw [pow_zero]; /-> t : ℕ;  m : t ∈ range (SN 15 1);  this : 0 ≤ SC 15 1 t  ⊢ 0 ≤ SC 15 1 t * 1 * rexp (-(SA 15 1 t * (p - q) ^ 2)) -/ positivity
  by_cases out : R2 (7 + A) ≤ p ^ 2 + h ^ 2 ∧ R2 (7 + A) ≤ q ^ 2 + h ^ 2
  --> out : R2 (7 + A) ≤ p ^ 2 + h ^ 2 ∧ R2 (7 + A) ≤ q ^ 2 + h ^ 2
  · simpa [cq, cnn, cnb, cbb, ccc, cwn, bp_zero out.1, bp_zero out.2] using add_nonneg (mul_nonneg (add_nonneg (zn _) (zn _)) F0) (mul_nonneg c0 r0.le)
  --> out : ¬(R2 (7 + A) ≤ p ^ 2 + h ^ 2 ∧ R2 (7 + A) ≤ q ^ 2 + h ^ 2)
  obtain ⟨R, P0, P1, H0, H1, mon⟩ := f18 A hA
  --> R : R2 (7 + A) ≤ 36;  P0 : WP A 0 ≤ -6;  P1 : 6 ≤ WP A (WN A 0 + 1);  H0 : WH A 0 ≤ 0
  --> H1 : √(R2 (7 + A)) ≤ WH A (WN A 1 + 1);  mon : ∀ i < WN A 0 + 1, WP A i ≤ WP A (i + 1)
  obtain ⟨l, hl, hh⟩ := find_cell (WH A) (WN A 1) (H0.trans h0) (le_trans (le_sqrt_of_sq_le (by
    --> ⊢ h ^ 2 ≤ R2 (7 + A)
    by_contra; exact out ⟨by linarith [sq_nonneg p], by linarith [sq_nonneg q]⟩)) H1)
  --> l : ℕ;  hl : l ≤ WN A 1;  hh : WH A l ≤ h ∧ h ≤ WH A (l + 1)
  have C (p : ℝ) : ∃ i ≤ WN A 0, (i = 0 ∨ WP A i ≤ p) ∧ (i = WN A 0 ∨ p ≤ WP A (i + 1)) ∧ (∀ j < i, WP A (j + 1) < p) ∧ WV A l i h p := by
    classical
    have ex : ∃ i, i = WN A 0 ∨ p ≤ WP A (i + 1) := ⟨_, .inl rfl⟩
    have a := Nat.find_spec ex; have b : Nat.find ex ≤ WN A 0 := Nat.find_le (.inl rfl)
    --> a : Nat.find ex = WN A 0 ∨ p ≤ WP A (Nat.find ex + 1)
    have c (j) (m : j < Nat.find ex) := not_le.1 (not_or.1 (Nat.find_min ex m)).2
    --> c : ∀ j < Nat.find ex, WP A (j + 1) < p
    generalize Nat.find ex = i at a b c
    --> i : ℕ;  a : i = WN A 0 ∨ p ≤ WP A (i + 1);  b : i ≤ WN A 0;  c : ∀ j < i, WP A (j + 1) < p
    have d : i = 0 ∨ WP A i ≤ p := by cases i; /-> a : 0 = WN A 0 ∨ p ≤ WP A (0 + 1);  b : 0 ≤ WN A 0;  c : ∀ j < 0, WP A (j + 1) < p  ⊢ 0 = 0 ∨ WP A 0 ≤ p -/ exacts [.inl rfl, .inr (c _ (by omega)).le]
    refine ⟨i, b, d, a, c, ?_⟩
    --> ⊢ WV A l i h p
    have far {s : ℝ} (w : WV A l i h s) (x : 36 ≤ s ^ 2) (y : 36 ≤ p ^ 2) : WV A l i h p := by
      have s' : R2 (7 + A) ≤ s ^ 2 + h ^ 2 := by linarith [sq_nonneg h]
      have p' : R2 (7 + A) ≤ p ^ 2 + h ^ 2 := by linarith [sq_nonneg h]
      have z (B) (m : B < 8) : ¬s ^ 2 + h ^ 2 < ZR B ^ 2 := by obtain ⟨_, u, v⟩ := f15 B m; /-> left✝ : 0 ≤ ZT B;  u : 0 ≤ ZR B;  v : ZR B ≤ 6 -/ nlinarith [sq_nonneg h]
      refine ⟨fun _ => p', by simpa [cwn, bp_zero s', bp_zero p'] using w.w, w.a0, by simpa [bp_zero s', bp_zero p'] using w.a,
        le_trans (by simpa [zone, z A (by omega), z 7] using w.t) (zn _), ?_⟩
      --> ⊢ A = 4 → ∀ (k : ℕ), In (cnn 11 k h p) (Wnn l i k) ∧ In (cnb 11 k h p) (Wnb l i k) ∧ In (cbb 11 k h p) (Wbb l i k) ∧ In (ccc 11 k h p) (WM l i k 0)
      rintro rfl; simpa [cnn, cnb, cbb, ccc, bp_zero s', bp_zero p'] using w.m rfl
    have mo := (mon i (by omega))
    --> mo : WP A i ≤ WP A (i + 1)
    rcases lt_or_ge p (WP A i) with x | x
    --> x : p < WP A i
    · obtain rfl := d.resolve_right x.not_ge
      --> a : 0 = WN A 0 ∨ p ≤ WP A (0 + 1);  b : 0 ≤ WN A 0;  c : ∀ j < 0, WP A (j + 1) < p
      --> d : 0 = 0 ∨ WP A 0 ≤ p;  far : ∀ {s : ℝ}, WV A l 0 h s → 36 ≤ s ^ 2 → 36 ≤ p ^ 2 → WV A l 0 h p
      --> mo : WP A 0 ≤ WP A (0 + 1);  x : p < WP A 0  ⊢ WV A l 0 h p
      exact far (wcell f5 f15 hA hl b hh ⟨le_rfl, mo⟩).1 (by nlinarith) (by nlinarith)
    --> x : WP A i ≤ p
    rcases lt_or_ge (WP A (i + 1)) p with y | y
    --> y : WP A (i + 1) < p
    · obtain rfl := a.resolve_right y.not_ge
      --> a : WN A 0 = WN A 0 ∨ p ≤ WP A (WN A 0 + 1);  b : WN A 0 ≤ WN A 0;  c : ∀ j < WN A 0, WP A (j + 1) < p
      --> d : WN A 0 = 0 ∨ WP A (WN A 0) ≤ p
      --> far : ∀ {s : ℝ}, WV A l (WN A 0) h s → 36 ≤ s ^ 2 → 36 ≤ p ^ 2 → WV A l (WN A 0) h p
      --> mo : WP A (WN A 0) ≤ WP A (WN A 0 + 1);  x : WP A (WN A 0) ≤ p;  y : WP A (WN A 0 + 1) < p
      --> ⊢ WV A l (WN A 0) h p
      exact far (wcell f5 f15 hA hl b hh ⟨mo, le_rfl⟩).1 (by nlinarith) (by nlinarith)
    --> y : p ≤ WP A (i + 1)
    exact (wcell f5 f15 hA hl b hh ⟨x, y⟩).1
  obtain ⟨i, hi, i1, i2, -, U⟩ := C p
  --> i : ℕ;  hi : i ≤ WN A 0;  i1 : i = 0 ∨ WP A i ≤ p;  i2 : i = WN A 0 ∨ p ≤ WP A (i + 1)
  --> U : WV A l i h p
  obtain ⟨j, hj, j1, j2, j3, V⟩ := C q
  --> j : ℕ;  hj : j ≤ WN A 0;  j1 : j = 0 ∨ WP A j ≤ q;  j2 : j = WN A 0 ∨ q ≤ WP A (j + 1)
  --> j3 : ∀ j_1 < j, WP A (j_1 + 1) < q;  V : WV A l j h q
  have ji : j ≤ i := by
    by_contra n; /-> n : ¬j ≤ i  ⊢ False -/ linarith [j3 i (by omega), i2.resolve_left (by omega)]
  have gap : WP A i - WP A (j + 1) ≤ p - q := by
    rcases ji.eq_or_lt with rfl | n
    --> hi : j ≤ WN A 0;  i1 : j = 0 ∨ WP A j ≤ p;  i2 : j = WN A 0 ∨ p ≤ WP A (j + 1);  U : WV A l j h p
    --> ji : j ≤ j  ⊢ WP A j - WP A (j + 1) ≤ p - q
    · linarith [mon j (by omega)]
    --> n : j < i
    · linarith [i1.resolve_left (by omega), j2.resolve_left (by omega)]
  have wide (n : ¬(j = 0 ∨ WN A 0 ≤ i ∨ i < j)) : p - q ≤ WP A (i + 1) - WP A j := by linarith [i2.resolve_left (by omega), j1.resolve_left (by omega)]
  refine le_trans (b := wrhs A l i j) ?_ (add_le_add (mul_le_mul_of_nonneg (add_le_add U.t V.t) ?_ (add_nonneg (zn _) (zn _)) F0)
    (mul_le_mul_of_nonneg (by linarith [U.a, V.a]) gap (by linarith [U.a0, V.a0]) r0.le))
  swap
  --> ⊢ WF A i j ≤ es 15 1 0 ((p - q) ^ 2)
  · unfold WF; split_ifs with n
    --> n : j = 0 ∨ WN A 0 ≤ i ∨ i < j  ⊢ 0 ≤ es 15 1 0 ((p - q) ^ 2)
    · exact F0
    --> n : ¬(j = 0 ∨ WN A 0 ≤ i ∨ i < j)
    --> ⊢ ∑ t ∈ range (SN 15 1), SC 15 1 t * rexp (-(SA 15 1 t * (WP A (i + 1) - WP A j) ^ 2)) ≤ es 15 1 0 ((p - q) ^ 2)
    exact sum_le_sum fun t m => by have := f6 t (mem_range.1 m); have := SA_pos 15 1 t; have := wide n; rw [pow_zero, mul_one]; /-> t : ℕ;  m : t ∈ range (SN 15 1);  this✝¹ : 0 ≤ SC 15 1 t;  this✝ : 0 < SA 15 1 t;  this : p - q ≤ WP A (i + 1) - WP A j  ⊢ SC 15 1 t * rexp (-(SA 15 1 t * (WP A (i + 1) - WP A j) ^ 2)) ≤ SC 15 1 t * rexp (-(SA 15 1 t * (p - q) ^ 2)) -/ gcongr _ * exp (-(_ * ?_ ^ 2))
  --> ⊢ … ≤ wrhs A l i j
  rcases f19 A hA l (by omega) i (by omega) j (by omega) with k | ⟨g, k⟩ | ⟨j0, iN, k⟩
  --> k : WO A l i = 1 ∧ WO A l j = 1
  · exact (out ⟨U.o k.1, V.o k.2⟩).elim
  --> g : WP A (j + 1) < WP A i
  --> k : wlhs (if A = 4 then wq l i j else 0) (WW A l i 0 - WW A l j 1) (WI A i j) (1 / (WP A i - WP A (j + 1))) < wrhs A l i j
  · have I : In (p - q)⁻¹ fun b => iv b (WI A i j) (1 / (WP A i - WP A (j + 1))) := by
      refine ⟨?_, by rw [iv1, one_div]; /-> ⊢ (p - q)⁻¹ ≤ (WP A i - WP A (j + 1))⁻¹ -/ exact inv_anti₀ (sub_pos.2 g) gap⟩
      --> ⊢ iv 0 (WI A i j) (1 / (WP A i - WP A (j + 1))) ≤ (p - q)⁻¹
      rw [iv0, WI, one_div]; split_ifs with n; /-> n : j = 0 ∨ WN A 0 ≤ i ∨ i < j  ⊢ 0 ≤ (p - q)⁻¹ -/ exacts [by positivity, inv_anti₀ r0 (wide n)]
    refine (ipos_le (sub_le_sub (ipos_le ?_ I (by positivity)) (U.w.sub V.w).l) I (by positivity)).trans k.le
    --> ⊢ ∑ k ∈ range (nk (7 + A)), cq (7 + A) k h p q ≤ if A = 4 then wq l i j else 0
    split_ifs with e
    swap
    --> e : ¬A = 4  ⊢ ∑ k ∈ range (nk (7 + A)), cq (7 + A) k h p q ≤ 0
    · simp [nk, show 7 + A ≠ 11 by omega]
    --> e : A = 4  ⊢ ∑ k ∈ range (nk (7 + A)), cq (7 + A) k h p q ≤ wq l i j
    have u := U.m e; have v := V.m e; subst e
    --> u : ∀ (k : ℕ), In (cnn 11 k h p) (Wnn l i k) ∧ In (cnb 11 k h p) (Wnb l i k) ∧ In (cbb 11 k h p) (Wbb l i k) ∧ In (ccc 11 k h p) (WM l i k 0)
    --> v : ∀ (k : ℕ), In (cnn 11 k h q) (Wnn l j k) ∧ In (cnb 11 k h q) (Wnb l j k) ∧ In (cbb 11 k h q) (Wbb l j k) ∧ In (ccc 11 k h q) (WM l j k 0)
    --> hA : 4 < 7;  zn : ∀ (q : ℝ), 0 ≤ zone 4 q
    --> out : ¬(R2 (7 + 4) ≤ p ^ 2 + h ^ 2 ∧ R2 (7 + 4) ≤ q ^ 2 + h ^ 2);  R : R2 (7 + 4) ≤ 36
    --> P0 : WP 4 0 ≤ -6;  P1 : 6 ≤ WP 4 (WN 4 0 + 1);  H0 : WH 4 0 ≤ 0
    --> H1 : √(R2 (7 + 4)) ≤ WH 4 (WN 4 1 + 1);  mon : ∀ i < WN 4 0 + 1, WP 4 i ≤ WP 4 (i + 1)
    --> hl : l ≤ WN 4 1;  hh : WH 4 l ≤ h ∧ h ≤ WH 4 (l + 1)
    --> C : ∀ (p : ℝ), ∃ i ≤ WN 4 0, (i = 0 ∨ WP 4 i ≤ p) ∧ (i = WN 4 0 ∨ p ≤ WP 4 (i + 1)) ∧ (∀ j < i, WP 4 (j + 1) < p) ∧ WV 4 l i h p
    --> hi : i ≤ WN 4 0;  i1 : i = 0 ∨ WP 4 i ≤ p;  i2 : i = WN 4 0 ∨ p ≤ WP 4 (i + 1);  U : WV 4 l i h p
    --> hj : j ≤ WN 4 0;  j1 : j = 0 ∨ WP 4 j ≤ q;  j2 : j = WN 4 0 ∨ q ≤ WP 4 (j + 1)
    --> j3 : ∀ j_1 < j, WP 4 (j_1 + 1) < q;  V : WV 4 l j h q;  gap : WP 4 i - WP 4 (j + 1) ≤ p - q
    --> wide : ¬(j = 0 ∨ WN 4 0 ≤ i ∨ i < j) → p - q ≤ WP 4 (i + 1) - WP 4 j;  g : WP 4 (j + 1) < WP 4 i
    --> k : wlhs (if 4 = 4 then wq l i j else 0) (WW 4 l i 0 - WW 4 l j 1) (WI 4 i j) (1 / (WP 4 i - WP 4 (j + 1))) < wrhs 4 l i j
    --> I : In (p - q)⁻¹ fun b => iv b (WI 4 i j) (1 / (WP 4 i - WP 4 (j + 1)))
    --> ⊢ ∑ k ∈ range (nk (7 + 4)), cq (7 + 4) k h p q ≤ wq l i j
    have x := (abs_le.1 (nr2_in zero_le_two (fun k => (u k).1) (fun k => (u k).2.1) (fun k => (v k).1) fun k => (v k).2.1)).2
    have y := (abs_le.1 (nr2_in zero_le_one (fun k => (u k).2.2.1) (fun k => (u k).2.2.2) (fun k => (v k).2.2.1) fun k => (v k).2.2.2)).1
    simp only [nr2, one_mul] at x y
    simp only [cq, wq, ← sum_div, sum_sub_distrib, show nk (7 + 4) = NK from rfl, Vr1, Vr2, Vnn, Vnb, Vbb, Vcc, Nat.reduceAdd]
    gcongr (?_ - ?_) / 2
    · exact (sqrt_le_iff.1 (by linarith only [x])).2
    · exact (le_sqrt (le_max_left _ _) (by positivity)).1 (max_le (sqrt_nonneg _) (by linarith only [y]))
  --> j0 : 0 < j;  iN : i < WN A 0;  k : ∀ k < i - j + 1, WL A l (j + k) < wrhs A l i j
  have B (j n) (m : n < 3) (s : ℝ) := (bp_der (7 + A) j n _ m).comp s ((hasDerivAt_pow 2 s).add_const (h ^ 2))
  --> B : ∀ (j n : ℕ), n < 3 → ∀ (s : ℝ), HasDerivAt (bp (7 + A) j n ∘ fun x => x ^ 2 + h ^ 2) (bp (7 + A) j (n + 1) (s ^ 2 + h ^ 2) / 2 * (↑2 * s ^ (2 - 1))) s
  have D1 (k s) : HasDerivAt (cnn (7 + A) k h) (dnn (7 + A) k h s) s :=
    ((B (16 + k) 0 (by simp) s).add ((B (16 + k) 1 (by simp) s).mul (hasDerivAt_pow 2 s))).congr_deriv (by simp [dnn]; /-> k : ℕ;  s : ℝ  ⊢ bp (7 + A) (16 + k) 1 (s ^ 2 + h ^ 2) / 2 * (2 * s) + (bp (7 + A) (16 + k) 2 (s ^ 2 + h ^ 2) / 2 * (2 * s) * s ^ 2 + bp (7 + A) (16 + k) 1 (s ^ 2 + h ^ 2) * (2 * s)) = (3 * bp (7 + A) (16 + k) 1 (s ^ 2 + h ^ 2) + bp (7 + A) (16 + k) 2 (s ^ 2 + h ^ 2) * s ^ 2) * s -/ ring)
  have D2 (k s) : HasDerivAt (cnb (7 + A) k h) (dnb (7 + A) k h s) s := ((B (16 + k) 1 (by simp) s).mul (hasDerivAt_mul_const h)).congr_deriv (by simp [dnb]; /-> k : ℕ;  s : ℝ  ⊢ bp (7 + A) (16 + k) 2 (s ^ 2 + h ^ 2) / 2 * (2 * s) * (s * h) + bp (7 + A) (16 + k) 1 (s ^ 2 + h ^ 2) * h = (bp (7 + A) (16 + k) 1 (s ^ 2 + h ^ 2) + bp (7 + A) (16 + k) 2 (s ^ 2 + h ^ 2) * s ^ 2) * h -/ ring)
  have D3 (s) : HasDerivAt (cwn (7 + A) h) (dwn (7 + A) h s) s := ((B 10 0 (by simp) s).mul (hasDerivAt_id' s)).congr_deriv (by simp [dwn]; /-> s : ℝ  ⊢ bp (7 + A) 10 1 (s ^ 2 + h ^ 2) / 2 * (2 * s) * s + bp (7 + A) 10 0 (s ^ 2 + h ^ 2) = bp (7 + A) 10 0 (s ^ 2 + h ^ 2) + bp (7 + A) 10 1 (s ^ 2 + h ^ 2) * s ^ 2 -/ ring)
  have dq (f : ℕ → ℝ → ℝ) : ∃ a : ℕ → ℝ, ∀ k, f k p = f k q + a k * (p - q) := ⟨fun k => (f k p - f k q) / (p - q), fun k => by field_simp; /-> f : ℕ → ℝ → ℝ;  k : ℕ  ⊢ f k p = f k q + (f k p - f k q) -/ ring⟩
  obtain ⟨a, ha⟩ := dq (cnn (7 + A) · h); obtain ⟨b, hb⟩ := dq (cnb (7 + A) · h)
  --> a : ℕ → ℝ;  ha : ∀ (k : ℕ), cnn (7 + A) k h p = cnn (7 + A) k h q + a k * (p - q);  b : ℕ → ℝ
  --> hb : ∀ (k : ℕ), cnb (7 + A) k h p = cnb (7 + A) k h q + b k * (p - q)
  have D (s) := (HasDerivAt.fun_sum (u := range (nk (7 + A))) fun k _ => ((D1 k s).const_mul (2 * a k)).fun_add ((D2 k s).const_mul (b k))).fun_sub (D3 s)
  --> D : ∀ (s : ℝ), HasDerivAt (fun i => ∑ i_1 ∈ range (nk (7 + A)), (2 * a i_1 * cnn (7 + A) i_1 h i + b i_1 * cnb (7 + A) i_1 h i) - cwn (7 + A) h i) (∑ i ∈ range (nk (7 + A)), (2 * a i * dnn (7 + A) i h s + b i * dnb (7 + A) i h s) - dwn (7 + A) h s) s
  obtain ⟨s, m, e⟩ := exists_hasDerivAt_eq_slope _ _ pq (fun s _ => (D s).continuousAt.continuousWithinAt) fun s _ => D s
  --> s : ℝ;  m : s ∈ Set.Ioo q p
  --> e : ∑ i ∈ range (nk (7 + A)), (2 * a i * dnn (7 + A) i h s + b i * dnb (7 + A) i h s) - dwn (7 + A) h s = (∑ i ∈ range (nk (7 + A)), (2 * a i * cnn (7 + A) i h p + b i * cnb (7 + A) i h p) - cwn (7 + A) h p - (∑ i ∈ range (nk (7 + A)), (2 * a i * cnn (7 + A) i h q + b i * cnb (7 + A) i h q) - cwn (7 + A) h q)) / (p - q)
  obtain ⟨n, hn, c⟩ := find_cell (fun n => WP A (j + n)) (x := s) (i - j) ((j1.resolve_left (by omega)).trans m.1.le)
    (by rw [show j + (i - j + 1) = i + 1 by omega]; /-> ⊢ s ≤ WP A (i + 1) -/ exact m.2.le.trans (i2.resolve_left (by omega)))
  --> n : ℕ;  hn : n ≤ i - j;  c : WP A (j + n) ≤ s ∧ s ≤ WP A (j + (n + 1))
  refine le_trans ?_ ((wcell f5 f15 hA hl (i := j + n) (by omega) hh c).2.trans (k n (by omega)).le)
  --> ⊢ … ≤ ∑ k ∈ range (nk (7 + A)), (dnn (7 + A) k h s ^ 2 + dnb (7 + A) k h s ^ 2 / 2) - dwn (7 + A) h s
  rw [eq_div_iff r0.ne'] at e
  --> e : (… - dwn (7 + A) h s) * (p - q) = … - …
  have z := sum_le_sum fun k (_ : k ∈ range (nk (7 + A))) => show cq (7 + A) k h p q * (p - q)⁻¹ + (2 * a k * dnn (7 + A) k h s + b k * dnb (7 + A) k h s) * (p - q) ≤
      (dnn (7 + A) k h s ^ 2 + dnb (7 + A) k h s ^ 2 / 2) * (p - q) + ((2 * a k * cnn (7 + A) k h p + b k * cnb (7 + A) k h p) - (2 * a k * cnn (7 + A) k h q + b k * cnb (7 + A) k h q)) by
    simp only [cq, ha, hb]; generalize p - q = r at r0; field_simp
    --> r : ℝ;  r0 : 0 < r  ⊢ (long)
    linarith only [sq_nonneg (r * (a k - dnn (7 + A) k h s)), sq_nonneg (r * (b k - dnb (7 + A) k h s)), sq_nonneg (cbb (7 + A) k h p - cbb (7 + A) k h q), sq_nonneg (ccc (7 + A) k h p - ccc (7 + A) k h q)]
  --> z : ∑ i ∈ range (nk (7 + A)), (cq (7 + A) i h p q * (p - q)⁻¹ + (2 * a i * dnn (7 + A) i h s + b i * dnb (7 + A) i h s) * (p - q)) ≤ ∑ i ∈ range (nk (7 + A)), ((dnn (7 + A) i h s ^ 2 + dnb (7 + A) i h s ^ 2 / 2) * (p - q) + (2 * a i * cnn (7 + A) i h p + b i * cnb (7 + A) i h p - (2 * a i * cnn (7 + A) i h q + b i * cnb (7 + A) i h q)))
  rw [mul_inv_le_iff₀ r0]
  --> ⊢ … - (cwn (7 + A) h p - cwn (7 + A) h q) ≤ (… - dwn (7 + A) h s) * (p - q)
  simp only [sum_add_distrib, sum_sub_distrib, ← sum_mul] at z e ⊢
  --> e : (∑ x ∈ range (nk (7 + A)), 2 * a x * dnn (7 + A) x h s + ∑ x ∈ range (nk (7 + A)), b x * dnb (7 + A) x h s - dwn (7 + A) h s) * (p - q) = ∑ x ∈ range (nk (7 + A)), 2 * a x * cnn (7 + A) x h p + ∑ x ∈ range (nk (7 + A)), b x * cnb (7 + A) x h p - cwn (7 + A) h p - (∑ x ∈ range (nk (7 + A)), 2 * a x * cnn (7 + A) x h q + ∑ x ∈ range (nk (7 + A)), b x * cnb (7 + A) x h q - cwn (7 + A) h q)
  --> ⊢ … ≤ (∑ x ∈ range (nk (7 + A)), dnn (7 + A) x h s ^ 2 + ∑ x ∈ range (nk (7 + A)), dnb (7 + A) x h s ^ 2 / 2 - dwn (7 + A) h s) * (p - q)
  linarith only [z, e]

def uf (C A j : ℕ) (d k : Fin 3) (x : Space) : ℝ :=
  (U0 j + bp C (16 + j) 0 (sq3 x (Rn A))) * (if d = k then 1 else 0) + bp C (16 + j) 1 (sq3 x (Rn A)) * ((x d - Rn A d) * (x k - Rn A k))
def wf (A : ℕ) (k : Fin 3) (x : Space) : ℝ := bp (7 + A) 10 0 (sq3 x (Rn A)) * (x k - Rn A k)

lemma wone (f5 : Fa5) (f6 : Fa6) (f15 : Fa15) (f18 : Fa18) (f19 : Fa19) {A : ℕ} (hA : A < 7) (h0 : 0 < η) (x y : Space) :
    (∑ k ∈ range (nk (7 + A)), ∑ d, h2 η x y fun l => uf (7 + A) A k d l x - uf (7 + A) A k d l y) + (h1 η x y fun l => wf A l y - wf A l x) ≤
      (zone A (sq3 x (Rn A)) + zone A (sq3 y (Rn A))) * (es 15 1 0 (sq3 x y) * rc η x y) + (bp (7 + A) 12 0 (sq3 x (Rn A)) + bp (7 + A) 12 0 (sq3 y (Rn A)) + cW) := by
  have t0 := rc_pos h0 x y
  --> t0 : 0 < rc η x y
  have F0 : 0 ≤ es 15 1 0 (sq3 x y) := sum_nonneg fun t m => by have := f6 t (mem_range.1 m); rw [pow_zero]; /-> t : ℕ;  m : t ∈ range (SN 15 1);  this : 0 ≤ SC 15 1 t  ⊢ 0 ≤ SC 15 1 t * 1 * rexp (-(SA 15 1 t * sq3 x y)) -/ positivity
  have n1 := mul_nonneg (add_nonneg (zone_nn f15 hA (sq3 x (Rn A))) (zone_nn f15 hA (sq3 y (Rn A)))) (mul_nonneg F0 t0.le)
  --> n1 : 0 ≤ (zone A (sq3 x (Rn A)) + zone A (sq3 y (Rn A))) * (es 15 1 0 (sq3 x y) * rc η x y)
  have n2 := add_nonneg (add_nonneg (bp_nn (f5 (7 + A) (by omega)) (sq3 x (Rn A))) (bp_nn (f5 (7 + A) (by omega)) (sq3 y (Rn A)))) (show 0 ≤ cW from abs_nonneg _)
  --> n2 : 0 ≤ bp (7 + A) 12 0 (sq3 x (Rn A)) + bp (7 + A) 12 0 (sq3 y (Rn A)) + cW
  rcases eq_or_ne x y with rfl | n
  --> t0 : 0 < rc η x x;  F0 : 0 ≤ es 15 1 0 (sq3 x x)
  --> n1 : 0 ≤ (zone A (sq3 x (Rn A)) + zone A (sq3 x (Rn A))) * (es 15 1 0 (sq3 x x) * rc η x x)
  --> n2 : 0 ≤ bp (7 + A) 12 0 (sq3 x (Rn A)) + bp (7 + A) 12 0 (sq3 x (Rn A)) + cW
  --> ⊢ ((∑ k ∈ range (nk (7 + A)), ∑ d, h2 η x x fun l => uf (7 + A) A k d l x - uf (7 + A) A k d l x) + h1 η x x fun l => wf A l x - wf A l x) ≤ (zone A (sq3 x (Rn A)) + zone A (sq3 x (Rn A))) * (es 15 1 0 (sq3 x x) * rc η x x) + (bp (7 + A) 12 0 (sq3 x (Rn A)) + bp (7 + A) 12 0 (sq3 x (Rn A)) + cW)
  · simpa [h1, h2] using add_nonneg n1 n2
  --> n : x ≠ y
  obtain ⟨p, q, h, pq, hh, ex, ey, exy⟩ : ∃ p q h : ℝ, q < p ∧ 0 ≤ h ∧ sq3 x (Rn A) = p ^ 2 + h ^ 2 ∧ sq3 y (Rn A) = q ^ 2 + h ^ 2 ∧ sq3 x y = (p - q) ^ 2 := by
    have r0 := norm_sub_pos_iff.2 n
    --> r0 : 0 < ‖x - y‖
    have e := sq3_norm x y
    --> e : sq3 x y = ‖x - y‖ ^ 2
    generalize ‖x - y‖ = r at *
    --> r : ℝ;  r0 : 0 < r;  e : sq3 x y = r ^ 2
    obtain ⟨p, hp⟩ : ∃ p, dt (rv A x) (fun k => x k - y k) = p * r := ⟨_, (div_mul_cancel₀ _ r0.ne').symm⟩
    have c : (p * r) ^ 2 ≤ sq3 x (Rn A) * r ^ 2 := by rw [← hp, ← e, ← dt_rv]; /-> ⊢ (dt (rv A x) fun k => x.ofLp k - y.ofLp k) ^ 2 ≤ dt (rv A x) (rv A x) * sq3 x y -/ exact (dt_cs _ _).trans_eq (by simp only [dt, sq3, pow_two])
    have s := sq_sqrt (sub_nonneg.2 (le_of_mul_le_mul_right ((mul_pow p r 2).ge.trans c) (by positivity)))
    --> s : √(sq3 x (Rn A) - p ^ 2) ^ 2 = sq3 x (Rn A) - p ^ 2
    refine ⟨p, p - r, √(sq3 x (Rn A) - p ^ 2), by linarith, sqrt_nonneg _, by linarith, ?_, by linarith⟩
    --> ⊢ sq3 y (Rn A) = (p - r) ^ 2 + √(sq3 x (Rn A) - p ^ 2) ^ 2
    rw [s]; simp only [dt, rv, sq3] at hp e ⊢; linarith only [hp, e]
  have L := wline f5 f6 f15 f18 f19 hA hh pq
  --> L : ((∑ k ∈ range (nk (7 + A)), cq (7 + A) k h p q) * (p - q)⁻¹ - (cwn (7 + A) h p - cwn (7 + A) h q)) * (p - q)⁻¹ ≤ (zone A (p ^ 2 + h ^ 2) + zone A (q ^ 2 + h ^ 2)) * es 15 1 0 ((p - q) ^ 2) + (bp (7 + A) 12 0 (p ^ 2 + h ^ 2) + bp (7 + A) 12 0 (q ^ 2 + h ^ 2) + cW) * (p - q)
  have r0 := sub_pos.2 pq
  --> r0 : 0 < p - q
  have rt : (p - q) * rc η x y ≤ 1 := (abs_le_of_sq_le_sq' (by have := rc_sq h0 x y; rw [exy] at this; linarith [sq_nonneg (η * rc η x y)]) zero_le_one).2
  have a (k) : (∑ d, h2 η x y fun l => uf (7 + A) A k d l x - uf (7 + A) A k d l y) ≤ cq (7 + A) k h p q * rc η x y ^ 3 := by
    have m := mul_le_mul_of_nonneg_left (pow_le_one₀ (n := 2) (by positivity) rt)
      (show 0 ≤ 3 / 2 * ((cnn (7 + A) k h p - cnn (7 + A) k h q) ^ 2 + (cnb (7 + A) k h p - cnb (7 + A) k h q) ^ 2) * rc η x y ^ 3 by positivity)
    --> m : 3 / 2 * ((cnn (7 + A) k h p - cnn (7 + A) k h q) ^ 2 + (cnb (7 + A) k h p - cnb (7 + A) k h q) ^ 2) * rc η x y ^ 3 * ((p - q) * rc η x y) ^ 2 ≤ 3 / 2 * ((cnn (7 + A) k h p - cnn (7 + A) k h q) ^ 2 + (cnb (7 + A) k h p - cnb (7 + A) k h q) ^ 2) * rc η x y ^ 3 * 1
    simp only [cq, cnn, cnb, cbb, ccc, ← ex, ← ey, uf, h2] at m ⊢
    generalize bp (7 + A) (16 + k) 0 (sq3 x (Rn A)) = a at *; generalize bp (7 + A) (16 + k) 0 (sq3 y (Rn A)) = b at *
    --> a b : ℝ  ⊢ (long)
    generalize bp (7 + A) (16 + k) 1 (sq3 x (Rn A)) = c at *; generalize bp (7 + A) (16 + k) 1 (sq3 y (Rn A)) = e at *; generalize rc η x y = t at *
    --> c e t : ℝ;  t0 : 0 < t
    --> n1 : 0 ≤ (zone A (sq3 x (Rn A)) + zone A (sq3 y (Rn A))) * (es 15 1 0 (sq3 x y) * t)
    --> rt : (p - q) * t ≤ 1
    --> m : 3 / 2 * ((a + c * p ^ 2 - (b + e * q ^ 2)) ^ 2 + (c * (p * h) - e * (q * h)) ^ 2) * t ^ 3 * ((p - q) * t) ^ 2 ≤ 3 / 2 * ((a + c * p ^ 2 - (b + e * q ^ 2)) ^ 2 + (c * (p * h) - e * (q * h)) ^ 2) * t ^ 3 * 1
    --> ⊢ (long)
    let G (X Y R : ℝ) := let Z := (X + Y - R) / 2
      (3 * ((a - b) ^ 2 * R + 2 * (a - b) * (c * (X - Z) ^ 2 - e * (Z - Y) ^ 2) + c ^ 2 * (X - Z) ^ 2 * X + e ^ 2 * (Z - Y) ^ 2 * Y - 2 * c * e * (X - Z) * (Z - Y) * Z) * t ^ 5 -
        (3 * (a - b) ^ 2 + 2 * (a - b) * (c * X - e * Y) + c ^ 2 * X ^ 2 + e ^ 2 * Y ^ 2 - 2 * c * e * Z ^ 2) * t ^ 3) / 2
    refine le_of_eq_of_le (b := G (sq3 x (Rn A)) (sq3 y (Rn A)) (sq3 x y)) ?_ (by rw [ex, ey, exy]; simp only [G]; linarith only [m])
    have s (k) : x k - y k = rv A x k - rv A y k := by unfold rv; /-> ⊢ x.ofLp k - y.ofLp k = x.ofLp k - (Rn A).ofLp k - (y.ofLp k - (Rn A).ofLp k) -/ ring
    simp only [G, sq3, s, ← rv.eq_1]; simp [Fin.sum_univ_three]; ring
  have b : (h1 η x y fun l => wf A l y - wf A l x) = -(cwn (7 + A) h p - cwn (7 + A) h q) * (p - q) * rc η x y ^ 3 := by
    simp only [h1, wf, cwn, ← ex, ← ey]; congr 1
    --> ⊢ ∑ k, (bp (7 + A) 10 0 (sq3 y (Rn A)) * (y.ofLp k - (Rn A).ofLp k) - bp (7 + A) 10 0 (sq3 x (Rn A)) * (x.ofLp k - (Rn A).ofLp k)) * (x.ofLp k - y.ofLp k) = -(bp (7 + A) 10 0 (sq3 x (Rn A)) * p - bp (7 + A) 10 0 (sq3 y (Rn A)) * q) * (p - q)
    generalize bp _ _ 0 (sq3 x (Rn A)) = a; generalize bp _ _ 0 (sq3 y (Rn A)) = b
    --> a b : ℝ
    --> ⊢ ∑ k, (b * (y.ofLp k - (Rn A).ofLp k) - a * (x.ofLp k - (Rn A).ofLp k)) * (x.ofLp k - y.ofLp k) = -(a * p - b * q) * (p - q)
    simp only [sq3, Fin.sum_univ_three] at ex ey exy ⊢
    --> ex : (x.ofLp 0 - (Rn A).ofLp 0) ^ 2 + (x.ofLp 1 - (Rn A).ofLp 1) ^ 2 + (x.ofLp 2 - (Rn A).ofLp 2) ^ 2 = p ^ 2 + h ^ 2
    --> ey : (y.ofLp 0 - (Rn A).ofLp 0) ^ 2 + (y.ofLp 1 - (Rn A).ofLp 1) ^ 2 + (y.ofLp 2 - (Rn A).ofLp 2) ^ 2 = q ^ 2 + h ^ 2
    --> exy : (x.ofLp 0 - y.ofLp 0) ^ 2 + (x.ofLp 1 - y.ofLp 1) ^ 2 + (x.ofLp 2 - y.ofLp 2) ^ 2 = (p - q) ^ 2
    --> ⊢ (b * (y.ofLp 0 - (Rn A).ofLp 0) - a * (x.ofLp 0 - (Rn A).ofLp 0)) * (x.ofLp 0 - y.ofLp 0) + (b * (y.ofLp 1 - (Rn A).ofLp 1) - a * (x.ofLp 1 - (Rn A).ofLp 1)) * (x.ofLp 1 - y.ofLp 1) + (b * (y.ofLp 2 - (Rn A).ofLp 2) - a * (x.ofLp 2 - (Rn A).ofLp 2)) * (x.ofLp 2 - y.ofLp 2) = -(a * p - b * q) * (p - q)
    linear_combination (b - a) / 2 * (ex - ey) - (a + b) / 2 * exy
  grw [sum_le_sum fun k _ => a k, b, ← sum_mul]
  --> ⊢ (∑ i ∈ range (nk (7 + A)), cq (7 + A) i h p q) * rc η x y ^ 3 + -(cwn (7 + A) h p - cwn (7 + A) h q) * (p - q) * rc η x y ^ 3 ≤ …
  rw [← ex, ← ey, ← exy] at L
  --> L : … ≤ (zone A (sq3 x (Rn A)) + zone A (sq3 y (Rn A))) * es 15 1 0 (sq3 x y) + (bp (7 + A) 12 0 (sq3 x (Rn A)) + bp (7 + A) 12 0 (sq3 y (Rn A)) + cW) * (p - q)
  have L' := mul_le_mul_of_nonneg_right L (show 0 ≤ (p - q) ^ 2 * rc η x y ^ 3 by positivity)
  --> L' : ((∑ k ∈ range (nk (7 + A)), cq (7 + A) k h p q) * (p - q)⁻¹ - (cwn (7 + A) h p - cwn (7 + A) h q)) * (p - q)⁻¹ * ((p - q) ^ 2 * rc η x y ^ 3) ≤ ((zone A (sq3 x (Rn A)) + zone A (sq3 y (Rn A))) * es 15 1 0 (sq3 x y) + (bp (7 + A) 12 0 (sq3 x (Rn A)) + bp (7 + A) 12 0 (sq3 y (Rn A)) + cW) * (p - q)) * ((p - q) ^ 2 * rc η x y ^ 3)
  refine le_trans (le_of_eq (by field_simp; ring)) (L'.trans ?_)
  --> ⊢ (… * es 15 1 0 (sq3 x y) + … * (p - q)) * ((p - q) ^ 2 * rc η x y ^ 3) ≤ (zone A (sq3 x (Rn A)) + zone A (sq3 y (Rn A))) * (es 15 1 0 (sq3 x y) * rc η x y) + (bp (7 + A) 12 0 (sq3 x (Rn A)) + bp (7 + A) 12 0 (sq3 y (Rn A)) + cW)
  linarith only [mul_le_mul_of_nonneg_left (pow_le_one₀ (n := 2) (by positivity) rt) n1, mul_le_mul_of_nonneg_left (pow_le_one₀ (n := 3) (by positivity) rt) n2]

lemma zones (f15 : Fa15) (f16 : Fa16) (f17 : Fa17) (x : Space) : ∑ A ∈ range 7, zone A (sq3 x (Rn A)) ≤ 1 / 2 := by
  have T {A B a b : ℕ} (ha : a < 8) (hb : b < 8) (u : sq3 x (Rn A) < ZR a ^ 2) (v : sq3 x (Rn B) < ZR b ^ 2) : ¬(ZR a + ZR b) ^ 2 ≤ ND A B := by
    rw [ND_eq, not_le]; rw [sq3_norm] at *
    --> u : ‖x - Rn A‖ ^ 2 < ZR a ^ 2;  v : ‖x - Rn B‖ ^ 2 < ZR b ^ 2
    --> ⊢ ‖Rn A - Rn B‖ ^ 2 < (ZR a + ZR b) ^ 2
    gcongr; exact ((norm_sub_le_norm_sub_add_norm_sub _ x _).trans_lt (by
      --> ⊢ ‖Rn A - x‖ + ‖x - Rn B‖ < ZR a + ZR b
      rw [norm_sub_rev]; /-> ⊢ ‖x - Rn A‖ + ‖x - Rn B‖ < ZR a + ZR b -/ exact add_lt_add (lt_of_pow_lt_pow_left₀ 2 (f15 a ha).2.1 u) (lt_of_pow_lt_pow_left₀ 2 (f15 b hb).2.1 v)))
  simp only [zone, sum_add_distrib, ite_and, sum_ite_eq', show 4 ∈ range 7 by simp, if_true]
  --> ⊢ ((∑ x_1 ∈ range 7, if sq3 x (Rn x_1) < ZR x_1 ^ 2 then ZT x_1 else 0) + if sq3 x (Rn 4) < ZR 7 ^ 2 then ZT 7 else 0) ≤ 1 / 2
  by_cases e : ∃ A < 7, sq3 x (Rn A) < ZR A ^ 2
  --> e : ∃ A < 7, sq3 x (Rn A) < ZR A ^ 2
  · obtain ⟨A, hA, e⟩ := e
    --> A : ℕ;  hA : A < 7;  e : sq3 x (Rn A) < ZR A ^ 2
    rw [sum_eq_single_of_mem A (mem_range.2 hA) fun B m n => if_neg fun k => T (by have := mem_range.1 m; omega) (by omega) k e ((f16 B (mem_range.1 m) A hA).resolve_left n), if_pos e]
    --> ⊢ (ZT A + if sq3 x (Rn 4) < ZR 7 ^ 2 then ZT 7 else 0) ≤ 1 / 2
    rcases f17.2 A hA with k | k
    --> k : ZT A + ZT 7 ≤ 1 / 2
    · split_ifs <;> linarith [(f15 7 (by simp)).1]
    --> k : ZT A ≤ 1 / 2 ∧ (ZR A + ZR 7) ^ 2 ≤ ND A 4
    · rw [if_neg fun l => T (by omega) (by omega) e l k.2]; /-> ⊢ ZT A + 0 ≤ 1 / 2 -/ linarith [k.1]
  --> e : ¬∃ A < 7, sq3 x (Rn A) < ZR A ^ 2
  · rw [sum_eq_zero fun B m => if_neg fun k => e ⟨B, mem_range.1 m, k⟩]; /-> ⊢ (0 + if sq3 x (Rn 4) < ZR 7 ^ 2 then ZT 7 else 0) ≤ 1 / 2 -/ split_ifs <;> linarith [f17.1]

lemma sum_nk (f : ℕ → ℕ → ℝ) : ∑ A ∈ range 7, ∑ k ∈ range (nk (7 + A)), f A k = ∑ k ∈ range NK, f 4 k := by simp [sum_range_succ, nk]
lemma wall (f5 : Fa5) (f6 : Fa6) (f15 : Fa15) (f16 : Fa16) (f17 : Fa17) (f18 : Fa18) (f19 : Fa19) (h0 : 0 < η) (x y : Space) :
    (∑ k ∈ range NK, ∑ d, h2 η x y fun l => uf 11 4 k d l x - uf 11 4 k d l y) + (∑ A ∈ range 7, h1 η x y fun l => wf A l y - wf A l x) ≤
      es 15 1 0 (sq3 x y) * rc η x y + (∑ A ∈ range 7, bp (7 + A) 12 0 (sq3 x (Rn A)) + ∑ A ∈ range 7, bp (7 + A) 12 0 (sq3 y (Rn A)) + 7 * cW) := by
  have a := sum_le_sum fun A (m : A ∈ range 7) => wone f5 f6 f15 f18 f19 (mem_range.1 m) h0 x y
  --> a : ∑ i ∈ range 7, ((∑ k ∈ range (nk (7 + i)), ∑ d, h2 η x y fun l => uf (7 + i) i k d l x - uf (7 + i) i k d l y) + h1 η x y fun l => wf i l y - wf i l x) ≤ ∑ i ∈ range 7, ((zone i (sq3 x (Rn i)) + zone i (sq3 y (Rn i))) * (es 15 1 0 (sq3 x y) * rc η x y) + (bp (7 + i) 12 0 (sq3 x (Rn i)) + bp (7 + i) 12 0 (sq3 y (Rn i)) + cW))
  simp only [sum_add_distrib, ← sum_mul, sum_nk, sum_const, card_range, nsmul_eq_mul] at a
  --> a : ((∑ k ∈ range NK, ∑ d, h2 η x y fun l => uf (7 + 4) 4 k d l x - uf (7 + 4) 4 k d l y) + ∑ x_1 ∈ range 7, h1 η x y fun l => wf x_1 l y - wf x_1 l x) ≤ (∑ x_1 ∈ range 7, zone x_1 (sq3 x (Rn x_1)) + ∑ x ∈ range 7, zone x (sq3 y (Rn x))) * (es 15 1 0 (sq3 x y) * rc η x y) + (∑ x_1 ∈ range 7, bp (7 + x_1) 12 0 (sq3 x (Rn x_1)) + ∑ x ∈ range 7, bp (7 + x) 12 0 (sq3 y (Rn x)) + ↑7 * cW)
  have F0 : 0 ≤ es 15 1 0 (sq3 x y) := sum_nonneg fun t m => by have := f6 t (mem_range.1 m); rw [pow_zero]; positivity
  exact a.trans (add_le_add (mul_le_of_le_one_left (mul_nonneg F0 (rc_pos h0 x y).le) (by linarith [zones f15 f16 f17 x, zones f15 f16 f17 y])) (by simp))

end MS
end

noncomputable section
namespace MS
open Numerics

variable {η E : ℝ}
/-- A lower bound on the energy of instance `s`. -/
def EB (s : ℕ) (E : ℝ) : Prop := ∀ η > 0, η ^ 2 ≤ 1e-20 → ∀ ψ, St ψ → ∃ a, E ≤ a ∧
  HI (fun X => KAP s * kin ψ X + ∑ i, ∑ A ∈ range 7, FL (7 * s + A) A η (X i) (ψ X) (gr ψ X i) +
    (Vr η X - (ps fun i j => es (14 + s) 1 0 (sq3 (X i) (X j)) * rc η (X i) (X j)) / 2) * ψ X ^ 2 + LAM s / 2 * psq ψ X) a
lemma ev_small : ∀ᶠ η in 𝓝[>] (0:ℝ), 0 < η ∧ η ^ 2 ≤ 1e-20 := by
  filter_upwards [Ioo_mem_nhdsGT (show (0:ℝ) < 1e-10 by norm_num)] with η ⟨a, b⟩
  --> η : ℝ;  a : 0 < η;  b : η < 1e-10
  exact ⟨a, by nlinarith⟩

lemma lower (f7 : Fa7) (H : EB 0 E) : ∀ᶠ η in 𝓝[>] (0:ℝ), ∀ ψ, St ψ → E ≤ qf (Vr η) ψ + lam * momentumCorrelation ψ := by
  filter_upwards [ev_small] with η ⟨h0, h1⟩ ψ s
  --> η : ℝ;  h0 : 0 < η;  h1 : η ^ 2 ≤ 1e-20;  ψ : Conf → ℝ;  s : St ψ
  have := Fact.mk h0
  --> this : Fact (0 < η)
  obtain ⟨a, l, h⟩ := H η h0 h1 ψ s
  --> a : ℝ;  l : E ≤ a
  --> h : HI (fun X => KAP 0 * kin ψ X + ∑ i, ∑ A ∈ range 7, FL (7 * 0 + A) A η (X i) (ψ X) (gr ψ X i) + (Vr η X - (ps fun i j => es (14 + 0) 1 0 (sq3 (X i) (X j)) * rc η (X i) (X j)) / 2) * ψ X ^ 2 + LAM 0 / 2 * psq ψ X) a
  refine l.trans (h.eq ((s.t.hq Vr_sm).add (s.t.hm.mul lam)) fun X => ?_).le
  --> X : Conf
  --> ⊢ KAP 0 * kin ψ X + ∑ i, ∑ A ∈ range 7, FL (7 * 0 + A) A η (X i) (ψ X) (gr ψ X i) + (Vr η X - (ps fun i j => es (14 + 0) 1 0 (sq3 (X i) (X j)) * rc η (X i) (X j)) / 2) * ψ X ^ 2 + LAM 0 / 2 * psq ψ X = kin ψ X / 2 + Vr η X * ψ X ^ 2 + lam * ((psq ψ X - kin ψ X) / 2)
  rw [sum_eq_zero fun i _ => sum_eq_zero fun A m => ?_]
  --> ⊢ KAP 0 * kin ψ X + 0 + … + LAM 0 / 2 * psq ψ X = …
  · simp [es, f7.1, ps, KAP, LAM]; /-> ⊢ (1 - lam) / 2 * kin ψ X + Vr η X * ψ X ^ 2 + lam / 2 * psq ψ X = … -/ ring
  --> i : Fin 10;  x✝ : i ∈ univ;  A : ℕ;  m : A ∈ range 7  ⊢ FL (7 * 0 + A) A η (X i) (ψ X) (gr ψ X i) = 0
  have m := mem_range.1 m
  --> m : A < 7
  simp [FL, FW, nk, show A ≠ 11 by omega, bp, bq, f7.2 A m]

lemma Dv_bp (C j n) (h : n < 3) (c k) : Dv (ek k) (fun x => bp C j n (sq3 x c)) = fun x => (x k - c k) * bp C j (n + 1) (sq3 x c) := by
  ext x; rw [Dv_comp (f := fun x => sq3 x c) (by fun_prop) (bp_der C j n _ h), Dv_sq3]; /-> x : Space  ⊢ bp C j (n + 1) (sq3 x c) / 2 * (fun x => 2 * (x.ofLp k - c.ofLp k)) x = … -/ ring
lemma Dv_b0 (C j c k) : Dv (ek k) (fun x => bp C j 0 (sq3 x c)) = fun x => (x k - c k) * bp C j 1 (sq3 x c) := Dv_bp C j 0 (by simp) c k
lemma Dv_b1 (C j c k) : Dv (ek k) (fun x => bp C j 1 (sq3 x c)) = fun x => (x k - c k) * bp C j 2 (sq3 x c) := Dv_bp C j 1 (by simp) c k
lemma Dv_b2 (C j c k) : Dv (ek k) (fun x => bp C j 2 (sq3 x c)) = fun x => (x k - c k) * bp C j 3 (sq3 x c) := Dv_bp C j 2 (by simp) c k
macro "dsimpv" : tactic => `(tactic| simp (disch := smo) only [Dv_add, Dv_sub, Dv_mul, Dv_div, Dv_neg, Dv_pow, Dv_const, Dv_coord, Dv_sq3, Dv_rc1, Dv_b0, Dv_b1, Dv_b2,
  zero_mul, mul_zero, zero_add, add_zero, sub_zero])
lemma bp_test (C j n c) : Test fun x => bp C j n (sq3 x c) :=
  ⟨by fun_prop, HasCompactSupport.intro (isCompact_closedBall c √(R2 C)) fun x h => bp_zero (by
    --> ⊢ R2 C ≤ sq3 x c
    rw [sq3_norm]; exact (sqrt_le_iff.1 (not_le.1 (mt mem_closedBall_iff_norm.2 h)).le).2) ..⟩
lemma uf_bs (C A j d k) : Bs (uf C A j d k) :=
  ⟨U0 j * if d = k then 1 else 0, _, ((bp_test C (16 + j) 0 (Rn A)).mulR (contDiff_const (c := if d = k then 1 else 0))).add
    ((bp_test C (16 + j) 1 (Rn A)).mulR (g := fun x => (x d - Rn A d) * (x k - Rn A k)) (by fun_prop)), by ext; unfold uf; /-> x✝ : Space  ⊢ ((U0 j + bp C (16 + j) 0 (sq3 x✝ (Rn A))) * if d = k then 1 else 0) + bp C (16 + j) 1 (sq3 x✝ (Rn A)) * ((x✝.ofLp d - (Rn A).ofLp d) * (x✝.ofLp k - (Rn A).ofLp k)) = (U0 j * if d = k then 1 else 0) + ((bp C (16 + j) 0 (sq3 x✝ (Rn A)) * if d = k then 1 else 0) + bp C (16 + j) 1 (sq3 x✝ (Rn A)) * ((x✝.ofLp d - (Rn A).ofLp d) * (x✝.ofLp k - (Rn A).ofLp k))) -/ ring⟩
lemma hdv_uf (C A j d) : hdv (uf C A j d) = fun x => (x d - Rn A d) * (5 * bp C (16 + j) 1 (sq3 x (Rn A)) + sq3 x (Rn A) * bp C (16 + j) 2 (sq3 x (Rn A))) / 2 := by
  ext x; unfold hdv uf; dsimpv
  --> x : Space
  --> ⊢ (∑ x_1, (((x.ofLp x_1 - (Rn A).ofLp x_1) * bp C (16 + j) 1 (sq3 x (Rn A)) * if d = x_1 then 1 else 0) + ((x.ofLp x_1 - (Rn A).ofLp x_1) * bp C (16 + j) 2 (sq3 x (Rn A)) * ((x.ofLp d - (Rn A).ofLp d) * (x.ofLp x_1 - (Rn A).ofLp x_1)) + bp C (16 + j) 1 (sq3 x (Rn A)) * ((if d = x_1 then 1 else 0) * (x.ofLp x_1 - (Rn A).ofLp x_1) + (x.ofLp d - (Rn A).ofLp d) * if True then 1 else 0)))) / 2 = …
  generalize bp _ _ 1 _ = p; generalize bp _ _ 2 _ = q
  --> p q : ℝ
  --> ⊢ (∑ x_1, (((x.ofLp x_1 - (Rn A).ofLp x_1) * p * if d = x_1 then 1 else 0) + ((x.ofLp x_1 - (Rn A).ofLp x_1) * q * … + p * …))) / 2 = (x.ofLp d - (Rn A).ofLp d) * (5 * p + sq3 x (Rn A) * q) / 2
  fin_cases d <;> simp [Fin.sum_univ_three, sq3] <;> ring

def om (η : ℝ) (k : ℕ) (d : Fin 3) (x : Space) (u : ℝ) (a : Fin 3 → ℝ) : ℝ :=
  q2 (uf 11 4 k d) x u a + (∑ l, uf 11 4 (16 + k) d l x ^ 2) / 2 * u ^ 2 - (∑ B ∈ range 7, NZ B * h2 η x (Rn B) fun l => uf 11 4 k d l x) * u ^ 2
lemma om_eq (h0 : 0 < η) (k x u a) : ∑ d, om η k d x u a = FM 11 4 k η x u a +
    (3 / 2 * U0 (16 + k) ^ 2 + 3 / 2 * (U0 k + bp 11 (16 + k) 0 (sq3 x (Rn 4))) ^ 2 * ∑ B ∈ range 7, NZ B * (η ^ 2 * rc η x (Rn B) ^ 5)) * u ^ 2 := by
  have e (B) : (∑ d, h2 η x (Rn B) fun l => uf 11 4 k d l x) = -fm1 11 k (sq3 x (Rn 4)) (sq3 x (Rn 4)) / 2 * tidal η 4 x B -
      3 / 2 * (U0 k + bp 11 (16 + k) 0 (sq3 x (Rn 4))) ^ 2 * (η ^ 2 * rc η x (Rn B) ^ 5) := by
    have r := rc_sq h0 x (Rn B)
    --> r : rc η x (Rn B) ^ 2 * (sq3 x (Rn B) + η ^ 2) = 1
    simp only [h2, uf, fm1, tidal]
    generalize U0 k + _ = p; generalize bp _ _ 1 _ = q; generalize rc η x _ = t at r
    --> p q t : ℝ;  r : t ^ 2 * (sq3 x (Rn B) + η ^ 2) = 1
    --> ⊢ ∑ d, (3 * (∑ k, ((p * if d = k then 1 else 0) + q * ((x.ofLp d - (Rn 4).ofLp d) * (x.ofLp k - (Rn 4).ofLp k))) * (x.ofLp k - (Rn B).ofLp k)) ^ 2 * t ^ 5 - (∑ k, ((p * if d = k then 1 else 0) + q * ((x.ofLp d - (Rn 4).ofLp d) * (x.ofLp k - (Rn 4).ofLp k))) ^ 2) * t ^ 3) / 2 = -(q * (2 * p + sq3 x (Rn 4) * q)) / 2 * (sq3 x (Rn 4) * t ^ 3 - 3 * dt (rv 4 x) (rv B x) ^ 2 * t ^ 5) - 3 / 2 * p ^ 2 * (η ^ 2 * t ^ 5)
    simp only [sq3, dt, ← rv.eq_1] at r ⊢; simp [Fin.sum_univ_three]
    --> r : t ^ 2 * (rv B x 0 ^ 2 + rv B x 1 ^ 2 + rv B x 2 ^ 2 + η ^ 2) = 1  ⊢ (long)
    linear_combination 3 / 2 * p ^ 2 * t ^ 3 * r
  simp only [om, sum_sub_distrib, ← sum_mul]; rw [sum_comm]
  --> ⊢ ∑ x_1, (q2 (uf 11 4 k x_1) x u a + (∑ l, uf 11 4 (16 + k) x_1 l x ^ 2) / 2 * u ^ 2) - (∑ y ∈ range 7, ∑ x_1, NZ y * h2 η x (Rn y) fun l => uf 11 4 k x_1 l x) * u ^ 2 = …
  simp only [← mul_sum, e, mul_sub (NZ _), sum_sub_distrib, mul_left_comm (NZ _) (_ / 2), mul_left_comm (NZ _) (3 / 2 * _)]
  --> ⊢ … - (-fm1 11 k (sq3 x (Rn 4)) (sq3 x (Rn 4)) / 2 * ∑ i ∈ range 7, NZ i * tidal η 4 x i - … * ∑ i ∈ range 7, NZ i * (η ^ 2 * rc η x (Rn i) ^ 5)) * u ^ 2 = FM 11 4 k η x u a + (3 / 2 * U0 (16 + k) ^ 2 + 3 / 2 * (U0 k + bp 11 (16 + k) 0 (sq3 x (Rn 4))) ^ 2 * …) * u ^ 2
  simp only [q2, mv, hdv_uf, FM, fmt, fmk, fmp, fmw]; unfold uf; dsimpv
  generalize fm1 _ _ _ _ = m; generalize bp 11 (16 + k) 1 _ = p1; generalize bp 11 (16 + k) 2 _ = p2; generalize bp 11 (16 + k) 3 _ = p3
  --> m p1 p2 p3 : ℝ  ⊢ (long)
  generalize bp 11 _ 0 _ = f0; generalize bp 11 _ 1 _ = f1
  --> f0 f1 : ℝ  ⊢ (long)
  simp only [sq3, dt, ← rv.eq_1, Fin.sum_univ_three, Fin.reduceEq, reduceIte, Fin.isValue, zero_ne_one, one_ne_zero]; ring

def bw (η : ℝ) (A : ℕ) (x : Space) : ℝ := bp (7 + A) 11 0 (sq3 x (Rn A)) * rc η x (Rn A)
def ow (η : ℝ) (A : ℕ) (x : Space) (u : ℝ) (a : Fin 3 → ℝ) : ℝ :=
  (((∑ k, Dv (ek k) (Dv (ek k) (bw η A)) x) / 4 + bw η A x * vn η x) * u ^ 2 - bw η A x / 2 * ∑ k, a k ^ 2) -
    (∑ B ∈ range 7, NZ B * h1 η x (Rn B) fun k => 0 - wf A k x) * u ^ 2 - ∑ k, a k * mv (wf A) x u a k
lemma ow_eq (h0 : 0 < η) (A x u a) : ow η A x u a = -FW (7 + A) A η x u a -
    (9 * bp (7 + A) 12 0 (sq3 x (Rn A)) + 3 / 4 * (bp (7 + A) 11 0 (sq3 x (Rn A)) * (η ^ 2 * rc η x (Rn A) ^ 5))) * u ^ 2 := by
  have := Fact.mk h0
  --> this : Fact (0 < η)
  have e (B) : (NZ B * h1 η x (Rn B) fun k => 0 - wf A k x) = -bp (7 + A) 10 0 (sq3 x (Rn A)) * (NZ B * force η A x B) := by
    simp only [h1, wf, force, dt, rv, Fin.sum_univ_three]; ring
  have r := rc_sq h0 x (Rn A)
  --> r : rc η x (Rn A) ^ 2 * (sq3 x (Rn A) + η ^ 2) = 1
  simp only [ow, FW, e, ← mul_sum, mv, show vn η x = ∑ B ∈ range 7, NZ B * rc η x (Rn B) from rfl]; unfold hdv wf bw; simp only [Fin.sum_univ_three]; dsimpv
  generalize bp _ 10 0 _ = w0; generalize bp _ 10 1 _ = w1; generalize bp _ 10 2 _ = w2; generalize bp _ 12 0 _ = c
  --> w0 w1 w2 c : ℝ  ⊢ (long)
  generalize bp _ 11 0 _ = b0; generalize bp _ 11 1 _ = b1; generalize bp _ 11 2 _ = b2
  --> b0 b1 b2 : ℝ  ⊢ (long)
  simp only [sq3, dt, ← rv.eq_1] at r ⊢; simp [Fin.sum_univ_three]
  --> r : rc η x (Rn A) ^ 2 * (rv A x 0 ^ 2 + rv A x 1 ^ 2 + rv A x 2 ^ 2 + η ^ 2) = 1  ⊢ (long)
  linear_combination 3 / 4 * b0 * u ^ 2 * rc η x (Rn A) ^ 3 * r

lemma cross_ge (f13 : Fa13) (ψ : Conf → ℝ) (X d) :
    mu / 2 * (∑ i, Dv (ev i d) ψ X) ^ 2 ≤ ∑ k ∈ range NK, 2 * (Ao (uf 11 4 k d) ψ X * Ao (uf 11 4 (16 + k) d) ψ X) := by
  let L (f : ℕ → ℝ) := ∃ y : ℕ → ℝ, ∀ j, f j = ∑ i ∈ range NJ, UC j (i + 1) * y i
  have lin {f g h : ℕ → ℝ} (a : L f) (b : L g) (p q : ℝ) (e : ∀ j, h j = p * f j + q * g j) : L h := by
    obtain ⟨y, a⟩ := a; obtain ⟨z, b⟩ := b
    --> y : ℕ → ℝ;  a : ∀ (j : ℕ), f j = ∑ i ∈ range NJ, UC j (i + 1) * y i;  z : ℕ → ℝ
    --> b : ∀ (j : ℕ), g j = ∑ i ∈ range NJ, UC j (i + 1) * z i
    exact ⟨fun i => p * y i + q * z i, fun j => by simp only [e, a, b, mul_add, sum_add_distrib, mul_sum, mul_left_comm]⟩
  have q (p k ρ) : L fun j => bq 11 (16 + j) p k ρ := ⟨fun i => ∑ t ∈ range (SN 11 16), dSC i 16 t * SA 11 16 t ^ p * bt (SA 11 16 t) k (1 - ρ / R2 11), fun j => by
    --> p k : ℕ;  ρ : ℝ;  j : ℕ
    --> ⊢ (fun j => bq 11 (16 + j) p k ρ) j = ∑ i ∈ range NJ, UC j (i + 1) * (fun i => ∑ t ∈ range (SN 11 16), dSC i 16 t * SA 11 16 t ^ p * bt (SA 11 16 t) k (1 - ρ / R2 11)) i
    simp [bq, SN, SA, PA, SC, mul_sum, sum_mul, mul_assoc]; /-> ⊢ ∑ x ∈ range (dSN 11 16), ∑ x_1 ∈ range NJ, UC j (x_1 + 1) * (dSC x_1 16 x * ((|dSA 11 16 x| + 1e-30) ^ p * bt (|dSA 11 16 x| + 1e-30) k (1 - ρ / R2 11))) = ∑ x ∈ range NJ, ∑ i ∈ range (dSN 11 16), UC j (x + 1) * (dSC x 16 i * ((|dSA 11 16 i| + 1e-30) ^ p * bt (|dSA 11 16 i| + 1e-30) k (1 - ρ / R2 11))) -/ exact sum_comm⟩
  have b0 (ρ) : L fun j => bp 11 (16 + j) 0 ρ := by simpa [bp] using q 0 0 ρ
  have b1 (ρ) : L fun j => bp 11 (16 + j) 1 ρ := lin (q 1 2 ρ) (q 1 2 ρ) (-(2 / R2 11)) 0 (by simp [bp])
  have b2 (ρ) : L fun j => bp 11 (16 + j) 2 ρ := lin (q 2 4 ρ) (q 1 3 ρ) ((2 / R2 11) ^ 2) (-2 * (2 / R2 11) ^ 2) fun j => by simp [bp]; /-> ρ : ℝ;  j : ℕ  ⊢ (2 / R2 11) ^ 2 * (bq 11 (16 + j) 2 4 ρ - 2 * bq 11 (16 + j) 1 3 ρ) = (2 / R2 11) ^ 2 * bq 11 (16 + j) 2 4 ρ + -(2 * (2 / R2 11) ^ 2 * bq 11 (16 + j) 1 3 ρ) -/ ring
  have o (i) : L fun j => ∑ k, uf 11 4 j d k (X i) * Dv (ev i k) ψ X + hdv (uf 11 4 j d) (X i) * ψ X - U0 j * Dv (ev i d) ψ X :=
    lin (lin (b0 (sq3 (X i) (Rn 4))) (b1 (sq3 (X i) (Rn 4))) (gr ψ X i d) (rv 4 (X i) d * (dt (rv 4 (X i)) (gr ψ X i) + 5 / 2 * ψ X)) fun _ => rfl)
      (b2 (sq3 (X i) (Rn 4))) 1 (rv 4 (X i) d * sq3 (X i) (Rn 4) * ψ X / 2) fun j => by
        --> i : Fin 10;  j : ℕ
        --> ⊢ ∑ k, uf 11 4 j d k (X i) * Dv (ev i k) ψ X + hdv (uf 11 4 j d) (X i) * ψ X - U0 j * Dv (ev i d) ψ X = 1 * (gr ψ X i d * bp 11 (16 + j) 0 (sq3 (X i) (Rn 4)) + rv 4 (X i) d * (dt (rv 4 (X i)) (gr ψ X i) + 5 / 2 * ψ X) * bp 11 (16 + j) 1 (sq3 (X i) (Rn 4))) + rv 4 (X i) d * sq3 (X i) (Rn 4) * ψ X / 2 * bp 11 (16 + j) 2 (sq3 (X i) (Rn 4))
        rw [hdv_uf]; /-> ⊢ … + (fun x => (x.ofLp d - (Rn 4).ofLp d) * (5 * bp 11 (16 + j) 1 (sq3 x (Rn 4)) + sq3 x (Rn 4) * bp 11 (16 + j) 2 (sq3 x (Rn 4))) / 2) (X i) * ψ X - U0 j * Dv (ev i d) ψ X = … -/ fin_cases d <;> simp [uf, rv, gr, dt, Fin.sum_univ_three] <;> ring
  choose y hy using o
  --> y : Fin 10 → ℕ → ℝ
  --> hy : ∀ (i : Fin 10) (j : ℕ), (fun j => ∑ k, uf 11 4 j d k (X i) * Dv (ev i k) ψ X + hdv (uf 11 4 j d) (X i) * ψ X - U0 j * Dv (ev i d) ψ X) j = ∑ i_1 ∈ range NJ, UC j (i_1 + 1) * y i i_1
  let z (l : ℕ) := if l = 0 then ∑ i, Dv (ev i d) ψ X else ∑ i, y i (l - 1)
  have e (j) : Ao (uf 11 4 j d) ψ X = ∑ l ∈ range (NJ + 1), UC j l * z l := by
    simp only [sum_range_succ', z, Nat.succ_ne_zero, if_false, if_true, Nat.add_sub_cancel, mul_sum]; rw [sum_comm]
    --> ⊢ Ao (uf 11 4 j d) ψ X = ∑ y_1, ∑ x ∈ range NJ, UC j (x + 1) * y y_1 x + ∑ i, UC j 0 * Dv (ev i d) ψ X
    simp only [← hy, U0, Ao, To, sum_mul, sum_sub_distrib, sum_add_distrib, sub_add_cancel]
  have P := f13 z
  simp only [mul_sub, sub_mul, sum_sub_distrib, sub_nonneg] at P
  --> P : ∑ x ∈ range (NJ + 1), ∑ x_1 ∈ range (NJ + 1), (z x * if x + x_1 = 0 then mu / 2 else 0) * z x_1 ≤ ∑ x ∈ range (NJ + 1), ∑ x_1 ∈ range (NJ + 1), (z x * ∑ k ∈ range NK, 2 * (UC k x * UC (16 + k) x_1)) * z x_1
  refine le_trans (le_of_eq ?_) (P.trans_eq ?_)
  --> ⊢ mu / 2 * (∑ i, Dv (ev i d) ψ X) ^ 2 = ∑ x ∈ range (NJ + 1), ∑ x_1 ∈ range (NJ + 1), (z x * if x + x_1 = 0 then mu / 2 else 0) * z x_1
  · rw [show ∑ i, Dv (ev i d) ψ X = z 0 from rfl]; simp [ite_and]; /-> ⊢ mu / 2 * z 0 ^ 2 = z 0 * (mu / 2) * z 0 -/ ring
  --> ⊢ ∑ x ∈ range (NJ + 1), ∑ x_1 ∈ range (NJ + 1), (z x * ∑ k ∈ range NK, 2 * (UC k x * UC (16 + k) x_1)) * z x_1 = …
  · simp only [e, sum_mul]; simp only [mul_sum, sum_mul, sum_comm (t := range NK)]; (repeat refine sum_congr rfl fun _ _ => ?_); /-> x✝⁵ : ℕ;  x✝⁴ : x✝⁵ ∈ range NK;  x✝³ : ℕ;  x✝² : x✝³ ∈ range (NJ + 1);  x✝¹ : ℕ;  x✝ : x✝¹ ∈ range (NJ + 1)  ⊢ z x✝³ * (2 * (UC x✝⁵ x✝³ * UC (16 + x✝⁵) x✝¹)) * z x✝¹ = 2 * (UC x✝⁵ x✝³ * z x✝³ * (UC (16 + x✝⁵) x✝¹ * z x✝¹)) -/ ring

def dl (A : ℕ) (x : Space) : ℝ := 2 * NZ A * ∑ k ∈ range NK, (U0 k + bp 11 (16 + k) 0 (sq3 x (Rn 4))) ^ 2 - bp (7 + A) 11 0 (sq3 x (Rn A))
lemma dl_small (f4 : Fa4) (f10 : Fa10) (f14 : Fa14) {ε : ℝ} (e : 0 < ε) (A) (m : A ∈ range 7) : ∀ᶠ η in 𝓝[>] (0:ℝ), ∀ x, dl A x * (η ^ 2 * rc η x (Rn A) ^ 5) ≤ ε := by
  have m := mem_range.1 m
  --> m : A < 7
  have z (x) : sq3 x x = 0 := by simp [sq3]
  have n : dl A (Rn A) < 0 := by
    have := f14 A m
    --> this : 2 * NZ A * ∑ k ∈ range NK, (U0 k + if A = 4 then ∑ t ∈ range (SN 11 (16 + k)), SC 11 (16 + k) t else 0) ^ 2 < ∑ t ∈ range (SN (7 + A) 11), SC (7 + A) 11 t
    rw [dl, z, bp_at0, sub_neg]; split_ifs at this with h
    --> h : A = 4
    --> this : 2 * NZ A * ∑ x ∈ range NK, (U0 x + ∑ t ∈ range (SN 11 (16 + x)), SC 11 (16 + x) t) ^ 2 < …
    --> ⊢ 2 * NZ A * ∑ k ∈ range NK, (U0 k + bp 11 (16 + k) 0 (sq3 (Rn A) (Rn 4))) ^ 2 < ∑ t ∈ range (SN (7 + A) 11), SC (7 + A) 11 t
    · simpa only [h, z, bp_at0] using this
    --> h : ¬A = 4
    --> this : 2 * NZ A * ∑ x ∈ range NK, (U0 x + 0) ^ 2 < ∑ t ∈ range (SN (7 + A) 11), SC (7 + A) 11 t
    --> ⊢ 2 * NZ A * ∑ k ∈ range NK, (U0 k + bp 11 (16 + k) 0 (sq3 (Rn A) (Rn 4))) ^ 2 < ∑ t ∈ range (SN (7 + A) 11), SC (7 + A) 11 t
    · simpa only [sq3_comm (Rn A), ← ND_eq, bp_zero ((f10 11 (by simp) A m).resolve_left h).le] using this
  obtain ⟨δ, d, H⟩ := Metric.eventually_nhds_iff.1 ((Continuous.tendsto (f := dl A) (by unfold dl; fun_prop) _).eventually (gt_mem_nhds n))
  --> δ : ℝ;  d : δ > 0;  H : ∀ ⦃y : Space⦄, dist y (Rn A) < δ → dl A y < 0
  choose C hC using fun k => (bp_test 11 (16 + k) 0 (Rn 4)).dc.bd
  --> C : ℕ → ℝ;  hC : ∀ (k : ℕ) (x : Space), |bp 11 (16 + k) 0 (sq3 x (Rn 4))| ≤ C k
  have Z : 0 < NZ A := Zn_pos A
  have T := (Continuous.tendsto' (f := fun η : ℝ => (2 * NZ A * ∑ k ∈ range NK, (|U0 k| + C k) ^ 2) * (η ^ 2 * δ⁻¹ ^ 5)) (by fun_prop) 0 0 (by simp)).eventually (ge_mem_nhds e)
  --> T : ∀ᶠ (x : ℝ) in 𝓝 0, (2 * NZ A * ∑ k ∈ range NK, (|U0 k| + C k) ^ 2) * (x ^ 2 * δ⁻¹ ^ 5) ≤ ε
  filter_upwards [nhdsWithin_le_nhds T, self_mem_nhdsWithin] with η l (h0 : 0 < η) x
  --> η : ℝ;  l : (2 * NZ A * ∑ k ∈ range NK, (|U0 k| + C k) ^ 2) * (η ^ 2 * δ⁻¹ ^ 5) ≤ ε;  h0 : 0 < η
  --> x : Space
  have := rc_pos h0 x (Rn A)
  --> this : 0 < rc η x (Rn A)
  rcases lt_or_ge (dist x (Rn A)) δ with c | c
  --> c : dist x (Rn A) < δ
  · exact (mul_nonpos_of_nonpos_of_nonneg (H c).le (by positivity)).trans e.le
  --> c : δ ≤ dist x (Rn A)
  refine le_trans ?_ l; gcongr ?_ * (_ * ?_ ^ 5)
  --> ⊢ dl A x ≤ 2 * NZ A * ∑ k ∈ range NK, (|U0 k| + C k) ^ 2
  · refine (sub_le_self _ (bp_nn (f4 _ (by omega)) _)).trans (mul_le_mul_of_nonneg_left (sum_le_sum fun k _ => ?_) (by positivity))
    --> k : ℕ;  x✝ : k ∈ range NK  ⊢ (U0 k + bp 11 (16 + k) 0 (sq3 x (Rn 4))) ^ 2 ≤ (|U0 k| + C k) ^ 2
    grw [← sq_abs, abs_add_le, hC k x]
  --> ⊢ rc η x (Rn A) ≤ δ⁻¹
  · exact rc_far d c

theorem upper (f4 : Fa4) (f5 : Fa5) (f6 : Fa6) (f10 : Fa10) (f13 : Fa13) (f14 : Fa14) (f15 : Fa15) (f16 : Fa16) (f17 : Fa17) (f18 : Fa18) (f19 : Fa19) {EU : ℝ} (H : EB 1 EU) :
    ∀ᶠ η in 𝓝[>] (0:ℝ), ∀ E, Ground (Vr η) E → ∀ ε > 0, ∃ ψ, St ψ ∧ qf (Vr η) ψ ≤ E + ε ∧
      mu * momentumCorrelation ψ ≤ E - (EU - 315 * cW - 15 * ∑ k ∈ range NK, U0 (16 + k) ^ 2 - 1e-9) + ε := by
  filter_upwards [ev_small, (eventually_all_finset _).2 (dl_small f4 f10 f14 (show (0:ℝ) < 1e-11 by norm_num))] with η ⟨h0, hη⟩ D E G ε e
  --> η : ℝ;  h0 : 0 < η;  hη : η ^ 2 ≤ 1e-20
  --> D : ∀ i ∈ range 7, ∀ (x : Space), dl i x * (η ^ 2 * rc η x (Rn i) ^ 5) ≤ 1e-11;  E : ℝ
  --> G : Ground (Vr η) E;  ε : ℝ;  e : ε > 0
  have := Fact.mk h0
  --> this : Fact (0 < η)
  have P := G.1.pos h0
  --> P : Pos fun X => Vr η X - E
  choose Ψ s r using fun n : ℕ => P.eigen (fun ε e => (G.2 ε e).imp fun ψ h => ⟨h.1, by rw [bf_qf h.1.t Vr_sm, h.1.n]; linarith [h.2]⟩) (Nat.one_div_pos_of_nat (α := ℝ) (n := n))
  --> Ψ : ℕ → Conf → ℝ;  s : ∀ (n : ℕ), St (Ψ n)
  --> r : ∀ (n : ℕ), nrm (hop (fun X => Vr η X - E) (Ψ n)) ≤ 1 / (↑n + 1)
  have S : Seq _ Ψ := ⟨P, s, r⟩
  --> S : Seq (fun X => Vr η X - E) Ψ
  have nz : Zn = NZ := rfl
  have A1 (k d) : AN fun n X => ∑ i, om η k d (X i) (Ψ n X) (gr (Ψ n) X i) + (ps fun i j => h2 η (X i) (X j) fun l => uf 11 4 k d l (X i) - uf 11 4 k d l (X j)) * (Ψ n X ^ 2 / 2) -
      2 * (Ao (uf 11 4 k d) (Ψ n) X * Ao (uf 11 4 (16 + k) d) (Ψ n) X) := by
    convert S.stab (uf_bs 11 4 k d) (uf_bs 11 4 (16 + k) d) (b := fun x => (U0 (16 + k) + bp 11 (16 + (16 + k)) 0 (sq3 x (Rn 4))) * (x d - Rn 4 d)) (by fun_prop)
      (fun l => by dsimpv; ext; unfold uf; ring) using 3
    --> x✝ : Conf  ⊢ (long)
    rw [To_V2 fun l => (uf_bs ..).s]; simp only [om, sum_add_distrib, sum_sub_distrib, ← sum_mul, ← sum_div, nz]; ring
  have A2 (A) (m : A ∈ range 7) : AN fun n X => ∑ i, ow η A (X i) (Ψ n X) (gr (Ψ n) X i) + (ps fun i j => h1 η (X i) (X j) fun l => wf A l (X j) - wf A l (X i)) * (Ψ n X ^ 2 / 2) := by
    convert (S.flow (u := wf A) fun k => ((bp_test (7 + A) 10 0 (Rn A)).mulR (g := fun x => x k - Rn A k) (by fun_prop)).bs).add (AN.sum univ fun i _ =>
      S.ekt (b := bw η A) h0 ((bp_test (7 + A) 11 0 (Rn A)).mulR (g := fun x => rc η x (Rn A)) (by fun_prop))
        (fun x => mul_nonneg (bp_nn (f4 _ (by have := mem_range.1 m; omega)) _) (rc_pos h0 _ _).le) i) using 3
    --> x✝ : Conf  ⊢ (long)
    rw [To_V]; simp only [ow, sum_sub_distrib, ← sum_mul, nz]; ring
  obtain ⟨n, ⟨a, ha, la⟩, q⟩ := ((((AN.sum (range NK) fun k _ => AN.sum univ fun d _ => A1 k d).add (AN.sum _ A2)) _ (half_pos e)).and (S.small S.b0 (half_pos e))).exists
  --> n : ℕ;  q : |bf (fun X => Vr η X - E) (Ψ n) (Ψ n)| ≤ ε / 2;  a : ℝ;  la : -(ε / 2) ≤ a
  clear A1 A2
  have st := s n
  --> st : St (Ψ n)
  beta_reduce at ha; generalize Ψ n = ψ at *
  --> ψ : Conf → ℝ;  q : |bf (fun X => Vr η X - E) ψ ψ| ≤ ε / 2
  --> ha : HI (fun X => ∑ i ∈ range NK, ∑ i_1, (∑ i_2, om η i i_1 (X i_2) (ψ X) (gr ψ X i_2) + (ps fun i_2 j => h2 η (X i_2) (X j) fun l => uf 11 4 i i_1 l (X i_2) - uf 11 4 i i_1 l (X j)) * (ψ X ^ 2 / 2) - 2 * (Ao (uf 11 4 i i_1) ψ X * Ao (uf 11 4 (16 + i) i_1) ψ X)) + ∑ i ∈ range 7, (∑ i_1, ow η i (X i_1) (ψ X) (gr ψ X i_1) + (ps fun i_1 j => h1 η (X i_1) (X j) fun l => wf i l (X j) - wf i l (X i_1)) * (ψ X ^ 2 / 2))) a
  --> st : St ψ
  obtain ⟨b, lb, hb⟩ := H η h0 hη ψ st
  --> b : ℝ;  lb : EU ≤ b
  --> hb : HI (fun X => KAP 1 * kin ψ X + ∑ i, ∑ A ∈ range 7, FL (7 * 1 + A) A η (X i) (ψ X) (gr ψ X i) + (Vr η X - (ps fun i j => es (14 + 1) 1 0 (sq3 (X i) (X j)) * rc η (X i) (X j)) / 2) * ψ X ^ 2 + LAM 1 / 2 * psq ψ X) b
  rw [bf_qf st.t Vr_sm, st.n] at q
  --> q : |qf (fun X => Vr η X) ψ - E * 1| ≤ ε / 2
  have := (ha.add hb).le (((st.t.hq (Vr_sm (η := η))).sub (st.t.hm.mul mu)).add (st.t.hn.mul (315 * cW + 15 * ∑ k ∈ range NK, U0 (16 + k) ^ 2 + 1e-9))) fun X => by
    --> X : Conf  ⊢ (long)
    have c := sum_le_sum fun d (_ : d ∈ univ) => cross_ge f13 ψ X d
    --> c : ∑ i, mu / 2 * (∑ i_1, Dv (ev i_1 i) ψ X) ^ 2 ≤ ∑ i, ∑ k ∈ range NK, 2 * (Ao (uf 11 4 k i) ψ X * Ao (uf 11 4 (16 + k) i) ψ X)
    --> ⊢ (long)
    rw [sum_comm, ← mul_sum] at c
    --> c : mu / 2 * ∑ i, (∑ i_1, Dv (ev i_1 i) ψ X) ^ 2 ≤ ∑ y ∈ range NK, ∑ x, 2 * (Ao (uf 11 4 y x) ψ X * Ao (uf 11 4 (16 + y) x) ψ X)
    --> ⊢ (long)
    have w := mul_le_mul_of_nonneg_right (ps_le fun i j _ => wall f5 f6 f15 f16 f17 f18 f19 h0 (X i) (X j)) (show 0 ≤ ψ X ^ 2 / 2 by positivity)
    --> w : (ps fun i j => (∑ k ∈ range NK, ∑ d, h2 η (X i) (X j) fun l => uf 11 4 k d l (X i) - uf 11 4 k d l (X j)) + ∑ A ∈ range 7, h1 η (X i) (X j) fun l => wf A l (X j) - wf A l (X i)) * (ψ X ^ 2 / 2) ≤ (ps fun i j => es 15 1 0 (sq3 (X i) (X j)) * rc η (X i) (X j) + (∑ A ∈ range 7, bp (7 + A) 12 0 (sq3 (X i) (Rn A)) + ∑ A ∈ range 7, bp (7 + A) 12 0 (sq3 (X j) (Rn A)) + 7 * cW)) * (ψ X ^ 2 / 2)
    --> ⊢ (long)
    simp only [ps_add, ps_left, ps_right, sum_const, card_univ, Fintype.card_fin, nsmul_eq_mul] at w
    --> w : ((ps fun i j => ∑ k ∈ range NK, …) + ps fun i j => …) * (ψ X ^ 2 / 2) ≤ ((ps fun i j => …) + (9 * ∑ i, … + 9 * ∑ i, ∑ A ∈ range 7, bp (7 + A) 12 0 (sq3 (X i) (Rn A)) + 9 * (↑10 * (7 * cW)))) * (ψ X ^ 2 / 2)
    --> ⊢ (long)
    have o (x u a) : ∑ k ∈ range NK, ∑ d, om η k d x u a + ∑ A ∈ range 7, ow η A x u a + ∑ A ∈ range 7, FL (7 + A) A η x u a +
        (∑ A ∈ range 7, bp (7 + A) 12 0 (sq3 x (Rn A))) * (9 * u ^ 2) ≤ (3 / 2 * ∑ k ∈ range NK, U0 (16 + k) ^ 2 + 1e-10) * u ^ 2 := by
      have d := mul_le_mul_of_nonneg_right (sum_le_sum fun A m => D A m x) (sq_nonneg u)
      --> d : (∑ i ∈ range 7, dl i x * (η ^ 2 * rc η x (Rn i) ^ 5)) * u ^ 2 ≤ (∑ i ∈ range 7, 1e-11) * u ^ 2
      simp only [dl, mul_right_comm 2 (NZ _), sub_mul, sum_sub_distrib, mul_assoc (2 * _) (NZ _), ← mul_sum, sum_const, card_range, nsmul_eq_mul] at d
      --> d : ((2 * ∑ k ∈ range NK, (U0 k + bp 11 (16 + k) 0 (sq3 x (Rn 4))) ^ 2) * ∑ i ∈ range 7, NZ i * (η ^ 2 * rc η x (Rn i) ^ 5)) * u ^ 2 - (∑ x_1 ∈ range 7, bp (7 + x_1) 11 0 (sq3 x (Rn x_1)) * (η ^ 2 * rc η x (Rn x_1) ^ 5)) * u ^ 2 ≤ ↑7 * 1e-11 * u ^ 2
      simp only [om_eq h0, ow_eq h0, FL, sum_add_distrib, sum_sub_distrib, sum_neg_distrib, ← sum_mul, ← mul_sum, sum_nk]
      push_cast at d ⊢; /-> d : … ≤ 7 * 1e-11 * u ^ 2  ⊢ (long) -/ linarith only [d, sq_nonneg u]
    have o := sum_le_sum fun i (_ : i ∈ univ) => o (X i) (ψ X) (gr ψ X i)
    --> o : ∑ i, (∑ k ∈ range NK, ∑ d, om η k d (X i) (ψ X) (gr ψ X i) + ∑ A ∈ range 7, ow η A (X i) (ψ X) (gr ψ X i) + ∑ A ∈ range 7, FL (7 + A) A η (X i) (ψ X) (gr ψ X i) + (∑ A ∈ range 7, bp (7 + A) 12 0 (sq3 (X i) (Rn A))) * (9 * ψ X ^ 2)) ≤ ∑ i, … * ψ X ^ 2
    --> ⊢ (long)
    have pc {ι : Type} (t : Finset ι) (f : ι → Fin 10 → Fin 10 → ℝ) : ∑ k ∈ t, ps (f k) = ps fun i j => ∑ k ∈ t, f k i j := by simp only [ps, sum_comm (s := t)]
    have sc {ι : Type} (t : Finset ι) (f : ι → Fin 10 → ℝ) : ∑ k ∈ t, ∑ i, f k i = ∑ i, ∑ k ∈ t, f k i := sum_comm
    simp only [sum_add_distrib, sum_sub_distrib, ← sum_mul, pc, sc, sum_const, card_univ, Fintype.card_fin, nsmul_eq_mul, KAP, LAM, psq, one_ne_zero, if_false] at o ⊢
    --> o : ∑ x, ∑ k ∈ range NK, ∑ d, om η k d (X x) (ψ X) (gr ψ X x) + ∑ x, ∑ A ∈ range 7, ow η A (X x) (ψ X) (gr ψ X x) + ∑ x, ∑ A ∈ range 7, FL (7 + A) A η (X x) (ψ X) (gr ψ X x) + (∑ i, ∑ A ∈ range 7, bp (7 + A) 12 0 (sq3 (X i) (Rn A))) * (9 * ψ X ^ 2) ≤ (↑10 * (3 / 2) * ∑ k ∈ range NK, U0 (16 + k) ^ 2 + ↑10 * 1e-10) * ψ X ^ 2
    --> ⊢ (long)
    push_cast at o w ⊢; /-> w : … ≤ (… + (… + 9 * (10 * (7 * cW)))) * (ψ X ^ 2 / 2);  o : … ≤ (10 * (3 / 2) * ∑ k ∈ range NK, U0 (16 + k) ^ 2 + 10 * 1e-10) * ψ X ^ 2  ⊢ (long) -/ linarith only [c, w, o]
  --> this : a + b ≤ qf (fun X => Vr η X) ψ - mu * momentumCorrelation ψ + (315 * cW + 15 * ∑ k ∈ range NK, U0 (16 + k) ^ 2 + 1e-9) * nrm ψ
  rw [st.n] at this
  --> this : a + b ≤ … + … * 1
  exact ⟨ψ, st, by linarith [(abs_le.1 q).2], by linarith [(abs_le.1 q).2]⟩

end MS
end

noncomputable section
namespace MS
open Numerics

section
variable {E : Type} [NormedAddCommGroup E] [NormedSpace ℝ E] [FiniteDimensional ℝ E] [MeasureSpace E] [BorelSpace E] [(volume : Measure E).IsAddHaarMeasure]
/-- The integrals tend to `w` as the regularization is removed. -/
def TL (F : ℝ → E → ℝ) (w : ℝ) : Prop := ∃ a : ℝ → ℝ, (∀ η > 0, HI (F η) (a η)) ∧ Tendsto a (𝓝[>] 0) (𝓝 w)
variable {F G : ℝ → E → ℝ} {a b : ℝ} {f g : E → ℝ}
lemma HI.tl (h : HI f a) : TL (fun _ => f) a := ⟨fun _ => a, fun _ _ => h, tendsto_const_nhds⟩
lemma TL.add (h : TL F a) (k : TL G b) : TL (fun η x => F η x + G η x) (a + b) :=
  let ⟨_, h, x⟩ := h; let ⟨_, k, y⟩ := k; ⟨_, fun η e => (h η e).add (k η e), x.add y⟩
lemma TL.sub (h : TL F a) (k : TL G b) : TL (fun η x => F η x - G η x) (a - b) :=
  let ⟨_, h, x⟩ := h; let ⟨_, k, y⟩ := k; ⟨_, fun η e => (h η e).sub (k η e), x.sub y⟩
lemma TL.mul (h : TL F a) (c : ℝ) : TL (fun η x => c * F η x) (c * a) := let ⟨_, h, x⟩ := h; ⟨_, fun η e => (h η e).mul c, x.const_mul c⟩
lemma TL.sum {ι : Type} (s : Finset ι) {F : ι → ℝ → E → ℝ} {a : ι → ℝ} (h : ∀ i, TL (F i) (a i)) : TL (fun η x => ∑ i ∈ s, F i η x) (∑ i ∈ s, a i) := by
  choose b h x using h; /-> b : ι → ℝ → ℝ;  h : ∀ (i : ι), ∀ η > 0, HI (F i η) (b i η);  x : ∀ (i : ι), Tendsto (b i) (𝓝[>] 0) (𝓝 (a i)) -/ exact ⟨_, fun η e => HI.sum s fun i => h i η e, tendsto_finset_sum s fun i _ => x i⟩
lemma TL.cg (h : TL F a) (k : ∀ η x, G η x = F η x) (e : b = a) : TL G b := by rwa [funext₂ k, e]
def lin (n : ℕ) (c : ℕ → ℝ) (g : ℕ → E → ℝ) (x : E) : ℝ := ∑ a ∈ range n, c a * g a x
lemma Dc.lin {g : ℕ → E → ℝ} (h : ∀ a, Dc (g a)) (n c) : Dc (lin n c g) := Dc.sum (range n) fun a => (h a).mulL (Ml.const (c a))
lemma SD.lin {g : ℕ → E → ℝ} (h : ∀ a, MS.SD (g a)) (n c) : MS.SD (lin n c g) := SD.sum (range n) fun a => (h a).mul (c a)
/-- The inner product of `f` and `g` is `a`. -/
def IP (f g : E → ℝ) (a : ℝ) : Prop := HI (fun x => f x * g x) a
lemma IP.symm (h : IP f g a) : IP g f a := HI.cg h (fun _ => mul_comm _ _) rfl
lemma IP.r {g : ℕ → E → ℝ} {w : ℕ → ℝ} (n c) (h : ∀ a, IP f (g a) (w a)) : IP f (lin n c g) (∑ a ∈ range n, c a * w a) :=
  (HI.sum _ fun a => HI.mul (h a) (c a)).cg (fun _ => by simp only [lin, mul_sum, mul_left_comm]) rfl
lemma IP.l {g : ℕ → E → ℝ} {w : ℕ → ℝ} (n c) (h : ∀ a, IP (g a) f (w a)) : IP (lin n c g) f (∑ a ∈ range n, c a * w a) := (IP.r n c fun a => (h a).symm).symm
lemma IP.subr {k : E → ℝ} (h : IP f g a) (h' : IP f k b) : IP f (fun x => g x - k x) (a - b) := (HI.sub h h').cg (fun _ => mul_sub ..) rfl
lemma IP.sumr {g : ℕ → E → ℝ} {w : ℕ → ℝ} (n) (h : ∀ a, IP f (g a) (w a)) : IP f (fun x => ∑ a ∈ range n, g a x) (∑ a ∈ range n, w a) :=
  (HI.sum _ h).cg (fun _ => mul_sum ..) rfl
lemma IP.two {k : E → ℝ} (p q : ℝ) (h : IP f g a) (h' : IP f k b) : IP f (fun x => p * g x + q * k x) (p * a + q * b) :=
  ((HI.mul h p).add (HI.mul h' q)).cg (fun _ => by ring) rfl
lemma Dc.ip (h : Dc f) (k : Dc g) : IP f g (∫ x, f x * g x) := (h.mulR k.ml).hi
lemma S2_sq (n) (x r : ℕ → ℝ) : (S2 n fun i j => x i * x j * (r i * r j)) = (∑ i ∈ range n, x i * r i) ^ 2 := by
  rw [pow_two, sum_mul_sum]; /-> ⊢ (S2 n fun i j => x i * x j * (r i * r j)) = ∑ i ∈ range n, ∑ j ∈ range n, x i * r i * (x j * r j) -/ simp only [S2, mul_mul_mul_comm (x _) (x _)]
lemma gram_le {r : ℕ → E → ℝ} {N : ℕ → ℕ → ℝ} {z : ℕ → ℝ} (hN : ∀ i j, IP (r i) (r j) (N i j)) (hz : ∀ i, IP (r i) f (z i)) (hf : Dc f) (e : 0 < a) (n) (x : ℕ → ℝ) :
    0 ≤ a⁻¹ * (S2 n fun i j => x i * x j * N i j) + 2 * ∑ i ∈ range n, x i * z i + a * ∫ x, f x ^ 2 :=
  ((((HI.s2 n fun i j => HI.mul (hN i j) (x i * x j)).mul a⁻¹).add (HI.mul (IP.l n x hz) 2)).add (hf.sq.hi.mul a)).nn fun y => by
    --> ⊢ 0 ≤ (a⁻¹ * S2 n fun p q => x p * x q * (r p y * r q y)) + 2 * (lin n x r y * f y) + a * f y ^ 2
    rw [S2_sq, lin]; generalize ∑ i ∈ range n, x i * r i y = t; field_simp; /-> t : ℝ  ⊢ 0 * a ≤ t * (t + a * 2 * f y) + a ^ 2 * f y ^ 2 -/ linarith [sq_nonneg (t + a * f y)]
end

variable {η : ℝ} {f g : Space → ℝ}
@[fun_prop] lemma es_sm (C j p) : ContDiff ℝ ∞ fun y => es C j p y := by unfold es; /-> ⊢ ContDiff ℝ ∞ fun y => ∑ t ∈ range (SN C j), SC C j t * SA C j t ^ p * rexp (-(SA C j t * y)) -/ fun_prop
@[fun_prop] lemma es_cont (C j p) : Continuous fun y => es C j p y := (es_sm ..).continuous
lemma Ml.es {E : Type} [NormedAddCommGroup E] [NormedSpace ℝ E] {u v : E → Space} (C j p) (hu : Continuous u) (hv : Continuous v) : Ml fun x => es C j p (sq3 (u x) (v x)) := by
  unfold MS.es; /-> ⊢ Ml fun x => ∑ t ∈ range (SN C j), SC C j t * SA C j t ^ p * rexp (-(SA C j t * sq3 (u x) (v x))) -/ exact Ml.sum _ fun t => (Ml.const _).mul (Ml.bdd (by fun_prop) 1 fun x => by simp [SA_pos, sq3_nn])
macro_rules | `(tactic| ml0) => `(tactic| ((with_reducible apply Ml.es) <;> fun_prop))
lemma es_gs (C j A x) : es C j 0 (sq3 x (Rn A)) = ∑ t ∈ range (SN C j), SC C j t * gs (SA C j t) (NX A) x := by simp only [es, pow_zero, mul_one]; /-> ⊢ ∑ x_1 ∈ range (SN C j), SC C j x_1 * rexp (-(SA C j x_1 * sq3 x (Rn A))) = … -/ rfl
lemma Dv_es (C j c k) : Dv (ek k) (fun x => es C j 0 (sq3 x c)) = fun x => -2 * (x k - c k) * es C j 1 (sq3 x c) := by
  unfold es; simp (disch := smo) only [Dv_sum, Dv_mul, Dv_exp, Dv_neg, Dv_const, Dv_sq3, mul_sum]; ext; /-> ⊢ ∑ x ∈ range (SN C j), ((0 * SA C j x ^ 0 + SC C j x * 0) * rexp (-(SA C j x * sq3 x✝ c)) + SC C j x * SA C j x ^ 0 * (rexp (-(SA C j x * sq3 x✝ c)) * -(0 * sq3 x✝ c + SA C j x * (2 * (x✝.ofLp k - c.ofLp k))))) = ∑ i ∈ range (SN C j), -2 * (x✝.ofLp k - c.ofLp k) * (SC C j i * SA C j i ^ 1 * rexp (-(SA C j i * sq3 x✝ c))) -/ exact sum_congr rfl fun _ _ => by ring
def gr1 (f : Space → ℝ) (x : Space) (k : Fin 3) : ℝ := Dv (ek k) f x
lemma hi_dvg (h0 : 0 < η) (hf : MS.SD f) (hg : MS.SD g) (C A j) : HI (fun x => dvg C A j η x (f x) (g x) (gr1 f x) (gr1 g x)) 0 := by
  have := Fact.mk h0
  --> this : Fact (0 < η)
  obtain ⟨_, _, _⟩ := hf; obtain ⟨_, _, _⟩ := hg
  --> s✝¹ : ContDiff ℝ ∞ f;  d✝¹ : Dc f;  dv✝¹ : ∀ (v : Space), Dc (Dv v f);  s✝ : ContDiff ℝ ∞ g
  --> d✝ : Dc g;  dv✝ : ∀ (v : Space), Dc (Dv v g)
  let W (k : Fin 3) (x : Space) := (x k - Rn A k) * es C j 0 (sq3 x (Rn A)) * rc η x (Rn A) ^ 2 * (f x * g x)
  have H (k) : HI (Dv (ek k) (W k)) 0 := by
    have : Dc (Dv (ek k) (W k)) := by simp (disch := smo) only [W, Dv_mul, Dv_sub, Dv_const, Dv_coord, Dv_es, Dv_pow, Dv_rc1]; dcy
    exact ⟨this.int, int_Dv (by simp only [W]; fun_prop) (by simp only [W]; dcy) this⟩
  refine (HI.sum univ H).cg (fun x => ?_) (by simp)
  --> x : Space  ⊢ dvg C A j η x (f x) (g x) (gr1 f x) (gr1 g x) = ∑ i, Dv (ek i) (W i) x
  simp (disch := smo) only [W, Dv_mul, Dv_sub, Dv_const, Dv_coord, Dv_es, Dv_pow, Dv_rc1, dvg]
  generalize es C j 0 _ = a; generalize es C j 1 _ = b
  --> a b : ℝ  ⊢ (long)
  simp [Fin.sum_univ_three, dt, rv, gr1, sq3]; ring

def Gp (s j : ℕ) (x : Space) : ℝ := ∑ A ∈ range 7, es (7 * s + A) j 0 (sq3 x (Rn A))
lemma Ml.gp (s j) : Ml (Gp s j) := by unfold Gp; /-> ⊢ Ml fun x => ∑ A ∈ range 7, MS.es (7 * s + A) j 0 (sq3 x (Rn A)) -/ mld
def Fd (s : ℕ) (η : ℝ) (x : Space) (u : ℝ) (a : Fin 3 → ℝ) : ℝ :=
  KAP s * dt a a + ∑ A ∈ range 7, FL (7 * s + A) A η x u a + (Gp s 0 x - vn η x) * u ^ 2
lemma Fd_den (h0 : 0 < η) (s) : Den (Fd s η) := by
  have := Fact.mk h0
  --> this : Fact (0 < η)
  exact ⟨by simp only [Fd, FL, FW, FM, Gp, vn, fmt, fmk, fmp, fmw, fm1, tidal, force, dt, rv]; fun_prop, by simp [Fd, FL, FW, FM, dt]⟩
def HD (s : ℕ) (eps : ℝ) (f g : Space → ℝ) (η : ℝ) (x : Space) : ℝ := eps * (f x * g x) + KAP s * gd f g x +
  ∑ A ∈ range 7, (F1 (7 * s + A) A x (f x) (g x) (gr1 f x) (gr1 g x) - (NZ A + CC (7 * s + A) 4) * (rc η x (Rn A) * (f x * g x)))
lemma gd_dt (f g x) : gd f g x = dt (gr1 f x) (gr1 g x) := Fin.sum_univ_three _
lemma Dc.gd (hf : MS.SD f) (hg : MS.SD g) : Dc (gd f g) := Dc.sum univ fun k => (hf.dv (ek k)).mulR (hg.dv (ek k)).ml
lemma HD_comm (s eps f g) : HD s eps f g = HD s eps g f := by ext; /-> x✝ : Space  ⊢ HD s eps f g x✝¹ x✝ = HD s eps g f x✝¹ x✝ -/ simp only [HD, F1, gd, dt, mul_comm]
lemma Dv_lin {g : ℕ → Space → ℝ} (h : ∀ a, MS.SD (g a)) (n c v) : Dv v (lin n c g) = lin n c fun a => Dv v (g a) := by
  have := fun a => (h a).s
  --> this : ∀ (a : ℕ), ContDiff ℝ ∞ (g a)
  unfold lin; /-> ⊢ (Dv v fun x => ∑ a ∈ range n, c a * g a x) = fun x => ∑ a ∈ range n, c a * (fun a => Dv v (g a)) a x -/ simp (disch := smo) only [Dv_sum, Dv_mul, Dv_const, zero_mul, zero_add]
lemma gd_lin {g : ℕ → Space → ℝ} (h : ∀ a, MS.SD (g a)) (n c x) : gd (lin n c g) f x = ∑ a ∈ range n, c a * gd (g a) f x := by
  simp only [gd, Dv_lin h, lin, sum_mul, mul_sum, mul_assoc]; /-> ⊢ ∑ x_1, ∑ x_2 ∈ range n, c x_2 * (Dv (ek x_1) (g x_2) x * Dv (ek x_1) f x) = ∑ a ∈ range n, ∑ i, c a * (Dv (ek i) (g a) x * Dv (ek i) f x) -/ exact sum_comm
lemma HD_lin {g : ℕ → Space → ℝ} {s eps} {w : ℕ → ℝ} (h : ∀ a, MS.SD (g a)) (n c) (H : ∀ a, TL (HD s eps (g a) f) (w a)) : TL (HD s eps (lin n c g) f) (∑ a ∈ range n, c a * w a) := by
  refine (TL.sum _ fun a => (H a).mul (c a)).cg (fun η x => ?_) rfl
  --> η : ℝ;  x : Space  ⊢ HD s eps (lin n c g) f η x = ∑ i ∈ range n, c i * HD s eps (g i) f η x
  simp only [HD, gd_dt, F1, dt, gr1, Dv_lin h, lin]
  induction n with
  | zero => simp
  | succ n ih =>
    rw [sum_range_succ (fun a => c a * (_ + _)), ← ih]; simp only [sum_range_succ (n := n)]
    rw [mul_add (c n), add_add_add_comm _ (∑ A ∈ range 7, _), mul_sum (range 7), ← sum_add_distrib]
    exact congrArg₂ _ (by ring) (sum_congr rfl fun _ _ => by ring)

def lk (s : ℕ) (a : ℝ) (c : ℕ → ℝ) (x : Space) : ℝ := Gp s 4 x * gs a c x - KAP s * lg a c x
lemma Dc.lk {a : ℝ} (h : 0 < a) (s c) : Dc (lk s a c) := ((Dc.gs h c).mulL (Ml.gp s 4)).sub ((Dc.lg h c).mulL (Ml.const _))

def JD (s : ℕ) (χ ζ ξ : Space → ℝ) (x : Space) : ℝ :=
  2 * ∑ A ∈ range 7, FX (7 * s + A) A x (χ x) (gr1 χ x) (gr1 ξ x) - (∑ A ∈ range 7, CC (7 * s + A) 6) * gd ζ ξ x
lemma gd_comm (f g x) : gd f g x = gd g f x := by simp only [gd, mul_comm]
lemma FX_lin {f g : ℕ → Space → ℝ} (hf : ∀ a, MS.SD (f a)) (hg : ∀ a, MS.SD (g a)) (C A n m c d x) : FX C A x (lin n c f x) (gr1 (lin n c f) x) (gr1 (lin m d g) x) =
    ∑ a ∈ range n, c a * ∑ b ∈ range m, d b * FX C A x (f a x) (gr1 (f a) x) (gr1 (g b) x) := by
  have r (u a) : FX C A x u a (gr1 (lin m d g) x) = ∑ b ∈ range m, d b * FX C A x u a (gr1 (g b) x) := by
    simp only [FX, dt, gr1, Dv_lin hg, lin]
    induction m with
    | zero => simp
    | succ n ih => simp only [sum_range_succ, ← ih]; ring
  simp only [← r]; clear r; generalize gr1 (lin n d g) x = v
  --> v : Fin 3 → ℝ  ⊢ … = ∑ x_1 ∈ range n, c x_1 * FX C A x (f x_1 x) (gr1 (f x_1) x) (gr1 (lin m d g) x)
  simp only [FX, dt, gr1, Dv_lin hf, lin]
  induction n with
  | zero => simp
  | succ n ih => simp only [sum_range_succ, ← ih]; ring
lemma JD_lin {f g : ℕ → Space → ℝ} (hf : ∀ a, MS.SD (f a)) (hg : ∀ a, MS.SD (g a)) (s n c x) : JD s (lin n c f) (lin n c g) (lin n c g) x =
    ∑ a ∈ range n, c a * ∑ b ∈ range n, c b * JD s (f a) (g a) (g b) x := by
  have e (a) : gd (g a) (lin n c g) x = ∑ b ∈ range n, c b * gd (g a) (g b) x := by rw [gd_comm, gd_lin hg]; /-> ⊢ ∑ a_1 ∈ range n, c a_1 * gd (g a_1) (g a) x = ∑ b ∈ range n, c b * gd (g a) (g b) x -/ exact sum_congr rfl fun _ _ => by rw [gd_comm]
  simp only [JD, FX_lin hf hg, gd_lin hg, e, mul_sub, sum_sub_distrib, mul_sum, sum_comm (s := range 7) (t := range n)]
  refine congrArg₂ _ ?_ ?_ <;> (repeat refine sum_congr rfl fun _ _ => ?_) <;> ring

lemma split (f4 : Fa4) (f8 : Fa8) (f10 : Fa10) (f11 : Fa11) (f12 : Fa12) {s} (hs : s < 2) (Z : ∀ A < 7, 0 ≤ NZ A + CC (7 * s + A) 4) (h0 : 0 < η) (hη : η ^ 2 ≤ 1e-20)
    {χ φ ξ : Space → ℝ} (hf : Test f) (hχ : MS.SD χ) (hφ : MS.SD φ) (e : f = fun x => χ x + φ x) {eps w c j : ℝ} (H : TL (HD s eps χ χ) w)
    (C : HI (fun x => KAP s * gd χ φ x + (Gp s 4 x + eps) * (χ x * φ x) + (∑ A ∈ range 7, CC (7 * s + A) 5) * gd ξ φ x) c) (J : HI (JD s χ ξ ξ) j) :
    w + j + 2 * c + ((KAP s - ∑ A ∈ range 7, CC (7 * s + A) 3) * (∫ x, gd φ φ x) + (eps - ∑ A ∈ range 7, CC (7 * s + A) 2) * ∫ x, φ x ^ 2) ≤
      (∫ x, Fd s η x (f x) fun k => Dv (ek k) f x) + eps * (∫ x, f x ^ 2) + ∫ x, Gp s 6 x * gd φ φ x + Gp s 5 x * φ x ^ 2 := by
  obtain ⟨a, ha, T⟩ := H
  --> a : ℝ → ℝ;  ha : ∀ η > 0, HI (HD s eps χ χ η) (a η);  T : Tendsto a (𝓝[>] 0) (𝓝 w)
  have l : w ≤ a η := le_of_tendsto T <| by
    --> ⊢ ∀ᶠ (c : ℝ) in 𝓝[>] 0, a c ≤ a η
    filter_upwards [Ioo_mem_nhdsGT h0] with t ⟨t0, t1⟩
    --> t : ℝ;  t0 : 0 < t;  t1 : t < η  ⊢ a t ≤ a η
    refine (ha t t0).le (ha η h0) fun x => add_le_add le_rfl (sum_le_sum fun A m => ?_)
    --> x : Space;  A : ℕ;  m : A ∈ range 7
    --> ⊢ F1 (7 * s + A) A x (χ x) (χ x) (gr1 χ x) (gr1 χ x) - (NZ A + CC (7 * s + A) 4) * (rc t x (Rn A) * (χ x * χ x)) ≤ F1 (7 * s + A) A x (χ x) (χ x) (gr1 χ x) (gr1 χ x) - (NZ A + CC (7 * s + A) 4) * (rc η x (Rn A) * (χ x * χ x))
    have := Z A (mem_range.1 m); have := mul_self_nonneg (χ x); have := rc_arg t0 x (Rn A)
    --> this✝¹ : 0 ≤ NZ A + CC (7 * s + A) 4;  this✝ : 0 ≤ χ x * χ x;  this : 0 < sq3 x (Rn A) + t ^ 2
    unfold rc; /-> ⊢ … - (NZ A + CC (7 * s + A) 4) * ((√(sq3 x (Rn A) + t ^ 2))⁻¹ * (χ x * χ x)) ≤ … - (NZ A + CC (7 * s + A) 4) * ((√(sq3 x (Rn A) + η ^ 2))⁻¹ * (χ x * χ x)) -/ gcongr
  grw [l]
  --> ⊢ a η + j + 2 * c + … ≤ …
  have d := Dc.gd hφ hφ
  --> d : Dc (gd φ φ)
  have := ((((ha η h0).add J).add (C.mul 2)).add ((d.hi.mul (KAP s - ∑ A ∈ range 7, CC (7 * s + A) 3)).add (hφ.d.sq.hi.mul (eps - ∑ A ∈ range 7, CC (7 * s + A) 2)))).le
    (((HI.add ⟨(Fd_den h0 s).int hf continuous_id' ek, rfl⟩ (hf.sq.hi.mul eps)).add ((d.mulL (Ml.gp s 6)).add (hφ.d.sq.mulL (Ml.gp s 5))).hi).add
    (HI.sum (range 7) fun A => ((hi_dvg h0 hχ hχ (7 * s + A) A 7).add ((hi_dvg h0 hχ hφ (7 * s + A) A 8).mul 2)).add (hi_dvg h0 hφ hφ (7 * s + A) A 9))) fun x => by
      --> x : Space  ⊢ (long)
      have R := sum_le_sum fun A (m : A ∈ range 7) => radial (C := 7 * s + A) (A := A) f4 f8 f10 f11 f12 (by have := mem_range.1 m; omega) (by have := mem_range.1 m; omega) h0 hη x (χ x) (φ x) (gr1 χ x) (gr1 φ x) (gr1 ξ x)
      have nz : Zn = NZ := rfl
      rw [gd_comm ξ φ]; simp only [e, Dv_add hχ.s hφ.s]; simp only [HD, JD, Fd, Gp, vn, gd_dt, ← gr1.eq_1, nz]
      simp only [sum_add_distrib, sum_sub_distrib, ← mul_sum, ← sum_mul] at R ⊢
      rw [show ∀ a b : Fin 3 → ℝ, dt (fun k => a k + b k) (fun k => a k + b k) = dt a a + 2 * dt a b + dt b b from fun a b => by unfold dt; /-> ha : ∀ η > 0, HI (HD s eps χ χ η) (a✝ η);  T : Tendsto a✝ (𝓝[>] 0) (𝓝 w);  l : w ≤ a✝ η;  a b : Fin 3 → ℝ  ⊢ (fun k => a k + b k) 0 * (fun k => a k + b k) 0 + (fun k => a k + b k) 1 * (fun k => a k + b k) 1 + (fun k => a k + b k) 2 * (fun k => a k + b k) 2 = a 0 * a 0 + a 1 * a 1 + a 2 * a 2 + 2 * (a 0 * b 0 + a 1 * b 1 + a 2 * b 2) + (b 0 * b 0 + b 1 * b 1 + b 2 * b 2) -/ ring]
      linarith only [R]
  --> this : a η + j + 2 * c + (((KAP s - ∑ A ∈ range 7, CC (7 * s + A) 3) * ∫ (x : Space), gd φ φ x) + (eps - ∑ A ∈ range 7, CC (7 * s + A) 2) * ∫ (x : Space), φ x ^ 2) ≤ (((∫ (x : Space), Fd s η x (f x) fun k => Dv (ek k) f x) + eps * ∫ (x : Space), f x ^ 2) + ∫ (x : Space), Gp s 6 x * gd φ φ x + Gp s 5 x * φ x ^ 2) + ∑ i ∈ range 7, (0 + 2 * 0 + 0)
  simpa only [mul_zero, add_zero, sum_const_zero] using this

lemma solve {m} {Z : ℕ → ℕ → ℝ} (P : psd m fun p q => Z p q - if p = q then 1 / 2 else 0) (z : ℕ → ℝ) : ∃ x : ℕ → ℝ, ∀ p < m, z p = ∑ i ∈ range m, x i * Z i p := by
  let M : Matrix (Fin m) (Fin m) ℝ := fun i j => Z i j
  obtain ⟨x, h⟩ := LinearMap.surjective_of_injective (f := M.vecMulLinear) ((injective_iff_map_eq_zero _).2 fun x h => by
    --> x : Fin m → ℝ;  h : M.vecMulLinear x = 0  ⊢ x = 0
    have e (j : Fin m) : ∑ i : Fin m, x i * Z i j = 0 := congrFun h j
    have := P fun i => if h : i < m then x ⟨i, h⟩ else 0
    --> this : 0 ≤ ∑ i ∈ range m, ∑ j ∈ range m, (if h : i < m then x ⟨i, h⟩ else 0) * (fun p q => Z p q - if p = q then 1 / 2 else 0) i j * if h : j < m then x ⟨j, h⟩ else 0
    rw [sum_comm] at this; simp [sum_range, ← sum_mul, mul_sub, e, Fin.val_inj, mul_right_comm _ (2⁻¹ : ℝ)] at this
    --> this : (∑ i, x i * x i) * 2⁻¹ ≤ 0
    exact dotProduct_self_eq_zero.1 (le_antisymm (by unfold dotProduct; linarith) (sum_nonneg fun _ _ => mul_self_nonneg _))) fun i => z i
  --> x : Fin m → ℝ;  h : M.vecMulLinear x = fun i => z ↑i
  exact ⟨fun i => if h : i < m then x ⟨i, h⟩ else 0, fun p k => (congrFun h ⟨p, k⟩).symm.trans (by simp [sum_range]; /-> p : ℕ;  k : p < m  ⊢ Matrix.vecMul x M ⟨p, k⟩ = ∑ x_1, x x_1 * Z (↑x_1) p -/ rfl)⟩

lemma sum_blk (G k) (f : ℕ → ℝ) : ∑ b ∈ range (G * k), f b = ∑ g ∈ range G, ∑ t ∈ range k, f (g * k + t) := by
  induction G with
  | zero => simp
  | succ n ih => rw [Nat.succ_mul, sum_range_add, ih, sum_range_succ]
lemma sym_tab {P : ℕ → ℕ → ℝ → Prop} {F : ℕ → ℕ → ℝ} (h : ∀ a b, P a b (F a b)) (s : ∀ a b w, P a b w → P b a w) (a b) :
    P a b (if min a b ≤ max a b then F (max a b) (min a b) else 0) := by
  rw [if_pos min_le_max]; rcases le_total a b with l | l
  --> l : a ≤ b  ⊢ P a b (F (max a b) (min a b))
  · simpa [l] using s _ _ _ (h b a)
  --> l : b ≤ a  ⊢ P a b (F (max a b) (min a b))
  · simpa [l] using h a b

/-- Integrals of a pair of Gaussians against a Gaussian at a nucleus. -/
lemma hi_tri {a b q : ℝ} (ha : 0 < a) (hb : 0 < b) {c d e : ℕ → ℝ} {P : Space → ℝ} {w : ℝ}
    (h : HI (fun x => P x * (gs (a + b) (mid a b c d) x * gs q e x)) (ov (a + b) q (dd (mid a b c d) e) * w)) :
    HI (fun x => gs q e x * (P x * (gs a c x * gs b d x))) (exp (-(rm a b * dd c d)) * ov (a + b) q (dd (mid a b c d) e) * w) :=
  (h.mul (exp (-(rm a b * dd c d)))).cg (fun x => by rw [gs_mul ha hb]; ring) (mul_assoc ..)
lemma hi_es {P : Space → ℝ} {w : ℝ → ℝ} {A} (h : ∀ q > 0, HI (fun x => gs q (NX A) x * P x) (w q)) (C j) :
    HI (fun x => es C j 0 (sq3 x (Rn A)) * P x) (∑ t ∈ range (SN C j), SC C j t * w (SA C j t)) :=
  (HI.sum _ fun t => (h _ (SA_pos C j t)).mul (SC C j t)).cg (fun x => by simp only [es_gs, sum_mul, mul_assoc]) rfl
lemma tl_one {a b : ℝ} (ha : 0 < a) (hb : 0 < b) (c d A) : TL (fun η x => rc η x (Rn A) * (gs a c x * gs b d x)) (ov a b (dd c d) * cou (a + b) (dd (mid a b c d) (NX A))) :=
  (TL.mul ⟨_, fun η e => have := Fact.mk e; ((Dc.gs (add_pos ha hb) (mid a b c d)).mulL (Ml.rc (η := η) continuous_id' (continuous_const (y := pt (NX A))))).hi,
    cou_one (add_pos ha hb) (mid a b c d) (NX A)⟩ (exp (-(rm a b * dd c d)))).cg (fun η x => by rw [gs_mul ha hb, mul_left_comm]; rfl) (by rw [ov]; /-> ⊢ gv (a + b) * rexp (-(rm a b * dd c d)) * cou (a + b) (dd (mid a b c d) (NX A)) = rexp (-(rm a b * dd c d)) * (gv (a + b) * cou (a + b) (dd (mid a b c d) (NX A))) -/ ring)

section Pair
variable {s : ℕ} {u v : Space → ℝ} {w : ℝ}
def JU (s : ℕ) (u v : Space → ℝ) (w : ℝ) : Prop := HI (fun x : Space × Space => Uk s x.1 x.2 * (u x.1 * v x.2)) w
lemma JU.symm (h : JU s u v w) : JU s v u w :=
  HI.cg ⟨h.i.swap, (integral_prod_swap _).trans h.e⟩ (fun x => by simp only [Function.comp, Prod.swap, Uk, sq3_comm x.1, mul_comm]) rfl
lemma ju_prim {a b a' b' : ℝ} (ha : 0 < a) (hb : 0 < b) (ha' : 0 < a') (hb' : 0 < b') (s c d c' d') :
    JU s (fun x => gs a c x * gs b d x) (fun x => gs a' c' x * gs b' d' x) (ov a b (dd c d) * ov a' b' (dd c' d') * (CC (14 + s) 0 + ∑ t ∈ range (SN (14 + s) 3),
      SC (14 + s) 3 t * (gv (SA (14 + s) 3 t) / gv (rm (rm (a + b) (a' + b')) (SA (14 + s) 3 t))) * exp (rm (rm (a + b) (a' + b')) (SA (14 + s) 3 t) * -dd (mid a b c d) (mid a' b' c' d')))) := by
  have p := hi_ov ha hb c d; have q := hi_ov ha' hb' c' d'
  --> p : HI (fun x => gs a c x * gs b d x) (ov a b (dd c d))
  --> q : HI (fun x => gs a' c' x * gs b' d' x) (ov a' b' (dd c' d'))
  refine ((HI.mul (E := Space × Space) ⟨p.i.mul_prod q.i, integral_prod_mul (fun x => gs a c x * gs b d x) fun x => gs a' c' x * gs b' d' x⟩ (CC (14 + s) 0)).add
    ((HI.sum (range (SN (14 + s) 3)) fun t => (hi_two (add_pos ha hb) (add_pos ha' hb') (SA_pos (14 + s) 3 t) (mid a b c d) (mid a' b' c' d')).mul (SC (14 + s) 3 t)).mul
      (exp (-(rm a b * dd c d)) * exp (-(rm a' b' * dd c' d'))))).cg (fun x => ?_) ?_
  --> x : Space × Space
  --> ⊢ Uk s x.1 x.2 * ((fun x => gs a c x * gs b d x) x.1 * (fun x => gs a' c' x * gs b' d' x) x.2) = CC (14 + s) 0 * (gs a c x.1 * gs b d x.1 * (gs a' c' x.2 * gs b' d' x.2)) + rexp (-(rm a b * dd c d)) * rexp (-(rm a' b' * dd c' d')) * ∑ i ∈ range (SN (14 + s) 3), SC (14 + s) 3 i * (rexp (-(SA (14 + s) 3 i * sq3 x.1 x.2)) * (gs (a + b) (mid a b c d) x.1 * gs (a' + b') (mid a' b' c' d') x.2))
  · simp only [gs_mul ha hb, gs_mul ha' hb', Uk, es, pow_zero, mul_one, ← mul_assoc (SC ..), ← sum_mul]; ring
  · rw [p.e, q.e]; simp only [mul_left_comm (SC ..) (gv (a + b) * _), ← mul_sum, mul_assoc (SC ..), mul_neg, ov]; ring
def Pk (n h : ℕ) : Prop := ∀ a < n, ∀ b < n, pk a b < 2 * h ∧ UA (pk a b) = max a b ∧ UB (pk a b) = min a b
lemma Pk.un {n h a b} (P : Pk n h) (x : a < n) (y : b < n) (g : ℕ → Space → ℝ) : (fun x => g (UA (pk a b)) x * g (UB (pk a b)) x) = fun x => g a x * g b x := by
  rw [(P a x b y).2.1, (P a x b y).2.2]; /-> ⊢ (fun x => g (max a b) x * g (min a b) x) = fun x => g a x * g b x -/ rcases le_total a b with l | l <;> simp [l, mul_comm]
lemma fold {P : ℕ → ℕ → ℝ → Prop} {F : ℕ → ℕ → ℝ} (H : ∀ a b, P a b (F a b)) (s : ∀ a b w, P a b w → P b a w) {h k l} (x : k < 2 * h) (y : l < 2 * h) :
    P k l (if FJ h k l ≤ FI h k l then F (FI h k l) (FJ h k l) else F (2 * h - 1 - FI h k l) (2 * h - FJ h k l)) := by
  convert sym_tab H s k l using 1
  --> ⊢ … = if min k l ≤ max k l then F (max k l) (min k l) else 0
  unfold FI FJ; rw [if_pos min_le_max]; /-> ⊢ (if (if max k l < h then min k l else 2 * h - min k l) ≤ if max k l < h then max k l else 2 * h - 1 - max k l then F (if max k l < h then max k l else 2 * h - 1 - max k l) (if max k l < h then min k l else 2 * h - min k l) else F (2 * h - 1 - if max k l < h then max k l else 2 * h - 1 - max k l) (2 * h - if max k l < h then min k l else 2 * h - min k l)) = F (max k l) (min k l) -/ split_ifs <;> first | rfl | omega | (congr 1 <;> omega)
lemma half {n h p q} (P : Pk n h) (x : p < n) (y : q < n) {g : ℕ → Space → ℝ} (len : ℕ → ℕ) (c : ℕ → ℕ → ℝ) (ix : ℕ → ℕ → ℕ) {T : ℕ → ℕ → ℝ} {N}
    (hi : ∀ p, ∀ t < len p, ix p t < N) (H : ∀ a < N, ∀ b < N, JU s (fun x => g a x * g b x) v (T a b)) :
    JU s (fun x => lin (len p) (c p) (fun t => g (ix p t)) x * lin (len q) (c q) (fun t => g (ix q t)) x) v
      (∑ t ∈ range (len (UA (pk p q))), c (UA (pk p q)) t * ∑ u ∈ range (len (UB (pk p q))), c (UB (pk p q)) u * T (ix (UA (pk p q)) t) (ix (UB (pk p q)) u)) := by
  rw [← P.un x y fun p => lin (len p) (c p) fun t => g (ix p t)]
  --> ⊢ JU s (fun x => lin (len (UA (pk p q))) (c (UA (pk p q))) (fun t => g (ix (UA (pk p q)) t)) x * lin (len (UB (pk p q))) (c (UB (pk p q))) (fun t => g (ix (UB (pk p q)) t)) x) v …
  refine (HI.sum' _ fun t a => (HI.sum' _ fun u b => HI.mul (H _ (hi _ t (mem_range.1 a)) _ (hi _ u (mem_range.1 b))) _).mul _).cg (fun x => ?_) rfl
  --> x : Space × Space
  --> ⊢ Uk s x.1 x.2 * (… x.1 * v x.2) = ∑ i ∈ range (len (UA (pk p q))), c (UA (pk p q)) i * ∑ i_1 ∈ range (len (UB (pk p q))), c (UB (pk p q)) i_1 * (Uk s x.1 x.2 * ((fun x => g (ix (UA (pk p q)) i) x * g (ix (UB (pk p q)) i_1) x) x.1 * v x.2))
  simp only [lin, sum_mul]; simp only [mul_sum, sum_mul]; (repeat refine sum_congr rfl fun _ _ => ?_); /-> x✝² : x✝³ ∈ range (len (UA (pk p q)));  x✝ : x✝¹ ∈ range (len (UB (pk p q)))  ⊢ Uk s x.1 x.2 * (c (UA (pk p q)) x✝³ * g (ix (UA (pk p q)) x✝³) x.1 * (c (UB (pk p q)) x✝¹ * g (ix (UB (pk p q)) x✝¹) x.1) * v x.2) = c (UA (pk p q)) x✝³ * (c (UB (pk p q)) x✝¹ * (Uk s x.1 x.2 * (g (ix (UA (pk p q)) x✝³) x.1 * g (ix (UB (pk p q)) x✝¹) x.1 * v x.2))) -/ ring

def rot (M : ℕ) (f : ℕ → ℕ → ℝ) (i : ℕ) : ℝ := tal (i / M) (i % M) * f (i / M) (i % M) + tbe (i / M) (i % M) * f (i % M) (i / M)
lemma rot_rot (M) (f g : ℕ → ℕ → ℝ) : ∑ i ∈ range (M * M), rot M f i * rot M g i = S2 M fun p q => f p q * g p q := by
  rw [sum_blk, ← S2, S2_congr (g := fun p q => (tal p q * f p q + tbe p q * f q p) * (tal p q * g p q + tbe p q * g q p)) fun p _ q h => by
    --> p : ℕ;  x✝ : p < M;  q : ℕ;  h : q < M
    --> ⊢ rot M f (p * M + q) * rot M g (p * M + q) = (tal p q * f p q + tbe p q * f q p) * (tal p q * g p q + tbe p q * g q p)
    simp only [rot, Nat.mul_add_mod_of_lt h, show (p * M + q) / M = p by rw [add_comm, Nat.add_mul_div_right _ _ (by omega), Nat.div_eq_of_lt h, zero_add]], ← sub_eq_zero, ← S2_sub]
  --> ⊢ (S2 M fun p q => (tal p q * f p q + tbe p q * f q p) * (tal p q * g p q + tbe p q * g q p) - f p q * g p q) = 0
  refine S2_anti fun p q => ?_
  --> p q : ℕ
  --> ⊢ … + ((tal q p * f q p + tbe q p * f p q) * (tal q p * g q p + tbe q p * g p q) - f q p * g q p) = 0
  have r : RT ^ 2 = 1 / 2 := sq_sqrt (by norm_num)
  rcases eq_or_ne p q with rfl | n
  --> ⊢ (tal p p * f p p + tbe p p * f p p) * (tal p p * g p p + tbe p p * g p p) - f p p * g p p + ((tal p p * f p p + tbe p p * f p p) * (tal p p * g p p + tbe p p * g p p) - f p p * g p p) = 0
  · simp [tal, tbe]
  --> n : p ≠ q
  unfold tal tbe; split_ifs <;> first | omega | linear_combination 2 * (f p q * g p q + f q p * g q p) * r

lemma blocks {n} {bl bp bn : ℕ → ℕ} {bi : ℕ → ℕ → ℕ} (h1 : ∀ i < n, bl i < 4 ∧ bp i < bn (bl i) ∧ bi (bl i) (bp i) = i)
    (h2 : ∀ b < 4, ∀ t < bn b, bi b t < n ∧ bl (bi b t) = b ∧ bp (bi b t) = t) {X V : ℕ → ℕ → ℕ → ℝ} {U N : ℕ → ℕ → ℝ}
    (P1 : psd n fun i j => (if bl i = bl j then V (bl i) (bp i) (bp j) else 0) - U i j)
    (P2 : psd n fun i j => (if bl i = bl j then 2 * X (bl i) (bp i) (bp j) - ∑ u ∈ range (bn (bl i)), X (bl i) (bp i) u * ∑ v ∈ range (bn (bl i)), V (bl i) u v * X (bl i) (bp j) v else 0) - N i j)
    (y : ℕ → ℝ) : ∃ c : ℕ → ℝ, (S2 n fun i j => y i * N i j * y j) ≤ 2 * ∑ i ∈ range n, c i * y i - S2 n fun i j => c i * U i j * c j := by
  have R (f : ℕ → ℕ → ℝ) : ∑ i ∈ range n, f (bl i) (bp i) = ∑ b ∈ range 4, ∑ t ∈ range (bn b), f b t := by
    rw [sum_sigma']; /-> ⊢ ∑ i ∈ range n, f (bl i) (bp i) = ∑ x ∈ (range 4).sigma fun b => range (bn b), f x.fst x.snd -/ refine sum_nbij' (fun i => ⟨bl i, bp i⟩) (fun x => bi x.1 x.2) ?_ ?_ ?_ ?_ ?_ <;> simp +contextual [h1, h2]
  have Q (x : ℕ → ℕ → ℝ) (W : ℕ → ℕ → ℕ → ℝ) : (S2 n fun i j => x (bl i) (bp i) * (if bl i = bl j then W (bl i) (bp i) (bp j) else 0) * x (bl j) (bp j)) =
      ∑ b ∈ range 4, S2 (bn b) fun t u => x b t * W b t u * x b u := by
    refine (R fun b t => ∑ j ∈ range n, x b t * (if b = bl j then W b t (bp j) else 0) * x (bl j) (bp j)).trans (sum_congr rfl fun b m => sum_congr rfl fun t _ => ?_)
    --> b : ℕ;  m : b ∈ range 4;  t : ℕ;  x✝ : t ∈ range (bn b)
    --> ⊢ ∑ j ∈ range n, (x b t * if b = bl j then W b t (bp j) else 0) * x (bl j) (bp j) = ∑ q ∈ range (bn b), (fun t u => x b t * W b t u * x b u) t q
    rw [R fun c u => x b t * (if b = c then W b t u else 0) * x c u]; /-> ⊢ ∑ b_1 ∈ range 4, ∑ t_1 ∈ range (bn b_1), (x b t * if b = b_1 then W b t t_1 else 0) * x b_1 t_1 = … -/ simp [mem_range.1 m]
  let z (b t) := y (bi b t); let c (b u) := ∑ t ∈ range (bn b), z b t * X b t u
  refine ⟨fun i => c (bl i) (bp i), ?_⟩
  --> ⊢ (S2 n fun i j => y i * N i j * y j) ≤ 2 * ∑ i ∈ range n, (fun i => c (bl i) (bp i)) i * y i - S2 n fun i j => (fun i => c (bl i) (bp i)) i * U i j * (fun i => c (bl i) (bp i)) j
  have e (i) (m : i < n) : y i = z (bl i) (bp i) := by simp only [z, (h1 i m).2.2]
  rw [S2_congr fun i a j b => by rw [e i a, e j b], sum_congr rfl fun i a => by rw [e i (mem_range.1 a)]]
  --> ⊢ (S2 n fun i j => z (bl i) (bp i) * N i j * z (bl j) (bp j)) ≤ 2 * ∑ i ∈ range n, (fun i => c (bl i) (bp i)) i * z (bl i) (bp i) - …
  have a := P1 fun i => c (bl i) (bp i); have b := P2 fun i => z (bl i) (bp i)
  --> a : 0 ≤ ∑ i ∈ range n, ∑ j ∈ range n, c (bl i) (bp i) * (fun i j => (if bl i = bl j then V (bl i) (bp i) (bp j) else 0) - U i j) i j * c (bl j) (bp j)
  --> b : 0 ≤ ∑ i ∈ range n, ∑ j ∈ range n, z (bl i) (bp i) * (fun i j => (if bl i = bl j then 2 * X (bl i) (bp i) (bp j) - ∑ u ∈ range (bn (bl i)), X (bl i) (bp i) u * ∑ v ∈ range (bn (bl i)), V (bl i) u v * X (bl i) (bp j) v else 0) - N i j) i j * z (bl j) (bp j)
  simp only [mul_sub, sub_mul, sum_sub_distrib] at a b
  --> a : 0 ≤ ∑ x ∈ range n, ∑ x_1 ∈ range n, (c (bl x) (bp x) * if bl x = bl x_1 then V (bl x) (bp x) (bp x_1) else 0) * c (bl x_1) (bp x_1) - ∑ x ∈ range n, ∑ x_1 ∈ range n, c (bl x) (bp x) * U x x_1 * c (bl x_1) (bp x_1)
  --> b : 0 ≤ ∑ x ∈ range n, ∑ x_1 ∈ range n, (z (bl x) (bp x) * if bl x = bl x_1 then 2 * X (bl x) (bp x) (bp x_1) - ∑ u ∈ range (bn (bl x)), X (bl x) (bp x) u * ∑ v ∈ range (bn (bl x)), V (bl x) u v * X (bl x) (bp x_1) v else 0) * z (bl x_1) (bp x_1) - ∑ x ∈ range n, ∑ x_1 ∈ range n, z (bl x) (bp x) * N x x_1 * z (bl x_1) (bp x_1)
  have q1 := Q c V; have q2 := Q z fun b t s => 2 * X b t s - ∑ u ∈ range (bn b), X b t u * ∑ v ∈ range (bn b), V b u v * X b s v
  --> q1 : (S2 n fun i j => (c (bl i) (bp i) * if bl i = bl j then V (bl i) (bp i) (bp j) else 0) * c (bl j) (bp j)) = ∑ b ∈ range 4, S2 (bn b) fun t u => c b t * V b t u * c b u
  --> q2 : (S2 n fun i j => (z (bl i) (bp i) * if bl i = bl j then 2 * X (bl i) (bp i) (bp j) - ∑ u ∈ range (bn (bl i)), X (bl i) (bp i) u * ∑ v ∈ range (bn (bl i)), V (bl i) u v * X (bl i) (bp j) v else 0) * z (bl j) (bp j)) = ∑ b ∈ range 4, S2 (bn b) fun t u => z b t * (2 * X b t u - ∑ u_1 ∈ range (bn b), X b t u_1 * ∑ v ∈ range (bn b), V b u_1 v * X b u v) * z b u
  have k (b) : (S2 (bn b) fun t s => z b t * (2 * X b t s - ∑ u ∈ range (bn b), X b t u * ∑ v ∈ range (bn b), V b u v * X b s v) * z b s) =
      2 * ∑ t ∈ range (bn b), c b t * z b t - S2 (bn b) fun t u => c b t * V b t u * c b u := by
    simp only [mul_sub, sub_mul, S2_sub]; congr 1
    --> ⊢ (S2 (bn b) fun p q => z b p * (2 * X b p q) * z b q) = 2 * ∑ t ∈ range (bn b), c b t * z b t
    · rw [S2_swap]; simp only [S2, c, sum_mul, mul_sum]; (repeat refine sum_congr rfl fun _ _ => ?_); /-> x✝² : x✝³ ∈ range (bn b);  x✝ : x✝¹ ∈ range (bn b)  ⊢ z b x✝¹ * (2 * X b x✝¹ x✝³) * z b x✝³ = 2 * (z b x✝¹ * X b x✝¹ x✝³ * z b x✝³) -/ ring
    --> ⊢ (S2 (bn b) fun p q => (z b p * ∑ u ∈ range (bn b), X b p u * ∑ v ∈ range (bn b), V b u v * X b q v) * z b q) = …
    refine Eq.trans ?_ ((S4_e (M := bn b) fun t s u v => z b t * X b t u * V b u v * (z b s * X b s v)).trans ?_)
    --> ⊢ … = S4 (bn b) fun t s u v => z b t * X b t u * V b u v * (z b s * X b s v)
    · simp only [S4, S2, sum_mul, mul_sum]; (repeat refine sum_congr rfl fun _ _ => ?_); /-> x✝⁶ : x✝⁷ ∈ range (bn b);  x✝⁴ : x✝⁵ ∈ range (bn b);  x✝² : x✝³ ∈ range (bn b);  x✝ : x✝¹ ∈ range (bn b)  ⊢ z b x✝⁷ * (X b x✝⁷ x✝³ * (V b x✝³ x✝¹ * X b x✝⁵ x✝¹)) * z b x✝⁵ = z b x✝⁷ * X b x✝⁷ x✝³ * V b x✝³ x✝¹ * (z b x✝⁵ * X b x✝⁵ x✝¹) -/ ring
    --> ⊢ (S4 (bn b) fun p q r s => z b r * X b r p * V b p q * (z b s * X b s q)) = …
    · simp only [S4, S2, c, ← mul_sum, ← sum_mul]
  simp only [k, sum_sub_distrib, ← mul_sum] at q2
  --> q2 : … = 2 * ∑ i ∈ range 4, ∑ t ∈ range (bn i), c i t * z i t - ∑ x ∈ range 4, S2 (bn x) fun t u => c x t * V x t u * c x u
  have q3 := R fun b t => c b t * z b t
  --> q3 : ∑ i ∈ range n, c (bl i) (bp i) * z (bl i) (bp i) = ∑ b ∈ range 4, ∑ t ∈ range (bn b), c b t * z b t
  simp only [S2] at q1 q2 ⊢; linarith

lemma bazley (f8 : Fa8) (f9 : Fa9) (hs : s < 2) (h0 : 0 < η) (hη : η ^ 2 ≤ 1e-20) {M} {e : ℕ → Space → ℝ} (he : ∀ p, Dc (e p)) {U N : ℕ → ℕ → ℕ → ℕ → ℝ}
    (hU : ∀ p < M, ∀ q < M, ∀ r < M, ∀ t < M, JU s (fun x => e p x * e r x) (fun x => e q x * e t x) (U p q r t))
    (H : ∀ y : ℕ → ℝ, ∃ c : ℕ → ℝ, (S2 (M * M) fun i j => y i * rot M (fun p q => rot M (N p q) j) i * y j) ≤
      2 * ∑ i ∈ range (M * M), c i * y i - S2 (M * M) fun i j => c i * rot M (fun p q => rot M (U p q) j) i * c j)
    (F : Space × Space → ℝ) (d : Dc F) : ∃ a, HI (fun x => Vs s η x.1 x.2 * F x ^ 2) a ∧
      bil M N (fun p q => ∫ x : Space × Space, e p x.1 * e q x.2 * F x) (fun p q => ∫ x : Space × Space, e p x.1 * e q x.2 * F x) ≤ a := by
  have := Fact.mk h0
  --> this : Fact (0 < η)
  have V := Dc.hi (f := fun x => Vs s η x.1 x.2 * F x ^ 2) (by clear hU H; unfold Vs; /-> ⊢ Dc fun x => ((1 - es (14 + s) 1 0 (sq3 x.1 x.2)) * rc η x.1 x.2 - es (14 + s) 2 0 (sq3 x.1 x.2) + CC (14 + s) 1) * F x ^ 2 -/ dcy)
  --> V : HI (fun x => Vs s η x.1 x.2 * F x ^ 2) (∫ (x : Space × Space), Vs s η x.1 x.2 * F x ^ 2)
  refine ⟨_, V, ?_⟩
  --> ⊢ … ≤ ∫ (x : Space × Space), Vs s η x.1 x.2 * F x ^ 2
  have hz (p q) := (((he p).prod (he q)).mulR d.ml).hi
  --> hz : ∀ (p q : ℕ), HI (fun x => e p x.1 * e q x.2 * F x) (∫ (x : Space × Space), e p x.1 * e q x.2 * F x)
  set z := fun p q => ∫ x : Space × Space, e p x.1 * e q x.2 * F x
  --> ⊢ bil M N z z ≤ ∫ (x : Space × Space), Vs s η x.1 x.2 * F x ^ 2
  obtain ⟨c, l⟩ := H (rot M z)
  --> c : ℕ → ℝ
  --> l : (S2 (M * M) fun i j => rot M z i * rot M (fun p q => rot M (N p q) j) i * rot M z j) ≤ 2 * ∑ i ∈ range (M * M), c i * rot M z i - S2 (M * M) fun i j => c i * rot M (fun p q => rot M (U p q) j) i * c j
  refine le_trans (le_of_eq ?_) (l.trans ?_)
  --> ⊢ bil M N z z = S2 (M * M) fun i j => rot M z i * rot M (fun p q => rot M (N p q) j) i * rot M z j
  · rw [S2_swap]; simp only [S2, ← sum_mul, rot_rot]; simp only [← S2.eq_1, ← S2_mul, mul_comm _ (rot M z _), ← S2_sum]
    --> ⊢ bil M N z z = S2 M fun p q => ∑ i ∈ range (M * M), rot M z i * (z p q * rot M (N p q) i)
    refine S2_congr fun p _ q _ => ?_
    --> p : ℕ;  x✝¹ : p < M;  q : ℕ;  x✝ : q < M  ⊢ S2 M ((fun p q r s => z p q * z r s * N p q r s) p q) = …
    simp only [mul_left_comm (rot M z _), ← mul_sum, rot_rot, mul_assoc, S2_mul]
  --> ⊢ (2 * ∑ i ∈ range (M * M), c i * rot M z i - S2 (M * M) fun i j => c i * rot M (fun p q => rot M (U p q) j) i * c j) ≤ …
  let G (i) (x : Space × Space) := rot M (fun p q => e p x.1 * e q x.2) i
  have a (i) : IP (G i) F (rot M z i) := (IP.two _ _ (IP.symm (hz _ _)) (IP.symm (hz _ _))).symm
  have r {K : Space × Space → ℝ} {w : ℕ → ℕ → ℝ} {i} (m : i ∈ range (M * M)) (h : ∀ p < M, ∀ q < M, IP K (fun x => e p x.1 * e q x.2) (w p q)) : IP K (G i) (rot M w i) := by
    have x := Nat.div_lt_of_lt_mul (mem_range.1 m); have y := Nat.mod_lt i (Nat.zero_lt_of_lt x)
    --> x : i / M < M;  y : i % M < M
    exact IP.two _ _ (h _ x _ y) (h _ y _ x)
  have b (i) (x : i ∈ range (M * M)) (j) (y : j ∈ range (M * M)) := r (K := fun x => Uk s x.1 x.2 * G j x) x fun p a q b =>
    HI.cg (r (K := fun x => Uk s x.1 x.2 * (e p x.1 * e q x.2)) y fun r c t d => HI.cg (hU p a q b r c t d) (fun _ => by ring) rfl) (fun _ => by ring) rfl
  --> b : ∀ i ∈ range (M * M), ∀ j ∈ range (M * M), IP (fun x => Uk s x.1 x.2 * G j x) (G i) (rot M (fun p q => rot M (U p q) j) i)
  simp only [mul_right_comm (c _) _ (c _)]
  --> ⊢ (… - S2 (M * M) fun i j => c i * c j * …) ≤ …
  refine ((HI.mul (IP.l _ c a) 2).sub (HI.sum' _ fun i x => HI.sum' _ fun j y => HI.mul (b i x j y) (c i * c j))).le V fun x =>
    le_of_eq_of_le ?_ (kernel f8 f9 hs h0 hη x.1 x.2 (F x) (lin (M * M) c G x))
  --> x : Space × Space
  --> ⊢ 2 * (lin (M * M) c G x * F x) - ∑ i ∈ range (M * M), ∑ i_1 ∈ range (M * M), c i * c i_1 * ((fun x => Uk s x.1 x.2 * G i_1 x) x * G i x) = 2 * (lin (M * M) c G x * F x) - Uk s x.1 x.2 * (lin (M * M) c G x * lin (M * M) c G x)
  congr 1; rw [lin, sum_mul_sum]; simp only [mul_sum]; (repeat refine sum_congr rfl fun _ _ => ?_); /-> x✝² : x✝³ ∈ range (M * M);  x✝ : x✝¹ ∈ range (M * M)  ⊢ c x✝³ * c x✝¹ * (Uk s x.1 x.2 * G x✝¹ x * G x✝³ x) = Uk s x.1 x.2 * (c x✝³ * G x✝³ x * (c x✝¹ * G x✝¹ x)) -/ ring
end Pair

def ws (s : ℕ) (sk : ℕ → ℕ) (sx : ℕ → ℕ → ℝ) (l : ℕ) (x : Space) : ℝ := wd s (sk l % 4) * gs (wb s (sk l % 4)) (sx l) x
def ks (s : ℕ) (sk : ℕ → ℕ) (sx : ℕ → ℕ → ℝ) (l t : ℕ) : ℝ :=
  if sk l % 4 = sk t % 4 then wg s (sk l % 4) * ov (2 * wb s (sk l % 4)) (2 * wb s (sk t % 4)) (dd (sx l) (sx t)) else 0
lemma onsager (f1 : Fa1) {s} (hs : s < 2) (ns sk sx) : ∃ m : ℕ → ℝ, ∀ (X : Conf) (t : ℝ) (c : ℕ → ℝ),
    0 ≤ t ^ 2 * ((ps fun i j => es (14 + s) 2 0 (sq3 (X i) (X j))) + 10 * ∑ k ∈ range 4, wd s k - 2 * ∑ i, Gp s 0 (X i) + Numerics.SD s) +
      2 * ∑ l ∈ range ns, t * (c l * (∑ i, ws s sk sx l (X i) - m l)) + S2 ns fun l u => ks s sk sx l u * (c l * c u) := by
  have b2 (k) := mul_pos two_pos (wb_pos s k)
  --> b2 : ∀ (k : ℕ), 0 < 2 * wb s k
  let PP (u v : ℕ → Space → ℝ) (w : ℝ) := HI (fun x => ∑ k ∈ range 4, wg s k * (u k x * v k x)) w
  have sy {u v w} (h : PP u v w) : PP v u w := HI.cg h (fun _ => by simp only [mul_comm (u _ _)]) rfl
  have R {ι : Type} (t : Finset ι) {u} {v : ι → ℕ → Space → ℝ} {w : ι → ℝ} (h : ∀ i ∈ t, PP u (v i) (w i)) : PP u (fun k x => ∑ i ∈ t, v i k x) (∑ i ∈ t, w i) :=
    (HI.sum' t h).cg (fun _ => by simp only [mul_sum]; exact sum_comm) rfl
  have Mu {u v w} (c : ℝ) (h : PP u v w) : PP u (fun k x => c * v k x) (c * w) := (HI.mul h c).cg (fun _ => by simp only [mul_sum, mul_left_comm c]) rfl
  let one (j : ℕ) (a c) (k : ℕ) (x) := if k = j % 4 then gs a c x else 0
  let el (y : Space) (k x) := gs (2 * wb s k) (fun k => y (Fin.ofNat 3 k)) x
  have py (y : Space) : (pt fun k => y (Fin.ofNat 3 k)) = y := by ext k; /-> k : Fin 3  ⊢ (pt fun k => y.ofLp (Fin.ofNat 3 k)).ofLp k = y.ofLp k -/ simp [pt]
  have oo (i j) {a b} (ha : 0 < a) (hb : 0 < b) (c d) : PP (one i a c) (one j b d) (if i % 4 = j % 4 then wg s (i % 4) * ov a b (dd c d) else 0) :=
    ((hi_ov ha hb c d).mul (if i % 4 = j % 4 then wg s (i % 4) else 0)).cg (fun x => by simp +contextual [one, Nat.mod_lt, eq_comm (a := j % 4)]) (by simp)
  have eo (y j) {a} (ha : 0 < a) (c) : PP (el y) (one j a c) (wg s (j % 4) * ov (2 * wb s (j % 4)) a (sq3 y (pt c))) :=
    ((hi_ov (b2 (j % 4)) ha (fun k => y (Fin.ofNat 3 k)) c).mul (wg s (j % 4))).cg (fun x => by simp [one, el, Nat.mod_lt]) (by rw [dd_eq, py])
  have ww (k d) : wg s k * ov (2 * wb s k) (2 * wb s k) d = wd s k * exp (-(wb s k * d)) := by
    have := wb_pos s k; have := gv_pos (add_pos (b2 k) (b2 k))
    --> this✝ : 0 < wb s k;  this : 0 < gv (2 * wb s k + 2 * wb s k)
    rw [wg, ov, show rm (2 * wb s k) (2 * wb s k) = wb s k by unfold rm; field_simp; ring, ← mul_assoc, div_mul_cancel₀ _ this.ne']
  have ee (y z) : PP (el y) (el z) (es (14 + s) 2 0 (sq3 y z)) :=
    (HI.sum (range 4) fun k => (hi_ov (b2 k) (b2 k) (fun k => y (Fin.ofNat 3 k)) fun k => z (Fin.ofNat 3 k)).mul (wg s k)).cg (fun _ => rfl)
      (by simp only [ww, dd_eq, py]; /-> y z : Space  ⊢ es (14 + s) 2 0 (sq3 y z) = ∑ x ∈ range 4, wd s x * rexp (-(wb s x * sq3 y z)) -/ simp [es, (f1 s hs).1, SC, SA, wd, wb])
  let σ (k x) := ∑ A ∈ range 7, ∑ t ∈ range (SN (7 * s + A) 0), dSC (7 * s + A) 0 t * one t (PA (7 * s + A) 0 t) (NX A) k x
  have Sg {u} {w : ℕ → ℕ → ℝ} (h : ∀ A t, PP u (one t (PA (7 * s + A) 0 t) (NX A)) (w A t)) : PP u σ _ :=
    R (range 7) fun A _ => R (range (SN (7 * s + A) 0)) fun t _ => Mu (dSC (7 * s + A) 0 t) (h A t)
  --> Sg : ∀ {u : ℕ → Space → ℝ} {w : ℕ → ℕ → ℝ}, (∀ (A t : ℕ), PP u (one t (PA (7 * s + A) 0 t) (NX A)) (w A t)) → PP u σ (∑ i ∈ range 7, ∑ i_1 ∈ range (SN (7 * s + i) 0), dSC (7 * s + i) 0 i_1 * w i i_1)
  let st (l) := one (sk l) (2 * wb s (sk l % 4)) (sx l)
  choose m hm using fun l => (⟨_, Sg fun A t => oo _ t (b2 _) (PA_pos ..) _ _⟩ : ∃ w, PP (st l) σ w)
  --> m : ℕ → ℝ;  hm : ∀ (l : ℕ), PP (st l) σ (m l)
  refine ⟨m, fun X t c => ?_⟩
  --> X : Conf;  t : ℝ;  c : ℕ → ℝ
  have a1 := R univ fun i _ => sy (R univ fun j _ => ee (X i) (X j))
  --> a1 : PP (fun k x => ∑ i, el (X i) k x) (fun k x => ∑ i, el (X i) k x) (∑ i, ∑ i_1, es (14 + s) 2 0 (sq3 (X i) (X i_1)))
  have a2 := R univ fun i _ => sy (show PP (el (X i)) σ (Gp s 0 (X i)) from HI.cg (Sg fun A t => eo _ t (PA_pos ..) _) (fun _ => rfl) <|
    sum_congr rfl fun A k => sum_congr rfl fun t _ => by
      --> i : Fin 10;  x✝¹ : i ∈ univ;  A : ℕ;  k : A ∈ range 7;  t : ℕ;  x✝ : t ∈ range (SN (7 * s + A) 0)
      --> ⊢ SC (7 * s + A) 0 t * SA (7 * s + A) 0 t ^ 0 * rexp (-(SA (7 * s + A) 0 t * sq3 (X i) (Rn A))) = dSC (7 * s + A) 0 t * (wg s (t % 4) * ov (2 * wb s (t % 4)) (PA (7 * s + A) 0 t) (sq3 (X i) (pt (NX A))))
      simp only [SC, SA, if_true, show (7 * s + A) / 7 % 2 = s by have := mem_range.1 k; omega, ov, show pt (NX A) = Rn A from rfl]; /-> ⊢ dSC (7 * s + A) 0 t * wg s (t % 4) * gv (2 * wb s (t % 4) + PA (7 * s + A) 0 t) * rm (2 * wb s (t % 4)) (PA (7 * s + A) 0 t) ^ 0 * rexp (-(rm (2 * wb s (t % 4)) (PA (7 * s + A) 0 t) * sq3 (X i) (Rn A))) = dSC (7 * s + A) 0 t * (wg s (t % 4) * (gv (2 * wb s (t % 4) + PA (7 * s + A) 0 t) * rexp (-(rm (2 * wb s (t % 4)) (PA (7 * s + A) 0 t) * sq3 (X i) (Rn A))))) -/ ring)
  --> a2 : PP σ (fun k x => ∑ i, el (X i) k x) (∑ i, Gp s 0 (X i))
  have a3 : PP σ σ (Numerics.SD s) := Sg fun A t => sy (Sg fun B u => oo t u (PA_pos ..) (PA_pos ..) (NX A) (NX B))
  have a4 := R (range ns) fun l _ => Mu (c l) (sy (R univ fun i _ => sy (show PP (el (X i)) (st l) (ws s sk sx l (X i)) from HI.cg (eo _ _ (b2 _) _) (fun _ => rfl) (ww _ _).symm)))
  --> a4 : PP (fun k x => ∑ i, el (X i) k x) (fun k x => ∑ i ∈ range ns, c i * st i k x) (∑ i ∈ range ns, c i * ∑ i_1, ws s sk sx i (X i_1))
  have a5 := R (range ns) fun l _ => Mu (c l) (sy (hm l))
  --> a5 : PP σ (fun k x => ∑ i ∈ range ns, c i * st i k x) (∑ i ∈ range ns, c i * m i)
  have a6 := R (range ns) fun l _ => Mu (c l) (sy (R (range ns) fun u _ => Mu (c u) (show PP (st l) (st u) (ks s sk sx l u) from oo _ _ (b2 _) (b2 _) _ _)))
  --> a6 : PP (fun k x => ∑ i ∈ range ns, c i * st i k x) (fun k x => ∑ i ∈ range ns, c i * st i k x) (∑ i ∈ range ns, c i * ∑ i_1 ∈ range ns, c i_1 * ks s sk sx i i_1)
  refine ((((((HI.sub a1 (HI.mul a2 2)).add a3).mul (t ^ 2)).add ((HI.sub a4 a5).mul (2 * t))).add a6).nn fun x => ?_).trans_eq ?_
  --> x : Space  ⊢ (long)
  · simp only [mul_sum (range 4), ← sum_add_distrib (s := range 4), ← sum_sub_distrib (s := range 4)]
    --> ⊢ 0 ≤ ∑ x_1 ∈ range 4, (t ^ 2 * (wg s x_1 * ((∑ i, el (X i) x_1 x) * ∑ i, el (X i) x_1 x) - 2 * (wg s x_1 * (σ x_1 x * ∑ i, el (X i) x_1 x)) + wg s x_1 * (σ x_1 x * σ x_1 x)) + 2 * t * (wg s x_1 * ((∑ i, el (X i) x_1 x) * ∑ i ∈ range ns, c i * st i x_1 x) - wg s x_1 * (σ x_1 x * ∑ i ∈ range ns, c i * st i x_1 x)) + wg s x_1 * ((∑ i ∈ range ns, c i * st i x_1 x) * ∑ i ∈ range ns, c i * st i x_1 x))
    refine sum_nonneg fun k h => ?_
    --> k : ℕ;  h : k ∈ range 4
    --> ⊢ 0 ≤ t ^ 2 * (wg s k * ((∑ i, el (X i) k x) * ∑ i, el (X i) k x) - 2 * (wg s k * (σ k x * ∑ i, el (X i) k x)) + wg s k * (σ k x * σ k x)) + 2 * t * (wg s k * ((∑ i, el (X i) k x) * ∑ i ∈ range ns, c i * st i k x) - wg s k * (σ k x * ∑ i ∈ range ns, c i * st i k x)) + wg s k * ((∑ i ∈ range ns, c i * st i k x) * ∑ i ∈ range ns, c i * st i k x)
    have : 0 ≤ wg s k := div_nonneg ((f1 s hs).2 k (mem_range.1 h)) (gv_pos (add_pos (b2 k) (b2 k))).le
    linarith only [mul_nonneg this (sq_nonneg (t * (∑ i, el (X i) k x - σ k x) + ∑ l ∈ range ns, c l * st l k x))]
  --> ⊢ t ^ 2 * (∑ i, ∑ i_1, es (14 + s) 2 0 (sq3 (X i) (X i_1)) - 2 * ∑ i, Gp s 0 (X i) + Numerics.SD s) + 2 * t * (∑ i ∈ range ns, c i * ∑ i_1, ws s sk sx i (X i_1) - ∑ i ∈ range ns, c i * m i) + ∑ i ∈ range ns, c i * ∑ i_1 ∈ range ns, c i_1 * ks s sk sx i i_1 = …
  have z (x) : es (14 + s) 2 0 (sq3 x x) = ∑ k ∈ range 4, wd s k := by simp [es, (f1 s hs).1, SC, wd, sq3]
  refine congrArg₂ _ ?_ (by simp only [S2, mul_sum]; (repeat refine sum_congr rfl fun _ _ => ?_); /-> x✝² : x✝³ ∈ range ns;  x✝ : x✝¹ ∈ range ns  ⊢ c x✝³ * (c x✝¹ * ks s sk sx x✝³ x✝¹) = ks s sk sx x✝³ x✝¹ * (c x✝³ * c x✝¹) -/ ring)
  --> ⊢ t ^ 2 * (∑ i, ∑ i_1, es (14 + s) 2 0 (sq3 (X i) (X i_1)) - 2 * ∑ i, Gp s 0 (X i) + Numerics.SD s) + 2 * t * (∑ i ∈ range ns, c i * ∑ i_1, ws s sk sx i (X i_1) - ∑ i ∈ range ns, c i * m i) = t ^ 2 * ((ps fun i j => es (14 + s) 2 0 (sq3 (X i) (X j))) + 10 * ∑ k ∈ range 4, wd s k - 2 * ∑ i, Gp s 0 (X i) + Numerics.SD s) + 2 * ∑ l ∈ range ns, t * (c l * (∑ i, ws s sk sx l (X i) - m l))
  simp only [ps_eq, z, sum_const, card_univ, Fintype.card_fin, nsmul_eq_mul, ← mul_sum, mul_sub (c _), sum_sub_distrib]; push_cast; /-> ⊢ … = t ^ 2 * (∑ i, ∑ i_1, es (14 + s) 2 0 (sq3 (X i) (X i_1)) - 10 * ∑ k ∈ range 4, wd s k + 10 * ∑ k ∈ range 4, wd s k - 2 * ∑ i, Gp s 0 (X i) + Numerics.SD s) + 2 * (t * (∑ x ∈ range ns, c x * ∑ i, ws s sk sx x (X i) - ∑ x ∈ range ns, c x * m x)) -/ ring

def osrc (s : ℕ) (sk : ℕ → ℕ) (sx : ℕ → ℕ → ℝ) (l : ℕ) (g : Space → ℝ) (x : Space) : ℝ :=
  if h : l < 3 then LAM s / 2 * Dv (ek ⟨l, h⟩) g x else -1 / 2 * (ws s sk sx (l - 3) x * g x)
lemma Dc.ws (s sk sx l) : Dc (ws s sk sx l) := (Dc.gs (wb_pos ..) _).mulL (Ml.const _)

end MS
end

noncomputable section
namespace MS
open Numerics

variable {η : ℝ}
lemma MA_nx {A} (h : A < 7) : NX (MA A) 0 = -NX A 0 ∧ NX (MA A) 1 = -NX A 1 ∧ NX (MA A) 2 = NX A 2 := by interval_cases A <;> simp [MA, NX]
lemma MA_sum {f g : ℕ → ℝ} (h : ∀ A < 7, f (MA A) = g A) : ∑ A ∈ range 7, f A = ∑ A ∈ range 7, g A := by
  rw [← sum_congr rfl fun A m => h A (mem_range.1 m)]; simp [sum_range_succ, MA]; /-> ⊢ f 0 + f 1 + f 2 + f 3 + f 4 + f 5 + f 6 = f 2 + f 3 + f 0 + f 1 + f 4 + f 6 + f 5 -/ ring
lemma md_neg (a b x y) : md a b (-x) (-y) = -md a b x y := by unfold md; /-> ⊢ (a * -x + b * -y) / (a + b) = -((a * x + b * y) / (a + b)) -/ ring
lemma n3_neg (a b c d z) : n3 (-a - -b) (-c - -d) z = n3 (a - b) (c - d) z := by unfold n3; /-> ⊢ (-a - -b) * (-a - -b) + (-c - -d) * (-c - -d) + z * z = (a - b) * (a - b) + (c - d) * (c - d) + z * z -/ ring

lemma Den.hi {F} (d : Den F) {ψ : Conf → ℝ} (t : Test ψ) (i) : HI (fun X : Conf => F (X i) (ψ X) (gr ψ X i)) (∫ X : Conf, F (X i) (ψ X) (gr ψ X i)) :=
  ⟨d.int t (continuous_apply i) (ev i), rfl⟩
lemma HI.ex {F G : Conf → ℝ} {a b : ℝ} (h : HI F a) (l : b ≤ a) (e : ∀ X, G X = F X) : ∃ a, b ≤ a ∧ HI G a := ⟨a, l, h.cg e rfl⟩

lemma energy (f0 : Fa0) (f1 : Fa1) {s} (hs : s < 2) (h0 : 0 < η) {M e ψ S} (C : Ctx e ψ S) (ns sk sx) (A : ℕ → ℕ → ℕ → ℝ)
    (hS : ∀ l < 3, ∀ p q, A l p q = A l q p) (hA : ∀ l p q, A (3 + l) p q = -A (3 + l) q p) {B : ℕ → ℕ → ℝ} {eps cs N : ℝ}
    (H1 : ∀ f : Space → ℝ, Test f → (S2 M fun p q => B p q * ((∫ x, e p x * f x) * ∫ x, e q x * f x)) ≤ (∫ x, Fd s η x (f x) fun k => Dv (ek k) f x) + eps * (∫ x, f x ^ 2) +
      2 * ∑ l ∈ range (3 + ns), S2 M fun p q => A l p q * ((∫ x, osrc s sk sx l (e p) x * f x) * ∫ x, e q x * f x))
    (H2 : 2 * N ≤ ps fun i j => ∫ X : Conf, Vs s η (X i) (X j) * ψ X ^ 2)
    (H3 : (S4 M fun p q r t => (LAM s * ∑ l ∈ range 3, A l p q * A l r t + ∑ l ∈ range ns, A (3 + l) p q * ∑ u ∈ range ns, ks s sk sx l u * A (3 + u) r t) / 2 * Gm e ψ S p q r t) ≤
      cs + (S2 M fun p q => B p q * r1 e ψ p q) + N) :
    ∃ a, -(cs + 10 * eps + 5 * ∑ k ∈ range 4, wd s k + Numerics.SD s / 2 + 45 * CC (14 + s) 1) ≤ a ∧
      HI (fun X => KAP s * kin ψ X + ∑ i, ∑ A ∈ range 7, FL (7 * s + A) A η (X i) (ψ X) (gr ψ X i) +
      (Vr η X - (ps fun i j => es (14 + s) 1 0 (sq3 (X i) (X j)) * rc η (X i) (X j)) / 2) * ψ X ^ 2 + LAM s / 2 * psq ψ X) a := by
  have := Fact.mk h0
  --> this : Fact (0 < η)
  have t := C.st.t
  --> t : Test ψ
  have o := C.one (o := fun l p => osrc s sk sx l (e p)) (Fd_den h0 s) B eps (3 + ns) A (fun l p => by
    --> l p : ℕ  ⊢ Dc (osrc s sk sx l (e p))
    unfold osrc; split_ifs; exacts [((C.sd p).dv _).mulL (Ml.const _), ((C.d p).mulL (Dc.ws ..).ml).mulL (Ml.const _)]) H1
  --> o : (S2 M fun p q => B p q * r1 e ψ p q) ≤ (∑ i, ∫ (X : Conf), Fd s η (X i) (ψ X) (gr ψ X i)) + 10 * eps + 2 * ∑ s_1 ∈ range (3 + ns), S2 M fun p q => A s_1 p q * t1 ψ (osrc s sk sx s_1 (e p)) (e q)
  have W := t.hc (c := fun X => (ps fun i j => es (14 + s) 2 0 (sq3 (X i) (X j))) - 2 * ∑ i, Gp s 0 (X i)) (by unfold ps Gp; /-> ⊢ Continuous fun X => ∑ i, ∑ j ∈ univ.erase i, (fun i j => es (14 + s) 2 0 (sq3 (X i) (X j))) i j - 2 * ∑ i, ∑ A ∈ range 7, es (7 * s + A) 0 0 (sq3 (X i) (Rn A)) -/ fun_prop)
  --> W : HI (fun x => ((ps fun i j => es (14 + s) 2 0 (sq3 (x i) (x j))) - 2 * ∑ i, Gp s 0 (x i)) * ψ x ^ 2) (∫ (x : Conf), ((ps fun i j => es (14 + s) 2 0 (sq3 (x i) (x j))) - 2 * ∑ i, Gp s 0 (x i)) * ψ x ^ 2)
  have V (i j : Fin 10) := t.hc (c := fun X => Vs s η (X i) (X j)) (by unfold Vs; /-> i j : Fin 10  ⊢ Continuous fun X => (1 - es (14 + s) 1 0 (sq3 (X i) (X j))) * rc η (X i) (X j) - es (14 + s) 2 0 (sq3 (X i) (X j)) + CC (14 + s) 1 -/ fun_prop)
  --> V : ∀ (i j : Fin 10), HI (fun x => Vs s η (x i) (x j) * ψ x ^ 2) (∫ (x : Conf), Vs s η (x i) (x j) * ψ x ^ 2)
  have F := HI.sum univ ((Fd_den h0 s).hi t)
  --> F : HI (fun x => ∑ i, Fd s η (x i) (ψ x) (gr ψ x i)) (∑ i, ∫ (X : Conf), Fd s η (X i) (ψ X) (gr ψ X i))
  have V' := HI.ps fun i j _ => V i j
  --> V' : HI (fun X => ps fun i j => Vs s η (X i) (X j) * ψ X ^ 2) (ps fun i j => ∫ (x : Conf), Vs s η (x i) (x j) * ψ x ^ 2)
  have H := ((F.add ((V'.add W).mul (1 / 2))).add (t.psq.hi.mul (LAM s / 2))).sub (t.hn.mul (45 * CC (14 + s) 1))
  refine H.ex ?_ fun X => ?_
  swap
  --> X : Conf
  --> ⊢ … = ∑ i, Fd s η (X i) (ψ X) (gr ψ X i) + 1 / 2 * ((ps fun i j => Vs s η (X i) (X j) * ψ X ^ 2) + ((ps fun i j => es (14 + s) 2 0 (sq3 (X i) (X j))) - 2 * ∑ i, Gp s 0 (X i)) * ψ X ^ 2) + LAM s / 2 * psq ψ X - 45 * CC (14 + s) 1 * ψ X ^ 2
  · have k : kin ψ X = ∑ i, dt (gr ψ X i) (gr ψ X i) := by simp only [kin, dt, gr, Fin.sum_univ_three, pow_two]
    simp only [Fd, Vs, Vr, k, ps_add, ps_left, sum_add_distrib, ← mul_sum, ← sum_mul, sum_const, card_univ, Fintype.card_fin, nsmul_eq_mul]
    simp only [ps, sub_mul (1:ℝ), one_mul, sum_sub_distrib, ← sum_mul, sum_add_distrib, sum_const, card_erase_of_mem (mem_univ _), card_univ, Fintype.card_fin, nsmul_eq_mul]; push_cast; ring
  --> ⊢ … ≤ ((∑ i, ∫ (X : Conf), Fd s η (X i) (ψ X) (gr ψ X i)) + 1 / 2 * ((ps fun i j => ∫ (x : Conf), Vs s η (x i) (x j) * ψ x ^ 2) + ∫ (x : Conf), ((ps fun i j => es (14 + s) 2 0 (sq3 (x i) (x j))) - 2 * ∑ i, Gp s 0 (x i)) * ψ x ^ 2) + LAM s / 2 * ∫ (x : Conf), psq ψ x) - 45 * CC (14 + s) 1 * nrm ψ
  have m1 := (t.psq.hi.add (HI.sum univ fun k : Fin 3 => ((C.mom M (hS k k.2) k).mul 2).add (C.hG M (A k) (A k)))).nn fun X => by
    --> X : Conf
    --> ⊢ 0 ≤ psq ψ X + ∑ i, (2 * ((∑ j, Dv (ev j i) ψ X) * ∑ i_1, Op M e ψ (A ↑i) i_1 X) + (∑ i_1, Op M e ψ (A ↑i) i_1 X) * ∑ i_1, Op M e ψ (A ↑i) i_1 X)
    rw [psq, ← sum_add_distrib]; /-> ⊢ 0 ≤ ∑ x, ((∑ i, Dv (ev i x) ψ X) ^ 2 + (2 * ((∑ j, Dv (ev j x) ψ X) * ∑ i, Op M e ψ (A ↑x) i X) + (∑ i, Op M e ψ (A ↑x) i X) * ∑ i, Op M e ψ (A ↑x) i X)) -/ exact sum_nonneg fun k _ => by linarith [sq_nonneg (∑ i, Dv (ev i k) ψ X + ∑ i, Op M e ψ (A k) i X)]
  --> m1 : 0 ≤ (∫ (x : Conf), psq ψ x) + ∑ i, (2 * (-1 * S2 M fun p q => A (↑i) p q * t1 ψ (Dv (ek i) (e p)) (e q)) + bil M (Gm e ψ S) (A ↑i) (A ↑i))
  replace m1 := mul_nonneg (show 0 ≤ LAM s by have := f0.1; unfold LAM; positivity) m1
  --> m1 : 0 ≤ LAM s * ((∫ (x : Conf), psq ψ x) + …)
  obtain ⟨m, O⟩ := onsager f1 hs ns sk sx
  --> m : ℕ → ℝ
  --> O : ∀ (X : Conf) (t : ℝ) (c : ℕ → ℝ), 0 ≤ t ^ 2 * ((ps fun i j => es (14 + s) 2 0 (sq3 (X i) (X j))) + 10 * ∑ k ∈ range 4, wd s k - 2 * ∑ i, Gp s 0 (X i) + Numerics.SD s) + 2 * ∑ l ∈ range ns, t * (c l * (∑ i, ws s sk sx l (X i) - m l)) + S2 ns fun l u => ks s sk sx l u * (c l * c u)
  have m2 := (((W.add (t.hn.mul (10 * ∑ k ∈ range 4, wd s k + Numerics.SD s))).add ((HI.sum (range ns) fun l => C.pot M (hA l) (Dc.ws s sk sx l) (m l)).mul 2)).add
    (HI.s2 ns fun l u => (C.hG M (A (3 + l)) (A (3 + u))).mul (ks s sk sx l u))).nn fun X => (O X (ψ X) fun l => ∑ i, Op M e ψ (A (3 + l)) i X).trans_eq (by ring)
  --> m2 : 0 ≤ ((∫ (x : Conf), ((ps fun i j => es (14 + s) 2 0 (sq3 (x i) (x j))) - 2 * ∑ i, Gp s 0 (x i)) * ψ x ^ 2) + (10 * ∑ k ∈ range 4, wd s k + Numerics.SD s) * nrm ψ + 2 * ∑ i ∈ range ns, S2 M fun p q => A (3 + i) p q * t1 ψ (fun x => ws s sk sx i x * e p x) (e q)) + S2 ns fun l u => ks s sk sx l u * bil M (Gm e ψ S) (A (3 + l)) (A (3 + u))
  have e3 := S4_congr (M := M) fun p q r t => show (LAM s * ∑ l ∈ range 3, A l p q * A l r t + ∑ l ∈ range ns, A (3 + l) p q * ∑ u ∈ range ns, ks s sk sx l u * A (3 + u) r t) / 2 * Gm e ψ S p q r t =
      1 / 2 * (LAM s * ∑ l : Fin 3, A l p q * A l r t * Gm e ψ S p q r t + ∑ l ∈ range ns, ∑ u ∈ range ns, ks s sk sx l u * (A (3 + l) p q * A (3 + u) r t * Gm e ψ S p q r t)) by
    simp only [← mul_assoc (ks ..) _ (Gm ..), ← sum_mul]; simp only [mul_left_comm (ks ..), ← mul_sum, sum_range (n := 3)]; /-> ⊢ (LAM s * ∑ i, A (↑i) p q * A (↑i) r t + …) / 2 * Gm e ψ S p q r t = 1 / 2 * (LAM s * ((∑ i, A (↑i) p q * A (↑i) r t) * Gm e ψ S p q r t) + (∑ x ∈ range ns, A (3 + x) p q * ∑ i ∈ range ns, ks s sk sx x i * A (3 + i) r t) * Gm e ψ S p q r t) -/ ring
  --> e3 : (S4 M fun p q r t => (LAM s * ∑ l ∈ range 3, A l p q * A l r t + ∑ l ∈ range ns, A (3 + l) p q * ∑ u ∈ range ns, ks s sk sx l u * A (3 + u) r t) / 2 * Gm e ψ S p q r t) = S4 M fun p q r t => 1 / 2 * (LAM s * ∑ l, A (↑l) p q * A (↑l) r t * Gm e ψ S p q r t + ∑ l ∈ range ns, ∑ u ∈ range ns, ks s sk sx l u * (A (3 + l) p q * A (3 + u) r t * Gm e ψ S p q r t))
  rw [e3] at H3; simp only [S4_mul, S4_add, S4_sum, ← bil.eq_1] at H3
  --> H3 : 1 / 2 * (LAM s * ∑ x, bil M (Gm e ψ S) (A ↑x) (A ↑x) + ∑ x ∈ range ns, ∑ x_1 ∈ range ns, ks s sk sx x x_1 * bil M (Gm e ψ S) (A (3 + x)) (A (3 + x_1))) ≤ …
  have tm (c : ℝ) (u v : Space → ℝ) : t1 ψ (fun x => c * u x) v = c * t1 ψ u v := by simp only [t1, ip, Eo, mul_sum, mul_assoc, mul_left_comm _ c, integral_const_mul]
  rw [sum_range_add, sum_range (n := 3)] at o; unfold osrc at o
  --> o : … ≤ … + 2 * ((∑ i, S2 M fun p q => A (↑i) p q * t1 ψ (fun x => if h : ↑i < 3 then LAM s / 2 * Dv (ek ⟨↑i, h⟩) (e p) x else -1 / 2 * (ws s sk sx (↑i - 3) x * e p x)) (e q)) + ∑ x ∈ range ns, S2 M fun p q => A (3 + x) p q * t1 ψ (fun x_1 => if h : 3 + x < 3 then LAM s / 2 * Dv (ek ⟨3 + x, h⟩) (e p) x_1 else -1 / 2 * (ws s sk sx (3 + x - 3) x_1 * e p x_1)) (e q))
  simp only [Fin.is_lt, dite_true, Fin.eta, add_lt_iff_neg_left, Nat.not_lt_zero, dite_false, Nat.add_sub_cancel_left, tm, mul_left_comm (A ..), S2_mul, ← mul_sum] at o
  --> o : … ≤ … + 2 * ((LAM s / 2 * ∑ i, S2 M fun p q => A (↑i) p q * t1 ψ (Dv (ek i) (e p)) (e q)) + -1 / 2 * ∑ i ∈ range ns, S2 M fun p q => A (3 + i) p q * t1 ψ (fun x => ws s sk sx i x * e p x) (e q))
  simp only [sum_add_distrib, ← mul_sum, C.st.n, S2.eq_1 ns] at m1 m2 ⊢
  --> m1 : 0 ≤ LAM s * ((∫ (x : Conf), psq ψ x) + (2 * (-1 * ∑ i, …) + ∑ x, bil M (Gm e ψ S) (A ↑x) (A ↑x)))
  --> m2 : 0 ≤ (… + … * 1 + …) + ∑ p ∈ range ns, ∑ q ∈ range ns, ks s sk sx p q * bil M (Gm e ψ S) (A (3 + p)) (A (3 + q))
  --> ⊢ … ≤ … - 45 * CC (14 + s) 1 * 1
  linarith only [o, H2, H3, m1, m2]

end MS
end

noncomputable section
namespace MS
open Numerics

variable {η E : ℝ}
def pd (f : Fin 10 → Space → ℝ) (X : Conf) : ℝ := ∏ l, f l (X l)
lemma Dc.pd {f : Fin 10 → Space → ℝ} (h : ∀ l, Dc (f l)) : Dc (pd f) := by
  refine ⟨continuous_finset_prod _ fun l _ => ((h l).one l).c, fun b b0 => ?_⟩
  --> b : ℝ;  b0 : 0 ≤ b  ⊢ ∃ C, ∀ (x : Conf), |MS.pd f x| * rexp (b * ‖x‖) ≤ C
  choose C hC using fun l => (h l).b b b0
  --> C : Fin 10 → ℝ;  hC : ∀ (l : Fin 10) (x : Space), |f l x| * rexp (b * ‖x‖) ≤ C l
  refine ⟨∏ l, C l, fun X => le_trans ?_ (prod_le_prod (fun _ _ => by positivity) fun l _ => hC l (X l))⟩
  --> X : Conf  ⊢ |MS.pd f X| * rexp (b * ‖X‖) ≤ ∏ i, |f i (X i)| * rexp (b * ‖X i‖)
  rw [prod_mul_distrib, ← abs_prod, ← exp_sum, ← mul_sum, MS.pd]; gcongr
  --> ⊢ ‖X‖ ≤ ∑ i, ‖X i‖
  exact (pi_norm_le_iff_of_nonneg (by positivity)).2 fun i => single_le_sum (f := fun i => ‖X i‖) (fun _ _ => norm_nonneg _) (mem_univ i)
lemma pd_upd (f : Fin 10 → Space → ℝ) (i u X) : pd (Function.update f i u) X = u (X i) * ∏ l ∈ univ.erase i, f l (X l) := by
  rw [pd, ← mul_prod_erase _ _ (mem_univ i), Function.update_self]; exact congrArg _ (prod_congr rfl fun l h => by rw [Function.update_of_ne (ne_of_mem_erase h)])
lemma Dv_pd {f : Fin 10 → Space → ℝ} (h : ∀ l, MS.SD (f l)) (v : Conf) : Dv v (pd f) = fun X => ∑ i, Dv (v i) (f i) (X i) * ∏ l ∈ univ.erase i, f l (X l) := by
  ext X; unfold pd
  --> X : Conf
  --> ⊢ Dv v (fun X => ∏ l, f l (X l)) X = ∑ i, Dv (v i) (f i) (X i) * ∏ l ∈ univ.erase i, f l (X l)
  rw [Dv, fderiv_finset_prod (g := fun l (X : Conf) => f l (X l)) fun l _ => sm_diff ((h l).s.comp (by fun_prop)) X, ContinuousLinearMap.sum_apply]
  --> ⊢ ∑ i, ((∏ j ∈ univ.erase i, f j (X j)) • fderiv ℝ (fun X => f i (X i)) X) v = …
  exact sum_congr rfl fun i _ => (mul_comm _ _).trans (congrArg (· * _) (Dv_aff (T := fun X : Conf => X i) (u := v) (h i).s (by fun_prop) fun _ => rfl))
lemma SD.pd {f : Fin 10 → Space → ℝ} (h : ∀ l, MS.SD (f l)) : MS.SD (pd f) :=
  ⟨contDiff_prod fun l _ => (h l).s.comp (by fun_prop), Dc.pd fun l => (h l).d, fun v => by
    --> ⊢ Dc (Dv v (MS.pd f))
    simp only [Dv_pd h, ← pd_upd]; /-> ⊢ Dc fun X => ∑ x, MS.pd (Function.update f x (Dv (v x) (f x))) X -/ exact Dc.sum _ fun i => Dc.pd fun l => by rw [Function.update_apply]; split; /-> i l : Fin 10;  h✝ : l = i  ⊢ Dc (Dv (v i) (f i)) -/ exacts [(h i).dv _, (h l).d]⟩
lemma hi_pd {f : Fin 10 → Space → ℝ} (h : ∀ l, Dc (f l)) {u} (d : Dc u) (i) :
    HI (fun X : Conf => u (X i) * ∏ l ∈ univ.erase i, f l (X l)) ((∫ x, u x) * ∏ l ∈ univ.erase i, ∫ x, f l x) := by
  simp only [← pd_upd]
  --> ⊢ HI (fun X => pd (Function.update f i u) X) ((∫ (x : Space), u x) * ∏ l ∈ univ.erase i, ∫ (x : Space), f l x)
  refine ⟨(Dc.pd fun l => by rw [Function.update_apply]; split; exacts [d, h l]).int, (integral_fintype_prod_volume_eq_prod _).trans ?_⟩
  --> ⊢ ∏ i_1, ∫ (x : Space), Function.update f i u i_1 x = (∫ (x : Space), u x) * …
  rw [← mul_prod_erase _ _ (mem_univ i), Function.update_self]; /-> ⊢ (∫ (x : Space), u x) * ∏ x ∈ univ.erase i, ∫ (x_1 : Space), Function.update f i u x x_1 = … -/ exact congrArg _ (prod_congr rfl fun l h => by rw [Function.update_of_ne (ne_of_mem_erase h)])
def JC (η : ℝ) (u v : Space → ℝ) : ℝ := ∫ p : Space × Space, rc η p.1 p.2 * (u p.1 * v p.2)
lemma hi_JC [Fact (0 < η)] {u v : Space → ℝ} (a : Dc u) (b : Dc v) : HI (fun p : Space × Space => rc η p.1 p.2 * (u p.1 * v p.2)) (JC η u v) :=
  ((a.prod b).mulL (Ml.rc continuous_fst continuous_snd)).hi
lemma hi_pd2 [Fact (0 < η)] {f : Fin 10 → Space → ℝ} (h : ∀ l, Dc (f l)) {i j} (n : i ≠ j) :
    HI (fun X : Conf => rc η (X i) (X j) * pd f X) (JC η (f i) (f j) * ∏ l ∈ (univ.erase i).erase j, ∫ x, f l x) := by
  obtain ⟨w, hw, -⟩ := ex_w
  --> w : Space → ℝ;  hw : HI w 1
  have H := ((Dc.pd h).mulL (Ml.rc (η := η) (continuous_apply i) (continuous_apply j))).hi
  --> H : HI (fun x => rc η (x i) (x j) * pd f x) (∫ (x : Conf), rc η (x i) (x j) * pd f x)
  have sp (a b : Fin 10 → ℝ) (e : ∀ l, l ≠ i → l ≠ j → a l = b l) : ∏ l, a l = a i * a j * ∏ l ∈ (univ.erase i).erase j, b l := by
    rw [← mul_prod_erase _ _ (mem_univ i), ← mul_prod_erase _ _ (show j ∈ univ.erase i by simp [n.symm]), ← mul_assoc]
    --> ⊢ a i * a j * ∏ x ∈ (univ.erase i).erase j, a x = a i * a j * ∏ l ∈ (univ.erase i).erase j, b l
    exact congrArg _ (prod_congr rfl fun l m => e l (ne_of_mem_erase (mem_of_mem_erase m)) (ne_of_mem_erase m))
  refine ⟨H.i, (slice_hi hw (slice_hi hw H j) i).e.symm.trans ?_⟩
  --> ⊢ ∫ (x : Conf), w (x i) * ∫ (y : Space), w (Function.update x i y j) * ∫ (y_1 : Space), rc η (Function.update (Function.update x i y) j y_1 i) (Function.update (Function.update x i y) j y_1 j) * pd f (Function.update (Function.update x i y) j y_1) = JC η (f i) (f j) * …
  have k := integral_fintype_prod_volume_eq_prod fun l => if l = i ∨ l = j then w else f l
  --> k : ∫ (x : Fin 10 → Space), ∏ i_1, (if i_1 = i ∨ i_1 = j then w else f i_1) (x i_1) = ∏ i_1, ∫ (x : Space), (if i_1 = i ∨ i_1 = j then w else f i_1) x
  rw [sp _ (fun l => ∫ x, f l x) (by simp +contextual)] at k; simp only [true_or, or_true, if_true, hw.e, one_mul] at k
  --> k : … = ∏ l ∈ (univ.erase i).erase j, ∫ (x : Space), f l x
  rw [← k, ← integral_const_mul]; congr 1; ext X
  --> X : Conf
  --> ⊢ w (X i) * ∫ (y : Space), w (Function.update X i y j) * ∫ (y_1 : Space), rc η (Function.update (Function.update X i y) j y_1 i) (Function.update (Function.update X i y) j y_1 j) * pd f (Function.update (Function.update X i y) j y_1) = JC η (f i) (f j) * ∏ i_1, (if i_1 = i ∨ i_1 = j then w else f i_1) (X i_1)
  rw [sp _ (fun l => f l (X l)) (by simp +contextual), JC, Measure.volume_eq_prod, integral_prod _ (hi_JC (h i) (h j)).i]
  --> ⊢ … = (∫ (x : Space) (y : Space), rc η (x, y).1 (x, y).2 * (f i (x, y).1 * f j (x, y).2)) * ((if i = i ∨ i = j then w else f i) (X i) * (if j = i ∨ j = j then w else f j) (X j) * ∏ l ∈ (univ.erase i).erase j, f l (X l))
  have e (x y) : pd f (Function.update (Function.update X i x) j y) = _ := sp _ (fun l => f l (X l)) (by simp +contextual)
  --> e : ∀ (x y : Space), pd f (Function.update (Function.update X i x) j y) = f i (Function.update (Function.update X i x) j y i) * f j (Function.update (Function.update X i x) j y j) * ∏ l ∈ (univ.erase i).erase j, f l (X l)
  simp only [e, Function.update_self, Function.update_of_ne n, Function.update_of_ne n.symm, true_or, or_true, if_true, ← mul_assoc (rc ..) (_ * _), integral_mul_const, integral_const_mul]; /-> ⊢ w (X i) * (w (X j) * ((∫ (a : Space) (a_1 : Space), rc η a a_1 * (f i a * f j a_1)) * …)) = (∫ (x : Space) (y : Space), rc η x y * (f i x * f j y)) * (w (X i) * w (X j) * ∏ l ∈ (univ.erase i).erase j, f l (X l)) -/ ring

def ho (η E : ℝ) (f g : Space → ℝ) (x : Space) : ℝ := gd f g x / 2 - (vn η x + E / 10) * (f x * g x)
lemma Dc.ho [Fact (0 < η)] {f g} (a : MS.SD f) (b : MS.SD g) : Dc (ho η E f g) := by
  have := Dc.gd a b; have := a.d; have := b.d; unfold MS.ho vn; /-> this✝¹ : Dc (MS.gd f g);  this✝ : Dc f;  this : Dc g  ⊢ Dc fun x => MS.gd f g x / 2 - (∑ A ∈ range 7, Zn A * rc η x (Rn A) + E / 10) * (f x * g x) -/ dcy
lemma bf_pd [Fact (0 < η)] {f g : Fin 10 → Space → ℝ} (a : ∀ l, MS.SD (f l)) (b : ∀ l, MS.SD (g l)) :
    bf (fun X => Vr η X - E) (pd f) (pd g) = ∑ i, (∫ x, ho η E (f i) (g i) x) * (∏ l ∈ univ.erase i, ∫ x, f l x * g l x) +
      1 / 2 * ps fun i j => JC η (fun x => f i x * g i x) (fun x => f j x * g j x) * ∏ l ∈ (univ.erase i).erase j, ∫ x, f l x * g l x := by
  have d (l) := (a l).d.mulR (b l).d.ml
  --> d : ∀ (l : Fin 10), Dc fun x => f l x * g l x
  refine (((HI.sum univ fun i => hi_pd d (Dc.ho (a i) (b i)) i).add ((HI.ps fun i j n => hi_pd2 d n).mul _)).cg (fun X => ?_) rfl).e
  --> X : Conf
  --> ⊢ dens (fun X => Vr η X - E) (pd f) (pd g) X = ∑ i, ho η E (f i) (g i) (X i) * ∏ l ∈ univ.erase i, f l (X l) * g l (X l) + 1 / 2 * ps fun i j => rc η (X i) (X j) * pd (fun l x => f l x * g l x) X
  have e (i k) (F : Fin 10 → ℝ) (f : Fin 10 → Space → ℝ) : ∑ j, Dv (ev i k j) (f j) (X j) * F j = Dv (ek k) (f i) (X i) * F i := by
    rw [Fintype.sum_eq_single i fun j n => by simp [ev, n, Dv]]; /-> ⊢ Dv (ev i k i) (f i) (X i) * F i = Dv (ek k) (f i) (X i) * F i -/ simp [ev]
  have o (i) : ho η E (f i) (g i) (X i) * ∏ l ∈ univ.erase i, f l (X l) * g l (X l) =
      (∑ k, Dv (ev i k) (pd f) X * Dv (ev i k) (pd g) X) / 2 - (vn η (X i) + E / 10) * (pd f X * pd g X) := by
    simp only [Dv_pd a, Dv_pd b, e, pd, ← mul_prod_erase univ _ (mem_univ i), prod_mul_distrib, ho, gd, Fin.sum_univ_three]; ring
  rw [show pd (fun l x => f l x * g l x) X = pd f X * pd g X from prod_mul_distrib]
  --> ⊢ … = … + 1 / 2 * ps fun i j => rc η (X i) (X j) * (pd f X * pd g X)
  simp only [o, dens, Vr, ps, sum_sub_distrib, ← sum_div, ← sum_mul, sum_add_distrib, sum_const, card_univ, Fintype.card_fin, nsmul_eq_mul]; push_cast; /-> ⊢ (∑ i, ∑ k, Dv (ev i k) (pd f) X * Dv (ev i k) (pd g) X) / 2 + ((∑ x, ∑ x_1 ∈ univ.erase x, rc η (X x) (X x_1)) / 2 - ∑ i, vn η (X i) - E) * (pd f X * pd g X) = (∑ i, ∑ k, Dv (ev i k) (pd f) X * Dv (ev i k) (pd g) X) / 2 - (∑ i, vn η (X i) + 10 * E / 10) * (pd f X * pd g X) + 1 / 2 * ((∑ i, ∑ i_1 ∈ univ.erase i, rc η (X i) (X i_1)) * (pd f X * pd g X)) -/ ring

def pr : Fin 10 → Fin 5 := ![0, 1, 2, 3, 4, 0, 1, 2, 3, 4]
lemma geminal [Fact (0 < η)] (P : Pos fun X => Vr η X - E) {m} {u : Fin 5 → Fin m → Space → ℝ} (sd : ∀ a t, MS.SD (u a t))
    (on : ∀ a t b s, ∫ x, u a t x * u b s x = if a = b ∧ t = s then 1 else 0) {c : Fin 5 → Fin m → ℝ} (hc : ∀ a, ∑ t, c a t ^ 2 = 1) :
    0 ≤ ∑ a, (2 * ∑ t, c a t ^ 2 * (∫ x, ho η E (u a t) (u a t) x) + (∑ t, ∑ s, c a t * c a s * JC η (fun x => u a t x * u a s x) (fun x => u a t x * u a s x) +
      ∑ b, (if a = b then 0 else 1) * (2 * ∑ t, ∑ s, c a t ^ 2 * c b s ^ 2 * JC η (fun x => u a t x * u a t x) (fun x => u b s x * u b s x) -
        ∑ t, ∑ s, c a t ^ 2 * c b s ^ 2 * JC η (fun x => u a t x * u b s x) fun x => u b s x * u a t x))) := by
  let U (k : Fin 5 → Fin m) (l) := u (pr l) (k (pr l))
  let C (k : Fin 5 → Fin m) := ∏ a, c a (k a)
  have us (k l) : MS.SD (U k l) := sd ..
  let T (s : Finset (Fin 10)) (σ : Pm) (F : (Fin 5 → Fin m) → (Fin 5 → Fin m) → ℝ) := ∑ k', C k' * ∑ k, C k * (F k k' * ∏ l ∈ s, ∫ x, U k l x * U k' (σ.symm l) x)
  have T0 {s σ} (F) (g : σ ∈ GG) (n : ¬∀ l ∈ s, σ l = l) : T s σ F = 0 := by
    simp only [not_forall] at n; obtain ⟨l, h, n⟩ := n
    --> l : Fin 10;  h : l ∈ s;  n : ¬σ l = l
    have : pr l ≠ pr (σ.symm l) := fun e => n (σ.eq_symm_apply.1 ((by decide : ∀ i j : Fin 10, pr i = pr j → (i.val < 5 ↔ j.val < 5) → i = j) _ _ e (by simpa using mem_GG.1 g (σ.symm l))))
    exact sum_eq_zero fun k' _ => mul_eq_zero_of_right _ (sum_eq_zero fun k _ => by rw [prod_eq_zero h (by simp [U, on, this])]; /-> k' : Fin 5 → Fin m;  x✝¹ : k' ∈ univ;  k : Fin 5 → Fin m;  x✝ : k ∈ univ  ⊢ C k * (F k k' * 0) = 0 -/ simp)
  have T1 {s} {σ : Pm} (F) (n : ∀ l ∈ s, σ l = l) : T s σ F = ∑ k', C k' * ∑ k, C k * (F k k' * if ∀ l ∈ s, k (pr l) = k' (pr l) then 1 else 0) := by
    simp only [T]; congr! 5 with k' _ k _
    --> k' : Fin 5 → Fin m;  a✝¹ : k' ∈ univ;  k : Fin 5 → Fin m;  a✝ : k ∈ univ
    --> ⊢ ∏ l ∈ s, ∫ (x : Space), U k l x * U k' ((Equiv.symm σ) l) x = if ∀ l ∈ s, k (pr l) = k' (pr l) then 1 else 0
    rw [prod_congr rfl (g := fun l => if k (pr l) = k' (pr l) then 1 else 0) fun l h => by simp [U, on, σ.symm_apply_eq.2 (n l h).symm], prod_boole]; /-> ⊢ (if ∀ i ∈ s, k (pr i) = k' (pr i) then 1 else 0) = if ∀ l ∈ s, k (pr l) = k' (pr l) then 1 else 0 -/ congr
  have T2 {s} {σ : Pm} (F) (n : ∀ l ∈ s, σ l = l) (o : ∀ a, ∃ l ∈ s, pr l = a) : T s σ F = ∑ k, C k ^ 2 * F k k := by
    have (k k' : Fin 5 → Fin m) : (∀ l ∈ s, k (pr l) = k' (pr l)) ↔ k = k' := ⟨fun h => funext fun a => by obtain ⟨l, m, rfl⟩ := o a; exact h l m, by simp +contextual⟩
    rw [T1 F n]; /-> ⊢ ∑ k', C k' * ∑ k, C k * (F k k' * if ∀ l ∈ s, k (pr l) = k' (pr l) then 1 else 0) = ∑ k, C k ^ 2 * F k k -/ simp only [this, mul_ite, mul_one, mul_zero, sum_ite_eq', mem_univ, if_true, pow_two, mul_assoc]
  have M (s : Finset (Fin 5)) (f : Fin 5 → Fin m → ℝ) : ∑ k, C k ^ 2 * ∏ a ∈ s, f a (k a) = ∏ a ∈ s, ∑ t, c a t ^ 2 * f a t := by
    simp only [← Fintype.prod_ite_mem s, C, ← prod_pow, ← prod_mul_distrib]
    --> ⊢ (∑ x, ∏ x_1, c x_1 (x x_1) ^ 2 * if x_1 ∈ s then f x_1 (x x_1) else 1) = ∏ i, if i ∈ s then ∑ t, c i t ^ 2 * f i t else 1
    rw [← Fintype.prod_sum fun a t => c a t ^ 2 * if a ∈ s then f a t else 1]; /-> ⊢ (∏ i, ∑ j, c i j ^ 2 * if i ∈ s then f i j else 1) = ∏ i, if i ∈ s then ∑ t, c i t ^ 2 * f i t else 1 -/ exact prod_congr rfl fun a _ => by split_ifs <;> simp [hc]
  have M2 {a b} (n : a ≠ b) (F : Fin m → Fin m → ℝ) : ∑ k, C k ^ 2 * F (k a) (k b) = ∑ t, ∑ s, c a t ^ 2 * c b s ^ 2 * F t s := by
    have := sum_congr (s₁ := univ) rfl fun t _ => M {a, b} fun d s => if d = a then (if s = t then 1 else 0) else F t s
    --> this : (∑ t, ∑ k, C k ^ 2 * ∏ a_1 ∈ {a, b}, if a_1 = a then if k a_1 = t then 1 else 0 else F t (k a_1)) = ∑ t, ∏ a_1 ∈ {a, b}, ∑ t_1, c a_1 t_1 ^ 2 * if a_1 = a then if t_1 = t then 1 else 0 else F t t_1
    rw [sum_comm] at this; /-> this : (∑ y, ∑ x, C y ^ 2 * ∏ a_1 ∈ {a, b}, if a_1 = a then if y a_1 = x then 1 else 0 else F x (y a_1)) = … -/ simpa [prod_pair n, n.symm, mul_sum, mul_assoc] using this
  have A (i) : ∑ σ ∈ GG, sg σ * T (univ.erase i) σ (fun k k' => ∫ x, ho η E (U k i) (U k' (σ.symm i)) x) = ∑ t, c (pr i) t ^ 2 * ∫ x, ho η E (u (pr i) t) (u (pr i) t) x := by
    rw [sum_eq_single_of_mem 1 one_GG fun σ g n => mul_eq_zero_of_right _ (T0 _ g fun h => n ?_), sg_one, one_mul, T2 _ (fun _ _ => rfl) ((by decide : ∀ i a, ∃ l ∈ univ.erase i, pr l = a) i)]
    --> ⊢ ∑ k, C k ^ 2 * ∫ (x : Space), ho η E (U k i) (U k ((Equiv.symm 1) i)) x = …
    · have := M {pr i} fun a t => ∫ x, ho η E (u a t) (u a t) x
      --> this : ∑ k, C k ^ 2 * ∏ a ∈ {pr i}, ∫ (x : Space), ho η E (u a (k a)) (u a (k a)) x = ∏ a ∈ {pr i}, ∑ t, c a t ^ 2 * ∫ (x : Space), ho η E (u a t) (u a t) x
      simp only [prod_singleton] at this; /-> this : ∑ x, C x ^ 2 * ∫ (x_1 : Space), ho η E (u (pr i) (x (pr i))) (u (pr i) (x (pr i))) x_1 = ∑ t, c (pr i) t ^ 2 * ∫ (x : Space), ho η E (u (pr i) t) (u (pr i) t) x -/ exact this
    --> σ : Pm;  g : σ ∈ GG;  n : σ ≠ 1;  h : ∀ l ∈ univ.erase i, σ l = l  ⊢ σ = 1
    ext1 l; by_contra n; have := h l; have := h (σ l); simp only [mem_erase, mem_univ, and_true, σ.injective.eq_iff, Equiv.Perm.one_apply] at *
    --> l : Fin 10;  n : ¬σ l = l;  h : ∀ (l : Fin 10), l ≠ i → σ l = l;  this✝ : l ≠ i → σ l = l
    --> this : σ l ≠ i → σ l = l  ⊢ False
    clear * - this h n; grind
  let Pa (a) := ∑ t, ∑ s, c a t * c a s * JC η (fun x => u a t x * u a s x) (fun x => u a t x * u a s x)
  let Jd (a b) := ∑ t, ∑ s, c a t ^ 2 * c b s ^ 2 * JC η (fun x => u a t x * u a t x) (fun x => u b s x * u b s x)
  let Kx (a b) := ∑ t, ∑ s, c a t ^ 2 * c b s ^ 2 * JC η (fun x => u a t x * u b s x) fun x => u b s x * u a t x
  have B (i j) (n : i ≠ j) : ∑ σ ∈ GG, sg σ * T ((univ.erase i).erase j) σ (fun k k' => JC η (fun x => U k i x * U k' (σ.symm i) x) fun x => U k j x * U k' (σ.symm j) x) =
      if pr i = pr j then Pa (pr i) else Jd (pr i) (pr j) - if (i.val < 5 ↔ j.val < 5) then Kx (pr i) (pr j) else 0 := by
    have two (σ : Pm) (h : ∀ l ∈ (univ.erase i).erase j, σ l = l) : σ = 1 ∨ σ = Equiv.swap i j := by
      clear * - h n
      simp only [mem_erase, mem_univ, and_true] at h
      --> h : ∀ (l : Fin 10), l ≠ j ∧ l ≠ i → σ l = l
      have a := h (σ i); have b := h (σ j); have c := σ.injective.ne n; simp only [σ.injective.eq_iff] at a b
      --> c : σ i ≠ σ j;  a : σ i ≠ j ∧ σ i ≠ i → σ i = i;  b : σ j ≠ j ∧ σ j ≠ i → σ j = j
      by_cases e : σ i = i
      --> e : σ i = i
      · left; ext1 l; simp only [Equiv.Perm.one_apply]; /-> l : Fin 10  ⊢ σ l = l -/ grind
      --> e : ¬σ i = i
      · right; ext1 l; rw [Equiv.swap_apply_def]; /-> l : Fin 10  ⊢ σ l = if l = i then j else if l = j then i else l -/ grind
    have sur := (by decide : ∀ i j, pr i ≠ pr j → ∀ a, ∃ l ∈ (univ.erase i).erase j, pr l = a) i j
    --> sur : pr i ≠ pr j → ∀ (a : Fin 5), ∃ l ∈ (univ.erase i).erase j, pr l = a
    by_cases s : (i.val < 5 ↔ j.val < 5)
    --> s : ↑i < 5 ↔ ↑j < 5
    · have p := (by decide : ∀ i j : Fin 10, i ≠ j → (i.val < 5 ↔ j.val < 5) → pr i ≠ pr j) i j n s
      --> p : pr i ≠ pr j
      rw [sum_eq_add_of_mem 1 (Equiv.swap i j) one_GG (mem_GG.2 fun l => iff_of_eq (swap_lab (l := fun i => i.val < 5) (propext s) l)) (by simpa [eq_comm (a := (1:Pm))] using n)
        fun σ g k => mul_eq_zero_of_right _ (T0 _ g fun h => (two σ h).elim k.1 k.2), if_neg p, if_pos s, T2 _ (fun _ _ => rfl) (sur p),
        T2 _ (fun l h => Equiv.swap_apply_of_ne_of_ne (ne_of_mem_erase (mem_of_mem_erase h)) (ne_of_mem_erase h)) (sur p), sg_one, show sg (Equiv.swap i j) = -1 by simp [sg, n]]
      --> ⊢ ((1 * ∑ k, C k ^ 2 * JC η (fun x => U k i x * U k ((Equiv.symm 1) i) x) fun x => U k j x * U k ((Equiv.symm 1) j) x) + -1 * ∑ k, C k ^ 2 * JC η (fun x => U k i x * U k ((Equiv.symm (Equiv.swap i j)) i) x) fun x => U k j x * U k ((Equiv.symm (Equiv.swap i j)) j) x) = Jd (pr i) (pr j) - Kx (pr i) (pr j)
      simp only [Jd, Kx, ← M2 p, one_mul, neg_one_mul, Equiv.symm_swap, Equiv.swap_apply_left, Equiv.swap_apply_right]; /-> ⊢ ((∑ k, …) + -∑ x, C x ^ 2 * JC η (fun x_1 => U x i x_1 * U x j x_1) fun x_1 => U x j x_1 * U x i x_1) = (∑ k, C k ^ 2 * JC η (fun x => u (pr i) (k (pr i)) x * u (pr i) (k (pr i)) x) fun x => u (pr j) (k (pr j)) x * u (pr j) (k (pr j)) x) - ∑ k, C k ^ 2 * JC η (fun x => u (pr i) (k (pr i)) x * u (pr j) (k (pr j)) x) fun x => u (pr j) (k (pr j)) x * u (pr i) (k (pr i)) x -/ rfl
    --> s : ¬(↑i < 5 ↔ ↑j < 5)
    rw [sum_eq_single_of_mem 1 one_GG fun σ g k => mul_eq_zero_of_right _ (T0 _ g fun h => s (by simpa [(two σ h).resolve_left k] using mem_GG.1 g j)), sg_one, one_mul, if_neg s, sub_zero]
    --> ⊢ (T ((univ.erase i).erase j) 1 fun k k' => JC η (fun x => U k i x * U k' ((Equiv.symm 1) i) x) fun x => U k j x * U k' ((Equiv.symm 1) j) x) = if pr i = pr j then Pa (pr i) else Jd (pr i) (pr j)
    split_ifs with p
    swap
    --> p : ¬pr i = pr j  ⊢ … = Jd (pr i) (pr j)
    · rw [T2 _ (fun _ _ => rfl) (sur p)]; simp only [Jd, ← M2 p]; /-> ⊢ (∑ k, C k ^ 2 * JC η (fun x => U k i x * U k ((Equiv.symm 1) i) x) fun x => U k j x * U k ((Equiv.symm 1) j) x) = ∑ k, C k ^ 2 * JC η (fun x => u (pr i) (k (pr i)) x * u (pr i) (k (pr i)) x) fun x => u (pr j) (k (pr j)) x * u (pr j) (k (pr j)) x -/ rfl
    --> p : pr i = pr j  ⊢ … = Pa (pr i)
    have q := (by decide : ∀ i j, i ≠ j → pr i = pr j → ∀ a, a ≠ pr i ↔ ∃ l ∈ (univ.erase i).erase j, pr l = a) i j n p
    --> q : ∀ (a : Fin 5), a ≠ pr i ↔ ∃ l ∈ (univ.erase i).erase j, pr l = a
    let W (a t s) := c a t * c a s * if a = pr i then JC η (fun x => u a t x * u a s x) (fun x => u a t x * u a s x) else if t = s then 1 else 0
    have e : ∏ a, ∑ t, ∑ s, W a t s = Pa (pr i) := by rw [Fintype.prod_eq_single (pr i) fun a h => by simp [W, h, ← pow_two, hc]]; /-> ⊢ ∑ t, ∑ s, W (pr i) t s = Pa (pr i) -/ simp [W, Pa]
    rw [T1 _ (fun _ _ => rfl), ← e]; simp only [Fintype.prod_sum, mul_sum]; rw [sum_comm]; refine sum_congr rfl fun k _ => sum_congr rfl fun k' _ => ?_
    --> k : Fin 5 → Fin m;  x✝¹ : k ∈ univ;  k' : Fin 5 → Fin m;  x✝ : k' ∈ univ
    --> ⊢ C k' * (C k * ((JC η … …) * if ∀ l ∈ (univ.erase i).erase j, k (pr l) = k' (pr l) then 1 else 0)) = ∏ i, W i (k i) (k' i)
    simp only [W, prod_mul_distrib]; rw [mul_left_comm, ← mul_assoc]; congr 1
    --> ⊢ … = ∏ x, if x = pr i then JC η (fun x_1 => u x (k x) x_1 * u x (k' x) x_1) fun x_1 => u x (k x) x_1 * u x (k' x) x_1 else if k x = k' x then 1 else 0
    rw [← mul_prod_erase _ _ (mem_univ (pr i)), if_pos rfl, prod_congr rfl fun a h => if_neg (ne_of_mem_erase h), prod_boole]; congr 1
    --> ⊢ … = JC η (fun x => u (pr i) (k (pr i)) x * u (pr i) (k' (pr i)) x) fun x => u (pr i) (k (pr i)) x * u (pr i) (k' (pr i)) x
    · change JC η _ (fun x => u (pr j) (k (pr j)) x * u (pr j) (k' (pr j)) x) = _; rw [← p]; /-> ⊢ (JC η … …) = JC η (fun x => u (pr i) (k (pr i)) x * u (pr i) (k' (pr i)) x) fun x => u (pr i) (k (pr i)) x * u (pr i) (k' (pr i)) x -/ rfl
    --> ⊢ (if … then 1 else 0) = if ∀ i_1 ∈ univ.erase (pr i), k i_1 = k' i_1 then 1 else 0
    · congr 1; /-> ⊢ (∀ l ∈ (univ.erase i).erase j, k (pr l) = k' (pr l)) = ∀ i_1 ∈ univ.erase (pr i), k i_1 = k' i_1 -/ exact propext ⟨fun h a m => by obtain ⟨l, z, rfl⟩ := (q a).1 (ne_of_mem_erase m); exact h l z, fun h l m => h _ (mem_erase.2 ⟨(q _).2 ⟨l, m, rfl⟩, mem_univ _⟩)⟩
  have F := SD.sum univ fun k => (SD.pd (us k)).mul (C k)
  --> F : SD fun x => ∑ i, C i * pd (U i) x
  refine (P.asym F).trans_eq (Eq.trans ?_ ((congrArg₂ (· + 1 / 2 * ·) (sum_congr (s₁ := univ) rfl fun i _ => A i) (ps_congr B)).trans ?_))
  --> ⊢ ∑ σ ∈ GG, sg σ * bf (fun X => Vr η X - E) (fun x => ∑ i, C i * pd (U i) x) (pm σ fun x => ∑ i, C i * pd (U i) x) = (∑ i, ∑ σ ∈ GG, sg σ * T (univ.erase i) σ fun k k' => ∫ (x : Space), ho η E (U k i) (U k' ((Equiv.symm σ) i)) x) + 1 / 2 * ps fun i j => ∑ σ ∈ GG, sg σ * T ((univ.erase i).erase j) σ fun k k' => JC η (fun x => U k i x * U k' ((Equiv.symm σ) i) x) fun x => U k j x * U k' ((Equiv.symm σ) j) x
  · have e (σ : Pm) : pm σ (fun X => ∑ k, C k * pd (U k) X) = fun X => ∑ k, C k * pd (fun l => U k (σ.symm l)) X := by
      ext X; /-> X : Conf  ⊢ pm σ (fun X => ∑ k, C k * pd (U k) X) X = ∑ k, C k * pd (fun l => U k ((Equiv.symm σ) l)) X -/ exact sum_congr rfl fun k _ => congrArg _ (Fintype.prod_equiv σ _ _ (by simp))
    simp only [ps, sum_comm (t := GG)]; rw [mul_sum, ← sum_add_distrib]; refine sum_congr rfl fun σ _ => ?_
    --> σ : Pm;  x✝ : σ ∈ GG
    --> ⊢ … = (∑ x, sg σ * T (univ.erase x) σ fun k k' => ∫ (x_1 : Space), ho η E (U k x) (U k' ((Equiv.symm σ) x)) x_1) + 1 / 2 * ∑ x, ∑ x_1 ∈ univ.erase x, sg σ * T ((univ.erase x).erase x_1) σ fun k k' => JC η (fun x_2 => U k x x_2 * U k' ((Equiv.symm σ) x) x_2) fun x => U k x_1 x * U k' ((Equiv.symm σ) x_1) x
    rw [e, bf_sum _ _ F (fun k => SD.pd fun l => us k _) P.ml]
    --> ⊢ sg σ * ∑ i, C i * bf (fun X => Vr η X - E) (fun x => ∑ i, C i * pd (U i) x) (pd fun l => U i ((Equiv.symm σ) l)) = …
    simp only [bf_comm _ (fun X => ∑ k, C k * pd (U k) X), bf_sum _ _ (SD.pd fun l => us _ (σ.symm l)) (fun k => SD.pd (us k)) P.ml]
    --> ⊢ sg σ * ∑ x, C x * ∑ i, C i * bf (fun X => Vr η X - E) (pd fun l => U x ((Equiv.symm σ) l)) (pd (U i)) = …
    simp only [fun k k' => (bf_comm _ _ _).trans (bf_pd (η := η) (E := E) (us k) fun l => us k' (σ.symm l)), T, ps, ← mul_sum,
      fun s : Finset (Fin 10) => fun f => sum_comm (β := ℝ) (s := s) (t := (univ : Finset (Fin 5 → Fin m))) (f := f), mul_add, sum_add_distrib, mul_left_comm _ (1 / 2 : ℝ)]
  --> ⊢ ((∑ i, ∑ t, c (pr i) t ^ 2 * ∫ (x : Space), ho η E (u (pr i) t) (u (pr i) t) x) + 1 / 2 * ps fun i j => if pr i = pr j then Pa (pr i) else Jd (pr i) (pr j) - if ↑i < 5 ↔ ↑j < 5 then Kx (pr i) (pr j) else 0) = …
  change _ = ∑ a, (_ + (Pa a + ∑ b, _ * (2 * Jd a b - Kx a b)))
  --> ⊢ … = ∑ a, (… + (Pa a + ∑ b, (if a = b then 0 else 1) * (2 * Jd a b - Kx a b)))
  have key (O Pa : Fin 5 → ℝ) (Jd Kx : Fin 5 → Fin 5 → ℝ) : ∑ i, O (pr i) + 1 / 2 * (ps fun i j => if pr i = pr j then Pa (pr i) else Jd (pr i) (pr j) - if (i.val < 5 ↔ j.val < 5) then Kx (pr i) (pr j) else 0) =
      ∑ a, (2 * O a + (Pa a + ∑ b, (if a = b then 0 else 1) * (2 * Jd a b - Kx a b))) := by
    simp only [ps_eq, Fin.sum_univ_five, Fin.sum_univ_succ (n := 9), Fin.sum_univ_succ (n := 8), Fin.sum_univ_eight]; simp [pr]; ring
  exact key (fun a => ∑ t, c a t ^ 2 * ∫ x, ho η E (u a t) (u a t) x) ..

lemma Aga_pos (a) : 0 < Aga a := by unfold Aga; /-> ⊢ 0 < |Ada a| + 1e-30 -/ positivity
def ag (a : ℕ) : Space → ℝ := gs (Aga a) (Agx a)
lemma ag_sd (a) : MS.SD (ag a) := SD.gs (Aga_pos a) _
def orb (t : ℕ) : Space → ℝ := lin An (AO t) ag
lemma orb_on (f20 : Fa20) {t s} (ht : t < 5 * Am) (hs : s < 5 * Am) : ∫ x, orb t x * orb s x = if t = s then 1 else 0 := by
  let f (t) := lin An (Adc t) ag; let v (t) := lin (5 * Am) (AX t) f
  have B (q t) : IP (v q) (f t) (∑ a ∈ range (5 * Am), AX q a * AS a t) :=
    IP.l _ _ fun r => IP.l An (Adc r) fun a => IP.r An (Adc t) fun b => hi_ov (Aga_pos a) (Aga_pos b) (Agx a) (Agx b)
  have K (t) (ht : t < 5 * Am) : ∀ q ≤ t, IP (v q) (v t) (if q = t then Numerics.AN t else 0) := by
    induction t using Nat.strong_induction_on with
    | _ t ih =>
      --> ih : ∀ m < t, m < 5 * Am → ∀ q ≤ m, IP (v q) (v m) (if q = m then Numerics.AN m else 0)
      have R (q) {w : ℕ → ℝ} (h : ∀ r < t, IP (v q) (v r) (w r)) : IP (v q) (v t) (∑ a ∈ range (5 * Am), AX q a * AS a t - ∑ r ∈ range t, (∑ a ∈ range (5 * Am), AX r a * AS a t) / Numerics.AN r * w r) := by
        refine (HI.sub (B q t) (HI.sum' _ fun r m => HI.mul (h r (mem_range.1 m)) _)).cg (fun x => ?_) rfl
        --> x : Space
        --> ⊢ v q x * v t x = v q x * f t x - ∑ i ∈ range t, (∑ a ∈ range (5 * Am), AX i a * AS a t) / Numerics.AN i * (v q x * v i x)
        simp only [mul_left_comm _ (v q x), ← mul_sum, ← mul_sub]; congr 1
        --> ⊢ v t x = f t x - ∑ i ∈ range t, (∑ a ∈ range (5 * Am), AX i a * AS a t) / Numerics.AN i * v i x
        simp only [v, lin.eq_1 (5 * Am), AX.eq_1 t, sub_mul, sum_sub_distrib, Numerics.AN]; congr 1
        --> ⊢ ∑ x_1 ∈ range (5 * Am), (if t = x_1 then 1 else 0) * f x_1 x = f t x
        · simp [ht]
        --> ⊢ ∑ x_1 ∈ range (5 * Am), (∑ q ∈ range t, ((∑ a ∈ range (5 * Am), AX q a * AS a t) / ∑ a ∈ range (5 * Am), AX q a * AS a q) * AX q x_1) * f x_1 x = ∑ i ∈ range t, (… / ∑ a ∈ range (5 * Am), AX i a * AS a i) * ∑ a ∈ range (5 * Am), AX i a * f a x
        · simp only [sum_mul, mul_sum, mul_assoc]; /-> ⊢ ∑ x_1 ∈ range (5 * Am), ∑ x_2 ∈ range t, ((∑ a ∈ range (5 * Am), AX x_2 a * AS a t) / ∑ a ∈ range (5 * Am), AX x_2 a * AS a x_2) * (AX x_2 x_1 * f x_1 x) = ∑ x_1 ∈ range t, ∑ i ∈ range (5 * Am), ((∑ a ∈ range (5 * Am), AX x_1 a * AS a t) / ∑ a ∈ range (5 * Am), AX x_1 a * AS a x_1) * (AX x_1 i * f i x) -/ exact sum_comm
      have L (q) (h : q < t) : IP (v q) (v t) 0 := by
        have := R q (w := fun r => if q = r then Numerics.AN r else 0) fun r k => by
          --> r : ℕ;  k : r < t  ⊢ IP (v q) (v r) (if q = r then Numerics.AN r else 0)
          rcases le_or_gt q r with l | l
          --> l : q ≤ r
          · exact ih r k (by omega) q l
          --> l : r < q
          · simpa [l.ne, l.ne'] using (ih q h (by omega) r l.le).symm
        --> this : IP (v q) (v t) (∑ a ∈ range (5 * Am), AX q a * AS a t - ∑ r ∈ range t, (∑ a ∈ range (5 * Am), AX r a * AS a t) / Numerics.AN r * if q = r then Numerics.AN r else 0)
        simpa [h, (f20 q (by omega)).ne'] using this
      intro q h; split_ifs with e
      --> q : ℕ;  h : q ≤ t;  e : q = t  ⊢ IP (v q) (v t) (Numerics.AN t)
      · simpa [e, Numerics.AN] using R t fun r k => (L r k).symm
      --> q : ℕ;  h : q ≤ t;  e : ¬q = t  ⊢ IP (v q) (v t) 0
      · exact L q (by omega)
  have K' : IP (v t) (v s) (if t = s then Numerics.AN s else 0) := by
    rcases le_or_gt t s with l | l
    --> l : t ≤ s
    · exact K s hs t l
    --> l : s < t
    · simpa [l.ne, l.ne'] using (K t ht s l.le).symm
  have e (t x) : orb t x = (√(Numerics.AN t))⁻¹ * v t x := by simp only [orb, v, f, lin, AO, div_eq_inv_mul, sum_mul, mul_sum, mul_assoc]; /-> ⊢ ∑ x_1 ∈ range An, ∑ x_2 ∈ range (5 * Am), (√(Numerics.AN t))⁻¹ * (AX t x_2 * (Adc x_2 x_1 * ag x_1 x)) = ∑ x_1 ∈ range (5 * Am), ∑ i ∈ range An, (√(Numerics.AN t))⁻¹ * (AX t x_1 * (Adc x_1 i * ag i x)) -/ exact sum_comm
  simp only [e, mul_mul_mul_comm _ (v t _), integral_const_mul, K'.e]; split_ifs with h
  --> h : t = s  ⊢ (√(Numerics.AN t))⁻¹ * (√(Numerics.AN s))⁻¹ * Numerics.AN s = 1
  · rw [h, ← mul_inv, mul_self_sqrt (f20 s hs).le, inv_mul_cancel₀ (f20 s hs).ne']
  --> h : ¬t = s  ⊢ (√(Numerics.AN t))⁻¹ * (√(Numerics.AN s))⁻¹ * 0 = 0
  · simp

theorem trial (f20 : Fa20) (f21 : Fa21) (f22 : Fa22) {Eu : ℝ} (lt : AE < Eu) : ∀ᶠ η in 𝓝[>] (0:ℝ), ∀ E, Below (Vr η) E → E ≤ Eu := by
  have h1 (a b) : TL (fun η => ho η 0 (ag a) (ag b)) (Ah1 a b) :=
    (((hi_gd (Aga_pos a) (Aga_pos b) (Agx a) (Agx b)).mul 2⁻¹).tl.sub (TL.sum (range 7) fun A => (tl_one (Aga_pos a) (Aga_pos b) (Agx a) (Agx b) A).mul (NZ A))).cg
      (fun η x => by simp only [ho, vn, ag, ← mul_assoc (NZ _), ← sum_mul, show Zn = NZ from rfl]; ring) (by rw [inv_mul_eq_div]; /-> a b : ℕ  ⊢ Ah1 a b = -ovl (Aga a) (Aga b) (dd (Agx a) (Agx b)) / 2 - ∑ i ∈ range 7, NZ i * (ov (Aga a) (Aga b) (dd (Agx a) (Agx b)) * cou (Aga a + Aga b) (dd (mid (Aga a) (Aga b) (Agx a) (Agx b)) (NX i))) -/ rfl)
  let Q (u v : Space → ℝ) (w) := Tendsto (fun η => JC η u v) (𝓝[>] 0) (𝓝 w)
  have h2 (a b c d) : Q (fun x => ag a x * ag b x) (fun x => ag c x * ag d x) (Au2 a b c d) := by
    convert (cou_two (add_pos (Aga_pos a) (Aga_pos b)) (add_pos (Aga_pos c) (Aga_pos d)) (mid (Aga a) (Aga b) (Agx a) (Agx b)) (mid (Aga c) (Aga d) (Agx c) (Agx d))).const_mul
      (exp (-(rm (Aga a) (Aga b) * dd (Agx a) (Agx b))) * exp (-(rm (Aga c) (Aga d) * dd (Agx c) (Agx d)))) using 0
    simp only [Q, JC, ag, gs_mul (Aga_pos _) (Aga_pos _), ← integral_const_mul]; congr! 2
    · congr 1; ext; /-> x✝ : Space × Space  ⊢ (long) -/ ring
    --> ⊢ Au2 a b c d = rexp (-(rm (Aga a) (Aga b) * dd (Agx a) (Agx b))) * rexp (-(rm (Aga c) (Aga d) * dd (Agx c) (Agx d))) * (gv (Aga a + Aga b) * gv (Aga c + Aga d) * cou (rm (Aga a + Aga b) (Aga c + Aga d)) (dd (mid (Aga a) (Aga b) (Agx a) (Agx b)) (mid (Aga c) (Aga d) (Agx c) (Agx d))))
    · simp only [Au2, AGS, ov, Numerics.Add, Apa, Apx, dd, mid]; ring
  have P : Pk An Ah := f22
  have h3 (a) (ha : a < An) (b) (hb : b < An) (c) (hc : c < An) (d) (hd : d < An) :
      Q (fun x => ag a x * ag b x) (fun x => ag c x * ag d x) (Au4 (Numerics.FI Ah (pk a b) (pk c d)) (FJ Ah (pk a b) (pk c d))) := by
    rw [← P.un ha hb, ← P.un hc hd]
    --> ⊢ Q (fun x => ag (UA (pk a b)) x * ag (UB (pk a b)) x) (fun x => ag (UA (pk c d)) x * ag (UB (pk c d)) x) …
    refine fold (F := Au3) (P := fun k l w => Q (fun x => ag (UA k) x * ag (UB k) x) (fun x => ag (UA l) x * ag (UB l) x) w) (fun k l => h2 ..) (fun k l w h => h.congr fun η => ?_) (P a ha b hb).1 (P c hc d hd).1
    --> k l : ℕ;  w : ℝ;  h : Q (fun x => ag (UA k) x * ag (UB k) x) (fun x => ag (UA l) x * ag (UB l) x) w
    --> η : ℝ
    --> ⊢ (JC η (fun x => ag (UA k) x * ag (UB k) x) fun x => ag (UA l) x * ag (UB l) x) = JC η (fun x => ag (UA l) x * ag (UB l) x) fun x => ag (UA k) x * ag (UB k) x
    rw [JC, Measure.volume_eq_prod, ← integral_prod_swap]; simp only [Prod.swap, rc_comm (Prod.snd _), mul_comm (ag (UA k) _ * _)]; /-> ⊢ ∫ (z : Space × Space), rc η z.1 z.2 * (ag (UA l) z.1 * ag (UB l) z.1 * (ag (UA k) z.2 * ag (UB k) z.2)) ∂volume.prod volume = … -/ rfl
  obtain ⟨e1, H1, T1⟩ := TL.sum (range An) fun a => TL.sum (range An) fun b => (h1 a b).mul (2 * ∑ i ∈ range 5, AD a b i)
  --> e1 : ℝ → ℝ
  --> H1 : ∀ η > 0, HI ((fun η x => ∑ i ∈ range An, ∑ i_1 ∈ range An, (2 * ∑ i_2 ∈ range 5, AD i i_1 i_2) * ho η 0 (ag i) (ag i_1) x) η) (e1 η)
  --> T1 : Tendsto e1 (𝓝[>] 0) (𝓝 (∑ i ∈ range An, ∑ i_1 ∈ range An, (2 * ∑ i_2 ∈ range 5, AD i i_1 i_2) * Ah1 i i_1))
  let w (a b c d) := ∑ i ∈ range 5, (AG a c i * AG b d i + AD a b i * AR c d i * 2 - AD a d i * AR b c i)
  have T2 := tendsto_finset_sum (range An) fun a ha => tendsto_finset_sum (range An) fun b hb => tendsto_finset_sum (range An) fun c hc => tendsto_finset_sum (range An) fun d hd =>
    Tendsto.const_mul (w a b c d) (h3 a (mem_range.1 ha) b (mem_range.1 hb) c (mem_range.1 hc) d (mem_range.1 hd))
  --> T2 : Tendsto (fun b => ∑ c ∈ range An, ∑ c_1 ∈ range An, ∑ c_2 ∈ range An, ∑ c_3 ∈ range An, w c c_1 c_2 c_3 * JC b (fun x => ag c x * ag c_1 x) fun x => ag c_2 x * ag c_3 x) (𝓝[>] 0) (𝓝 (∑ c ∈ range An, ∑ c_1 ∈ range An, ∑ c_2 ∈ range An, ∑ c_3 ∈ range An, w c c_1 c_2 c_3 * Au4 (FI Ah (pk c c_1) (pk c_2 c_3)) (FJ Ah (pk c c_1) (pk c_2 c_3))))
  filter_upwards [(T1.add T2).eventually (ge_mem_nhds (lt_of_eq_of_lt (S2_add _ _).symm lt)), self_mem_nhdsWithin] with η l (h0 : 0 < η) E B
  --> η : ℝ
  --> l : (e1 η + ∑ c ∈ range An, ∑ c_1 ∈ range An, ∑ c_2 ∈ range An, ∑ c_3 ∈ range An, w c c_1 c_2 c_3 * JC η (fun x => ag c x * ag c_1 x) fun x => ag c_2 x * ag c_3 x) ≤ Eu
  --> h0 : 0 < η;  E : ℝ;  B : Below (Vr η) E
  have := Fact.mk h0
  --> this : Fact (0 < η)
  clear T1 T2 h1 h2 h3
  let u (a : Fin 5) (t : Fin Am) := orb (a * Am + t)
  have us (a t) : MS.SD (u a t) := SD.lin ag_sd ..
  have on (a t b s) : ∫ x, u a t x * u b s x = if a = b ∧ t = s then 1 else 0 := by
    have v (a : Fin 5) (t : Fin Am) : a * Am + t = (finProdFinEquiv (a, t)).val := by simp [mul_comm, add_comm]
    simp only [u, v, orb_on f20 (Fin.is_lt _) (Fin.is_lt _), Fin.val_inj, Equiv.apply_eq_iff_eq, Prod.mk.injEq]
  have hc (a : Fin 5) : ∑ t : Fin Am, Aw a t ^ 2 = 1 := by
    rw [← sum_range fun t => Aw a t ^ 2]; /-> ⊢ ∑ i ∈ range Am, Aw (↑a) i ^ 2 = 1 -/ simp only [Aw, div_pow, sq_sqrt (f21 a a.2).le, ← sum_div, div_self (f21 a a.2).ne']
  have G := geminal (B.pos h0) us on hc
  rw [sum_add_distrib] at G
  have X (c : ℕ → ℝ) (i : ℕ) (F : ℕ → ℕ → ℝ) : (S2 An fun a b => (∑ k ∈ range Am, c k * (AO (i * Am + k) a * AO (i * Am + k) b)) * F a b) =
      ∑ t : Fin Am, c t * S2 An fun a b => AO (i * Am + t) a * AO (i * Am + t) b * F a b := by simp only [sum_mul, S2_sum, mul_assoc, S2_mul]; /-> ⊢ (∑ x ∈ range Am, c x * S2 An fun p q => AO (i * Am + x) p * (AO (i * Am + x) q * F p q)) = ∑ x, c ↑x * S2 An fun a b => AO (i * Am + ↑x) a * (AO (i * Am + ↑x) b * F a b) -/ rw [sum_range]
  have Y (c f g : ℕ → ℝ) : (S2 An fun a b => c a * c b * (f a * g b)) = (∑ a ∈ range An, c a * f a) * ∑ a ∈ range An, c a * g a := by
    rw [sum_mul_sum]; /-> ⊢ (S2 An fun a b => c a * c b * (f a * g b)) = ∑ i ∈ range An, ∑ j ∈ range An, c i * f i * (c j * g j) -/ simp only [S2, mul_mul_mul_comm (c _) (c _)]
  have a := ((HI.sum univ fun a : Fin 5 => (HI.sum univ fun t : Fin Am => (Dc.ho (η := η) (E := E) (us a t) (us a t)).hi.mul (Aw a t ^ 2)).mul 2).add
    ((HI.sum univ fun a : Fin 5 => HI.sum univ fun t : Fin Am => HI.mul ((us a t).d.ip (us a t).d) (Aw a t ^ 2)).mul (E / 5))).eq (H1 η h0) fun x => by
      --> x : Space
      --> ⊢ ∑ i, 2 * ∑ i_1, Aw ↑i ↑i_1 ^ 2 * ho η E (u i i_1) (u i i_1) x + E / 5 * ∑ i, ∑ i_1, Aw ↑i ↑i_1 ^ 2 * (u i i_1 x * u i i_1 x) = (fun η x => ∑ i ∈ range An, ∑ i_1 ∈ range An, (2 * ∑ i_2 ∈ range 5, AD i i_1 i_2) * ho η 0 (ag i) (ag i_1) x) η x
      have z (t) : (S2 An fun a b => AO t a * AO t b * ho η 0 (ag a) (ag b) x) = ho η 0 (orb t) (orb t) x := by
        simp only [ho, gd_dt, dt, gr1, orb, Dv_lin ag_sd, lin, div_eq_inv_mul, ← Y, ← S2_add, ← S2_mul, ← S2_sub]; exact S2_congr fun _ _ _ _ => by ring
      beta_reduce; rw [← S2.eq_1]
      --> ⊢ … = S2 An fun i i_1 => …
      simp only [mul_assoc (2:ℝ), S2_mul, sum_mul (range 5), S2_sum, AD, X, z]; rw [sum_range]
      --> ⊢ … = 2 * ∑ i, ∑ x_1, Aw ↑i ↑x_1 ^ 2 * ho η 0 (orb (↑i * Am + ↑x_1)) (orb (↑i * Am + ↑x_1)) x
      simp only [mul_sum, ← sum_add_distrib]; /-> ⊢ ∑ x_1, ∑ x_2, (2 * (Aw ↑x_1 ↑x_2 ^ 2 * ho η E (u x_1 x_2) (u x_1 x_2) x) + E / 5 * (Aw ↑x_1 ↑x_2 ^ 2 * (u x_1 x_2 x * u x_1 x_2 x))) = ∑ x_1, ∑ i, 2 * (Aw ↑x_1 ↑i ^ 2 * ho η 0 (orb (↑x_1 * Am + ↑i)) (orb (↑x_1 * Am + ↑i)) x) -/ exact sum_congr rfl fun _ _ => sum_congr rfl fun _ _ => by simp only [ho, u]; ring
  --> a : (∑ i, 2 * ∑ i_1, Aw ↑i ↑i_1 ^ 2 * ∫ (x : Space), ho η E (u i i_1) (u i i_1) x) + E / 5 * ∑ i, ∑ i_1, Aw ↑i ↑i_1 ^ 2 * ∫ (x : Space), u i i_1 x * u i i_1 x = e1 η
  have J {f g k l : Space → ℝ} (a : MS.SD f) (b : MS.SD g) (c : MS.SD k) (d : MS.SD l) := hi_JC (η := η) (a.d.mulR b.d.ml) (c.d.mulR d.d.ml)
  --> J : ∀ {f g k l : Space → ℝ}, SD f → SD g → SD k → SD l → HI (fun p => rc η p.1 p.2 * (f p.1 * g p.1 * (k p.2 * l p.2))) (JC η (fun x => f x * g x) fun x => k x * l x)
  have b := (HI.sum univ fun a : Fin 5 => (HI.sum univ fun t : Fin Am => HI.sum univ fun s : Fin Am => (J (us a t) (us a s) (us a t) (us a s)).mul (Aw a t * Aw a s)).add
    (HI.sum univ fun b : Fin 5 => (((HI.sum univ fun t : Fin Am => HI.sum univ fun s : Fin Am => (J (us a t) (us a t) (us b s) (us b s)).mul (Aw a t ^ 2 * Aw b s ^ 2)).mul 2).sub
      (HI.sum univ fun t : Fin Am => HI.sum univ fun s : Fin Am => (J (us a t) (us b s) (us b s) (us a t)).mul (Aw a t ^ 2 * Aw b s ^ 2))).mul (if a = b then 0 else 1))).eq
    (HI.s2 An fun a b => HI.s2 An fun c d => (J (ag_sd a) (ag_sd b) (ag_sd c) (ag_sd d)).mul (w a b c d)) fun ⟨x, y⟩ => by
      --> x✝ : Space × Space;  x y : Space  ⊢ (long)
      let K (A : ℕ → ℕ → ℕ → ℝ) (i x y) := S2 An fun a b => A a b i * (ag a x * ag b y)
      have m (f g : ℕ → ℕ → ℝ) : S2 An f * S2 An g = S4 An fun a b c d => f a b * g c d := by simp only [S4, S2, ← mul_sum, ← sum_mul]
      refine Eq.trans (b := ∑ i ∈ range 5, rc η x y * (K AG i x y * K AG i x y + 2 * (K AD i x x * K AR i y y) - K AD i x y * K AR i x y)) ?_ ?_
      · have r (i : Fin 5) (x y) : K AR i x y = ∑ j : Fin 5, (if i = j then 0 else 1) * K AD j x y := by
          simp only [K, AR, sum_mul, S2_sum]; rw [sum_range]; /-> ⊢ (∑ i_1, S2 An fun p q => (if ↑i = ↑i_1 then 0 else AD p q ↑i_1) * (ag p x * ag q y)) = ∑ x_1, (if i = x_1 then 0 else 1) * S2 An fun a b => AD a b ↑x_1 * (ag a x * ag b y) -/ exact sum_congr rfl fun j _ => by simp only [Fin.val_inj]; /-> j : Fin 5;  x✝ : j ∈ univ  ⊢ (S2 An fun p q => (if i = j then 0 else AD p q ↑j) * (ag p x * ag q y)) = (if i = j then 0 else 1) * S2 An fun a b => AD a b ↑j * (ag a x * ag b y) -/ split_ifs <;> simp [S2]
        have s (f g : Fin Am → ℝ) {F : Fin Am → Fin Am → ℝ} (h : ∀ t s, F t s = rc η x y * (f t * g s)) : ∑ t, ∑ s, F t s = rc η x y * ((∑ t, f t) * ∑ t, g t) := by simp only [h, ← mul_sum, ← sum_mul]
        rw [sum_range]; refine sum_congr rfl fun i _ => ?_
        --> i : Fin 5;  x✝ : i ∈ univ  ⊢ (long)
        rw [r, r, add_sub_assoc, mul_add]; congr 1
        --> ⊢ ∑ i_1, ∑ i_2, Aw ↑i ↑i_1 * Aw ↑i ↑i_2 * (rc η (x, y).1 (x, y).2 * (u i i_1 (x, y).1 * u i i_2 (x, y).1 * (u i i_1 (x, y).2 * u i i_2 (x, y).2))) = rc η x y * (K AG (↑i) x y * K AG (↑i) x y)
        · simp only [K, AG, X, Y]; /-> ⊢ ∑ x_1, ∑ x_2, Aw ↑i ↑x_1 * Aw ↑i ↑x_2 * (rc η x y * (u i x_1 x * u i x_2 x * (u i x_1 y * u i x_2 y))) = rc η x y * ((∑ x_1, Aw ↑i ↑x_1 * ((∑ a ∈ range An, AO (↑i * Am + ↑x_1) a * ag a x) * ∑ a ∈ range An, AO (↑i * Am + ↑x_1) a * ag a y)) * ∑ x_1, Aw ↑i ↑x_1 * ((∑ a ∈ range An, AO (↑i * Am + ↑x_1) a * ag a x) * ∑ a ∈ range An, AO (↑i * Am + ↑x_1) a * ag a y)) -/ exact s _ _ fun _ _ => by simp only [u, orb, lin]; /-> x✝¹ x✝ : Fin Am  ⊢ (long) -/ ring
        conv_rhs => rw [mul_sum, mul_sum, mul_sum, ← sum_sub_distrib, mul_sum]
        refine sum_congr rfl fun j _ => Eq.trans (b := (if i = j then 0 else 1) * (2 * (rc η x y * (K AD i x x * K AD j y y)) - rc η x y * (K AD i x y * K AD j x y))) ?_ (by ring)
        --> j : Fin 5;  x✝ : j ∈ univ  ⊢ (long)
        refine congrArg _ (congrArg₂ (2 * · - ·) ?_ ?_) <;> simp only [K, AD, X, Y] <;> exact s _ _ fun _ _ => by simp only [u, orb, lin]; ring
      --> ⊢ ∑ i ∈ range 5, rc η x y * (K AG i x y * K AG i x y + 2 * (K AD i x x * K AR i y y) - K AD i x y * K AR i x y) = S2 An fun p q => S2 An fun p_1 q_1 => w p q p_1 q_1 * (rc η (x, y).1 (x, y).2 * (ag p (x, y).1 * ag q (x, y).1 * (ag p_1 (x, y).2 * ag q_1 (x, y).2)))
      rw [← S4]; simp only [w, sum_mul (range 5), S4_sum]; refine sum_congr rfl fun i _ => ?_
      --> i : ℕ;  x✝ : i ∈ range 5
      --> ⊢ … = S4 An fun p q r s => (AG p r i * AG q s i + AD p q i * AR r s i * 2 - AD p s i * AR q r i) * (rc η x y * (ag p x * ag q x * (ag r y * ag s y)))
      simp only [K]; rw [(m _ _).trans (S4_b _), m, (m _ _).trans ((S4_b _).trans (S4_c _))]
      --> ⊢ rc η x y * (((S4 An fun p q r s => AG p r i * (ag p x * ag r y) * (AG q s i * (ag q x * ag s y))) + 2 * S4 An fun a b c d => AD a b i * (ag a x * ag b x) * (AR c d i * (ag c y * ag d y))) - S4 An fun p q r s => AD p s i * (ag p x * ag s y) * (AR q r i * (ag q x * ag r y))) = …
      simp only [← S4_mul, ← S4_add, ← S4_sub]; /-> ⊢ (S4 An fun p q r s => rc η x y * (… + 2 * (AD p q i * (ag p x * ag q x) * (AR r s i * (ag r y * ag s y))) - …)) = … -/ exact S4_congr fun _ _ _ _ => by ring
  simp only [on, and_self, if_true, mul_one, hc, sum_const, card_univ, Fintype.card_fin, nsmul_eq_mul] at a
  --> a : (∑ i, 2 * ∑ i_1, Aw ↑i ↑i_1 ^ 2 * ∫ (x : Space), ho η E (u i i_1) (u i i_1) x) + E / 5 * ↑5 = e1 η
  simp only [S2] at b; push_cast at a; /-> a : (∑ i, 2 * ∑ i_1, Aw ↑i ↑i_1 ^ 2 * ∫ (x : Space), ho η E (u i i_1) (u i i_1) x) + E / 5 * 5 = e1 η -/ linarith only [a, b, G, l]

end MS
end

noncomputable section
namespace MS.I0
open Numerics

variable {η : ℝ} {φ : Space → ℝ}
lemma ga_pos (a) : 0 < L_ga a := by unfold L_ga L_ex; /-> ⊢ 0 < |L_dex (L_cl a)| + 1e-30 -/ positivity
def g (a : ℕ) : Space → ℝ := gs (L_ga a) (L_gx a)
lemma g_sd (a) : MS.SD (g a) := SD.gs (ga_pos a) _
lemma g_dc (a) : Dc (g a) := (g_sd a).d
def e (p : ℕ) : Space → ℝ := lin L_n (L_Ec p) g
def χ (i : ℕ) : Space → ℝ := lin L_nw (L_X i) g
lemma e_sd (p) : MS.SD (e p) := SD.lin g_sd ..
lemma χ_sd (p) : MS.SD (χ p) := SD.lin g_sd ..
lemma hGS (a b) : IP (g a) (g b) (L_GS a b) := hi_ov (ga_pos a) (ga_pos b) (L_gx a) (L_gx b)
lemma hZE (a p) : IP (g a) (e p) (L_ZE a p) := IP.r L_n (L_Ec p) (hGS a)
lemma cw_pos (b) : 0 < L_cw b := by unfold L_cw; /-> ⊢ 0 < |L_dcw b| + 1e-30 -/ positivity

def Dn (x : ℝ) (a : ℕ) : Prop := (a : ℝ) ≤ 16777216 * x
def Upp (x : ℝ) (a : ℕ) : Prop := 0 ≤ x ∧ 16777216 * x ≤ (a : ℝ)
lemma Dn.fin {x y a b} (h : Dn x a) (k : Dn y b) : ((a * b : ℕ) : ℝ) ≤ 281474976710656 * (x * y) := by
  unfold Dn at h k; have := mul_le_mul h k b.cast_nonneg (a.cast_nonneg.trans h); push_cast; /-> h : ↑a ≤ 16777216 * x;  k : ↑b ≤ 16777216 * y;  this : ↑a * ↑b ≤ 16777216 * x * (16777216 * y)  ⊢ ↑a * ↑b ≤ 281474976710656 * (x * y) -/ linarith
lemma Upp.fin {x y a b} (h : Upp x a) (k : Upp y b) : 281474976710656 * (x * y) ≤ ((a * b : ℕ) : ℝ) := by
  have := mul_le_mul h.2 k.2 (by linarith [k.1]) a.cast_nonneg; push_cast; /-> this : 16777216 * x * (16777216 * y) ≤ ↑a * ↑b  ⊢ 281474976710656 * (x * y) ≤ ↑a * ↑b -/ linarith
lemma Dn.mul {x y a b} (h : Dn x a) (k : Dn y b) : Dn (x * y) (L_dn a b) := by
  have e : ((16777216 * L_dn a b : ℕ) : ℝ) ≤ (a * b : ℕ) := Nat.cast_le.2 (by unfold L_dn; /-> ⊢ 16777216 * (a * b / 16777216) ≤ a * b -/ omega)
  have := h.fin k; unfold Dn; push_cast at e this; /-> e : 16777216 * ↑(L_dn a b) ≤ ↑a * ↑b;  this : ↑a * ↑b ≤ 281474976710656 * (x * y)  ⊢ ↑(L_dn a b) ≤ 16777216 * (x * y) -/ linarith
lemma Upp.mul {x y a b} (h : Upp x a) (k : Upp y b) : Upp (x * y) (L_up a b) := by
  have e : ((a * b : ℕ) : ℝ) ≤ (16777216 * L_up a b : ℕ) := Nat.cast_le.2 (by unfold L_up; /-> ⊢ a * b ≤ 16777216 * (a * b / 16777216 + 1) -/ omega)
  have := h.fin k; refine ⟨mul_nonneg h.1 k.1, ?_⟩; push_cast at e this; /-> e : ↑a * ↑b ≤ 16777216 * ↑(L_up a b);  this : 281474976710656 * (x * y) ≤ ↑a * ↑b  ⊢ 16777216 * (x * y) ≤ ↑(L_up a b) -/ linarith
lemma skip_zero (n) (P Q : ℕ → ℕ) : ∑ g ∈ range n, (if ∑ t ∈ range 8, P (g * 8 + t) = 0 ∨ ∑ t ∈ range 8, Q (g * 8 + t) = 0 then 0 else ∑ t ∈ range 8, P (g * 8 + t) * Q (g * 8 + t)) =
    ∑ b ∈ range (n * 8), P b * Q b := by
  induction n with
  --> ⊢ (∑ g ∈ range 0, …) = ∑ b ∈ range (0 * 8), P b * Q b
  | zero => simp
  | succ n ih =>
    --> ih : (∑ g ∈ range n, if ∑ t ∈ range 8, P (g * 8 + t) = 0 ∨ ∑ t ∈ range 8, Q (g * 8 + t) = 0 then 0 else ∑ t ∈ range 8, P (g * 8 + t) * Q (g * 8 + t)) = ∑ b ∈ range (n * 8), P b * Q b
    --> ⊢ (∑ g ∈ range (n + 1), …) = ∑ b ∈ range ((n + 1) * 8), P b * Q b
    rw [sum_range_succ _ n, ih, add_one_mul, sum_range_add _ (n * 8) 8]; refine congrArg _ (ite_eq_right_iff.2 fun h => (sum_eq_zero fun t m => ?_).symm)
    --> h : ∑ t ∈ range 8, P (n * 8 + t) = 0 ∨ ∑ t ∈ range 8, Q (n * 8 + t) = 0;  t : ℕ;  m : t ∈ range 8
    --> ⊢ P (n * 8 + t) * Q (n * 8 + t) = 0
    rcases h with h | h <;> simp only [sum_eq_zero_iff.1 h t m, zero_mul, mul_zero]
lemma Ls_eq (i j k) : L_Ls i j k = ∑ b ∈ range L_nc, L_Lp i j b * L_Lq 2 k b := skip_zero (L_dim 1) (L_Lp i j) (L_Lq 2 k)
lemma Us_eq (i j k) : L_Us i j k = ∑ b ∈ range L_nc, L_up (L_up (L_Uw b) (L_Uq 0 i b)) (L_Uq 1 j b) * L_Uq 2 k b := by
  refine (congrArg (· + L_Uv i j + L_Ut k) (skip_zero (L_dim 1) (L_Up i j) (L_Ur k))).trans ?_
  --> ⊢ ∑ b ∈ range (L_dim 1 * 8), L_Up i j b * L_Ur k b + L_Uv i j + L_Ut k = …
  simp only [L_Uv, L_Ut, L_nc, ← sum_add_distrib]; refine sum_congr rfl fun b _ => ?_
  --> b : ℕ;  x✝ : b ∈ range (L_dim 1 * 8)  ⊢ L_Up i j b * L_Ur k b + L_Up i j b * 2 + L_Uq 2 k b = …
  rw [← mul_add, L_Ur, Nat.sub_add_cancel (by unfold L_Uq; omega), L_up, add_one_mul, L_Up, L_dn]
lemma coverq (f27 : Fa27) (f2 : Fa2) (f3 : Fa3) {i j k} (a : i < L_gn 0 + 2) (b : j < L_gn 1 + 2) (c : k < L_gn 2 + 2) :
    L_cn 0 i j k - ∑ b ∈ range L_nc, L_CL i j b * L_EL 2 k b ≤ L_par 1 ∧ L_cn 1 i j k + ∑ b ∈ range L_nc, L_CU i j b * L_EU 2 k b ≤ L_par 2 := by
  obtain ⟨r1, r2, r3, f⟩ := f27
  --> r1 : ∀ k < 3, ∀ i < L_gn k + 2, (∀ b < L_nc, ↑(L_Lq k i b) ≤ 16777216 * L_EL k i b ∧ 16777216 * L_EU k i b ≤ ↑(L_Uq k i b)) ∧ ∀ A < 7, ∀ j < 2, ∀ t < SN (7 * 0 + A) (5 + j), 16777216 * L_EN k i A j t ≤ ↑(L_Nq k i A j t)
  --> r2 : ∀ b < L_nc, ↑(L_Lw b) ≤ 16777216 * L_cw b ∧ 16777216 * (L_cw b / (2 * L_ga (L_n + b))) ≤ ↑(L_Uw b)
  --> r3 : ∀ A < 7, ∀ j < 2, ∀ t < SN (7 * 0 + A) (5 + j), 16777216 * SC (7 * 0 + A) (5 + j) t ≤ ↑(L_Nw A j t)
  --> f : ∀ x < L_gn 0 + 2, ∀ y < L_gn 1 + 2, ∀ z < L_gn 2 + 2, ↑(L_cq 0 x y z) ≤ 281474976710656 * L_par 1 + ↑(L_Ls x y z) ∧ ↑(L_cq 1 x y z) + ↑(L_Us x y z) ≤ 281474976710656 * L_par 2
  obtain ⟨f, f'⟩ := f i a j b k c
  --> f : ↑(L_cq 0 i j k) ≤ 281474976710656 * L_par 1 + ↑(L_Ls i j k)
  --> f' : ↑(L_cq 1 i j k) + ↑(L_Us i j k) ≤ 281474976710656 * L_par 2
  replace a := r1 0 (by simp) i a; replace b := r1 1 (by simp) j b; replace c := r1 2 (by simp) k c
  --> a : (∀ b < L_nc, ↑(L_Lq 0 i b) ≤ 16777216 * L_EL 0 i b ∧ 16777216 * L_EU 0 i b ≤ ↑(L_Uq 0 i b)) ∧ ∀ A < 7, ∀ j < 2, ∀ t < SN (7 * 0 + A) (5 + j), 16777216 * L_EN 0 i A j t ≤ ↑(L_Nq 0 i A j t)
  --> b : (∀ b < L_nc, ↑(L_Lq 1 j b) ≤ 16777216 * L_EL 1 j b ∧ 16777216 * L_EU 1 j b ≤ ↑(L_Uq 1 j b)) ∧ ∀ A < 7, ∀ j_1 < 2, ∀ t < SN (7 * 0 + A) (5 + j_1), 16777216 * L_EN 1 j A j_1 t ≤ ↑(L_Nq 1 j A j_1 t)
  --> c : (∀ b < L_nc, ↑(L_Lq 2 k b) ≤ 16777216 * L_EL 2 k b ∧ 16777216 * L_EU 2 k b ≤ ↑(L_Uq 2 k b)) ∧ ∀ A < 7, ∀ j < 2, ∀ t < SN (7 * 0 + A) (5 + j), 16777216 * L_EN 2 k A j t ≤ ↑(L_Nq 2 k A j t)
  have cn (l) (hl : l < 2) (p : ∀ C < 14, ∀ t < SN C (5 + l), 0 ≤ SC C (5 + l) t) : 281474976710656 * L_cn l i j k ≤ L_cq l i j k := by
    simp only [L_cn, L_cq, Nat.cast_sum, mul_sum]; refine sum_le_sum fun A m => sum_le_sum fun s n => ?_
    --> A : ℕ;  m : A ∈ range 7;  s : ℕ;  n : s ∈ range (SN (7 * 0 + A) (5 + l))
    --> ⊢ 281474976710656 * (SC (7 * 0 + A) (5 + l) s * L_EN 0 i A l s * L_EN 1 j A l s * L_EN 2 k A l s) ≤ ↑(L_up (L_up (L_Nw A l s) (L_Nq 0 i A l s)) (L_Nq 1 j A l s) * L_Nq 2 k A l s)
    rw [mem_range] at m n
    --> m : A < 7;  n : s < SN (7 * 0 + A) (5 + l)
    have z (k i) : 0 ≤ L_EN k i A l s := exp_nonneg _
    exact Upp.fin (Upp.mul (Upp.mul ⟨p _ (by omega) s n, r3 A m l hl s n⟩ ⟨z .., a.2 A m l hl s n⟩) ⟨z .., b.2 A m l hl s n⟩) ⟨z .., c.2 A m l hl s n⟩
  have lo : L_Ls i j k ≤ 281474976710656 * ∑ b ∈ range L_nc, L_CL i j b * L_EL 2 k b := by
    simp only [Ls_eq, L_Lp, L_CL, Nat.cast_sum, mul_sum]; refine sum_le_sum fun s m => ?_
    --> s : ℕ;  m : s ∈ range L_nc
    --> ⊢ ↑(L_dn (L_dn (L_Lw s) (L_Lq 0 i s)) (L_Lq 1 j s) * L_Lq 2 k s) ≤ 281474976710656 * (L_cw s * L_EL 0 i s * L_EL 1 j s * L_EL 2 k s)
    rw [mem_range] at m
    --> m : s < L_nc
    exact Dn.fin (Dn.mul (Dn.mul (r2 s m).1 (a.1 s m).1) (b.1 s m).1) (c.1 s m).1
  have hi : 281474976710656 * ∑ b ∈ range L_nc, L_CU i j b * L_EU 2 k b ≤ L_Us i j k := by
    simp only [Us_eq, L_CU, Nat.cast_sum, mul_sum]; refine sum_le_sum fun s m => ?_
    --> s : ℕ;  m : s ∈ range L_nc
    --> ⊢ 281474976710656 * (L_cw s / (2 * L_ga (L_n + s)) * L_EU 0 i s * L_EU 1 j s * L_EU 2 k s) ≤ ↑(L_up (L_up (L_Uw s) (L_Uq 0 i s)) (L_Uq 1 j s) * L_Uq 2 k s)
    rw [mem_range] at m
    --> m : s < L_nc
    have z (k i) : 0 ≤ L_EU k i s := exp_nonneg _
    exact Upp.fin (Upp.mul (Upp.mul ⟨(div_pos (cw_pos s) (mul_pos two_pos (ga_pos _))).le, (r2 s m).2⟩ ⟨z .., (a.1 s m).2⟩) ⟨z .., (b.1 s m).2⟩) ⟨z .., (c.1 s m).2⟩
  exact ⟨by linarith only [f, lo, cn 0 (by simp) f2], by linarith only [f', hi, cn 1 (by simp) f3]⟩

lemma cover (f26 : Fa26) (f27 : Fa27) (x : Space) : Gp 0 5 x - ∑ b ∈ range L_nc, L_cw b * g (L_n + b) x ≤ L_par 1 ∧
    Gp 0 6 x + ∑ b ∈ range L_nc, L_cw b / (2 * L_ga (L_n + b)) * g (L_n + b) x ≤ L_par 2 ∨ ¬(Fa2 ∧ Fa3) := by
  refine or_iff_not_imp_right.2 fun f => ?_
  --> f : ¬¬(Fa2 ∧ Fa3)
  --> ⊢ Gp 0 5 x - ∑ b ∈ range L_nc, L_cw b * g (L_n + b) x ≤ L_par 1 ∧ Gp 0 6 x + ∑ b ∈ range L_nc, L_cw b / (2 * L_ga (L_n + b)) * g (L_n + b) x ≤ L_par 2
  obtain ⟨f2, f3⟩ := not_not.1 f
  --> f2 : Fa2;  f3 : Fa3
  obtain ⟨i, j, k, t, N, E⟩ := env3 L_gn L_xg x
  --> i j k : Fin 2 × Fin 2 × Fin 2 → ℕ;  t : Fin 2 × Fin 2 × Fin 2 → ℝ
  --> N : ∀ (F : ℕ → ℕ → ℕ → ℝ) (C : ℝ), (∀ i < L_gn 0 + 2, ∀ j < L_gn 1 + 2, ∀ k < L_gn 2 + 2, F i j k ≤ C) → ∑ u, t u * F (i u) (j u) (k u) ≤ C
  --> E : ∀ a > 0, ∀ (c : ℕ → ℝ), (∀ k < 3, L_xg k 0 ≤ c k ∧ c k ≤ L_xg k (L_gn k + 1)) → ∑ u, t u * (eL (L_gn 0) (L_xg 0) a (c 0) (i u) * eL (L_gn 1) (L_xg 1) a (c 1) (j u) * eL (L_gn 2) (L_xg 2) a (c 2) (k u)) ≤ gs a c x ∧ gs a c x ≤ ∑ u, t u * (eU (L_xg 0) a (c 0) (i u) * eU (L_xg 1) a (c 1) (j u) * eU (L_xg 2) a (c 2) (k u))
  have sw (s : Finset ℕ) (F : Fin 2 × Fin 2 × Fin 2 → ℕ → ℝ) : ∑ u, t u * ∑ b ∈ s, F u b = ∑ b ∈ s, ∑ u, t u * F u b := by simp only [mul_sum]; /-> ⊢ ∑ x, ∑ i ∈ s, t x * F x i = ∑ b ∈ s, ∑ u, t u * F u b -/ exact sum_comm
  have pull (c : ℝ) (A B C : Fin 2 × Fin 2 × Fin 2 → ℝ) : ∑ u, t u * (c * A u * B u * C u) = c * ∑ u, t u * (A u * B u * C u) := by
    rw [mul_sum]; /-> ⊢ ∑ u, t u * (c * A u * B u * C u) = ∑ i, c * (t i * (A i * B i * C i)) -/ exact sum_congr rfl fun _ _ => by ring
  have nuc (l) (p : ∀ C < 14, ∀ t < SN C (5 + l), 0 ≤ SC C (5 + l) t) : Gp 0 (5 + l) x ≤ ∑ u, t u * L_cn l (i u) (j u) (k u) := by
    simp only [Gp, L_cn, sw, pull, es_gs]
    --> ⊢ ∑ x_1 ∈ range 7, ∑ t ∈ range (SN (7 * 0 + x_1) (5 + l)), SC (7 * 0 + x_1) (5 + l) t * gs (SA (7 * 0 + x_1) (5 + l) t) (NX x_1) x ≤ ∑ x ∈ range 7, ∑ x_1 ∈ range (SN (7 * 0 + x) (5 + l)), SC (7 * 0 + x) (5 + l) x_1 * ∑ u, t u * (L_EN 0 (i u) x l x_1 * L_EN 1 (j u) x l x_1 * L_EN 2 (k u) x l x_1)
    exact sum_le_sum fun A a => sum_le_sum fun s b => mul_le_mul_of_nonneg_left (E _ (SA_pos ..) (NX A) fun k h => (f26 k h).2 A (mem_range.1 a)).2
      (p _ (by have := mem_range.1 a; omega) s (mem_range.1 b))
  have E' (b) (m : b ∈ range L_nc) := E _ (ga_pos (L_n + b)) (L_gx (L_n + b)) fun k h => (f26 k h).1 b (mem_range.1 m)
  have c0 (b) : 0 ≤ L_cw b / (2 * L_ga (L_n + b)) := (div_pos (cw_pos b) (mul_pos two_pos (ga_pos _))).le
  constructor
  --> ⊢ Gp 0 5 x - ∑ b ∈ range L_nc, L_cw b * g (L_n + b) x ≤ L_par 1
  · refine le_trans ?_ (N (fun i j k => L_cn 0 i j k - ∑ b ∈ range L_nc, L_CL i j b * L_EL 2 k b) _ fun i a j b k c => (coverq f27 f2 f3 a b c).1)
    --> ⊢ … ≤ ∑ u, t u * (L_cn 0 (i u) (j u) (k u) - ∑ b ∈ range L_nc, L_CL (i u) (j u) b * L_EL 2 (k u) b)
    simp only [mul_sub, sum_sub_distrib, sw, L_CL, pull]
    --> ⊢ … ≤ ∑ x, t x * L_cn 0 (i x) (j x) (k x) - ∑ x ∈ range L_nc, L_cw x * ∑ u, t u * (L_EL 0 (i u) x * L_EL 1 (j u) x * L_EL 2 (k u) x)
    exact sub_le_sub (nuc 0 f2) (sum_le_sum fun b m => mul_le_mul_of_nonneg_left (E' b m).1 (cw_pos b).le)
  --> ⊢ Gp 0 6 x + ∑ b ∈ range L_nc, L_cw b / (2 * L_ga (L_n + b)) * g (L_n + b) x ≤ L_par 2
  refine le_trans ?_ (N (fun i j k => L_cn 1 i j k + ∑ b ∈ range L_nc, L_CU i j b * L_EU 2 k b) _ fun i a j b k c => (coverq f27 f2 f3 a b c).2)
  --> ⊢ … ≤ ∑ u, t u * (L_cn 1 (i u) (j u) (k u) + ∑ b ∈ range L_nc, L_CU (i u) (j u) b * L_EU 2 (k u) b)
  simp only [mul_add, sum_add_distrib, sw, L_CU, pull]
  --> ⊢ … ≤ ∑ x, t x * L_cn 1 (i x) (j x) (k x) + ∑ x ∈ range L_nc, L_cw x / (2 * L_ga (L_n + x)) * ∑ u, t u * (L_EU 0 (i u) x * L_EU 1 (j u) x * L_EU 2 (k u) x)
  exact add_le_add (nuc 1 f3) (sum_le_sum fun b m => mul_le_mul_of_nonneg_left (E' b m).2 (c0 b))

lemma oc_eq : L_oc = ovc := by funext a b d x y; /-> a b d x y : ℝ  ⊢ L_oc a b d x y = ovc a b d x y -/ simp only [L_oc, ovc, ov, rm]
lemma te_eq (a b A t) : L_pk a b * L_te a b A t = SC (7 * 0 + A) 4 t * L_tv a b A (SA (7 * 0 + A) 4 t) := by
  simp only [L_te, L_tg, L_tr, L_tv, ov, L_pa, L_ga, neg_mul]; generalize exp _ = x; generalize gv _ = y; /-> x y : ℝ  ⊢ L_pk a b * (SC (7 * 0 + A) 4 t * y * x) = SC (7 * 0 + A) 4 t * (L_pk a b * (y * x)) -/ ring
lemma LGq_eq (a b) : L_LGq a b = L_LGf a b := by simp only [L_LGq, L_LGf, L_pot, mul_sum, te_eq]
lemma LWq_eq (a b) : L_LWq a b = L_LWf a b := by
  unfold L_LWq L_LWf L_tu L_tq; refine sum_congr rfl fun A _ => ?_
  --> A : ℕ;  x✝ : A ∈ range 7  ⊢ (long)
  rw [mul_sum]; refine sum_congr rfl fun t _ => ?_
  --> t : ℕ;  x✝ : t ∈ range (SN (7 * 0 + A) 4)  ⊢ (long)
  rw [← mul_assoc, te_eq, mul_assoc (SC ..)]; refine congrArg _ (congrArg _ ?_)
  have h : L_pa a b + SA (7 * 0 + A) 4 t ≠ 0 := (add_pos (add_pos (ga_pos a) (ga_pos b)) (SA_pos ..)).ne'
  rw [show L_ts (L_cl a) (L_cl b) A t = 1 / (L_pa a b + SA (7 * 0 + A) 4 t) from rfl, show (1.5 : ℝ) = 3 / 2 by norm_num]
  simp only [L_t1, L_tp, L_pd, md, kin1, dot3, n3]; generalize SA _ _ _ = q at h; field_simp; /-> q : ℝ;  h : L_pa a b + q ≠ 0  ⊢ (long) -/ ring
lemma LLq_eq : L_LLq = L_LLf := by
  have w (a b A B t u d) : L_wo a b A B t u d = ov (L_pa a b) (L_wa A B t u) d := by
    unfold L_wo; split_ifs with h; /-> h : B ≤ A ∧ max t u < L_dim 17  ⊢ L_wg (L_cl a) (L_cl b) A B t u * rexp (-(L_wr (L_cl a) (L_cl b) A B t u * d)) = ov (L_pa a b) (L_wa A B t u) d -/ exacts [by simp only [L_wg, L_wr, if_pos h.1, ov, L_pa, L_ga], rfl]
  funext a b; /-> a b : ℕ  ⊢ L_LLq a b = L_LLf a b -/ simp only [L_LLq, L_LLf, L_w3, L_w2, w]
lemma v1_eq (k a s) : L_v1 k a s = ∑ t ∈ range (L_fn s), L_fc s t * L_u4 (L_fa k (pk a (L_fi s t))) (L_fb k (pk a (L_fi s t))) := by
  unfold L_v1 L_v1t; /-> ⊢ (if L_nd a s = 0 then L_v1f k a s else if L_nd a s = 0 then 0 else L_v1f k a s) = … -/ split_ifs <;> simp only [L_v1f, L_u6, L_u5, L_fa, L_fb]
lemma UX_eq (b t u) : L_UX b t u = ∑ v ∈ range (L_bn b), L_UB b u v * L_XB b t v := by
  unfold L_UX; refine sum_subset (range_mono (min_le_right ..)) fun v m n => ?_
  --> v : ℕ;  m : v ∈ range (L_bn b);  n : v ∉ range (min (u + 1) (L_bn b))  ⊢ L_UB b u v * L_XB b t v = 0
  rw [mem_range] at m n; /-> m : v < L_bn b;  n : ¬v < min (u + 1) (L_bn b) -/ rw [L_UB, if_pos (by omega), zero_mul]

lemma dual (f29 : Fa29) (h : MS.SD φ) (N) (y : ℕ → ℝ) :
    2 * ∑ a ∈ range N, y a * (∫ x, g a x * φ x) - ∑ a ∈ range N, y a * ∑ b ∈ range N, y b * L_R a b ≤ L_par 3 * (∫ x, gd φ φ x) + L_par 4 * ∫ x, φ x ^ 2 := by
  obtain ⟨p3, p4, -⟩ := f29
  --> p3 : 0 < L_par 3;  p4 : 0 < L_par 4
  have xp (a t) : 0 < L_xa a t := by unfold L_xa; /-> ⊢ 0 < |L_dxa a t| + 1e-30 -/ positivity
  have sd (a t) := SD.gs (xp a t) (L_gx a)
  --> sd : ∀ (a t : ℕ), SD (gs (L_xa a t) (L_gx a))
  let ξ (a) := lin (L_xn a) (L_xc a) fun t => gs (L_xa a t) (L_gx a)
  let L (a) := lin (L_xn a) (L_xc a) fun t => lg (L_xa a t) (L_gx a)
  have G (a) {f} (hf : MS.SD f) : HI (fun x => gd (ξ a) f x + L a x * f x) 0 :=
    (HI.sum (range (L_xn a)) fun t => (green (xp a t) (L_gx a) hf).mul (L_xc a t)).cg (fun x => by
      --> a : ℕ;  f : Space → ℝ;  hf : SD f;  x : Space
      --> ⊢ gd (ξ a) f x + L a x * f x = ∑ i ∈ range (L_xn a), L_xc a i * (gd (gs (L_xa a i) (L_gx a)) f x + lg (L_xa a i) (L_gx a) x * f x)
      simp only [ξ, gd_lin (sd a), L, lin, mul_add, sum_add_distrib, sum_mul, mul_assoc]) (by simp)
  have O (a b) : IP (L a) (g b) _ := IP.l _ _ fun t => hi_ovl (xp a t) (ga_pos b) (L_gx a) (L_gx b)
  --> O : ∀ (a b : ℕ), IP (L a) (g b) (∑ a_1 ∈ range (L_xn a), L_xc a a_1 * ovl (L_xa a a_1) (L_ga b) (dd (L_gx a) (L_gx b)))
  have R (a b) : HI (fun x => L_par 3 * gd (ξ a) (ξ b) x + (L_par 4)⁻¹ * ((g a x + L_par 3 * L a x) * (g b x + L_par 3 * L b x))) (L_R a b) := by
    refine sym_tab (F := L_Rf) (P := fun a b w => HI (fun x => L_par 3 * gd (ξ a) (ξ b) x + (L_par 4)⁻¹ * ((g a x + L_par 3 * L a x) * (g b x + L_par 3 * L b x))) w)
      (fun a b => ?_) (fun a b w h => h.cg (fun x => by simp only [gd_dt, dt]; ring) rfl) a b
    --> ⊢ HI … (L_Rf a b)
    have k : IP (L a) _ _ := IP.l _ _ fun t => IP.r (L_xn b) (L_xc b) (g := fun u x => L_k1 * gs (L_xa b u) (L_gx b) x + L_k2 * lg (L_xa b u) (L_gx b) x)
      fun u => hi_lg (xp a t) (xp b u) (L_gx a) (L_gx b) L_k1 L_k2
    --> k : IP (L a) (lin (L_xn b) (L_xc b) fun u x => L_k1 * gs (L_xa b u) (L_gx b) x + L_k2 * lg (L_xa b u) (L_gx b) x) (∑ a_1 ∈ range (L_xn a), L_xc a a_1 * ∑ a_2 ∈ range (L_xn b), L_xc b a_2 * ovc (L_xa a a_1) (L_xa b a_2) (dd (L_gx a) (L_gx b)) L_k1 L_k2)
    refine ((HI.add k ((((HI.add (O a b) (O b a)).mul (L_par 3)).add (hGS a b)).mul (L_par 4)⁻¹)).add ((G a (f := ξ b) (SD.lin (sd b) ..)).mul (L_par 3))).cg (fun x => ?_) ?_
    --> x : Space
    --> ⊢ … = L a x * lin (L_xn b) (L_xc b) (fun u x => L_k1 * gs (L_xa b u) (L_gx b) x + L_k2 * lg (L_xa b u) (L_gx b) x) x + (L_par 4)⁻¹ * (L_par 3 * (L a x * g b x + L b x * g a x) + g a x * g b x) + L_par 3 * (gd (ξ a) (ξ b) x + L a x * ξ b x)
    · rw [show lin (L_xn b) (L_xc b) (fun u x => L_k1 * gs (L_xa b u) (L_gx b) x + L_k2 * lg (L_xa b u) (L_gx b) x) x = L_k1 * ξ b x + L_k2 * L b x by
        simp only [ξ, L, lin, mul_add, sum_add_distrib, mul_sum, mul_left_comm], L_k1, L_k2]; field_simp; /-> ⊢ L_par 3 * gd (ξ a) (ξ b) x * L_par 4 + (g a x + L_par 3 * L a x) * (g b x + L_par 3 * L b x) = L_par 3 * L a x * (-(L_par 4 * ξ b x) + L_par 3 * L b x) + (L_par 3 * (L a x * g b x + g a x * L b x) + g a x * g b x) + L_par 3 * L_par 4 * (gd (ξ a) (ξ b) x + L a x * ξ b x) -/ ring
    --> ⊢ L_Rf a b = ∑ a_1 ∈ range (L_xn a), L_xc a a_1 * ∑ a_2 ∈ range (L_xn b), L_xc b a_2 * ovc (L_xa a a_1) (L_xa b a_2) (dd (L_gx a) (L_gx b)) L_k1 L_k2 + (L_par 4)⁻¹ * (L_par 3 * (∑ a_1 ∈ range (L_xn a), L_xc a a_1 * ovl (L_xa a a_1) (L_ga b) (dd (L_gx a) (L_gx b)) + ∑ a_1 ∈ range (L_xn b), L_xc b a_1 * ovl (L_xa b a_1) (L_ga a) (dd (L_gx b) (L_gx a))) + L_GS a b) + L_par 3 * 0
    · rw [dd_eq (L_gx b), sq3_comm, ← dd_eq, mul_zero, add_zero, inv_mul_eq_div, L_Rf, L_R1, oc_eq]; rfl
  refine (((HI.sum (range N) fun a => (HI.cg (g := fun x => L_par 3 * gd (ξ a) φ x + (g a x + L_par 3 * L a x) * φ x) (HI.add ((g_dc a).ip h.d) ((G a h).mul (L_par 3))) (fun _ => by ring) (by rw [mul_zero, add_zero])).mul (y a)).mul 2).sub
    (HI.sum (range N) fun a => (HI.sum (range N) fun b => (R a b).mul (y b)).mul (y a))).le (((Dc.gd h h).hi.mul _).add (h.d.sq.hi.mul _)) fun x => ?_
  --> x : Space
  --> ⊢ 2 * ∑ i ∈ range N, y i * (L_par 3 * gd (ξ i) φ x + (g i x + L_par 3 * L i x) * φ x) - ∑ i ∈ range N, y i * ∑ i_1 ∈ range N, y i_1 * (L_par 3 * gd (ξ i) (ξ i_1) x + (L_par 4)⁻¹ * ((g i x + L_par 3 * L i x) * (g i_1 x + L_par 3 * L i_1 x))) ≤ L_par 3 * gd φ φ x + L_par 4 * φ x ^ 2
  have key (A B C V : ℕ → ℝ) (a b c v : ℝ) : 2 * ∑ i ∈ range N, y i * (L_par 3 * (A i * a + B i * b + C i * c) + V i * v) -
      ∑ i ∈ range N, y i * ∑ j ∈ range N, y j * (L_par 3 * (A i * A j + B i * B j + C i * C j) + (L_par 4)⁻¹ * (V i * V j)) ≤ L_par 3 * (a * a + b * b + c * c) + L_par 4 * v ^ 2 := by
    have s (p q r t : ℝ) {F : ℕ → ℝ} (e : ∀ i, F i = p * A i + q * B i + r * C i + t * V i) : ∑ i ∈ range N, y i * F i =
        p * ∑ i ∈ range N, y i * A i + q * ∑ i ∈ range N, y i * B i + r * ∑ i ∈ range N, y i * C i + t * ∑ i ∈ range N, y i * V i := by
      simp only [e, mul_add, sum_add_distrib, mul_sum, mul_left_comm]
    have i (i) := s (L_par 3 * A i) (L_par 3 * B i) (L_par 3 * C i) (V i / L_par 4) (F := fun j => L_par 3 * (A i * A j + B i * B j + C i * C j) + (L_par 4)⁻¹ * (V i * V j)) fun _ => by ring
    --> i : ∀ (i : ℕ), ∑ i_1 ∈ range N, y i_1 * (L_par 3 * (A i * A i_1 + B i * B i_1 + C i * C i_1) + (L_par 4)⁻¹ * (V i * V i_1)) = L_par 3 * A i * ∑ i ∈ range N, y i * A i + L_par 3 * B i * ∑ i ∈ range N, y i * B i + L_par 3 * C i * ∑ i ∈ range N, y i * C i + V i / L_par 4 * ∑ i ∈ range N, y i * V i
    simp only [i]; clear i
    --> ⊢ … - ∑ x ∈ range N, y x * (L_par 3 * A x * ∑ i ∈ range N, y i * A i + L_par 3 * B x * ∑ i ∈ range N, y i * B i + L_par 3 * C x * ∑ i ∈ range N, y i * C i + V x / L_par 4 * ∑ i ∈ range N, y i * V i) ≤ …
    generalize ∑ i ∈ range N, y i * A i = α at *; generalize ∑ i ∈ range N, y i * B i = β at *; generalize ∑ i ∈ range N, y i * C i = γ at *; generalize ∑ i ∈ range N, y i * V i = δ at *
    --> α β γ δ : ℝ
    --> s : ∀ (p q r t : ℝ) {F : ℕ → ℝ}, … → ∑ i ∈ range N, y i * F i = p * α + q * β + r * γ + t * δ
    --> ⊢ … - ∑ x ∈ range N, y x * (L_par 3 * A x * α + L_par 3 * B x * β + L_par 3 * C x * γ + V x / L_par 4 * δ) ≤ …
    rw [s (L_par 3 * a) (L_par 3 * b) (L_par 3 * c) v fun _ => by ring, s (L_par 3 * α) (L_par 3 * β) (L_par 3 * γ) (δ / L_par 4) fun _ => by ring]
    --> ⊢ 2 * (L_par 3 * a * α + L_par 3 * b * β + L_par 3 * c * γ + v * δ) - (L_par 3 * α * α + L_par 3 * β * β + L_par 3 * γ * γ + δ / L_par 4 * δ) ≤ …
    field_simp; /-> ⊢ 2 * (L_par 3 * (a * α + b * β + c * γ) + v * δ) * L_par 4 - (L_par 3 * (α ^ 2 + β ^ 2 + γ ^ 2) * L_par 4 + δ ^ 2) ≤ L_par 4 * (L_par 3 * (a ^ 2 + b ^ 2 + c ^ 2) + v ^ 2 * L_par 4) -/ linarith only [show 0 ≤ L_par 3 * L_par 4 * ((a - α) ^ 2 + (b - β) ^ 2 + (c - γ) ^ 2) + (L_par 4 * v - δ) ^ 2 by positivity]
  simp only [gd_dt, dt]; exact key ..

lemma stage1 (f2 : Fa2) (f3 : Fa3) (f26 : Fa26) (f27 : Fa27) (f28 : Fa28) (f29 : Fa29) (h : MS.SD φ) (o : ∀ p < L_m, ∫ x, e p x * φ x = 0) :
    ∫ x, Gp 0 6 x * gd φ φ x + Gp 0 5 x * φ x ^ 2 ≤ (L_par 2 + L_par 3) * (∫ x, gd φ φ x) + (L_par 1 + L_par 4) * ∫ x, φ x ^ 2 := by
  have d := Dc.gd h h
  --> d : Dc (gd φ φ)
  let z (a) := ∫ x, g a x * φ x
  let v (b) := L_cw b / gv (L_ga (L_n + b)) * z (L_n + b)
  obtain ⟨y, hy⟩ : ∃ y : ℕ → ℝ, ∀ f : ℕ → ℝ, ∑ a ∈ range (L_n + L_nc), y a * f a = ∑ b ∈ range L_nc, v b * (f (L_n + b) + ∑ p ∈ range L_m, L_Y b p * ∑ a ∈ range L_n, L_Ec p a * f a) := by
    refine ⟨fun a => if a < L_n then ∑ b ∈ range L_nc, ∑ p ∈ range L_m, v b * L_Y b p * L_Ec p a else v (a - L_n), fun f => ?_⟩
    --> f : ℕ → ℝ
    --> ⊢ ∑ a ∈ range (L_n + L_nc), (fun a => if a < L_n then ∑ b ∈ range L_nc, ∑ p ∈ range L_m, v b * L_Y b p * L_Ec p a else v (a - L_n)) a * f a = …
    rw [sum_range_add, add_comm]; simp only [mul_add, sum_add_distrib]; congr 1
    --> ⊢ ∑ x ∈ range L_nc, (if L_n + x < L_n then ∑ b ∈ range L_nc, ∑ p ∈ range L_m, v b * L_Y b p * L_Ec p (L_n + x) else v (L_n + x - L_n)) * f (L_n + x) = ∑ x ∈ range L_nc, v x * f (L_n + x)
    · simp
    --> ⊢ ∑ x ∈ range L_n, (if x < L_n then ∑ b ∈ range L_nc, ∑ p ∈ range L_m, v b * L_Y b p * L_Ec p x else v (x - L_n)) * f x = ∑ x ∈ range L_nc, v x * ∑ p ∈ range L_m, L_Y x p * ∑ a ∈ range L_n, L_Ec p a * f a
    rw [sum_congr rfl fun a m => by rw [if_pos (mem_range.1 m)]]; simp only [sum_mul, mul_sum, mul_assoc]
    --> ⊢ ∑ x ∈ range L_n, ∑ x_1 ∈ range L_nc, ∑ x_2 ∈ range L_m, v x_1 * (L_Y x_1 x_2 * (L_Ec x_2 x * f x)) = ∑ x ∈ range L_nc, ∑ x_1 ∈ range L_m, ∑ i ∈ range L_n, v x * (L_Y x x_1 * (L_Ec x_1 i * f i))
    exact sum_comm.trans (sum_congr rfl fun _ _ => sum_comm)
  have D := dual f29 h (L_n + L_nc) y
  --> D : (2 * ∑ a ∈ range (L_n + L_nc), y a * ∫ (x : Space), g a x * φ x) - ∑ a ∈ range (L_n + L_nc), y a * ∑ b ∈ range (L_n + L_nc), y b * L_R a b ≤ (L_par 3 * ∫ (x : Space), gd φ φ x) + L_par 4 * ∫ (x : Space), φ x ^ 2
  have e1 : ∑ a ∈ range (L_n + L_nc), y a * ∫ x, g a x * φ x = ∑ b ∈ range L_nc, v b * z (L_n + b) := (hy z).trans (sum_congr rfl fun b _ => by
    --> b : ℕ;  x✝ : b ∈ range L_nc
    --> ⊢ v b * (z (L_n + b) + ∑ p ∈ range L_m, L_Y b p * ∑ a ∈ range L_n, L_Ec p a * z a) = v b * z (L_n + b)
    rw [sum_eq_zero fun p m => mul_eq_zero_of_right _ ((IP.l L_n (L_Ec p) fun a => (g_dc a).ip h.d).e.symm.trans (o p (mem_range.1 m))), add_zero])
  have e2 : ∑ a ∈ range (L_n + L_nc), y a * ∑ b ∈ range (L_n + L_nc), y b * L_R a b = ∑ a ∈ range L_nc, ∑ b ∈ range L_nc, v a * (L_RC b (L_n + a) + ∑ p ∈ range L_m, L_Y a p * L_RF b p) * v b := by
    rw [sum_comm]; simp only [← sum_mul, L_RF, ← hy]; simp only [hy (L_R _), ← L_RE.eq_1, ← L_RC.eq_1]; simp only [sum_mul, mul_sum]; rw [sum_comm]
    --> ⊢ ∑ y_1 ∈ range L_nc, ∑ x ∈ range (L_n + L_nc), y x * (v y_1 * L_RC y_1 x) = ∑ x ∈ range L_nc, ∑ i ∈ range (L_n + L_nc), y i * L_RC x i * v x
    exact sum_congr rfl fun _ _ => sum_congr rfl fun _ _ => by ring
  have P := f28 v
  have e3 (b) : v b * (gv (L_ga (L_n + b)) / L_cw b) * v b = v b * z (L_n + b) := by
    have := cw_pos b; have := gv_pos (ga_pos (L_n + b)); simp only [v]; /-> this✝ : 0 < L_cw b;  this : 0 < gv (L_ga (L_n + b))  ⊢ L_cw b / gv (L_ga (L_n + b)) * z (L_n + b) * (gv (L_ga (L_n + b)) / L_cw b) * (L_cw b / gv (L_ga (L_n + b)) * z (L_n + b)) = L_cw b / gv (L_ga (L_n + b)) * z (L_n + b) * z (L_n + b) -/ field_simp
  simp +contextual only [mul_sub, sub_mul, sum_sub_distrib, mul_ite, ite_mul, mul_zero, zero_mul, sum_ite_eq, if_true, e3] at P
  --> P : 0 ≤ ∑ x ∈ range L_nc, v x * z (L_n + x) - ∑ x ∈ range L_nc, ∑ x_1 ∈ range L_nc, v x * (L_RC x_1 (L_n + x) + ∑ p ∈ range L_m, L_Y x p * L_RF x_1 p) * v x_1
  have c := (((d.mulL (Ml.gp 0 6)).add (h.d.sq.mulL (Ml.gp 0 5))).hi).le (((d.hi.mul (L_par 2)).add (h.d.sq.hi.mul (L_par 1))).add (HI.sum (range L_nc) fun b =>
    ((h.d.sq.mulL (g_dc (L_n + b)).ml).hi.mul (L_cw b)).sub ((d.mulL (g_dc (L_n + b)).ml).hi.mul (L_cw b / (2 * L_ga (L_n + b)))))) fun x => by
      --> x : Space
      --> ⊢ … ≤ L_par 2 * gd φ φ x + L_par 1 * φ x ^ 2 + ∑ i ∈ range L_nc, (L_cw i * (g (L_n + i) x * φ x ^ 2) - L_cw i / (2 * L_ga (L_n + i)) * (g (L_n + i) x * gd φ φ x))
      obtain ⟨a, b⟩ := (cover f26 f27 x).resolve_right (not_not.2 ⟨f2, f3⟩)
      --> a : Gp 0 5 x - ∑ b ∈ range L_nc, L_cw b * g (L_n + b) x ≤ L_par 1
      --> b : Gp 0 6 x + ∑ b ∈ range L_nc, L_cw b / (2 * L_ga (L_n + b)) * g (L_n + b) x ≤ L_par 2
      simp only [sum_sub_distrib, ← mul_assoc, ← sum_mul]
      --> ⊢ … ≤ … + ((∑ i ∈ range L_nc, L_cw i * g (L_n + i) x) * φ x ^ 2 - (∑ i ∈ range L_nc, L_cw i / (2 * L_ga (L_n + i)) * g (L_n + i) x) * gd φ φ x)
      linarith only [mul_le_mul_of_nonneg_right a (sq_nonneg (φ x)), mul_le_mul_of_nonneg_right b ((dt_nn _).trans_eq (gd_dt φ φ x).symm)]
  --> c : ∫ (x : Space), Gp 0 6 x * gd φ φ x + Gp 0 5 x * φ x ^ 2 ≤ ((L_par 2 * ∫ (x : Space), gd φ φ x) + L_par 1 * ∫ (x : Space), φ x ^ 2) + ∑ i ∈ range L_nc, ((L_cw i * ∫ (x : Space), g (L_n + i) x * φ x ^ 2) - L_cw i / (2 * L_ga (L_n + i)) * ∫ (x : Space), g (L_n + i) x * gd φ φ x)
  have p := sum_le_sum fun b (_ : b ∈ range L_nc) => show L_cw b * (∫ x, g (L_n + b) x * φ x ^ 2) - L_cw b / (2 * L_ga (L_n + b)) * (∫ x, g (L_n + b) x * gd φ φ x) ≤ v b * z (L_n + b) by
    simp only [v, z, g]; /-> ⊢ (L_cw b * ∫ (x : Space), gs (L_ga (L_n + b)) (L_gx (L_n + b)) x * φ x ^ 2) - L_cw b / (2 * L_ga (L_n + b)) * ∫ (x : Space), gs (L_ga (L_n + b)) (L_gx (L_n + b)) x * gd φ φ x ≤ (L_cw b / gv (L_ga (L_n + b)) * ∫ (x : Space), gs (L_ga (L_n + b)) (L_gx (L_n + b)) x * φ x) * ∫ (x : Space), gs (L_ga (L_n + b)) (L_gx (L_n + b)) x * φ x -/ linear_combination mul_le_mul_of_nonneg_left (poincare (ga_pos (L_n + b)) (L_gx (L_n + b)) h) (cw_pos b).le
  --> p : ∑ i ∈ range L_nc, ((L_cw i * ∫ (x : Space), g (L_n + i) x * φ x ^ 2) - L_cw i / (2 * L_ga (L_n + i)) * ∫ (x : Space), g (L_n + i) x * gd φ φ x) ≤ ∑ i ∈ range L_nc, v i * z (L_n + i)
  linarith only [D, e1, e2, P, c, p]

lemma htv (a b A q) (h : q > 0) : HI (fun x => gs q (NX A) x * (g a x * g b x)) (L_tv a b A q) :=
  (hi_tri (ga_pos a) (ga_pos b) (P := fun _ => 1) ((hi_ov (add_pos (ga_pos a) (ga_pos b)) h (mid _ _ (L_gx a) (L_gx b)) (NX A)).cg (fun _ => one_mul _) (mul_one _))).cg
    (fun _ => by rw [one_mul]; rfl) (mul_one _).symm
lemma ht1 (a b c A q) (h : q > 0) : HI (fun x => gs q (NX A) x * (qd (L_gx a) (L_gx c) x * (g a x * g b x))) (L_tv a b A q * L_t1 a b c A q) :=
  hi_tri (ga_pos a) (ga_pos b) (hi_k1 (add_pos (ga_pos a) (ga_pos b)) h (mid (L_ga a) (L_ga b) (L_gx a) (L_gx b)) (NX A) (L_gx a) (L_gx c))
lemma ht2 (a b A q) (h : q > 0) : HI (fun x => gs q (NX A) x * (qd (L_gx a) (NX A) x * qd (L_gx b) (NX A) x * (g a x * g b x))) (L_tv a b A q * L_t2 a b A q) :=
  hi_tri (ga_pos a) (ga_pos b) (hi_k2 (add_pos (ga_pos a) (ga_pos b)) h (mid (L_ga a) (L_ga b) (L_gx a) (L_gx b)) (NX A) (L_gx a) (L_gx b) (NX A))
lemma hpot (a b A j) : HI (fun x => es (7 * 0 + A) j 0 (sq3 x (Rn A)) * (g a x * g b x)) (L_pot a b A j) := hi_es (htv a b A) _ j
lemma hgd (a b) : HI (gd (g a) (g b)) (-ovl (L_ga a) (L_ga b) (L_dd a b)) := hi_gd (ga_pos a) (ga_pos b) (L_gx a) (L_gx b)
lemma mir (f23 : Fa23) {a} (h : a < L_n) : L_ga (L_mi a) = L_ga a ∧ L_gx (L_mi a) 0 = -L_gx a 0 ∧ L_gx (L_mi a) 1 = -L_gx a 1 ∧ L_gx (L_mi a) 2 = L_gx a 2 := by
  obtain ⟨-, c, x⟩ := f23.1.1 a h
  --> c : L_cl (L_mi a) = L_cl a;  x : ∀ k < 3, L_gx (L_mi a) k = SG k * L_gx a k
  simp [L_ga, c, x, SG]
lemma mir_es (f23 : Fa23) {A} (h : A < 7) (j) (hj : j < 16) (F : ℝ → ℝ) :
    ∑ t ∈ range (SN (7 * 0 + MA A) j), SC (7 * 0 + MA A) j t * F (SA (7 * 0 + MA A) j t) = ∑ t ∈ range (SN (7 * 0 + A) j), SC (7 * 0 + A) j t * F (SA (7 * 0 + A) j t) := by
  obtain ⟨n, k⟩ := (f23.1.2.1 A h).2 j hj
  --> n : dSN (7 * 0 + MA A) j = dSN (7 * 0 + A) j
  --> k : ∀ t < dSN (7 * 0 + A) j, dSA (7 * 0 + MA A) j t = dSA (7 * 0 + A) j t ∧ dSC (7 * 0 + MA A) j t = dSC (7 * 0 + A) j t
  have d : (7 * 0 + MA A) / 7 = (7 * 0 + A) / 7 := by interval_cases A <;> rfl
  simp only [SN, min_eq_left hj.le, n]; refine sum_congr rfl fun t m => ?_
  --> t : ℕ;  m : t ∈ range (dSN (7 * 0 + A) j)
  --> ⊢ SC (7 * 0 + MA A) j t * F (SA (7 * 0 + MA A) j t) = SC (7 * 0 + A) j t * F (SA (7 * 0 + A) j t)
  have k := k t (mem_range.1 m)
  --> k : dSA (7 * 0 + MA A) j t = dSA (7 * 0 + A) j t ∧ dSC (7 * 0 + MA A) j t = dSC (7 * 0 + A) j t
  rcases eq_or_ne j 0 with rfl | z
  --> hj : 0 < 16;  n : dSN (7 * 0 + MA A) 0 = dSN (7 * 0 + A) 0
  --> k✝ : ∀ t < dSN (7 * 0 + A) 0, dSA (7 * 0 + MA A) 0 t = dSA (7 * 0 + A) 0 t ∧ dSC (7 * 0 + MA A) 0 t = dSC (7 * 0 + A) 0 t
  --> m : t ∈ range (dSN (7 * 0 + A) 0)
  --> k : dSA (7 * 0 + MA A) 0 t = dSA (7 * 0 + A) 0 t ∧ dSC (7 * 0 + MA A) 0 t = dSC (7 * 0 + A) 0 t
  --> ⊢ SC (7 * 0 + MA A) 0 t * F (SA (7 * 0 + MA A) 0 t) = SC (7 * 0 + A) 0 t * F (SA (7 * 0 + A) 0 t)
  · simp only [SC, SA, PA, min_eq_left hj.le, if_true, k, d]
  --> z : j ≠ 0
  · simp only [SC, SA, PA, min_eq_left hj.le, if_neg z, if_pos hj, k]
lemma mir_t (f23 : Fa23) {a b A} (ha : a < L_n) (hb : b < L_n) (h : A < 7) : L_pd (L_mi a) (L_mi b) (MA A) = L_pd a b A ∧ L_tv (L_mi a) (L_mi b) (MA A) = L_tv a b A ∧
    L_t1 (L_mi a) (L_mi b) (L_mi a) (MA A) = L_t1 a b a A ∧ L_t1 (L_mi a) (L_mi b) (L_mi b) (MA A) = L_t1 a b b A ∧ L_t2 (L_mi a) (L_mi b) (MA A) = L_t2 a b A ∧ L_t3 (L_mi a) (L_mi b) (MA A) = L_t3 a b A := by
  simp only [funext_iff, L_tv, L_pk, L_dd, L_pd, L_t1, L_t2, L_t3, L_tp, L_pa, L_px, mir f23 ha, mir f23 hb, MA_nx h, md_neg, n3_neg, kin2, kin1, dot3, implies_true, true_and]
  refine ⟨?_, ?_, ?_, ?_⟩ <;> intro q <;> generalize 1 / (2 * (L_ga a + L_ga b + q)) = s <;> ring
lemma mir_tab (f23 : Fa23) {P : ℕ → ℕ → ℝ → Prop} {F T : ℕ → ℕ → ℝ} (t : ∀ a b, L_cf a b ≠ 0 → T a b = F a b) (m : ∀ a < L_n, ∀ b < L_n, F (L_mi a) (L_mi b) = F a b)
    (h : ∀ a b, P a b (F a b)) (a b) : P a b (if L_cf a b = 0 then T (L_mi a) (L_mi b) else T a b) := by
  split_ifs with c
  --> c : L_cf a b = 0  ⊢ P a b (T (L_mi a) (L_mi b))
  · obtain ⟨⟨x, y⟩, z⟩ : (a < L_n ∧ b < L_n) ∧ L_mi a + L_mi b < a + b := by unfold L_cf at c; split_ifs at c; /-> h✝ : max a b < L_n ∧ L_mi a + L_mi b < a + b;  c : 0 = 0 -/ omega
    rw [t _ _ (by simp only [L_cf, (f23.1.1 a x).1, (f23.1.1 b y).1]; split_ifs <;> omega), m a x b y]; /-> ⊢ P a b (F a b) -/ exact h a b
  --> c : ¬L_cf a b = 0  ⊢ P a b (T a b)
  · rw [t a b c]; exact h a b
lemma mir_sym (f23 : Fa23) {P : ℕ → ℕ → ℝ → Prop} {F : ℕ → ℕ → ℝ} (u : ∀ a b v w, P a b v → P a b w → v = w) (m : ∀ a < L_n, ∀ b < L_n, F (L_mi a) (L_mi b) = F a b)
    (h : ∀ a b, P a b (F a b)) (s : ∀ a b w, P a b w → P b a w) (a b) :
    let T (a b) := if min a b ≤ max a b then if L_cf (max a b) (min a b) = 0 then 0 else F (max a b) (min a b) else 0
    P a b (if L_cf a b = 0 then T (L_mi a) (L_mi b) else T a b) := by
  intro T
  --> T : ℕ → ℕ → ℝ  ⊢ P a b (if L_cf a b = 0 then T (L_mi a) (L_mi b) else T a b)
  refine mir_tab f23 (T := T) (sym_tab (F := fun a b => if L_cf a b = 0 then 0 else F a b) (P := fun a b w => L_cf a b ≠ 0 → w = F a b) (fun a b n => if_neg n) fun a b w k n => ?_) m h a b
  --> w : ℝ;  k : L_cf a b ≠ 0 → w = F a b;  n : L_cf b a ≠ 0  ⊢ w = F b a
  exact (k (by simpa only [L_cf, max_comm a, add_comm] using n)).trans (u b a _ _ (s _ _ _ (h a b)) (h b a))
lemma hH (f23 : Fa23) (a b) : TL (HD 0 (L_par 0) (g a) (g b)) (L_H a b) := by
  have m (a) (ha : a < L_n) (b) (hb : b < L_n) : L_Hf (L_mi a) (L_mi b) = L_Hf a b := by
    simp only [L_Hf, L_HA, L_pot, L_GS, L_pa, L_dd, mir f23 ha, mir f23 hb, n3_neg]; refine congrArg _ (MA_sum fun A h => ?_)
    --> A : ℕ;  h : A < 7  ⊢ (long)
    have c := (f23.1.2.1 A h).1
    --> c : ∀ i < 5, CC (7 * 0 + MA A) i = CC (7 * 0 + A) i  ⊢ (long)
    simp only [mir_t f23 ha hb h]
    rw [show NZ (MA A) = NZ A by clear c; interval_cases A <;> rfl, c 0 (by simp), c 1 (by simp), c 4 (by simp), mir_es f23 h 0 (by simp) (L_tv a b A), mir_es f23 h 1 (by simp) (L_tv a b A),
      mir_es f23 h 2 (by simp) fun q => 4 * L_ga a * L_ga b * (L_tv a b A q * L_t1 a b b A q), mir_es f23 h 3 (by simp) fun q => 4 * L_ga a * L_ga b * (L_tv a b A q * L_t2 a b A q)]
  refine mir_sym f23 (F := L_Hf) (u := fun _ _ _ _ ⟨_, a, b⟩ ⟨_, c, d⟩ => tendsto_nhds_unique_of_eventuallyEq b d (eventually_nhdsWithin_of_forall fun η h => (a η h).eq (c η h) fun _ => rfl)) (m := m) (P := fun a b w => TL (HD 0 (L_par 0) (g a) (g b)) w) (fun a b => ?_) (fun a b w h => by rwa [HD_comm]) a b
  --> ⊢ TL (HD 0 (L_par 0) (g a) (g b)) (L_Hf a b)
  have F (A) : HI (fun x => F1 (7 * 0 + A) A x (g a x) (g b x) (gr1 (g a) x) (gr1 (g b) x)) (L_HA a b A) := by
    refine ((((((hpot a b A 0).add (hpot a b A 1)).sub (HI.mul (hGS a b) (CC (7 * 0 + A) 0))).sub ((hgd a b).mul (CC (7 * 0 + A) 1))).add
      (hi_es (fun q h => ((ht1 a b b A q h).mul (4 * L_ga a * L_ga b)).cg (fun _ => mul_left_comm ..) rfl) (7 * 0 + A) 2)).add
      (hi_es (fun q h => ((ht2 a b A q h).mul (4 * L_ga a * L_ga b)).cg (fun _ => mul_left_comm ..) rfl) (7 * 0 + A) 3)).cg (fun x => ?_) (by rw [mul_neg, sub_neg_eq_add]; rfl)
    --> x : Space
    --> ⊢ … = es (7 * 0 + A) 0 0 (sq3 x (Rn A)) * (g a x * g b x) + es (7 * 0 + A) 1 0 (sq3 x (Rn A)) * (g a x * g b x) - CC (7 * 0 + A) 0 * (g a x * g b x) - CC (7 * 0 + A) 1 * gd (g a) (g b) x + es (7 * 0 + A) 2 0 (sq3 x (Rn A)) * (4 * L_ga a * L_ga b * (qd (L_gx a) (L_gx b) x * (g a x * g b x))) + es (7 * 0 + A) 3 0 (sq3 x (Rn A)) * (4 * L_ga a * L_ga b * (qd (L_gx a) (NX A) x * qd (L_gx b) (NX A) x * (g a x * g b x)))
    simp only [F1, gd_dt, dt, gr1, g, Dv_gs, rv, qd]; generalize sq3 x _ = ρ
    --> ρ : ℝ  ⊢ (long)
    simp only [show Rn A = pt (NX A) from rfl, pt0, pt1, pt2]; ring
  exact (((HI.mul (hGS a b) (L_par 0)).add ((hgd a b).mul (KAP 0))).tl.add (TL.sum (range 7) fun A =>
    (F A).tl.sub ((tl_one (ga_pos a) (ga_pos b) (L_gx a) (L_gx b) A).mul (NZ A + CC (7 * 0 + A) 4)))).cg (fun _ _ => rfl) (by rw [mul_neg, ← sub_eq_add_neg]; /-> ⊢ L_Hf a b = L_par 0 * L_GS a b - KAP 0 * ovl (L_ga a) (L_ga b) (L_dd a b) + ∑ i ∈ range 7, (L_HA a b i - (NZ i + CC (7 * 0 + i) 4) * (ov (L_ga a) (L_ga b) (dd (L_gx a) (L_gx b)) * cou (L_ga a + L_ga b) (dd (mid (L_ga a) (L_ga b) (L_gx a) (L_gx b)) (NX i)))) -/ rfl)
def l (a : ℕ) : Space → ℝ := lk 0 (L_ga a) (L_gx a)
lemma hLG (f23 : Fa23) (a b) : IP (l a) (g b) (L_LG a b) := by
  have k : HI (fun x => Gp 0 4 x * (g a x * g b x) + KAP 0 * gd (g a) (g b) x) (L_LG a b) :=
    mir_tab f23 (F := L_LGf) (T := L_LGs) (P := fun a b w => HI (fun x => Gp 0 4 x * (g a x * g b x) + KAP 0 * gd (g a) (g b) x) w) (fun _ _ n => (if_neg n).trans (LGq_eq ..)) (fun a ha b hb => by
      --> ha : a < L_n;  hb : b < L_n  ⊢ L_LGf (L_mi a) (L_mi b) = L_LGf a b
      simp only [L_LGf, L_pot, L_dd, mir f23 ha, mir f23 hb, n3_neg]; refine congrArg (· - _) (MA_sum fun A h => ?_)
      --> A : ℕ;  h : A < 7
      --> ⊢ ∑ t ∈ range (SN (7 * 0 + MA A) 4), SC (7 * 0 + MA A) 4 t * L_tv (L_mi a) (L_mi b) (MA A) (SA (7 * 0 + MA A) 4 t) = ∑ t ∈ range (SN (7 * 0 + A) 4), SC (7 * 0 + A) 4 t * L_tv a b A (SA (7 * 0 + A) 4 t)
      simp only [mir_t f23 ha hb h]; /-> ⊢ ∑ x ∈ range (SN (7 * 0 + MA A) 4), SC (7 * 0 + MA A) 4 x * L_tv a b A (SA (7 * 0 + MA A) 4 x) = … -/ exact mir_es f23 h 4 (by simp) (L_tv a b A))
      (fun a b => ((HI.sum (range 7) fun A => hpot a b A 4).add ((hgd a b).mul (KAP 0))).cg (fun x => by rw [Gp, sum_mul]) (by rw [mul_neg, ← sub_eq_add_neg]; rfl)) a b
  exact (k.sub ((green (ga_pos a) (L_gx a) (g_sd b)).mul (KAP 0))).cg (fun x => by simp only [l, lk, g]; ring) (by simp)
lemma hLWf (a b) : HI (fun x => Gp 0 4 x * (lg (L_ga a) (L_gx a) x * g b x)) (L_LWf a b) :=
    (HI.sum (range 7) fun A => hi_es (P := fun x => lg (L_ga a) (L_gx a) x * g b x) (w := fun q => L_tv a b A q * (4 * L_ga a * L_ga a * L_t1 a b a A q - 6 * L_ga a))
      (fun q h => (((ht1 a b a A q h).mul (4 * L_ga a * L_ga a)).sub ((htv a b A q h).mul (6 * L_ga a))).cg (fun x => by simp only [lg, g]; ring) (by ring)) (7 * 0 + A) 4 (A := A)).cg (fun _ => sum_mul ..) rfl
lemma hLW (f23 : Fa23) (a b) : HI (fun x => Gp 0 4 x * (lg (L_ga a) (L_gx a) x * g b x)) (L_LW a b) :=
  mir_tab f23 (T := L_LWs) (F := L_LWf) (P := fun a b w => HI (fun x => Gp 0 4 x * (lg (L_ga a) (L_gx a) x * g b x)) w) (fun _ _ n => (if_neg n).trans (LWq_eq ..)) (fun a ha b hb => MA_sum fun A h => by
    --> ⊢ ∑ t ∈ range (SN (7 * 0 + MA A) 4), SC (7 * 0 + MA A) 4 t * (L_tv (L_mi a) (L_mi b) (MA A) (SA (7 * 0 + MA A) 4 t) * (4 * L_ga (L_mi a) * L_ga (L_mi a) * L_t1 (L_mi a) (L_mi b) (L_mi a) (MA A) (SA (7 * 0 + MA A) 4 t) - 6 * L_ga (L_mi a))) = ∑ t ∈ range (SN (7 * 0 + A) 4), SC (7 * 0 + A) 4 t * (L_tv a b A (SA (7 * 0 + A) 4 t) * (4 * L_ga a * L_ga a * L_t1 a b a A (SA (7 * 0 + A) 4 t) - 6 * L_ga a))
    simp only [mir_t f23 ha hb h, mir f23 ha]; exact mir_es f23 h 4 (by simp) fun q => L_tv a b A q * (4 * L_ga a * L_ga a * L_t1 a b a A q - 6 * L_ga a)) hLWf a b
lemma hw2 (a b A B) : HI (fun x => es (7 * 0 + A) 4 0 (sq3 x (Rn A)) * es (7 * 0 + B) 4 0 (sq3 x (Rn B)) * (g a x * g b x)) (L_w2 a b A B) := by
    refine ((HI.sum (range (SN (7 * 0 + A) 4)) fun t => HI.sum (range (SN (7 * 0 + B) 4)) fun u => (hi_ov (add_pos (ga_pos a) (ga_pos b)) (add_pos (SA_pos (7 * 0 + A) 4 t) (SA_pos (7 * 0 + B) 4 u))
      (mid (L_ga a) (L_ga b) (L_gx a) (L_gx b)) (mid (SA (7 * 0 + A) 4 t) (SA (7 * 0 + B) 4 u) (NX A) (NX B))).mul (L_wc A B t u)).mul (L_pk a b)).cg (fun x => ?_) rfl
    --> x : Space
    --> ⊢ … = L_pk a b * ∑ i ∈ range (SN (7 * 0 + A) 4), ∑ i_1 ∈ range (SN (7 * 0 + B) 4), L_wc A B i i_1 * (gs (L_ga a + L_ga b) (mid (L_ga a) (L_ga b) (L_gx a) (L_gx b)) x * gs (SA (7 * 0 + A) 4 i + SA (7 * 0 + B) 4 i_1) (mid (SA (7 * 0 + A) 4 i) (SA (7 * 0 + B) 4 i_1) (NX A) (NX B)) x)
    rw [es_gs, es_gs, sum_mul_sum]; simp only [sum_mul, mul_sum]; refine sum_congr rfl fun t _ => sum_congr rfl fun u _ => ?_
    --> t : ℕ;  x✝¹ : t ∈ range (SN (7 * 0 + A) 4);  u : ℕ;  x✝ : u ∈ range (SN (7 * 0 + B) 4)
    --> ⊢ SC (7 * 0 + A) 4 t * gs (SA (7 * 0 + A) 4 t) (NX A) x * (SC (7 * 0 + B) 4 u * gs (SA (7 * 0 + B) 4 u) (NX B) x) * (g a x * g b x) = L_pk a b * (L_wc A B t u * (… * gs (SA (7 * 0 + A) 4 t + SA (7 * 0 + B) 4 u) (mid (SA (7 * 0 + A) 4 t) (SA (7 * 0 + B) 4 u) (NX A) (NX B)) x))
    rw [mul_mul_mul_comm (SC ..), g, g, gs_mul (SA_pos ..) (SA_pos ..), gs_mul (ga_pos a) (ga_pos b)]; simp only [L_wc, L_pk, ND, L_dd, dd]; ring
lemma hLL (f23 : Fa23) (a b) : IP (l a) (l b) (L_LL a b) := by
  have m (a) (ha : a < L_n) (b) (hb : b < L_n) : L_LLf (L_mi a) (L_mi b) = L_LLf a b := by
    have w {a b} (ha : a < L_n) (hb : b < L_n) : L_LW (L_mi a) (L_mi b) = L_LW a b := by
      simp only [fun a b => (hLW f23 a b).eq (hLWf a b) fun _ => rfl]
      --> ⊢ L_LWf (L_mi a) (L_mi b) = L_LWf a b
      exact MA_sum fun A h => by simp only [mir_t f23 ha hb h, mir f23 ha]; /-> A : ℕ;  h : A < 7  ⊢ ∑ x ∈ range (SN (7 * 0 + MA A) 4), SC (7 * 0 + MA A) 4 x * (L_tv a b A (SA (7 * 0 + MA A) 4 x) * (4 * L_ga a * L_ga a * L_t1 a b a A (SA (7 * 0 + MA A) 4 x) - 6 * L_ga a)) = ∑ t ∈ range (SN (7 * 0 + A) 4), SC (7 * 0 + A) 4 t * (L_tv a b A (SA (7 * 0 + A) 4 t) * (4 * L_ga a * L_ga a * L_t1 a b a A (SA (7 * 0 + A) 4 t) - 6 * L_ga a)) -/ exact mir_es f23 h 4 (by simp) fun q => L_tv a b A q * (4 * L_ga a * L_ga a * L_t1 a b a A q - 6 * L_ga a)
    have t (a b n) : ∑ A ∈ range n, (L_w2 a b A A + 2 * ∑ B ∈ range A, L_w2 a b A B) = ∑ A ∈ range n, ∑ B ∈ range n, L_w2 a b A B := by
      induction n with
      --> ⊢ ∑ A ∈ range 0, (L_w2 a b A A + 2 * ∑ B ∈ range A, L_w2 a b A B) = ∑ A ∈ range 0, ∑ B ∈ range 0, L_w2 a b A B
      | zero => simp
      --> ih : ∑ A ∈ range n, (L_w2 a b A A + 2 * ∑ B ∈ range A, L_w2 a b A B) = ∑ A ∈ range n, ∑ B ∈ range n, L_w2 a b A B
      --> ⊢ ∑ A ∈ range (n + 1), … = ∑ A ∈ range (n + 1), ∑ B ∈ range (n + 1), L_w2 a b A B
      | succ n ih => rw [sum_range_succ, ih]; simp only [sum_range_succ, sum_add_distrib]; rw [sum_congr rfl fun A _ => (hw2 a b A n).eq (hw2 a b n A) fun _ => by ring]; /-> ⊢ ∑ A ∈ range n, ∑ B ∈ range n, L_w2 a b A B + (L_w2 a b n n + 2 * ∑ B ∈ range n, L_w2 a b n B) = ∑ A ∈ range n, ∑ B ∈ range n, L_w2 a b A B + ∑ B ∈ range n, L_w2 a b n B + ((range n).sum (L_w2 a b n) + L_w2 a b n n) -/ ring
    simp only [L_LLf, t, w ha hb, w hb ha, L_dd, mir f23 ha, mir f23 hb, n3_neg]; refine congrArg _ (MA_sum fun A h => MA_sum fun B k => ?_)
    --> A : ℕ;  h : A < 7;  B : ℕ;  k : B < 7  ⊢ L_w2 (L_mi a) (L_mi b) (MA A) (MA B) = L_w2 a b A B
    let F (p q : ℝ) := exp (-(rm p q * ND A B)) * ov (L_pa a b) (p + q) (dd (L_px a b) (mid p q (NX A) (NX B)))
    have e := (mir_es f23 h 4 (by simp) fun p => ∑ u ∈ range (SN (7 * 0 + MA B) 4), SC (7 * 0 + MA B) 4 u * F p (SA (7 * 0 + MA B) 4 u)).trans
      (sum_congr rfl fun t _ => congrArg _ (mir_es f23 k 4 (by simp) (F _)))
    --> e : ∑ t ∈ range (SN (7 * 0 + MA A) 4), SC (7 * 0 + MA A) 4 t * ∑ u ∈ range (SN (7 * 0 + MA B) 4), SC (7 * 0 + MA B) 4 u * F (SA (7 * 0 + MA A) 4 t) (SA (7 * 0 + MA B) 4 u) = ∑ t ∈ range (SN (7 * 0 + A) 4), SC (7 * 0 + A) 4 t * ∑ t_1 ∈ range (SN (7 * 0 + B) 4), SC (7 * 0 + B) 4 t_1 * F (SA (7 * 0 + A) 4 t) (SA (7 * 0 + B) 4 t_1)
    simp only [F, dd, mid, L_w2, L_wc, L_wa, L_wx, ND, L_pk, L_dd, L_pa, L_px, mir f23 ha, mir f23 hb, MA_nx h, MA_nx k, md_neg, n3_neg, mul_assoc, ← mul_sum] at e ⊢
    rw [e]
  refine mir_sym f23 (F := L_LLq) (u := fun _ _ _ _ a b => HI.eq a b fun _ => rfl) (m := by rw [LLq_eq]; exact m) (P := fun a b w => IP (l a) (l b) w) (fun a b => ?_) (fun _ _ _ h => h.symm) a b
  --> ⊢ IP (l a) (l b) (L_LLq a b)
  rw [LLq_eq]
  --> ⊢ IP (l a) (l b) (L_LLf a b)
  have W := hLW f23
  --> W : ∀ (a b : ℕ), HI (fun x => Gp 0 4 x * (lg (L_ga a) (L_gx a) x * g b x)) (L_LW a b)
  have V := hw2 a b
  --> V : ∀ (A B : ℕ), HI (fun x => es (7 * 0 + A) 4 0 (sq3 x (Rn A)) * es (7 * 0 + B) 4 0 (sq3 x (Rn B)) * (g a x * g b x)) (L_w2 a b A B)
  refine (((hi_lg (ga_pos a) (ga_pos b) (L_gx a) (L_gx b) 0 (KAP 0 * KAP 0)).sub (((W a b).add (W b a)).mul (KAP 0))).add
    (HI.sum (range 7) fun A => (V A A).add ((HI.sum (range A) (V A)).mul 2))).cg (fun x => ?_) rfl
  --> x : Space  ⊢ (long)
  simp only [l, lk, g, Gp, sum_range_succ, sum_range_zero]; ring

def hf (s a : ℕ) (x : Space) : ℝ := qp (L_hx s a) 0 (L_hv s a) (L_hc s a) x * gs (L_ha s a) (L_hx s a) x
lemma ha_pos (s a) : 0 < L_ha s a := by unfold L_ha; split; /-> h✝ : s < 3  ⊢ 0 < L_ga a -/ exacts [ga_pos a, add_pos (wb_pos ..) (ga_pos a)]
lemma hf_eq (s a x) : hf s a x = osrc 0 L_sk L_sx s (g a) x := by
  unfold hf osrc qp L_hx L_hv L_hc L_ha
  by_cases h : s < 3
  --> h : s < 3  ⊢ (long)
  · simp only [h, if_true, dite_true, g, Dv_gs]; /-> ⊢ (0 * qd (fun k => L_gx a k) (fun k => L_gx a k) x + ((if s = 0 then -(LAM 0 * L_ga a) else 0) * (x.ofLp 0 - L_gx a 0) + (if s = 1 then -(LAM 0 * L_ga a) else 0) * (x.ofLp 1 - L_gx a 1) + (if s = 2 then -(LAM 0 * L_ga a) else 0) * (x.ofLp 2 - L_gx a 2)) + 0) * gs (L_ga a) (fun k => L_gx a k) x = LAM 0 / 2 * (-2 * L_ga a * (x.ofLp ⟨s, ⋯⟩ - (pt (L_gx a)).ofLp ⟨s, ⋯⟩) * gs (L_ga a) (L_gx a) x) -/ interval_cases s <;> simp only [Nat.reduceEqDiff, reduceIte, Fin.zero_eta, Fin.mk_one, Fin.reduceFinMk, pt0, pt1, pt2] <;> ring
  --> h : ¬s < 3  ⊢ (long)
  · simp only [h, if_false, dite_false, show s ≠ 0 by omega, show s ≠ 1 by omega, show s ≠ 2 by omega, ws, g, mul_assoc (wd ..), gs_mul (wb_pos ..) (ga_pos a), dd]; unfold mid; ring
def src (q : ℕ) (x : Space) : ℝ := ∑ s ∈ range (3 + L_ns), lin L_ne (L_FS q s) (hf s) x
lemma src_dc (q) : Dc (src q) := Dc.sum (range (3 + L_ns)) fun s => Dc.lin (g := hf s) (fun a => by
  --> ⊢ Dc (hf s a)
  have := Dc.gs (ha_pos s a) (L_hx s a); unfold hf qp qd; dcy) L_ne (L_FS q s)
lemma ip_src {f} {w : ℕ → ℕ → ℝ} (q) (h : ∀ s a, IP f (hf s a) (w s a)) : IP f (src q) (∑ s ∈ range (3 + L_ns), ∑ a ∈ range L_ne, L_FS q s a * w s a) :=
  IP.sumr (3 + L_ns) fun s => IP.r L_ne (L_FS q s) (h s)
lemma hSF (q b) : IP (g b) (src q) (L_SF q b) := ip_src (w := L_HF b) q fun s a =>
  (hi_lov (ha_pos s a) (ga_pos b) (L_hx s a) (L_gx b) (L_hv s a) (fun _ => 0) (L_hc s a) 1).cg (fun x => by simp only [hf, g, qp]; ring) rfl
def res2 (q : ℕ) (x : Space) : ℝ := src q x - lin L_n (L_Ft q) g x
lemma hN2 (q r) : IP (res2 q) (res2 r) (L_N2 q r) := by
  have a : IP (src r) (src q) _ := ip_src (w := L_HS r) q fun s a => (ip_src (w := L_HH s a) r fun t b =>
    hi_lov (ha_pos s a) (ha_pos t b) (L_hx s a) (L_hx t b) (L_hv s a) (L_hv t b) (L_hc s a) (L_hc t b)).symm
  --> a : IP (src r) (src q) (∑ s ∈ range (3 + L_ns), ∑ a ∈ range L_ne, L_FS q s a * L_HS r s a)
  have b (a) : IP (g a) (res2 r) (L_RG r a) := (hSF r a).subr (IP.r L_n (L_Ft r) fun b => (hGS b a).symm)
  exact ((a.symm.subr (IP.r L_n (L_Ft r) fun b => (hSF q b).symm)).symm.subr (IP.r L_n (L_Ft q) fun a => (b a).symm)).symm
def dg (a : ℕ) : Space → ℝ := lg (L_ga a) (L_gx a)
lemma hDG (a b) : IP (dg a) (g b) (L_DG a b) := hi_ovl (ga_pos a) (ga_pos b) (L_gx a) (L_gx b)
lemma hDD (a b) : IP (dg a) (dg b) (L_DD a b) := (hi_lg (ga_pos a) (ga_pos b) (L_gx a) (L_gx b) 0 1).cg (by simp [dg]) rfl
lemma hDL (f23 : Fa23) (a b) : IP (dg a) (l b) (L_DL a b) := ((hLW f23 a b).sub (HI.mul (hDD a b) (KAP 0))).cg (fun x => by simp only [dg, l, lk, g]; ring) rfl
def res1 (i : ℕ) (x : Space) : ℝ := lin L_nw (L_X i) l x + ∑ a ∈ range L_n, (L_FC i a * g a x + L_XL i a * dg a x)
lemma ip_res {f} {u v w : ℕ → ℝ} (i) (h : ∀ a, IP f (l a) (u a)) (k : ∀ a, IP f (g a) (v a)) (m : ∀ a, IP f (dg a) (w a)) :
    IP f (res1 i) (∑ a ∈ range L_nw, L_X i a * u a + ∑ a ∈ range L_n, (L_FC i a * v a + L_XL i a * w a)) :=
  (HI.add (IP.r L_nw (L_X i) h) (IP.sumr L_n fun a => IP.two (L_FC i a) (L_XL i a) (k a) (m a))).cg (fun _ => mul_add ..) rfl
lemma hN1 (f23 : Fa23) (i j) : IP (res1 i) (res1 j) (∑ a ∈ range L_nw, L_X i a * L_T1 j a + ∑ a ∈ range L_n, (L_FC i a * L_T2 j a + L_XL i a * L_T4 j a)) :=
  (ip_res (u := L_T1 j) (v := L_T2 j) (w := L_T4 j) i (fun a => (ip_res j (hLL f23 a) (hLG f23 a) fun b => (hDL f23 b a).symm).symm)
    (fun a => (ip_res j (fun b => (hLG f23 b a).symm) (hGS a) fun b => (hDG b a).symm).symm) fun a => (ip_res j (hDL f23 a) (hDG a) (hDD a)).symm).symm
def ζ (i : ℕ) : Space → ℝ := lin L_n (L_Xi i) g
lemma ζ_sd (p) : MS.SD (ζ p) := SD.lin g_sd ..
lemma ζ_green (i) (h : MS.SD φ) : HI (fun x => gd (ζ i) φ x + lin L_n (L_Xi i) dg x * φ x) 0 :=
  (HI.sum (range L_n) fun a => (green (ga_pos a) (L_gx a) h).mul (L_Xi i a)).cg (fun x => by
    --> ⊢ gd (ζ i) φ x + lin L_n (L_Xi i) dg x * φ x = ∑ i_1 ∈ range L_n, L_Xi i i_1 * (gd (gs (L_ga i_1) (L_gx i_1)) φ x + lg (L_ga i_1) (L_gx i_1) x * φ x)
    simp only [ζ, gd_lin g_sd, lin, mul_add, sum_add_distrib, sum_mul, mul_assoc]; rfl) (by simp)
lemma hT7 (f23 : Fa23) (i j) : HI (JD 0 (χ i) (ζ i) (ζ j)) (L_T7 i j) := by
  have t3 (a b A q) (h : q > 0) : HI (fun x => gs q (NX A) x * (qd (L_gx b) (NX A) x * (g a x * g b x))) (L_tv a b A q * L_t3 a b A q) :=
    hi_tri (ga_pos a) (ga_pos b) (hi_k1 (add_pos (ga_pos a) (ga_pos b)) h (mid (L_ga a) (L_ga b) (L_gx a) (L_gx b)) (NX A) (L_gx b) (NX A))
  have J (a b) : HI (fun x => ∑ A ∈ range 7, FX (7 * 0 + A) A x (g a x) (gr1 (g a) x) (gr1 (g b) x)) (L_JMf a b) := HI.sum (range 7) fun A => by
    --> a b A : ℕ  ⊢ (long)
    refine ((((hi_es (ht1 a b b A) (7 * 0 + A) 13).add (hi_es (ht2 a b A) (7 * 0 + A) 14)).mul (4 * L_ga a * L_ga b)).sub ((hi_es (t3 a b A) (7 * 0 + A) 15).mul (2 * L_ga b))).cg (fun x => ?_) rfl
    --> x : Space
    --> ⊢ FX (7 * 0 + A) A x (g a x) (gr1 (g a) x) (gr1 (g b) x) = 4 * L_ga a * L_ga b * (es (7 * 0 + A) 13 0 (sq3 x (Rn A)) * (qd (L_gx a) (L_gx b) x * (g a x * g b x)) + es (7 * 0 + A) 14 0 (sq3 x (Rn A)) * (qd (L_gx a) (NX A) x * qd (L_gx b) (NX A) x * (g a x * g b x))) - 2 * L_ga b * (es (7 * 0 + A) 15 0 (sq3 x (Rn A)) * (qd (L_gx b) (NX A) x * (g a x * g b x)))
    simp only [FX, dt, gr1, g, Dv_gs, rv, qd]; generalize sq3 x _ = ρ
    --> ρ : ℝ  ⊢ (long)
    simp only [show Rn A = pt (NX A) from rfl, pt0, pt1, pt2]; ring
  replace J (a b) : HI _ (L_JM a b) := mir_tab f23 (T := L_JMs) (F := L_JMf) (P := fun a b w => HI (fun x => ∑ A ∈ range 7, FX (7 * 0 + A) A x (g a x) (gr1 (g a) x) (gr1 (g b) x)) w)
    (fun _ _ n => if_neg n) (fun a ha b hb => MA_sum fun A h => by
      --> a : ℕ;  ha : a < L_n;  b : ℕ;  hb : b < L_n;  A : ℕ;  h : A < 7  ⊢ (long)
      simp only [mir_t f23 ha hb h, mir f23 ha, mir f23 hb]
      rw [mir_es f23 h 13 (by simp) fun q => L_tv a b A q * L_t1 a b b A q, mir_es f23 h 14 (by simp) fun q => L_tv a b A q * L_t2 a b A q, mir_es f23 h 15 (by simp) fun q => L_tv a b A q * L_t3 a b A q]) J a b
  --> J : ∀ (a b : ℕ), HI (fun x => ∑ A ∈ range 7, FX (7 * 0 + A) A x (g a x) (gr1 (g a) x) (gr1 (g b) x)) (L_JM a b)
  refine (((HI.sum (range L_nw) fun a => (HI.sum (range L_n) fun b => (J a b).mul (L_Xi j b)).mul (L_X i a)).mul 2).add
    ((HI.sub (IP.l L_n (L_Xi i) fun a => IP.r L_n (L_Xi j) (hDG a)) (ζ_green i (ζ_sd j))).mul (∑ A ∈ range 7, CC (7 * 0 + A) 6))).cg (fun x => ?_) (by rw [sub_zero]; /-> ⊢ L_T7 i j = 2 * ∑ i_1 ∈ range L_nw, L_X i i_1 * ∑ i ∈ range L_n, L_Xi j i * L_JM i_1 i + (∑ A ∈ range 7, CC (7 * 0 + A) 6) * ∑ a ∈ range L_n, L_Xi i a * ∑ a_1 ∈ range L_n, L_Xi j a_1 * L_DG a a_1 -/ rfl)
  --> x : Space
  --> ⊢ JD 0 (χ i) (ζ i) (ζ j) x = 2 * ∑ i_1 ∈ range L_nw, L_X i i_1 * ∑ i ∈ range L_n, L_Xi j i * ∑ A ∈ range 7, FX (7 * 0 + A) A x (g i_1 x) (gr1 (g i_1) x) (gr1 (g i) x) + (∑ A ∈ range 7, CC (7 * 0 + A) 6) * (lin L_n (L_Xi i) dg x * lin L_n (L_Xi j) g x - (gd (ζ i) (ζ j) x + lin L_n (L_Xi i) dg x * ζ j x))
  simp only [JD, χ, ζ, FX_lin g_sd g_sd, sum_comm (s := range 7) (t := range L_n), sum_comm (s := range 7) (t := range L_nw), ← mul_sum]; /-> ⊢ 2 * ∑ x_1 ∈ range L_nw, L_X i x_1 * ∑ x_2 ∈ range L_n, L_Xi j x_2 * ∑ i ∈ range 7, FX (7 * 0 + i) i x (g x_1 x) (gr1 (g x_1) x) (gr1 (g x_2) x) - (∑ A ∈ range 7, CC (7 * 0 + A) 6) * gd (lin L_n (L_Xi i) g) (lin L_n (L_Xi j) g) x = … + (∑ A ∈ range 7, CC (7 * 0 + A) 6) * (… - (gd (lin L_n (L_Xi i) g) (lin L_n (L_Xi j) g) x + lin L_n (L_Xi i) dg x * lin L_n (L_Xi j) g x)) -/ ring

def fb (q : ℕ) : Space → ℝ := lin (L_fn q) (L_fc q) fun t => g (L_fi q t)
lemma fi_lt (f23 : Fa23) (q t) : L_fi q t < L_ne := by have := f23.2.1; unfold L_fi; /-> this : 0 < L_ne  ⊢ min (L_dfi q t) (L_ne - 1) < L_ne -/ omega
lemma e_sparse (f23 : Fa23) {N} (h : L_ne ≤ N) (p) : lin N (L_Ep p) g = lin L_M (L_Xo p) fb := by
  ext x; simp only [lin, fb, L_Ep, L_Fc, sum_mul, mul_assoc]; rw [sum_comm]; refine sum_congr rfl fun q _ => ?_
  --> x : Space;  q : ℕ;  x✝ : q ∈ range L_M
  --> ⊢ ∑ x_1 ∈ range N, L_Xo p q * ∑ i ∈ range (L_fn q), (if L_fi q i = x_1 then L_fc q i else 0) * g x_1 x = L_Xo p q * ∑ x_1 ∈ range (L_fn q), L_fc q x_1 * g (L_fi q x_1) x
  rw [← mul_sum, sum_comm]; /-> ⊢ L_Xo p q * ∑ y ∈ range (L_fn q), ∑ x_1 ∈ range N, (if L_fi q y = x_1 then L_fc q y else 0) * g x_1 x = … -/ simp [fun t => (fi_lt f23 q t).trans_le h]
lemma e_lt (f23 : Fa23) {p} (h : p < L_M) : e p = lin L_M (L_Xo p) fb := by
  rw [← e_sparse f23 f23.2.2.1, e]; unfold L_Ec; /-> ⊢ lin L_n (fun a => if p < L_M then L_Ep p a else L_dE (p - L_M) a) g = lin L_n (L_Ep p) g -/ simp only [if_pos h]

lemma onebody (f2 : Fa2) (f3 : Fa3) (f4 : Fa4) (f8 : Fa8) (f10 : Fa10) (f11 : Fa11) (f12 : Fa12) (f23 : Fa23) (f26 : Fa26) (f27 : Fa27) (f28 : Fa28) (f29 : Fa29) (f30 : Fa30) (f31 : Fa31) (f32 : Fa32)
    (h0 : 0 < η) (hη : η ^ 2 ≤ 1e-20) (f : Space → ℝ) (t : Test f) :
    (S2 L_M fun p q => L_B p q * ((∫ x, e p x * f x) * ∫ x, e q x * f x)) ≤ (∫ x, Fd 0 η x (f x) fun k => Dv (ek k) f x) + L_par 0 * (∫ x, f x ^ 2) +
      2 * ∑ l ∈ range (3 + L_ns), S2 L_M fun p q => L_OP l p q * ((∫ x, osrc 0 L_sk L_sx l (e p) x * f x) * ∫ x, e q x * f x) := by
  obtain ⟨x, hx⟩ := solve f30 fun p => ∫ x, e p x * f x
  --> x : ℕ → ℝ;  hx : ∀ p < L_m, ∫ (x : Space), e p x * f x = ∑ i ∈ range L_m, x i * L_Z i p
  let z (p) := ∑ i ∈ range L_m, x i * L_Z i p
  have cs := SD.lin χ_sd L_m x
  --> cs : SD (lin L_m x χ)
  obtain ⟨φ, ps, ef⟩ : ∃ φ, MS.SD φ ∧ f = fun y => lin L_m x χ y + φ y := ⟨_, t.sd.sub cs, by simp⟩
  have sp {u} {w : ℕ → ℝ} (d : Dc u) (h : ∀ i, IP u (χ i) (w i)) : ∫ y, u y * f y = ∑ i ∈ range L_m, x i * w i + ∫ y, u y * φ y :=
    ((HI.add (IP.r L_m x h) (d.ip ps.d)).cg (fun y => by rw [ef, mul_add]) rfl).e
  have o (p) (m : p < L_m) : ∫ y, e p y * φ y = 0 := by
    linarith only [hx p m, sp (w := (L_Z · p)) (e_sd p).d fun i => (IP.l L_nw (L_X i) (hZE · p)).symm]
  have Z (a) := ((g_dc a).ip ps.d).symm
  --> Z : ∀ (a : ℕ), IP φ (g a) (∫ (x : Space), g a x * φ x)
  have Lz (a) : IP φ (l a) (∫ y, l a y * φ y) := ((Dc.lk (ga_pos a) 0 (L_gx a)).ip ps.d).symm
  obtain ⟨r1, hr1, W⟩ : ∃ r : ℕ → ℝ, (∀ i, IP (res1 i) φ (r i)) ∧ ∀ i, HI (fun y => KAP 0 * gd (χ i) φ y + (Gp 0 4 y + L_par 0) * (χ i y * φ y) + (∑ A ∈ range 7, CC (7 * 0 + A) 5) * gd (ζ i) φ y)
      (r i - ∑ q ∈ range L_M, L_Z i q * ∑ a ∈ range L_n, L_Ft q a * ∫ y, g a y * φ y) := by
    have Dz (a) : IP φ (dg a) (∫ y, dg a y * φ y) := ((Dc.lg (ga_pos a) (L_gx a)).ip ps.d).symm
    refine ⟨_, fun i => (ip_res i Lz Z Dz).symm, fun i => ((HI.sum (range L_nw) fun a => ((((green (ga_pos a) (L_gx a) ps).mul (KAP 0)).add (Lz a)).add (HI.mul (Z a) (L_par 0))).mul (L_X i a)).add
      (HI.sum (range L_n) fun a => (HI.sub (Dz a) (green (ga_pos a) (L_gx a) ps)).mul (L_XL i a))).cg (fun y => ?_) ?_⟩
    --> i : ℕ;  y : Space
    --> ⊢ … = ∑ i_1 ∈ range L_nw, L_X i i_1 * (KAP 0 * (gd (gs (L_ga i_1) (L_gx i_1)) φ y + lg (L_ga i_1) (L_gx i_1) y * φ y) + φ y * l i_1 y + L_par 0 * (φ y * g i_1 y)) + ∑ i_1 ∈ range L_n, L_XL i i_1 * (φ y * dg i_1 y - (gd (gs (L_ga i_1) (L_gx i_1)) φ y + lg (L_ga i_1) (L_gx i_1) y * φ y))
    · simp only [L_XL]; generalize ∑ A ∈ range 7, CC (7 * 0 + A) 5 = c
      --> c : ℝ  ⊢ … + c * gd (ζ i) φ y = … + ∑ i_1 ∈ range L_n, -c * L_Xi i i_1 * …
      simp only [χ, ζ, gd_lin g_sd, lin, sum_mul, mul_sum, ← sum_add_distrib]; /-> ⊢ ∑ x ∈ range L_nw, (KAP 0 * (L_X i x * gd (g x) φ y) + (Gp 0 4 y + L_par 0) * (L_X i x * g x y * φ y)) + ∑ i_1 ∈ range L_n, c * (L_Xi i i_1 * gd (g i_1) φ y) = … -/ refine congrArg₂ _ ?_ ?_ <;> exact sum_congr rfl fun a _ => by simp only [l, lk, g, dg]; ring
    --> i : ℕ
    --> ⊢ (∑ a ∈ range L_nw, L_X i a * ∫ (y : Space), l a y * φ y) + ∑ a ∈ range L_n, ((L_FC i a * ∫ (x : Space), g a x * φ x) + L_XL i a * ∫ (y : Space), dg a y * φ y) - … = ∑ i_1 ∈ range L_nw, L_X i i_1 * ((KAP 0 * 0 + ∫ (y : Space), l i_1 y * φ y) + L_par 0 * ∫ (x : Space), g i_1 x * φ x) + ∑ i_1 ∈ range L_n, L_XL i i_1 * ((∫ (y : Space), dg i_1 y * φ y) - 0)
    have n : ∑ p ∈ range L_m, L_Lm i p * ∑ a ∈ range L_n, L_Ec p a * ∫ y, g a y * φ y = 0 :=
      sum_eq_zero fun p m => mul_eq_zero_of_right _ ((IP.l L_n (L_Ec p) fun a => (g_dc a).ip ps.d).e.symm.trans (o p (mem_range.1 m)))
    have k : ∑ a ∈ range L_n, (if a < L_nw then L_par 0 * L_X i a else 0) * (∫ y, g a y * φ y) = ∑ a ∈ range L_nw, L_X i a * (L_par 0 * ∫ y, g a y * φ y) := by
      rw [← sum_subset (range_mono f31.2) (by simp +contextual)]; /-> ⊢ ∑ x ∈ range L_nw, (if x < L_nw then L_par 0 * L_X i x else 0) * ∫ (y : Space), g x y * φ y = … -/ exact sum_congr rfl fun a m => by rw [if_pos (mem_range.1 m)]; /-> a : ℕ;  m : a ∈ range L_nw  ⊢ L_par 0 * L_X i a * ∫ (y : Space), g a y * φ y = L_X i a * (L_par 0 * ∫ (y : Space), g a y * φ y) -/ ring
    simp only [mul_sum, sum_comm (t := range L_n)] at n
    --> n : ∑ y ∈ range L_n, ∑ x ∈ range L_m, L_Lm i x * (L_Ec x y * ∫ (y_1 : Space), g y y_1 * φ y_1) = 0
    simp only [mul_zero, zero_add, sub_zero, L_FC, add_mul, sub_mul, mul_add, sum_add_distrib, sum_sub_distrib, k, sum_mul, mul_sum, mul_assoc, sum_comm (t := range L_n), n]; ring
  have S := split (s := 0) f4 f8 f10 f11 f12 (by simp) f31.1 h0 hη t cs ps ef (ξ := lin L_m x ζ) (eps := L_par 0) (w := ∑ i ∈ range L_m, x i * ∑ j ∈ range L_m, x j * ∑ a ∈ range L_nw, L_X i a * L_T0 j a)
    (HD_lin χ_sd _ _ fun i => by
      --> i : ℕ
      --> ⊢ TL (HD 0 (L_par 0) (χ i) (lin L_m x χ)) (∑ j ∈ range L_m, x j * ∑ a ∈ range L_nw, L_X i a * L_T0 j a)
      rw [HD_comm]; refine HD_lin χ_sd _ _ fun j => ?_
      --> j : ℕ  ⊢ TL (HD 0 (L_par 0) (χ j) (χ i)) (∑ a ∈ range L_nw, L_X i a * L_T0 j a)
      rw [HD_comm]; refine HD_lin g_sd _ _ fun a => ?_
      --> a : ℕ  ⊢ TL (HD 0 (L_par 0) (g a) (χ j)) (L_T0 j a)
      rw [HD_comm]; refine HD_lin g_sd _ _ fun b => ?_
      --> b : ℕ  ⊢ TL (HD 0 (L_par 0) (g b) (g a)) (L_H a b)
      rw [HD_comm]; /-> ⊢ TL (HD 0 (L_par 0) (g a) (g b)) (L_H a b) -/ exact hH f23 a b)
    ((HI.sum (range L_m) fun i => (W i).mul (x i)).cg (fun y => by
      --> y : Space
      --> ⊢ KAP 0 * gd (lin L_m x χ) φ y + (Gp 0 4 y + L_par 0) * (lin L_m x χ y * φ y) + (∑ A ∈ range 7, CC (7 * 0 + A) 5) * gd (lin L_m x ζ) φ y = ∑ i ∈ range L_m, x i * (KAP 0 * gd (χ i) φ y + (Gp 0 4 y + L_par 0) * (χ i y * φ y) + (∑ A ∈ range 7, CC (7 * 0 + A) 5) * gd (ζ i) φ y)
      generalize ∑ A ∈ range 7, CC (7 * 0 + A) 5 = c
      --> c : ℝ  ⊢ … + c * gd (lin L_m x ζ) φ y = ∑ i ∈ range L_m, x i * (… + c * gd (ζ i) φ y)
      simp only [gd_lin χ_sd, gd_lin ζ_sd, lin, sum_mul, mul_sum, ← sum_add_distrib]; exact sum_congr rfl fun a _ => by ring) rfl)
    ((HI.sum (range L_m) fun i => (HI.sum (range L_m) fun j => (hT7 f23 i j).mul (x j)).mul (x i)).cg (JD_lin χ_sd ζ_sd 0 L_m x) rfl)
  have s1 := stage1 f2 f3 f26 f27 f28 f29 ps o
  --> s1 : ∫ (x : Space), Gp 0 6 x * gd φ φ x + Gp 0 5 x * φ x ^ 2 ≤ ((L_par 2 + L_par 3) * ∫ (x : Space), gd φ φ x) + (L_par 1 + L_par 4) * ∫ (x : Space), φ x ^ 2
  obtain ⟨-, -, p5, p6, b1, b2⟩ := f29
  --> p5 : 0 < L_par 5;  p6 : 0 < L_par 6
  --> b1 : L_par 1 + L_par 4 + L_par 5 + L_par 6 + ∑ A ∈ range 7, CC (7 * 0 + A) 2 ≤ L_par 0
  --> b2 : L_par 2 + L_par 3 + ∑ A ∈ range 7, CC (7 * 0 + A) 3 ≤ KAP 0
  have g1 := gram_le (hN1 f23) hr1 ps.d p5 L_m x
  --> g1 : 0 ≤ ((L_par 5)⁻¹ * S2 L_m fun i j => x i * x j * (∑ a ∈ range L_nw, L_X i a * L_T1 j a + ∑ a ∈ range L_n, (L_FC i a * L_T2 j a + L_XL i a * L_T4 j a))) + 2 * ∑ i ∈ range L_m, x i * r1 i + L_par 5 * ∫ (x : Space), φ x ^ 2
  have g2 := gram_le hN2 (fun q => (((src_dc q).ip ps.d).symm.subr (IP.r L_n (L_Ft q) Z)).symm) ps.d p6 L_M z
  --> g2 : 0 ≤ ((L_par 6)⁻¹ * S2 L_M fun i j => z i * z j * L_N2 i j) + 2 * ∑ i ∈ range L_M, z i * ((∫ (x : Space), src i x * φ x) - ∑ a ∈ range L_n, L_Ft i a * ∫ (x : Space), g a x * φ x) + L_par 6 * ∫ (x : Space), φ x ^ 2
  replace b1 := mul_le_mul_of_nonneg_right b1 (integral_nonneg (μ := volume) fun y => sq_nonneg (φ y))
  --> b1 : (… + ∑ A ∈ range 7, CC (7 * 0 + A) 2) * ∫ (x : Space), φ x ^ 2 ≤ L_par 0 * ∫ (x : Space), φ x ^ 2
  replace b2 := mul_le_mul_of_nonneg_right b2 (integral_nonneg (μ := volume) fun y => (dt_nn _).trans_eq (gd_dt φ φ y).symm)
  --> b2 : (L_par 2 + L_par 3 + ∑ A ∈ range 7, CC (7 * 0 + A) 3) * ∫ (x : Space), gd φ φ x ≤ KAP 0 * ∫ (x : Space), gd φ φ x
  have zz (F : ℕ → ℝ) : ∑ i ∈ range L_m, x i * ∑ q ∈ range L_M, L_Z i q * F q = ∑ q ∈ range L_M, z q * F q := by simp only [z, sum_mul, mul_sum, mul_assoc]; /-> ⊢ ∑ x_1 ∈ range L_m, ∑ i ∈ range L_M, x x_1 * (L_Z x_1 i * F i) = ∑ x_1 ∈ range L_M, ∑ x_2 ∈ range L_m, x x_2 * (L_Z x_2 x_1 * F x_1) -/ exact sum_comm
  have e1 : (∑ l ∈ range (3 + L_ns), S2 L_M fun p q => L_OP l p q * ((∫ x, osrc 0 L_sk L_sx l (e p) x * f x) * ∫ x, e q x * f x)) =
      ∑ q ∈ range L_M, z q * (∑ i ∈ range L_m, x i * ∑ b ∈ range L_nw, L_X i b * L_SF q b + ∫ y, src q y * φ y) := by
    rw [← S2_sum, S2_swap, S2]; refine sum_congr rfl fun q m => ?_
    --> q : ℕ;  m : q ∈ range L_M
    --> ⊢ ∑ q_1 ∈ range L_M, ∑ i ∈ range (3 + L_ns), L_OP i q_1 q * ((∫ (x : Space), osrc 0 L_sk L_sx i (e q_1) x * f x) * ∫ (x : Space), e q x * f x) = …
    rw [← sp (src_dc q) fun i => IP.r L_nw (L_X i) fun b => (hSF q b).symm, hx q ((mem_range.1 m).trans_le f23.2.2.2.1), sum_comm]
    --> ⊢ ∑ y ∈ range (3 + L_ns), ∑ x_1 ∈ range L_M, L_OP y x_1 q * ((∫ (x : Space), osrc 0 L_sk L_sx y (e x_1) x * f x) * ∑ i ∈ range L_m, x i * L_Z i q) = z q * ∫ (y : Space), src q y * f y
    simp only [← mul_assoc, ← sum_mul]; rw [mul_comm]; congr 1
    --> ⊢ ∑ i ∈ range (3 + L_ns), ∑ i_1 ∈ range L_M, L_OP i i_1 q * ∫ (x : Space), osrc 0 L_sk L_sx i (e i_1) x * f x = ∫ (y : Space), src q y * f y
    refine ((HI.sum _ fun s => IP.l L_M (L_OP s · q) fun p => Dc.ip (f := osrc 0 L_sk L_sx s (e p)) ?_ t.dc).cg (fun y => ?_) rfl).e.symm
    --> s p : ℕ  ⊢ Dc (osrc 0 L_sk L_sx s (e p))
    · unfold osrc; split_ifs; /-> h✝ : s < 3  ⊢ Dc fun x => LAM 0 / 2 * Dv (ek ⟨s, h✝⟩) (e p) x -/ exacts [((e_sd p).dv _).mulL (Ml.const _), ((e_sd p).d.mulL (Dc.ws ..).ml).mulL (Ml.const _)]
    --> y : Space
    --> ⊢ src q y * f y = ∑ i ∈ range (3 + L_ns), lin L_M (fun x => L_OP i x q) (fun p => osrc 0 L_sk L_sx i (e p)) y * f y
    rw [← sum_mul, src]; congr 1; refine sum_congr rfl fun s _ => ?_
    --> s : ℕ;  x✝ : s ∈ range (3 + L_ns)
    --> ⊢ lin L_ne (L_FS q s) (hf s) y = lin L_M (fun x => L_OP s x q) (fun p => osrc 0 L_sk L_sx s (e p)) y
    simp only [lin, L_FS, sum_mul, mul_assoc, hf_eq]; rw [sum_comm]; refine sum_congr rfl fun p m => ?_
    --> p : ℕ;  m : p ∈ range L_M
    --> ⊢ ∑ x ∈ range L_ne, L_OP s p q * (L_Ep p x * osrc 0 L_sk L_sx s (g x) y) = L_OP s p q * osrc 0 L_sk L_sx s (e p) y
    rw [← mul_sum, e_lt f23 (mem_range.1 m), ← e_sparse f23 le_rfl]; congr 1
    --> ⊢ ∑ i ∈ range L_ne, L_Ep p i * osrc 0 L_sk L_sx s (g i) y = osrc 0 L_sk L_sx s (lin L_ne (L_Ep p) g) y
    unfold osrc; /-> ⊢ (∑ i ∈ range L_ne, L_Ep p i * if h : s < 3 then LAM 0 / 2 * Dv (ek ⟨s, h⟩) (g i) y else -1 / 2 * (ws 0 L_sk L_sx (s - 3) y * g i y)) = if h : s < 3 then LAM 0 / 2 * Dv (ek ⟨s, h⟩) (lin L_ne (L_Ep p) g) y else -1 / 2 * (ws 0 L_sk L_sx (s - 3) y * lin L_ne (L_Ep p) g y) -/ split_ifs <;> simp only [Dv_lin g_sd, lin, mul_sum] <;> exact sum_congr rfl fun _ _ => by ring
  rw [e1, S2_congr (g := fun p q => z p * z q * L_B p q) fun p a q b => by rw [hx p (a.trans_le f23.2.2.2.1), hx q (b.trans_le f23.2.2.2.1), mul_comm]]
  --> ⊢ (S2 L_M fun p q => z p * z q * L_B p q) ≤ … + 2 * ∑ q ∈ range L_M, z q * (∑ i ∈ range L_m, x i * ∑ b ∈ range L_nw, L_X i b * L_SF q b + ∫ (y : Space), src q y * φ y)
  have P := f32 x
  have e2 : ∑ i ∈ range L_m, ∑ j ∈ range L_m, x i * (∑ q ∈ range L_M, L_Z j q * L_T3 i q) * x j =
      2 * ∑ q ∈ range L_M, z q * ∑ i ∈ range L_m, x i * ∑ b ∈ range L_nw, L_X i b * L_SF q b - ((L_par 6)⁻¹ * (S2 L_M fun p q => z p * z q * L_N2 p q) + S2 L_M fun p q => z p * z q * L_B p q) := by
    simp only [mul_right_comm (x _) _ (x _), mul_assoc (x _) (x _), ← mul_sum, zz]
    --> ⊢ ∑ x_1 ∈ range L_m, x x_1 * ∑ q ∈ range L_M, z q * L_T3 x_1 q = …
    rw [show ∑ i ∈ range L_m, x i * ∑ q ∈ range L_M, z q * L_T3 i q = ∑ q ∈ range L_M, z q * ∑ i ∈ range L_m, x i * L_T3 i q by simp only [mul_sum, mul_left_comm (x _)]; /-> ⊢ ∑ x_1 ∈ range L_m, ∑ x_2 ∈ range L_M, z x_2 * (x x_1 * L_T3 x_1 x_2) = ∑ x_1 ∈ range L_M, ∑ i ∈ range L_m, z x_1 * (x i * L_T3 i x_1) -/ exact sum_comm]
    --> ⊢ ∑ q ∈ range L_M, z q * ∑ i ∈ range L_m, x i * L_T3 i q = …
    simp only [L_T3, mul_sub, sum_sub_distrib, zz, mul_left_comm _ (2:ℝ), ← mul_sum]; congr 1
    --> ⊢ ∑ x ∈ range L_M, z x * ∑ q ∈ range L_M, z q * (L_N2 q x / L_par 6 + L_B q x) = … + …
    rw [← S2_mul, ← S2_add, S2_swap]; simp only [S2, mul_sum]; /-> ⊢ ∑ x ∈ range L_M, ∑ i ∈ range L_M, z x * (z i * (L_N2 i x / L_par 6 + L_B i x)) = ∑ x ∈ range L_M, ∑ x_1 ∈ range L_M, ((L_par 6)⁻¹ * (z x_1 * z x * L_N2 x_1 x) + z x_1 * z x * L_B x_1 x) -/ exact sum_congr rfl fun _ _ => sum_congr rfl fun _ _ => by ring
  have e3 (A N T : ℕ → ℕ → ℝ) : ∑ i ∈ range L_m, ∑ j ∈ range L_m, x i * (A i j + L_T7 i j - N i j / L_par 5 + T i j) * x j =
      ∑ i ∈ range L_m, x i * ∑ j ∈ range L_m, x j * A i j + ∑ i ∈ range L_m, x i * ∑ j ∈ range L_m, x j * L_T7 i j - (L_par 5)⁻¹ * (S2 L_m fun i j => x i * x j * N i j) + ∑ i ∈ range L_m, ∑ j ∈ range L_m, x i * T i j * x j := by
    simp only [S2, mul_sum, ← sum_sub_distrib, ← sum_add_distrib]; /-> ⊢ … = ∑ x_1 ∈ range L_m, ∑ x_2 ∈ range L_m, (x x_1 * (x x_2 * A x_1 x_2) + x x_1 * (x x_2 * L_T7 x_1 x_2) - (L_par 5)⁻¹ * (x x_1 * x x_2 * N x_1 x_2) + x x_1 * T x_1 x_2 * x x_2) -/ exact sum_congr rfl fun _ _ => sum_congr rfl fun _ _ => by ring
  rw [e3, e2] at P
  --> P : 0 ≤ (∑ i ∈ range L_m, x i * ∑ j ∈ range L_m, x j * … + ∑ i ∈ range L_m, x i * ∑ j ∈ range L_m, x j * L_T7 i j - (L_par 5)⁻¹ * S2 L_m fun i j => x i * x j * …) + (2 * ∑ q ∈ range L_M, z q * ∑ i ∈ range L_m, x i * ∑ b ∈ range L_nw, L_X i b * L_SF q b - (((L_par 6)⁻¹ * S2 L_M fun p q => z p * z q * L_N2 p q) + S2 L_M fun p q => z p * z q * L_B p q))
  simp only [mul_sub (x _), mul_sub (z _), mul_add (z _), sum_sub_distrib, sum_add_distrib, zz] at S g2 ⊢
  --> g2 : 0 ≤ … + 2 * ((∑ x ∈ range L_M, z x * ∫ (x_1 : Space), src x x_1 * φ x_1) - ∑ x ∈ range L_M, z x * ∑ a ∈ range L_n, L_Ft x a * ∫ (x : Space), g a x * φ x) + L_par 6 * ∫ (x : Space), φ x ^ 2
  --> ⊢ … ≤ … + 2 * (∑ x_1 ∈ range L_M, z x_1 * ∑ i ∈ range L_m, x i * ∑ b ∈ range L_nw, L_X i b * L_SF x_1 b + ∑ x ∈ range L_M, z x * ∫ (y : Space), src x y * φ y)
  linarith only [P, S, s1, g1, g2, b1, b2]

lemma hU (f23 : Fa23) (p) (hp : p < L_M) (q) (hq : q < L_M) (r) (hr : r < L_M) (t) (ht : t < L_M) :
    JU 0 (fun x => e p x * e r x) (fun x => e q x * e t x) (L_v8 (pk p r) (pk q t)) := by
  have P : Pk L_ne L_h := f23.2.2.2.2.2
  have M {p} (h : p < L_M) : p < L_ne := h.trans_le f23.2.2.2.2.1
  have pr (a b c d) : JU 0 (fun x => g a x * g b x) (fun x => g c x * g d x) (L_u2 a b c d) := ju_prim (ga_pos a) (ga_pos b) (ga_pos c) (ga_pos d) 0 (L_gx a) (L_gx b) (L_gx c) (L_gx d)
  have hf {a b c d} (ha : a < L_ne) (hb : b < L_ne) (hc : c < L_ne) (hd : d < L_ne) : ¬L_mk (pk a b) + L_mk (pk c d) < pk a b + pk c d →
      JU 0 (fun x => g a x * g b x) (fun x => g c x * g d x) (L_u4 (Numerics.FI L_h (pk a b) (pk c d)) (FJ L_h (pk a b) (pk c d))) := by
    rw [← P.un ha hb, ← P.un hc hd]
    --> ⊢ … → JU 0 (fun x => g (UA (pk a b)) x * g (UB (pk a b)) x) (fun x => g (UA (pk c d)) x * g (UB (pk c d)) x) …
    exact fold (F := L_u3) (P := fun k l w => ¬L_mk k + L_mk l < k + l → JU 0 (fun x => g (UA k) x * g (UB k) x) (fun x => g (UA l) x * g (UB l) x) w)
      (fun k l n => by rw [L_u3, if_neg n]; exact pr ..) (fun _ _ _ h n => (h (by omega)).symm) (P a ha b hb).1 (P c hc d hd).1
  have h0 (a) (ha : a < L_ne) (b) (hb : b < L_ne) (c) (hc : c < L_ne) (d) (hd : d < L_ne) :
      JU 0 (fun x => g c x * g d x) (fun x => g a x * g b x) (L_u4 (L_fa (pk a b) (pk c d)) (L_fb (pk a b) (pk c d))) := by
    refine JU.symm ?_
    --> ⊢ JU 0 (fun x => g a x * g b x) (fun x => g c x * g d x) …
    simp only [L_fa, L_fb, L_se, add_comm (L_mk (pk c d)), add_comm (pk c d)]; split_ifs with n
    swap
    --> n : ¬L_mk (pk a b) + L_mk (pk c d) < pk a b + pk c d
    --> ⊢ JU 0 (fun x => g a x * g b x) (fun x => g c x * g d x) (L_u4 (FI L_h (pk a b) (pk c d)) (FJ L_h (pk a b) (pk c d)))
    · exact hf ha hb hc hd n
    --> n : L_mk (pk a b) + L_mk (pk c d) < pk a b + pk c d
    --> ⊢ JU 0 (fun x => g a x * g b x) (fun x => g c x * g d x) (L_u4 (FI L_h (L_mk (pk a b)) (L_mk (pk c d))) (FJ L_h (L_mk (pk a b)) (L_mk (pk c d))))
    have K := f23.1.2.2
    --> K : ∀ a < L_ne, ∀ b < L_ne, L_mk (pk a b) = pk (L_mi a) (L_mi b) ∧ L_mi a < L_ne
    have m {a} (h : a < L_ne) := (K a h a h).2
    --> m : ∀ {a : ℕ}, a < L_ne → L_mi a < L_ne
    have N {a} (h : a < L_ne) := h.trans_le f23.2.2.1
    --> N : ∀ {a : ℕ}, a < L_ne → a < L_n
    rw [(K a ha b hb).1, (K c hc d hd).1] at n ⊢
    --> n : pk (L_mi a) (L_mi b) + pk (L_mi c) (L_mi d) < pk a b + pk c d
    --> ⊢ JU 0 (fun x => g a x * g b x) (fun x => g c x * g d x) (L_u4 (FI L_h (pk (L_mi a) (L_mi b)) (pk (L_mi c) (L_mi d))) (FJ L_h (pk (L_mi a) (L_mi b)) (pk (L_mi c) (L_mi d))))
    refine HI.cg (pr a b c d) (fun _ => rfl) ((HI.eq (hf (m ha) (m hb) (m hc) (m hd) ?_) (pr (L_mi a) (L_mi b) (L_mi c) (L_mi d)) fun _ => rfl).trans ?_)
    --> ⊢ ¬L_mk (pk (L_mi a) (L_mi b)) + L_mk (pk (L_mi c) (L_mi d)) < pk (L_mi a) (L_mi b) + pk (L_mi c) (L_mi d)
    · rw [(K _ (m ha) _ (m hb)).1, (K _ (m hc) _ (m hd)).1, (f23.1.1 a (N ha)).1, (f23.1.1 b (N hb)).1, (f23.1.1 c (N hc)).1, (f23.1.1 d (N hd)).1]; /-> ⊢ ¬pk a b + pk c d < pk (L_mi a) (L_mi b) + pk (L_mi c) (L_mi d) -/ omega
    --> ⊢ L_u2 (L_mi a) (L_mi b) (L_mi c) (L_mi d) = L_u2 a b c d
    have C {a} (h : a < L_ne) := (f23.1.1 a (N h)).2.1
    --> C : ∀ {a : ℕ}, a < L_ne → L_cl (L_mi a) = L_cl a
    simp only [L_u2, L_GS, L_dd, L_px, C ha, C hb, C hc, C hd, mir f23 (N ha), mir f23 (N hb), mir f23 (N hc), mir f23 (N hd), md_neg, n3_neg]
  have h1 (p) (hp : p < L_M) (q) (hq : q < L_M) (a) (ha : a < L_ne) (b) (hb : b < L_ne) : JU 0 (fun x => g a x * g b x) (fun x => fb p x * fb q x) (L_v2 (pk a b) (pk p q)) := by
    simp only [L_v2, v1_eq]; /-> ⊢ JU 0 (fun x => g a x * g b x) (fun x => fb p x * fb q x) (∑ x ∈ range (L_fn (UA (pk p q))), L_fc (UA (pk p q)) x * ∑ t ∈ range (L_fn (UB (pk p q))), L_fc (UB (pk p q)) t * L_u4 (L_fa (pk a b) (pk (L_fi (UA (pk p q)) x) (L_fi (UB (pk p q)) t))) (L_fb (pk a b) (pk (L_fi (UA (pk p q)) x) (L_fi (UB (pk p q)) t)))) -/ exact (half P (M hp) (M hq) L_fn L_fc L_fi (fun p t _ => fi_lt f23 p t) (h0 a ha b hb)).symm
  have h2 (r) (hr : r < L_M) (t) (ht : t < L_M) (p) (hp : p < L_M) (q) (hq : q < L_M) : JU 0 (fun x => fb p x * fb q x) (fun x => fb r x * fb t x) (L_v4 (pk p q) (pk r t)) :=
    (half P (M hr) (M ht) L_fn L_fc L_fi (fun p t _ => fi_lt f23 p t) (h1 p hp q hq)).symm
  have h3 (p) (hp : p < L_M) (q) (hq : q < L_M) (r) (hr : r < L_M) (t) (ht : t < L_M) : JU 0 (fun x => fb r x * fb t x) (fun x => e p x * e q x) (L_v6 (pk r t) (pk p q)) := by
    rw [e_lt f23 hp, e_lt f23 hq]
    --> ⊢ JU 0 (fun x => fb r x * fb t x) (fun x => lin L_M (L_Xo p) fb x * lin L_M (L_Xo q) fb x) (L_v6 (pk r t) (pk p q))
    exact (half P (M hp) (M hq) (fun _ => L_M) L_Xo (fun _ t => t) (fun _ _ h => h) (h2 r hr t ht)).symm
  rw [e_lt f23 hq, e_lt f23 ht]
  --> ⊢ JU 0 (fun x => e p x * e r x) (fun x => lin L_M (L_Xo q) fb x * lin L_M (L_Xo t) fb x) (L_v8 (pk p r) (pk q t))
  exact (half P (M hq) (M ht) (fun _ => L_M) L_Xo (fun _ t => t) (fun _ _ h => h) (h3 p hp r hr)).symm

theorem bound (f0 : Fa0) (f1 : Fa1) (f2 : Fa2) (f3 : Fa3) (f4 : Fa4) (f8 : Fa8) (f9 : Fa9) (f10 : Fa10) (f11 : Fa11) (f12 : Fa12) (f23 : Fa23) (f24 : Fa24) (f26 : Fa26) (f27 : Fa27) (f28 : Fa28) (f29 : Fa29)
    (f30 : Fa30) (f31 : Fa31) (f32 : Fa32) (f33 : Fa33) (f34 : Fa34) (f35 : Fa35) (f36 : Fa36) : EB 0 L_E := by
  intro η h0 hη ψ st
  --> η : ℝ;  h0 : η > 0;  hη : η ^ 2 ≤ 1e-20;  ψ : Conf → ℝ;  st : St ψ
  --> ⊢ ∃ a, L_E ≤ a ∧ HI (fun X => KAP 0 * kin ψ X + ∑ i, ∑ A ∈ range 7, FL (7 * 0 + A) A η (X i) (ψ X) (gr ψ X i) + (Vr η X - (ps fun i j => es (14 + 0) 1 0 (sq3 (X i) (X j)) * rc η (X i) (X j)) / 2) * ψ X ^ 2 + LAM 0 / 2 * psq ψ X) a
  have C : Ctx e ψ L_S := ⟨st, e_sd, fun p q => (IP.l L_n (L_Ec p) (hZE · q)).e⟩
  have := Fact.mk h0
  --> this : Fact (η > 0)
  simp only [Fa36, UX_eq] at f36
  --> f36 : psd L_MM fun i j => (if L_bl i = L_bl j then 2 * L_XB (L_bl i) (L_bp i) (L_bp j) - ∑ x ∈ range (L_bn (L_bl i)), L_XB (L_bl i) (L_bp i) x * ∑ v ∈ range (L_bn (L_bl i)), L_UB (L_bl i) x v * L_XB (L_bl i) (L_bp j) v else 0) - L_N4 i j
  have H2 := C.pair (M := L_M) (V := Vs 0 η) (by unfold Vs; fun_prop) L_N0 (bazley (N := L_N1) f8 f9 (by simp) h0 hη C.d (hU f23)
    (blocks (n := L_MM) (X := L_XB) (V := L_UB) (U := L_U4) (N := L_N4) f33 f34 f35 f36))
  --> H2 : (2 * S4 L_M fun p q r s => L_N0 p q r s * r2 e ψ p q r s) ≤ ps fun i j => ∫ (X : Conf), Vs 0 η (X i) (X j) * ψ X ^ 2
  have H3 := C.sos f24 L_lb (fun _ _ => Nat.mod_lt _ two_pos) (L_dim 9) (L_dim 10) (L_dim 11) L_AG L_AT L_AQ L_A0 L_AN (fun _ _ _ => add_comm _ _) _ L_WG L_WT L_WQ L_WN
    (fun p q r s => L_WG.eq_1 p q r s) (fun _ _ _ _ => rfl) (fun _ _ _ _ => rfl) fun _ _ => rfl
  exact energy f0 f1 (s := 0) (by simp) h0 C L_ns L_sk L_sx L_OP (fun l h p q => by simp only [L_OP, if_pos h, add_comm]) (fun l p q => by simp [L_OP]) (cs := L_cs)
    (onebody f2 f3 f4 f8 f10 f11 f12 f23 f26 f27 f28 f29 f30 f31 f32 h0 hη) H2 H3

end MS.I0
end

noncomputable section
namespace MS.I1
open Numerics

variable {η : ℝ} {φ : Space → ℝ}
lemma ga_pos (a) : 0 < U_ga a := by unfold U_ga U_ex; /-> ⊢ 0 < |U_dex (U_cl a)| + 1e-30 -/ positivity
def g (a : ℕ) : Space → ℝ := gs (U_ga a) (U_gx a)
lemma g_sd (a) : MS.SD (g a) := SD.gs (ga_pos a) _
lemma g_dc (a) : Dc (g a) := (g_sd a).d
def e (p : ℕ) : Space → ℝ := lin U_n (U_Ec p) g
def χ (i : ℕ) : Space → ℝ := lin U_nw (U_X i) g
lemma e_sd (p) : MS.SD (e p) := SD.lin g_sd ..
lemma χ_sd (p) : MS.SD (χ p) := SD.lin g_sd ..
lemma hGS (a b) : IP (g a) (g b) (U_GS a b) := hi_ov (ga_pos a) (ga_pos b) (U_gx a) (U_gx b)
lemma hZE (a p) : IP (g a) (e p) (U_ZE a p) := IP.r U_n (U_Ec p) (hGS a)
lemma cw_pos (b) : 0 < U_cw b := by unfold U_cw; /-> ⊢ 0 < |U_dcw b| + 1e-30 -/ positivity

def Dn (x : ℝ) (a : ℕ) : Prop := (a : ℝ) ≤ 16777216 * x
def Upp (x : ℝ) (a : ℕ) : Prop := 0 ≤ x ∧ 16777216 * x ≤ (a : ℝ)
lemma Dn.fin {x y a b} (h : Dn x a) (k : Dn y b) : ((a * b : ℕ) : ℝ) ≤ 281474976710656 * (x * y) := …  -- left out, as it's much like another proof
lemma Upp.fin {x y a b} (h : Upp x a) (k : Upp y b) : 281474976710656 * (x * y) ≤ ((a * b : ℕ) : ℝ) := by
  have := mul_le_mul h.2 k.2 (by linarith [k.1]) a.cast_nonneg; push_cast; linarith
lemma Dn.mul {x y a b} (h : Dn x a) (k : Dn y b) : Dn (x * y) (U_dn a b) := by
  have e : ((16777216 * U_dn a b : ℕ) : ℝ) ≤ (a * b : ℕ) := Nat.cast_le.2 (by unfold U_dn; omega)
  have := h.fin k; unfold Dn; push_cast at e this; linarith
lemma Upp.mul {x y a b} (h : Upp x a) (k : Upp y b) : Upp (x * y) (U_up a b) := by
  have e : ((a * b : ℕ) : ℝ) ≤ (16777216 * U_up a b : ℕ) := Nat.cast_le.2 (by unfold U_up; omega)
  have := h.fin k; refine ⟨mul_nonneg h.1 k.1, ?_⟩; push_cast at e this; linarith
lemma skip_zero (n) (P Q : ℕ → ℕ) : ∑ g ∈ range n, (if ∑ t ∈ range 8, P (g * 8 + t) = 0 ∨ ∑ t ∈ range 8, Q (g * 8 + t) = 0 then 0 else ∑ t ∈ range 8, P (g * 8 + t) * Q (g * 8 + t)) =
    ∑ b ∈ range (n * 8), P b * Q b := …  -- left out, as it's much like another proof
lemma Ls_eq (i j k) : U_Ls i j k = ∑ b ∈ range U_nc, U_Lp i j b * U_Lq 2 k b := skip_zero (U_dim 1) (U_Lp i j) (U_Lq 2 k)
lemma Us_eq (i j k) : U_Us i j k = ∑ b ∈ range U_nc, U_up (U_up (U_Uw b) (U_Uq 0 i b)) (U_Uq 1 j b) * U_Uq 2 k b := by
  refine (congrArg (· + U_Uv i j + U_Ut k) (skip_zero (U_dim 1) (U_Up i j) (U_Ur k))).trans ?_
  --> ⊢ ∑ b ∈ range (U_dim 1 * 8), U_Up i j b * U_Ur k b + U_Uv i j + U_Ut k = …
  simp only [U_Uv, U_Ut, U_nc, ← sum_add_distrib]; refine sum_congr rfl fun b _ => ?_
  --> b : ℕ;  x✝ : b ∈ range (U_dim 1 * 8)  ⊢ U_Up i j b * U_Ur k b + U_Up i j b * 2 + U_Uq 2 k b = …
  rw [← mul_add, U_Ur, Nat.sub_add_cancel (by unfold U_Uq; omega), U_up, add_one_mul, U_Up, U_dn]
lemma coverq (f27 : Fa41) (f2 : Fa2) (f3 : Fa3) {i j k} (a : i < U_gn 0 + 2) (b : j < U_gn 1 + 2) (c : k < U_gn 2 + 2) :
    U_cn 0 i j k - ∑ b ∈ range U_nc, U_CL i j b * U_EL 2 k b ≤ U_par 1 ∧ U_cn 1 i j k + ∑ b ∈ range U_nc, U_CU i j b * U_EU 2 k b ≤ U_par 2 := by
  obtain ⟨r1, r2, r3, f⟩ := f27
  --> r1 : ∀ k < 3, ∀ i < U_gn k + 2, (∀ b < U_nc, ↑(U_Lq k i b) ≤ 16777216 * U_EL k i b ∧ 16777216 * U_EU k i b ≤ ↑(U_Uq k i b)) ∧ ∀ A < 7, ∀ j < 2, ∀ t < SN (7 * 1 + A) (5 + j), 16777216 * U_EN k i A j t ≤ ↑(U_Nq k i A j t)
  --> r2 : ∀ b < U_nc, ↑(U_Lw b) ≤ 16777216 * U_cw b ∧ 16777216 * (U_cw b / (2 * U_ga (U_n + b))) ≤ ↑(U_Uw b)
  --> r3 : ∀ A < 7, ∀ j < 2, ∀ t < SN (7 * 1 + A) (5 + j), 16777216 * SC (7 * 1 + A) (5 + j) t ≤ ↑(U_Nw A j t)
  --> f : ∀ x < U_gn 0 + 2, ∀ y < U_gn 1 + 2, ∀ z < U_gn 2 + 2, ↑(U_cq 0 x y z) ≤ 281474976710656 * U_par 1 + ↑(U_Ls x y z) ∧ ↑(U_cq 1 x y z) + ↑(U_Us x y z) ≤ 281474976710656 * U_par 2
  obtain ⟨f, f'⟩ := f i a j b k c
  --> f : ↑(U_cq 0 i j k) ≤ 281474976710656 * U_par 1 + ↑(U_Ls i j k)
  --> f' : ↑(U_cq 1 i j k) + ↑(U_Us i j k) ≤ 281474976710656 * U_par 2
  replace a := r1 0 (by simp) i a; replace b := r1 1 (by simp) j b; replace c := r1 2 (by simp) k c
  --> a : (∀ b < U_nc, ↑(U_Lq 0 i b) ≤ 16777216 * U_EL 0 i b ∧ 16777216 * U_EU 0 i b ≤ ↑(U_Uq 0 i b)) ∧ ∀ A < 7, ∀ j < 2, ∀ t < SN (7 * 1 + A) (5 + j), 16777216 * U_EN 0 i A j t ≤ ↑(U_Nq 0 i A j t)
  --> b : (∀ b < U_nc, ↑(U_Lq 1 j b) ≤ 16777216 * U_EL 1 j b ∧ 16777216 * U_EU 1 j b ≤ ↑(U_Uq 1 j b)) ∧ ∀ A < 7, ∀ j_1 < 2, ∀ t < SN (7 * 1 + A) (5 + j_1), 16777216 * U_EN 1 j A j_1 t ≤ ↑(U_Nq 1 j A j_1 t)
  --> c : (∀ b < U_nc, ↑(U_Lq 2 k b) ≤ 16777216 * U_EL 2 k b ∧ 16777216 * U_EU 2 k b ≤ ↑(U_Uq 2 k b)) ∧ ∀ A < 7, ∀ j < 2, ∀ t < SN (7 * 1 + A) (5 + j), 16777216 * U_EN 2 k A j t ≤ ↑(U_Nq 2 k A j t)
  have cn (l) (hl : l < 2) (p : ∀ C < 14, ∀ t < SN C (5 + l), 0 ≤ SC C (5 + l) t) : 281474976710656 * U_cn l i j k ≤ U_cq l i j k := by
    simp only [U_cn, U_cq, Nat.cast_sum, mul_sum]; refine sum_le_sum fun A m => sum_le_sum fun s n => ?_
    --> A : ℕ;  m : A ∈ range 7;  s : ℕ;  n : s ∈ range (SN (7 * 1 + A) (5 + l))
    --> ⊢ 281474976710656 * (SC (7 * 1 + A) (5 + l) s * U_EN 0 i A l s * U_EN 1 j A l s * U_EN 2 k A l s) ≤ ↑(U_up (U_up (U_Nw A l s) (U_Nq 0 i A l s)) (U_Nq 1 j A l s) * U_Nq 2 k A l s)
    rw [mem_range] at m n
    --> m : A < 7;  n : s < SN (7 * 1 + A) (5 + l)
    have z (k i) : 0 ≤ U_EN k i A l s := exp_nonneg _
    exact Upp.fin (Upp.mul (Upp.mul ⟨p _ (by omega) s n, r3 A m l hl s n⟩ ⟨z .., a.2 A m l hl s n⟩) ⟨z .., b.2 A m l hl s n⟩) ⟨z .., c.2 A m l hl s n⟩
  have lo : U_Ls i j k ≤ 281474976710656 * ∑ b ∈ range U_nc, U_CL i j b * U_EL 2 k b := by
    simp only [Ls_eq, U_Lp, U_CL, Nat.cast_sum, mul_sum]; refine sum_le_sum fun s m => ?_
    --> s : ℕ;  m : s ∈ range U_nc
    --> ⊢ ↑(U_dn (U_dn (U_Lw s) (U_Lq 0 i s)) (U_Lq 1 j s) * U_Lq 2 k s) ≤ 281474976710656 * (U_cw s * U_EL 0 i s * U_EL 1 j s * U_EL 2 k s)
    rw [mem_range] at m
    --> m : s < U_nc
    exact Dn.fin (Dn.mul (Dn.mul (r2 s m).1 (a.1 s m).1) (b.1 s m).1) (c.1 s m).1
  have hi : 281474976710656 * ∑ b ∈ range U_nc, U_CU i j b * U_EU 2 k b ≤ U_Us i j k := by
    simp only [Us_eq, U_CU, Nat.cast_sum, mul_sum]; refine sum_le_sum fun s m => ?_
    --> s : ℕ;  m : s ∈ range U_nc
    --> ⊢ 281474976710656 * (U_cw s / (2 * U_ga (U_n + s)) * U_EU 0 i s * U_EU 1 j s * U_EU 2 k s) ≤ ↑(U_up (U_up (U_Uw s) (U_Uq 0 i s)) (U_Uq 1 j s) * U_Uq 2 k s)
    rw [mem_range] at m
    --> m : s < U_nc
    have z (k i) : 0 ≤ U_EU k i s := exp_nonneg _
    exact Upp.fin (Upp.mul (Upp.mul ⟨(div_pos (cw_pos s) (mul_pos two_pos (ga_pos _))).le, (r2 s m).2⟩ ⟨z .., (a.1 s m).2⟩) ⟨z .., (b.1 s m).2⟩) ⟨z .., (c.1 s m).2⟩
  exact ⟨by linarith only [f, lo, cn 0 (by simp) f2], by linarith only [f', hi, cn 1 (by simp) f3]⟩

lemma cover (f26 : Fa40) (f27 : Fa41) (x : Space) : Gp 1 5 x - ∑ b ∈ range U_nc, U_cw b * g (U_n + b) x ≤ U_par 1 ∧
    Gp 1 6 x + ∑ b ∈ range U_nc, U_cw b / (2 * U_ga (U_n + b)) * g (U_n + b) x ≤ U_par 2 ∨ ¬(Fa2 ∧ Fa3) := by
  refine or_iff_not_imp_right.2 fun f => ?_
  --> f : ¬¬(Fa2 ∧ Fa3)
  --> ⊢ Gp 1 5 x - ∑ b ∈ range U_nc, U_cw b * g (U_n + b) x ≤ U_par 1 ∧ Gp 1 6 x + ∑ b ∈ range U_nc, U_cw b / (2 * U_ga (U_n + b)) * g (U_n + b) x ≤ U_par 2
  obtain ⟨f2, f3⟩ := not_not.1 f
  --> f2 : Fa2;  f3 : Fa3
  obtain ⟨i, j, k, t, N, E⟩ := env3 U_gn U_xg x
  --> i j k : Fin 2 × Fin 2 × Fin 2 → ℕ;  t : Fin 2 × Fin 2 × Fin 2 → ℝ
  --> N : ∀ (F : ℕ → ℕ → ℕ → ℝ) (C : ℝ), (∀ i < U_gn 0 + 2, ∀ j < U_gn 1 + 2, ∀ k < U_gn 2 + 2, F i j k ≤ C) → ∑ u, t u * F (i u) (j u) (k u) ≤ C
  --> E : ∀ a > 0, ∀ (c : ℕ → ℝ), (∀ k < 3, U_xg k 0 ≤ c k ∧ c k ≤ U_xg k (U_gn k + 1)) → ∑ u, t u * (eL (U_gn 0) (U_xg 0) a (c 0) (i u) * eL (U_gn 1) (U_xg 1) a (c 1) (j u) * eL (U_gn 2) (U_xg 2) a (c 2) (k u)) ≤ gs a c x ∧ gs a c x ≤ ∑ u, t u * (eU (U_xg 0) a (c 0) (i u) * eU (U_xg 1) a (c 1) (j u) * eU (U_xg 2) a (c 2) (k u))
  have sw (s : Finset ℕ) (F : Fin 2 × Fin 2 × Fin 2 → ℕ → ℝ) : ∑ u, t u * ∑ b ∈ s, F u b = ∑ b ∈ s, ∑ u, t u * F u b := by simp only [mul_sum]; exact sum_comm
  have pull (c : ℝ) (A B C : Fin 2 × Fin 2 × Fin 2 → ℝ) : ∑ u, t u * (c * A u * B u * C u) = c * ∑ u, t u * (A u * B u * C u) := by
    rw [mul_sum]; exact sum_congr rfl fun _ _ => by ring
  have nuc (l) (p : ∀ C < 14, ∀ t < SN C (5 + l), 0 ≤ SC C (5 + l) t) : Gp 1 (5 + l) x ≤ ∑ u, t u * U_cn l (i u) (j u) (k u) := by
    simp only [Gp, U_cn, sw, pull, es_gs]
    --> ⊢ ∑ x_1 ∈ range 7, ∑ t ∈ range (SN (7 * 1 + x_1) (5 + l)), SC (7 * 1 + x_1) (5 + l) t * gs (SA (7 * 1 + x_1) (5 + l) t) (NX x_1) x ≤ ∑ x ∈ range 7, ∑ x_1 ∈ range (SN (7 * 1 + x) (5 + l)), SC (7 * 1 + x) (5 + l) x_1 * ∑ u, t u * (U_EN 0 (i u) x l x_1 * U_EN 1 (j u) x l x_1 * U_EN 2 (k u) x l x_1)
    exact sum_le_sum fun A a => sum_le_sum fun s b => mul_le_mul_of_nonneg_left (E _ (SA_pos ..) (NX A) fun k h => (f26 k h).2 A (mem_range.1 a)).2
      (p _ (by have := mem_range.1 a; omega) s (mem_range.1 b))
  have E' (b) (m : b ∈ range U_nc) := E _ (ga_pos (U_n + b)) (U_gx (U_n + b)) fun k h => (f26 k h).1 b (mem_range.1 m)
  have c0 (b) : 0 ≤ U_cw b / (2 * U_ga (U_n + b)) := (div_pos (cw_pos b) (mul_pos two_pos (ga_pos _))).le
  constructor
  --> ⊢ Gp 1 5 x - ∑ b ∈ range U_nc, U_cw b * g (U_n + b) x ≤ U_par 1
  · refine le_trans ?_ (N (fun i j k => U_cn 0 i j k - ∑ b ∈ range U_nc, U_CL i j b * U_EL 2 k b) _ fun i a j b k c => (coverq f27 f2 f3 a b c).1)
    --> ⊢ … ≤ ∑ u, t u * (U_cn 0 (i u) (j u) (k u) - ∑ b ∈ range U_nc, U_CL (i u) (j u) b * U_EL 2 (k u) b)
    simp only [mul_sub, sum_sub_distrib, sw, U_CL, pull]
    --> ⊢ … ≤ ∑ x, t x * U_cn 0 (i x) (j x) (k x) - ∑ x ∈ range U_nc, U_cw x * ∑ u, t u * (U_EL 0 (i u) x * U_EL 1 (j u) x * U_EL 2 (k u) x)
    exact sub_le_sub (nuc 0 f2) (sum_le_sum fun b m => mul_le_mul_of_nonneg_left (E' b m).1 (cw_pos b).le)
  --> ⊢ Gp 1 6 x + ∑ b ∈ range U_nc, U_cw b / (2 * U_ga (U_n + b)) * g (U_n + b) x ≤ U_par 2
  refine le_trans ?_ (N (fun i j k => U_cn 1 i j k + ∑ b ∈ range U_nc, U_CU i j b * U_EU 2 k b) _ fun i a j b k c => (coverq f27 f2 f3 a b c).2)
  --> ⊢ … ≤ ∑ u, t u * (U_cn 1 (i u) (j u) (k u) + ∑ b ∈ range U_nc, U_CU (i u) (j u) b * U_EU 2 (k u) b)
  simp only [mul_add, sum_add_distrib, sw, U_CU, pull]
  --> ⊢ … ≤ ∑ x, t x * U_cn 1 (i x) (j x) (k x) + ∑ x ∈ range U_nc, U_cw x / (2 * U_ga (U_n + x)) * ∑ u, t u * (U_EU 0 (i u) x * U_EU 1 (j u) x * U_EU 2 (k u) x)
  exact add_le_add (nuc 1 f3) (sum_le_sum fun b m => mul_le_mul_of_nonneg_left (E' b m).2 (c0 b))

lemma oc_eq : U_oc = ovc := by funext a b d x y; simp only [U_oc, ovc, ov, rm]
lemma te_eq (a b A t) : U_pk a b * U_te a b A t = SC (7 * 1 + A) 4 t * U_tv a b A (SA (7 * 1 + A) 4 t) := by
  simp only [U_te, U_tg, U_tr, U_tv, ov, U_pa, U_ga, neg_mul]; generalize exp _ = x; generalize gv _ = y; /-> x y : ℝ  ⊢ U_pk a b * (SC (7 * 1 + A) 4 t * y * x) = SC (7 * 1 + A) 4 t * (U_pk a b * (y * x)) -/ ring
lemma LGq_eq (a b) : U_LGq a b = U_LGf a b := by simp only [U_LGq, U_LGf, U_pot, mul_sum, te_eq]
lemma LWq_eq (a b) : U_LWq a b = U_LWf a b := by
  unfold U_LWq U_LWf U_tu U_tq; refine sum_congr rfl fun A _ => ?_
  --> A : ℕ;  x✝ : A ∈ range 7  ⊢ (long)
  rw [mul_sum]; refine sum_congr rfl fun t _ => ?_
  --> t : ℕ;  x✝ : t ∈ range (SN (7 * 1 + A) 4)  ⊢ (long)
  rw [← mul_assoc, te_eq, mul_assoc (SC ..)]; refine congrArg _ (congrArg _ ?_)
  have h : U_pa a b + SA (7 * 1 + A) 4 t ≠ 0 := (add_pos (add_pos (ga_pos a) (ga_pos b)) (SA_pos ..)).ne'
  rw [show U_ts (U_cl a) (U_cl b) A t = 1 / (U_pa a b + SA (7 * 1 + A) 4 t) from rfl, show (1.5 : ℝ) = 3 / 2 by norm_num]
  simp only [U_t1, U_tp, U_pd, md, kin1, dot3, n3]; generalize SA _ _ _ = q at h; field_simp; /-> q : ℝ;  h : U_pa a b + q ≠ 0  ⊢ (long) -/ ring
lemma LLq_eq : U_LLq = U_LLf := by
  have w (a b A B t u d) : U_wo a b A B t u d = ov (U_pa a b) (U_wa A B t u) d := by
    unfold U_wo; split_ifs with h; /-> h : B ≤ A ∧ max t u < U_dim 17  ⊢ U_wg (U_cl a) (U_cl b) A B t u * rexp (-(U_wr (U_cl a) (U_cl b) A B t u * d)) = ov (U_pa a b) (U_wa A B t u) d -/ exacts [by simp only [U_wg, U_wr, if_pos h.1, ov, U_pa, U_ga], rfl]
  funext a b; /-> a b : ℕ  ⊢ U_LLq a b = U_LLf a b -/ simp only [U_LLq, U_LLf, U_w3, U_w2, w]
lemma v1_eq (k a s) : U_v1 k a s = ∑ t ∈ range (U_fn s), U_fc s t * U_u4 (U_fa k (pk a (U_fi s t))) (U_fb k (pk a (U_fi s t))) := by
  unfold U_v1 U_v1t; /-> ⊢ (if U_nd a s = 0 then U_v1f k a s else if U_nd a s = 0 then 0 else U_v1f k a s) = … -/ split_ifs <;> simp only [U_v1f, U_u6, U_u5, U_fa, U_fb]
lemma UX_eq (b t u) : U_UX b t u = ∑ v ∈ range (U_bn b), U_UB b u v * U_XB b t v := by
  unfold U_UX; refine sum_subset (range_mono (min_le_right ..)) fun v m n => ?_
  --> v : ℕ;  m : v ∈ range (U_bn b);  n : v ∉ range (min (u + 1) (U_bn b))  ⊢ U_UB b u v * U_XB b t v = 0
  rw [mem_range] at m n; /-> m : v < U_bn b;  n : ¬v < min (u + 1) (U_bn b) -/ rw [U_UB, if_pos (by omega), zero_mul]

lemma dual (f29 : Fa43) (h : MS.SD φ) (N) (y : ℕ → ℝ) :
    2 * ∑ a ∈ range N, y a * (∫ x, g a x * φ x) - ∑ a ∈ range N, y a * ∑ b ∈ range N, y b * U_R a b ≤ U_par 3 * (∫ x, gd φ φ x) + U_par 4 * ∫ x, φ x ^ 2 := by
  obtain ⟨p3, p4, -⟩ := f29
  --> p3 : 0 < U_par 3;  p4 : 0 < U_par 4
  have xp (a t) : 0 < U_xa a t := by unfold U_xa; /-> ⊢ 0 < |U_dxa a t| + 1e-30 -/ positivity
  have sd (a t) := SD.gs (xp a t) (U_gx a)
  --> sd : ∀ (a t : ℕ), SD (gs (U_xa a t) (U_gx a))
  let ξ (a) := lin (U_xn a) (U_xc a) fun t => gs (U_xa a t) (U_gx a)
  let L (a) := lin (U_xn a) (U_xc a) fun t => lg (U_xa a t) (U_gx a)
  have G (a) {f} (hf : MS.SD f) : HI (fun x => gd (ξ a) f x + L a x * f x) 0 :=
    (HI.sum (range (U_xn a)) fun t => (green (xp a t) (U_gx a) hf).mul (U_xc a t)).cg (fun x => by
      --> a : ℕ;  f : Space → ℝ;  hf : SD f;  x : Space
      --> ⊢ gd (ξ a) f x + L a x * f x = ∑ i ∈ range (U_xn a), U_xc a i * (gd (gs (U_xa a i) (U_gx a)) f x + lg (U_xa a i) (U_gx a) x * f x)
      simp only [ξ, gd_lin (sd a), L, lin, mul_add, sum_add_distrib, sum_mul, mul_assoc]) (by simp)
  have O (a b) : IP (L a) (g b) _ := IP.l _ _ fun t => hi_ovl (xp a t) (ga_pos b) (U_gx a) (U_gx b)
  --> O : ∀ (a b : ℕ), IP (L a) (g b) (∑ a_1 ∈ range (U_xn a), U_xc a a_1 * ovl (U_xa a a_1) (U_ga b) (dd (U_gx a) (U_gx b)))
  have R (a b) : HI (fun x => U_par 3 * gd (ξ a) (ξ b) x + (U_par 4)⁻¹ * ((g a x + U_par 3 * L a x) * (g b x + U_par 3 * L b x))) (U_R a b) := by
    refine sym_tab (F := U_Rf) (P := fun a b w => HI (fun x => U_par 3 * gd (ξ a) (ξ b) x + (U_par 4)⁻¹ * ((g a x + U_par 3 * L a x) * (g b x + U_par 3 * L b x))) w)
      (fun a b => ?_) (fun a b w h => h.cg (fun x => by simp only [gd_dt, dt]; ring) rfl) a b
    --> ⊢ HI … (U_Rf a b)
    have k : IP (L a) _ _ := IP.l _ _ fun t => IP.r (U_xn b) (U_xc b) (g := fun u x => U_k1 * gs (U_xa b u) (U_gx b) x + U_k2 * lg (U_xa b u) (U_gx b) x)
      fun u => hi_lg (xp a t) (xp b u) (U_gx a) (U_gx b) U_k1 U_k2
    --> k : IP (L a) (lin (U_xn b) (U_xc b) fun u x => U_k1 * gs (U_xa b u) (U_gx b) x + U_k2 * lg (U_xa b u) (U_gx b) x) (∑ a_1 ∈ range (U_xn a), U_xc a a_1 * ∑ a_2 ∈ range (U_xn b), U_xc b a_2 * ovc (U_xa a a_1) (U_xa b a_2) (dd (U_gx a) (U_gx b)) U_k1 U_k2)
    refine ((HI.add k ((((HI.add (O a b) (O b a)).mul (U_par 3)).add (hGS a b)).mul (U_par 4)⁻¹)).add ((G a (f := ξ b) (SD.lin (sd b) ..)).mul (U_par 3))).cg (fun x => ?_) ?_
    --> x : Space
    --> ⊢ … = L a x * lin (U_xn b) (U_xc b) (fun u x => U_k1 * gs (U_xa b u) (U_gx b) x + U_k2 * lg (U_xa b u) (U_gx b) x) x + (U_par 4)⁻¹ * (U_par 3 * (L a x * g b x + L b x * g a x) + g a x * g b x) + U_par 3 * (gd (ξ a) (ξ b) x + L a x * ξ b x)
    · rw [show lin (U_xn b) (U_xc b) (fun u x => U_k1 * gs (U_xa b u) (U_gx b) x + U_k2 * lg (U_xa b u) (U_gx b) x) x = U_k1 * ξ b x + U_k2 * L b x by
        simp only [ξ, L, lin, mul_add, sum_add_distrib, mul_sum, mul_left_comm], U_k1, U_k2]; field_simp; /-> ⊢ U_par 3 * gd (ξ a) (ξ b) x * U_par 4 + (g a x + U_par 3 * L a x) * (g b x + U_par 3 * L b x) = U_par 3 * L a x * (-(U_par 4 * ξ b x) + U_par 3 * L b x) + (U_par 3 * (L a x * g b x + g a x * L b x) + g a x * g b x) + U_par 3 * U_par 4 * (gd (ξ a) (ξ b) x + L a x * ξ b x) -/ ring
    --> ⊢ U_Rf a b = ∑ a_1 ∈ range (U_xn a), U_xc a a_1 * ∑ a_2 ∈ range (U_xn b), U_xc b a_2 * ovc (U_xa a a_1) (U_xa b a_2) (dd (U_gx a) (U_gx b)) U_k1 U_k2 + (U_par 4)⁻¹ * (U_par 3 * (∑ a_1 ∈ range (U_xn a), U_xc a a_1 * ovl (U_xa a a_1) (U_ga b) (dd (U_gx a) (U_gx b)) + ∑ a_1 ∈ range (U_xn b), U_xc b a_1 * ovl (U_xa b a_1) (U_ga a) (dd (U_gx b) (U_gx a))) + U_GS a b) + U_par 3 * 0
    · rw [dd_eq (U_gx b), sq3_comm, ← dd_eq, mul_zero, add_zero, inv_mul_eq_div, U_Rf, U_R1, oc_eq]; rfl
  refine (((HI.sum (range N) fun a => (HI.cg (g := fun x => U_par 3 * gd (ξ a) φ x + (g a x + U_par 3 * L a x) * φ x) (HI.add ((g_dc a).ip h.d) ((G a h).mul (U_par 3))) (fun _ => by ring) (by rw [mul_zero, add_zero])).mul (y a)).mul 2).sub
    (HI.sum (range N) fun a => (HI.sum (range N) fun b => (R a b).mul (y b)).mul (y a))).le (((Dc.gd h h).hi.mul _).add (h.d.sq.hi.mul _)) fun x => ?_
  --> x : Space
  --> ⊢ 2 * ∑ i ∈ range N, y i * (U_par 3 * gd (ξ i) φ x + (g i x + U_par 3 * L i x) * φ x) - ∑ i ∈ range N, y i * ∑ i_1 ∈ range N, y i_1 * (U_par 3 * gd (ξ i) (ξ i_1) x + (U_par 4)⁻¹ * ((g i x + U_par 3 * L i x) * (g i_1 x + U_par 3 * L i_1 x))) ≤ U_par 3 * gd φ φ x + U_par 4 * φ x ^ 2
  have key (A B C V : ℕ → ℝ) (a b c v : ℝ) : 2 * ∑ i ∈ range N, y i * (U_par 3 * (A i * a + B i * b + C i * c) + V i * v) -
      ∑ i ∈ range N, y i * ∑ j ∈ range N, y j * (U_par 3 * (A i * A j + B i * B j + C i * C j) + (U_par 4)⁻¹ * (V i * V j)) ≤ U_par 3 * (a * a + b * b + c * c) + U_par 4 * v ^ 2 := by
    have s (p q r t : ℝ) {F : ℕ → ℝ} (e : ∀ i, F i = p * A i + q * B i + r * C i + t * V i) : ∑ i ∈ range N, y i * F i =
        p * ∑ i ∈ range N, y i * A i + q * ∑ i ∈ range N, y i * B i + r * ∑ i ∈ range N, y i * C i + t * ∑ i ∈ range N, y i * V i := by
      simp only [e, mul_add, sum_add_distrib, mul_sum, mul_left_comm]
    have i (i) := s (U_par 3 * A i) (U_par 3 * B i) (U_par 3 * C i) (V i / U_par 4) (F := fun j => U_par 3 * (A i * A j + B i * B j + C i * C j) + (U_par 4)⁻¹ * (V i * V j)) fun _ => by ring
    --> i : ∀ (i : ℕ), ∑ i_1 ∈ range N, y i_1 * (U_par 3 * (A i * A i_1 + B i * B i_1 + C i * C i_1) + (U_par 4)⁻¹ * (V i * V i_1)) = U_par 3 * A i * ∑ i ∈ range N, y i * A i + U_par 3 * B i * ∑ i ∈ range N, y i * B i + U_par 3 * C i * ∑ i ∈ range N, y i * C i + V i / U_par 4 * ∑ i ∈ range N, y i * V i
    simp only [i]; clear i
    --> ⊢ … - ∑ x ∈ range N, y x * (U_par 3 * A x * ∑ i ∈ range N, y i * A i + U_par 3 * B x * ∑ i ∈ range N, y i * B i + U_par 3 * C x * ∑ i ∈ range N, y i * C i + V x / U_par 4 * ∑ i ∈ range N, y i * V i) ≤ …
    generalize ∑ i ∈ range N, y i * A i = α at *; generalize ∑ i ∈ range N, y i * B i = β at *; generalize ∑ i ∈ range N, y i * C i = γ at *; generalize ∑ i ∈ range N, y i * V i = δ at *
    --> α β γ δ : ℝ
    --> s : ∀ (p q r t : ℝ) {F : ℕ → ℝ}, … → ∑ i ∈ range N, y i * F i = p * α + q * β + r * γ + t * δ
    --> ⊢ … - ∑ x ∈ range N, y x * (U_par 3 * A x * α + U_par 3 * B x * β + U_par 3 * C x * γ + V x / U_par 4 * δ) ≤ …
    rw [s (U_par 3 * a) (U_par 3 * b) (U_par 3 * c) v fun _ => by ring, s (U_par 3 * α) (U_par 3 * β) (U_par 3 * γ) (δ / U_par 4) fun _ => by ring]
    --> ⊢ 2 * (U_par 3 * a * α + U_par 3 * b * β + U_par 3 * c * γ + v * δ) - (U_par 3 * α * α + U_par 3 * β * β + U_par 3 * γ * γ + δ / U_par 4 * δ) ≤ …
    field_simp; /-> ⊢ 2 * (U_par 3 * (a * α + b * β + c * γ) + v * δ) * U_par 4 - (U_par 3 * (α ^ 2 + β ^ 2 + γ ^ 2) * U_par 4 + δ ^ 2) ≤ U_par 4 * (U_par 3 * (a ^ 2 + b ^ 2 + c ^ 2) + v ^ 2 * U_par 4) -/ linarith only [show 0 ≤ U_par 3 * U_par 4 * ((a - α) ^ 2 + (b - β) ^ 2 + (c - γ) ^ 2) + (U_par 4 * v - δ) ^ 2 by positivity]
  simp only [gd_dt, dt]; exact key ..

lemma stage1 (f2 : Fa2) (f3 : Fa3) (f26 : Fa40) (f27 : Fa41) (f28 : Fa42) (f29 : Fa43) (h : MS.SD φ) (o : ∀ p < U_m, ∫ x, e p x * φ x = 0) :
    ∫ x, Gp 1 6 x * gd φ φ x + Gp 1 5 x * φ x ^ 2 ≤ (U_par 2 + U_par 3) * (∫ x, gd φ φ x) + (U_par 1 + U_par 4) * ∫ x, φ x ^ 2 := by
  have d := Dc.gd h h
  --> d : Dc (gd φ φ)
  let z (a) := ∫ x, g a x * φ x
  let v (b) := U_cw b / gv (U_ga (U_n + b)) * z (U_n + b)
  obtain ⟨y, hy⟩ : ∃ y : ℕ → ℝ, ∀ f : ℕ → ℝ, ∑ a ∈ range (U_n + U_nc), y a * f a = ∑ b ∈ range U_nc, v b * (f (U_n + b) + ∑ p ∈ range U_m, U_Y b p * ∑ a ∈ range U_n, U_Ec p a * f a) := by
    refine ⟨fun a => if a < U_n then ∑ b ∈ range U_nc, ∑ p ∈ range U_m, v b * U_Y b p * U_Ec p a else v (a - U_n), fun f => ?_⟩
    --> f : ℕ → ℝ
    --> ⊢ ∑ a ∈ range (U_n + U_nc), (fun a => if a < U_n then ∑ b ∈ range U_nc, ∑ p ∈ range U_m, v b * U_Y b p * U_Ec p a else v (a - U_n)) a * f a = …
    rw [sum_range_add, add_comm]; simp only [mul_add, sum_add_distrib]; congr 1
    --> ⊢ ∑ x ∈ range U_nc, (if U_n + x < U_n then ∑ b ∈ range U_nc, ∑ p ∈ range U_m, v b * U_Y b p * U_Ec p (U_n + x) else v (U_n + x - U_n)) * f (U_n + x) = ∑ x ∈ range U_nc, v x * f (U_n + x)
    · simp
    --> ⊢ ∑ x ∈ range U_n, (if x < U_n then ∑ b ∈ range U_nc, ∑ p ∈ range U_m, v b * U_Y b p * U_Ec p x else v (x - U_n)) * f x = ∑ x ∈ range U_nc, v x * ∑ p ∈ range U_m, U_Y x p * ∑ a ∈ range U_n, U_Ec p a * f a
    rw [sum_congr rfl fun a m => by rw [if_pos (mem_range.1 m)]]; simp only [sum_mul, mul_sum, mul_assoc]
    --> ⊢ ∑ x ∈ range U_n, ∑ x_1 ∈ range U_nc, ∑ x_2 ∈ range U_m, v x_1 * (U_Y x_1 x_2 * (U_Ec x_2 x * f x)) = ∑ x ∈ range U_nc, ∑ x_1 ∈ range U_m, ∑ i ∈ range U_n, v x * (U_Y x x_1 * (U_Ec x_1 i * f i))
    exact sum_comm.trans (sum_congr rfl fun _ _ => sum_comm)
  have D := dual f29 h (U_n + U_nc) y
  --> D : (2 * ∑ a ∈ range (U_n + U_nc), y a * ∫ (x : Space), g a x * φ x) - ∑ a ∈ range (U_n + U_nc), y a * ∑ b ∈ range (U_n + U_nc), y b * U_R a b ≤ (U_par 3 * ∫ (x : Space), gd φ φ x) + U_par 4 * ∫ (x : Space), φ x ^ 2
  have e1 : ∑ a ∈ range (U_n + U_nc), y a * ∫ x, g a x * φ x = ∑ b ∈ range U_nc, v b * z (U_n + b) := (hy z).trans (sum_congr rfl fun b _ => by
    --> b : ℕ;  x✝ : b ∈ range U_nc
    --> ⊢ v b * (z (U_n + b) + ∑ p ∈ range U_m, U_Y b p * ∑ a ∈ range U_n, U_Ec p a * z a) = v b * z (U_n + b)
    rw [sum_eq_zero fun p m => mul_eq_zero_of_right _ ((IP.l U_n (U_Ec p) fun a => (g_dc a).ip h.d).e.symm.trans (o p (mem_range.1 m))), add_zero])
  have e2 : ∑ a ∈ range (U_n + U_nc), y a * ∑ b ∈ range (U_n + U_nc), y b * U_R a b = ∑ a ∈ range U_nc, ∑ b ∈ range U_nc, v a * (U_RC b (U_n + a) + ∑ p ∈ range U_m, U_Y a p * U_RF b p) * v b := by
    rw [sum_comm]; simp only [← sum_mul, U_RF, ← hy]; simp only [hy (U_R _), ← U_RE.eq_1, ← U_RC.eq_1]; simp only [sum_mul, mul_sum]; rw [sum_comm]
    --> ⊢ ∑ y_1 ∈ range U_nc, ∑ x ∈ range (U_n + U_nc), y x * (v y_1 * U_RC y_1 x) = ∑ x ∈ range U_nc, ∑ i ∈ range (U_n + U_nc), y i * U_RC x i * v x
    exact sum_congr rfl fun _ _ => sum_congr rfl fun _ _ => by ring
  have P := f28 v
  have e3 (b) : v b * (gv (U_ga (U_n + b)) / U_cw b) * v b = v b * z (U_n + b) := by
    have := cw_pos b; have := gv_pos (ga_pos (U_n + b)); simp only [v]; /-> this✝ : 0 < U_cw b;  this : 0 < gv (U_ga (U_n + b))  ⊢ U_cw b / gv (U_ga (U_n + b)) * z (U_n + b) * (gv (U_ga (U_n + b)) / U_cw b) * (U_cw b / gv (U_ga (U_n + b)) * z (U_n + b)) = U_cw b / gv (U_ga (U_n + b)) * z (U_n + b) * z (U_n + b) -/ field_simp
  simp +contextual only [mul_sub, sub_mul, sum_sub_distrib, mul_ite, ite_mul, mul_zero, zero_mul, sum_ite_eq, if_true, e3] at P
  --> P : 0 ≤ ∑ x ∈ range U_nc, v x * z (U_n + x) - ∑ x ∈ range U_nc, ∑ x_1 ∈ range U_nc, v x * (U_RC x_1 (U_n + x) + ∑ p ∈ range U_m, U_Y x p * U_RF x_1 p) * v x_1
  have c := (((d.mulL (Ml.gp 1 6)).add (h.d.sq.mulL (Ml.gp 1 5))).hi).le (((d.hi.mul (U_par 2)).add (h.d.sq.hi.mul (U_par 1))).add (HI.sum (range U_nc) fun b =>
    ((h.d.sq.mulL (g_dc (U_n + b)).ml).hi.mul (U_cw b)).sub ((d.mulL (g_dc (U_n + b)).ml).hi.mul (U_cw b / (2 * U_ga (U_n + b)))))) fun x => by
      --> x : Space
      --> ⊢ … ≤ U_par 2 * gd φ φ x + U_par 1 * φ x ^ 2 + ∑ i ∈ range U_nc, (U_cw i * (g (U_n + i) x * φ x ^ 2) - U_cw i / (2 * U_ga (U_n + i)) * (g (U_n + i) x * gd φ φ x))
      obtain ⟨a, b⟩ := (cover f26 f27 x).resolve_right (not_not.2 ⟨f2, f3⟩)
      --> a : Gp 1 5 x - ∑ b ∈ range U_nc, U_cw b * g (U_n + b) x ≤ U_par 1
      --> b : Gp 1 6 x + ∑ b ∈ range U_nc, U_cw b / (2 * U_ga (U_n + b)) * g (U_n + b) x ≤ U_par 2
      simp only [sum_sub_distrib, ← mul_assoc, ← sum_mul]
      --> ⊢ … ≤ … + ((∑ i ∈ range U_nc, U_cw i * g (U_n + i) x) * φ x ^ 2 - (∑ i ∈ range U_nc, U_cw i / (2 * U_ga (U_n + i)) * g (U_n + i) x) * gd φ φ x)
      linarith only [mul_le_mul_of_nonneg_right a (sq_nonneg (φ x)), mul_le_mul_of_nonneg_right b ((dt_nn _).trans_eq (gd_dt φ φ x).symm)]
  --> c : ∫ (x : Space), Gp 1 6 x * gd φ φ x + Gp 1 5 x * φ x ^ 2 ≤ ((U_par 2 * ∫ (x : Space), gd φ φ x) + U_par 1 * ∫ (x : Space), φ x ^ 2) + ∑ i ∈ range U_nc, ((U_cw i * ∫ (x : Space), g (U_n + i) x * φ x ^ 2) - U_cw i / (2 * U_ga (U_n + i)) * ∫ (x : Space), g (U_n + i) x * gd φ φ x)
  have p := sum_le_sum fun b (_ : b ∈ range U_nc) => show U_cw b * (∫ x, g (U_n + b) x * φ x ^ 2) - U_cw b / (2 * U_ga (U_n + b)) * (∫ x, g (U_n + b) x * gd φ φ x) ≤ v b * z (U_n + b) by
    simp only [v, z, g]; /-> ⊢ (U_cw b * ∫ (x : Space), gs (U_ga (U_n + b)) (U_gx (U_n + b)) x * φ x ^ 2) - U_cw b / (2 * U_ga (U_n + b)) * ∫ (x : Space), gs (U_ga (U_n + b)) (U_gx (U_n + b)) x * gd φ φ x ≤ (U_cw b / gv (U_ga (U_n + b)) * ∫ (x : Space), gs (U_ga (U_n + b)) (U_gx (U_n + b)) x * φ x) * ∫ (x : Space), gs (U_ga (U_n + b)) (U_gx (U_n + b)) x * φ x -/ linear_combination mul_le_mul_of_nonneg_left (poincare (ga_pos (U_n + b)) (U_gx (U_n + b)) h) (cw_pos b).le
  --> p : ∑ i ∈ range U_nc, ((U_cw i * ∫ (x : Space), g (U_n + i) x * φ x ^ 2) - U_cw i / (2 * U_ga (U_n + i)) * ∫ (x : Space), g (U_n + i) x * gd φ φ x) ≤ ∑ i ∈ range U_nc, v i * z (U_n + i)
  linarith only [D, e1, e2, P, c, p]

lemma htv (a b A q) (h : q > 0) : HI (fun x => gs q (NX A) x * (g a x * g b x)) (U_tv a b A q) := …  -- left out, as it's much like another proof
lemma ht1 (a b c A q) (h : q > 0) : HI (fun x => gs q (NX A) x * (qd (U_gx a) (U_gx c) x * (g a x * g b x))) (U_tv a b A q * U_t1 a b c A q) :=
  hi_tri (ga_pos a) (ga_pos b) (hi_k1 (add_pos (ga_pos a) (ga_pos b)) h (mid (U_ga a) (U_ga b) (U_gx a) (U_gx b)) (NX A) (U_gx a) (U_gx c))
lemma ht2 (a b A q) (h : q > 0) : HI (fun x => gs q (NX A) x * (qd (U_gx a) (NX A) x * qd (U_gx b) (NX A) x * (g a x * g b x))) (U_tv a b A q * U_t2 a b A q) :=
  hi_tri (ga_pos a) (ga_pos b) (hi_k2 (add_pos (ga_pos a) (ga_pos b)) h (mid (U_ga a) (U_ga b) (U_gx a) (U_gx b)) (NX A) (U_gx a) (U_gx b) (NX A))
lemma hpot (a b A j) : HI (fun x => es (7 * 1 + A) j 0 (sq3 x (Rn A)) * (g a x * g b x)) (U_pot a b A j) := hi_es (htv a b A) _ j
lemma hgd (a b) : HI (gd (g a) (g b)) (-ovl (U_ga a) (U_ga b) (U_dd a b)) := hi_gd (ga_pos a) (ga_pos b) (U_gx a) (U_gx b)
lemma mir (f23 : Fa37) {a} (h : a < U_n) : U_ga (U_mi a) = U_ga a ∧ U_gx (U_mi a) 0 = -U_gx a 0 ∧ U_gx (U_mi a) 1 = -U_gx a 1 ∧ U_gx (U_mi a) 2 = U_gx a 2 := by
  obtain ⟨-, c, x⟩ := f23.1.1 a h
  --> c : U_cl (U_mi a) = U_cl a;  x : ∀ k < 3, U_gx (U_mi a) k = SG k * U_gx a k
  simp [U_ga, c, x, SG]
lemma mir_es (f23 : Fa37) {A} (h : A < 7) (j) (hj : j < 16) (F : ℝ → ℝ) :
    ∑ t ∈ range (SN (7 * 1 + MA A) j), SC (7 * 1 + MA A) j t * F (SA (7 * 1 + MA A) j t) = ∑ t ∈ range (SN (7 * 1 + A) j), SC (7 * 1 + A) j t * F (SA (7 * 1 + A) j t) := …  -- left out, as it's much like another proof
lemma mir_t (f23 : Fa37) {a b A} (ha : a < U_n) (hb : b < U_n) (h : A < 7) : U_pd (U_mi a) (U_mi b) (MA A) = U_pd a b A ∧ U_tv (U_mi a) (U_mi b) (MA A) = U_tv a b A ∧
    U_t1 (U_mi a) (U_mi b) (U_mi a) (MA A) = U_t1 a b a A ∧ U_t1 (U_mi a) (U_mi b) (U_mi b) (MA A) = U_t1 a b b A ∧ U_t2 (U_mi a) (U_mi b) (MA A) = U_t2 a b A ∧ U_t3 (U_mi a) (U_mi b) (MA A) = U_t3 a b A := by
  simp only [funext_iff, U_tv, U_pk, U_dd, U_pd, U_t1, U_t2, U_t3, U_tp, U_pa, U_px, mir f23 ha, mir f23 hb, MA_nx h, md_neg, n3_neg, kin2, kin1, dot3, implies_true, true_and]
  refine ⟨?_, ?_, ?_, ?_⟩ <;> intro q <;> generalize 1 / (2 * (U_ga a + U_ga b + q)) = s <;> ring
lemma mir_tab (f23 : Fa37) {P : ℕ → ℕ → ℝ → Prop} {F T : ℕ → ℕ → ℝ} (t : ∀ a b, U_cf a b ≠ 0 → T a b = F a b) (m : ∀ a < U_n, ∀ b < U_n, F (U_mi a) (U_mi b) = F a b)
    (h : ∀ a b, P a b (F a b)) (a b) : P a b (if U_cf a b = 0 then T (U_mi a) (U_mi b) else T a b) := by
  split_ifs with c
  --> c : U_cf a b = 0  ⊢ P a b (T (U_mi a) (U_mi b))
  · obtain ⟨⟨x, y⟩, z⟩ : (a < U_n ∧ b < U_n) ∧ U_mi a + U_mi b < a + b := by unfold U_cf at c; split_ifs at c; /-> h✝ : max a b < U_n ∧ U_mi a + U_mi b < a + b;  c : 0 = 0 -/ omega
    rw [t _ _ (by simp only [U_cf, (f23.1.1 a x).1, (f23.1.1 b y).1]; split_ifs <;> omega), m a x b y]; exact h a b
  --> c : ¬U_cf a b = 0  ⊢ P a b (T a b)
  · rw [t a b c]; exact h a b
lemma mir_sym (f23 : Fa37) {P : ℕ → ℕ → ℝ → Prop} {F : ℕ → ℕ → ℝ} (u : ∀ a b v w, P a b v → P a b w → v = w) (m : ∀ a < U_n, ∀ b < U_n, F (U_mi a) (U_mi b) = F a b)
    (h : ∀ a b, P a b (F a b)) (s : ∀ a b w, P a b w → P b a w) (a b) :
    let T (a b) := if min a b ≤ max a b then if U_cf (max a b) (min a b) = 0 then 0 else F (max a b) (min a b) else 0
    P a b (if U_cf a b = 0 then T (U_mi a) (U_mi b) else T a b) := by
  intro T
  --> T : ℕ → ℕ → ℝ  ⊢ P a b (if U_cf a b = 0 then T (U_mi a) (U_mi b) else T a b)
  refine mir_tab f23 (T := T) (sym_tab (F := fun a b => if U_cf a b = 0 then 0 else F a b) (P := fun a b w => U_cf a b ≠ 0 → w = F a b) (fun a b n => if_neg n) fun a b w k n => ?_) m h a b
  --> w : ℝ;  k : U_cf a b ≠ 0 → w = F a b;  n : U_cf b a ≠ 0  ⊢ w = F b a
  exact (k (by simpa only [U_cf, max_comm a, add_comm] using n)).trans (u b a _ _ (s _ _ _ (h a b)) (h b a))
lemma hH (f23 : Fa37) (a b) : TL (HD 1 (U_par 0) (g a) (g b)) (U_H a b) := by
  have m (a) (ha : a < U_n) (b) (hb : b < U_n) : U_Hf (U_mi a) (U_mi b) = U_Hf a b := by
    simp only [U_Hf, U_HA, U_pot, U_GS, U_pa, U_dd, mir f23 ha, mir f23 hb, n3_neg]; refine congrArg _ (MA_sum fun A h => ?_)
    --> A : ℕ;  h : A < 7  ⊢ (long)
    have c := (f23.1.2.1 A h).1
    --> c : ∀ i < 5, CC (7 * 1 + MA A) i = CC (7 * 1 + A) i  ⊢ (long)
    simp only [mir_t f23 ha hb h]
    rw [show NZ (MA A) = NZ A by clear c; interval_cases A <;> rfl, c 0 (by simp), c 1 (by simp), c 4 (by simp), mir_es f23 h 0 (by simp) (U_tv a b A), mir_es f23 h 1 (by simp) (U_tv a b A),
      mir_es f23 h 2 (by simp) fun q => 4 * U_ga a * U_ga b * (U_tv a b A q * U_t1 a b b A q), mir_es f23 h 3 (by simp) fun q => 4 * U_ga a * U_ga b * (U_tv a b A q * U_t2 a b A q)]
  refine mir_sym f23 (F := U_Hf) (u := fun _ _ _ _ ⟨_, a, b⟩ ⟨_, c, d⟩ => tendsto_nhds_unique_of_eventuallyEq b d (eventually_nhdsWithin_of_forall fun η h => (a η h).eq (c η h) fun _ => rfl)) (m := m) (P := fun a b w => TL (HD 1 (U_par 0) (g a) (g b)) w) (fun a b => ?_) (fun a b w h => by rwa [HD_comm]) a b
  --> ⊢ TL (HD 1 (U_par 0) (g a) (g b)) (U_Hf a b)
  have F (A) : HI (fun x => F1 (7 * 1 + A) A x (g a x) (g b x) (gr1 (g a) x) (gr1 (g b) x)) (U_HA a b A) := by
    refine ((((((hpot a b A 0).add (hpot a b A 1)).sub (HI.mul (hGS a b) (CC (7 * 1 + A) 0))).sub ((hgd a b).mul (CC (7 * 1 + A) 1))).add
      (hi_es (fun q h => ((ht1 a b b A q h).mul (4 * U_ga a * U_ga b)).cg (fun _ => mul_left_comm ..) rfl) (7 * 1 + A) 2)).add
      (hi_es (fun q h => ((ht2 a b A q h).mul (4 * U_ga a * U_ga b)).cg (fun _ => mul_left_comm ..) rfl) (7 * 1 + A) 3)).cg (fun x => ?_) (by rw [mul_neg, sub_neg_eq_add]; rfl)
    --> x : Space
    --> ⊢ … = es (7 * 1 + A) 0 0 (sq3 x (Rn A)) * (g a x * g b x) + es (7 * 1 + A) 1 0 (sq3 x (Rn A)) * (g a x * g b x) - CC (7 * 1 + A) 0 * (g a x * g b x) - CC (7 * 1 + A) 1 * gd (g a) (g b) x + es (7 * 1 + A) 2 0 (sq3 x (Rn A)) * (4 * U_ga a * U_ga b * (qd (U_gx a) (U_gx b) x * (g a x * g b x))) + es (7 * 1 + A) 3 0 (sq3 x (Rn A)) * (4 * U_ga a * U_ga b * (qd (U_gx a) (NX A) x * qd (U_gx b) (NX A) x * (g a x * g b x)))
    simp only [F1, gd_dt, dt, gr1, g, Dv_gs, rv, qd]; generalize sq3 x _ = ρ
    --> ρ : ℝ  ⊢ (long)
    simp only [show Rn A = pt (NX A) from rfl, pt0, pt1, pt2]; ring
  exact (((HI.mul (hGS a b) (U_par 0)).add ((hgd a b).mul (KAP 1))).tl.add (TL.sum (range 7) fun A =>
    (F A).tl.sub ((tl_one (ga_pos a) (ga_pos b) (U_gx a) (U_gx b) A).mul (NZ A + CC (7 * 1 + A) 4)))).cg (fun _ _ => rfl) (by rw [mul_neg, ← sub_eq_add_neg]; /-> ⊢ U_Hf a b = U_par 0 * U_GS a b - KAP 1 * ovl (U_ga a) (U_ga b) (U_dd a b) + ∑ i ∈ range 7, (U_HA a b i - (NZ i + CC (7 * 1 + i) 4) * (ov (U_ga a) (U_ga b) (dd (U_gx a) (U_gx b)) * cou (U_ga a + U_ga b) (dd (mid (U_ga a) (U_ga b) (U_gx a) (U_gx b)) (NX i)))) -/ rfl)
def l (a : ℕ) : Space → ℝ := lk 1 (U_ga a) (U_gx a)
lemma hLG (f23 : Fa37) (a b) : IP (l a) (g b) (U_LG a b) := by
  have k : HI (fun x => Gp 1 4 x * (g a x * g b x) + KAP 1 * gd (g a) (g b) x) (U_LG a b) :=
    mir_tab f23 (F := U_LGf) (T := U_LGs) (P := fun a b w => HI (fun x => Gp 1 4 x * (g a x * g b x) + KAP 1 * gd (g a) (g b) x) w) (fun _ _ n => (if_neg n).trans (LGq_eq ..)) (fun a ha b hb => by
      --> ha : a < U_n;  hb : b < U_n  ⊢ U_LGf (U_mi a) (U_mi b) = U_LGf a b
      simp only [U_LGf, U_pot, U_dd, mir f23 ha, mir f23 hb, n3_neg]; refine congrArg (· - _) (MA_sum fun A h => ?_)
      --> A : ℕ;  h : A < 7
      --> ⊢ ∑ t ∈ range (SN (7 * 1 + MA A) 4), SC (7 * 1 + MA A) 4 t * U_tv (U_mi a) (U_mi b) (MA A) (SA (7 * 1 + MA A) 4 t) = ∑ t ∈ range (SN (7 * 1 + A) 4), SC (7 * 1 + A) 4 t * U_tv a b A (SA (7 * 1 + A) 4 t)
      simp only [mir_t f23 ha hb h]; /-> ⊢ ∑ x ∈ range (SN (7 * 1 + MA A) 4), SC (7 * 1 + MA A) 4 x * U_tv a b A (SA (7 * 1 + MA A) 4 x) = … -/ exact mir_es f23 h 4 (by simp) (U_tv a b A))
      (fun a b => ((HI.sum (range 7) fun A => hpot a b A 4).add ((hgd a b).mul (KAP 1))).cg (fun x => by rw [Gp, sum_mul]) (by rw [mul_neg, ← sub_eq_add_neg]; rfl)) a b
  exact (k.sub ((green (ga_pos a) (U_gx a) (g_sd b)).mul (KAP 1))).cg (fun x => by simp only [l, lk, g]; ring) (by simp)
lemma hLWf (a b) : HI (fun x => Gp 1 4 x * (lg (U_ga a) (U_gx a) x * g b x)) (U_LWf a b) :=
    (HI.sum (range 7) fun A => hi_es (P := fun x => lg (U_ga a) (U_gx a) x * g b x) (w := fun q => U_tv a b A q * (4 * U_ga a * U_ga a * U_t1 a b a A q - 6 * U_ga a))
      (fun q h => (((ht1 a b a A q h).mul (4 * U_ga a * U_ga a)).sub ((htv a b A q h).mul (6 * U_ga a))).cg (fun x => by simp only [lg, g]; ring) (by ring)) (7 * 1 + A) 4 (A := A)).cg (fun _ => sum_mul ..) rfl
lemma hLW (f23 : Fa37) (a b) : HI (fun x => Gp 1 4 x * (lg (U_ga a) (U_gx a) x * g b x)) (U_LW a b) :=
  mir_tab f23 (T := U_LWs) (F := U_LWf) (P := fun a b w => HI (fun x => Gp 1 4 x * (lg (U_ga a) (U_gx a) x * g b x)) w) (fun _ _ n => (if_neg n).trans (LWq_eq ..)) (fun a ha b hb => MA_sum fun A h => by
    --> ⊢ ∑ t ∈ range (SN (7 * 1 + MA A) 4), SC (7 * 1 + MA A) 4 t * (U_tv (U_mi a) (U_mi b) (MA A) (SA (7 * 1 + MA A) 4 t) * (4 * U_ga (U_mi a) * U_ga (U_mi a) * U_t1 (U_mi a) (U_mi b) (U_mi a) (MA A) (SA (7 * 1 + MA A) 4 t) - 6 * U_ga (U_mi a))) = ∑ t ∈ range (SN (7 * 1 + A) 4), SC (7 * 1 + A) 4 t * (U_tv a b A (SA (7 * 1 + A) 4 t) * (4 * U_ga a * U_ga a * U_t1 a b a A (SA (7 * 1 + A) 4 t) - 6 * U_ga a))
    simp only [mir_t f23 ha hb h, mir f23 ha]; exact mir_es f23 h 4 (by simp) fun q => U_tv a b A q * (4 * U_ga a * U_ga a * U_t1 a b a A q - 6 * U_ga a)) hLWf a b
lemma hw2 (a b A B) : HI (fun x => es (7 * 1 + A) 4 0 (sq3 x (Rn A)) * es (7 * 1 + B) 4 0 (sq3 x (Rn B)) * (g a x * g b x)) (U_w2 a b A B) := by
    refine ((HI.sum (range (SN (7 * 1 + A) 4)) fun t => HI.sum (range (SN (7 * 1 + B) 4)) fun u => (hi_ov (add_pos (ga_pos a) (ga_pos b)) (add_pos (SA_pos (7 * 1 + A) 4 t) (SA_pos (7 * 1 + B) 4 u))
      (mid (U_ga a) (U_ga b) (U_gx a) (U_gx b)) (mid (SA (7 * 1 + A) 4 t) (SA (7 * 1 + B) 4 u) (NX A) (NX B))).mul (U_wc A B t u)).mul (U_pk a b)).cg (fun x => ?_) rfl
    --> x : Space
    --> ⊢ … = U_pk a b * ∑ i ∈ range (SN (7 * 1 + A) 4), ∑ i_1 ∈ range (SN (7 * 1 + B) 4), U_wc A B i i_1 * (gs (U_ga a + U_ga b) (mid (U_ga a) (U_ga b) (U_gx a) (U_gx b)) x * gs (SA (7 * 1 + A) 4 i + SA (7 * 1 + B) 4 i_1) (mid (SA (7 * 1 + A) 4 i) (SA (7 * 1 + B) 4 i_1) (NX A) (NX B)) x)
    rw [es_gs, es_gs, sum_mul_sum]; simp only [sum_mul, mul_sum]; refine sum_congr rfl fun t _ => sum_congr rfl fun u _ => ?_
    --> t : ℕ;  x✝¹ : t ∈ range (SN (7 * 1 + A) 4);  u : ℕ;  x✝ : u ∈ range (SN (7 * 1 + B) 4)
    --> ⊢ SC (7 * 1 + A) 4 t * gs (SA (7 * 1 + A) 4 t) (NX A) x * (SC (7 * 1 + B) 4 u * gs (SA (7 * 1 + B) 4 u) (NX B) x) * (g a x * g b x) = U_pk a b * (U_wc A B t u * (… * gs (SA (7 * 1 + A) 4 t + SA (7 * 1 + B) 4 u) (mid (SA (7 * 1 + A) 4 t) (SA (7 * 1 + B) 4 u) (NX A) (NX B)) x))
    rw [mul_mul_mul_comm (SC ..), g, g, gs_mul (SA_pos ..) (SA_pos ..), gs_mul (ga_pos a) (ga_pos b)]; simp only [U_wc, U_pk, ND, U_dd, dd]; ring
lemma hLL (f23 : Fa37) (a b) : IP (l a) (l b) (U_LL a b) := by
  have m (a) (ha : a < U_n) (b) (hb : b < U_n) : U_LLf (U_mi a) (U_mi b) = U_LLf a b := by
    have w {a b} (ha : a < U_n) (hb : b < U_n) : U_LW (U_mi a) (U_mi b) = U_LW a b := by
      simp only [fun a b => (hLW f23 a b).eq (hLWf a b) fun _ => rfl]
      --> ⊢ U_LWf (U_mi a) (U_mi b) = U_LWf a b
      exact MA_sum fun A h => by simp only [mir_t f23 ha hb h, mir f23 ha]; /-> A : ℕ;  h : A < 7  ⊢ ∑ x ∈ range (SN (7 * 1 + MA A) 4), SC (7 * 1 + MA A) 4 x * (U_tv a b A (SA (7 * 1 + MA A) 4 x) * (4 * U_ga a * U_ga a * U_t1 a b a A (SA (7 * 1 + MA A) 4 x) - 6 * U_ga a)) = ∑ t ∈ range (SN (7 * 1 + A) 4), SC (7 * 1 + A) 4 t * (U_tv a b A (SA (7 * 1 + A) 4 t) * (4 * U_ga a * U_ga a * U_t1 a b a A (SA (7 * 1 + A) 4 t) - 6 * U_ga a)) -/ exact mir_es f23 h 4 (by simp) fun q => U_tv a b A q * (4 * U_ga a * U_ga a * U_t1 a b a A q - 6 * U_ga a)
    have t (a b n) : ∑ A ∈ range n, (U_w2 a b A A + 2 * ∑ B ∈ range A, U_w2 a b A B) = ∑ A ∈ range n, ∑ B ∈ range n, U_w2 a b A B := by
      induction n with
      --> ⊢ ∑ A ∈ range 0, (U_w2 a b A A + 2 * ∑ B ∈ range A, U_w2 a b A B) = ∑ A ∈ range 0, ∑ B ∈ range 0, U_w2 a b A B
      | zero => simp
      --> ih : ∑ A ∈ range n, (U_w2 a b A A + 2 * ∑ B ∈ range A, U_w2 a b A B) = ∑ A ∈ range n, ∑ B ∈ range n, U_w2 a b A B
      --> ⊢ ∑ A ∈ range (n + 1), … = ∑ A ∈ range (n + 1), ∑ B ∈ range (n + 1), U_w2 a b A B
      | succ n ih => rw [sum_range_succ, ih]; simp only [sum_range_succ, sum_add_distrib]; rw [sum_congr rfl fun A _ => (hw2 a b A n).eq (hw2 a b n A) fun _ => by ring]; /-> ⊢ ∑ A ∈ range n, ∑ B ∈ range n, U_w2 a b A B + (U_w2 a b n n + 2 * ∑ B ∈ range n, U_w2 a b n B) = ∑ A ∈ range n, ∑ B ∈ range n, U_w2 a b A B + ∑ B ∈ range n, U_w2 a b n B + ((range n).sum (U_w2 a b n) + U_w2 a b n n) -/ ring
    simp only [U_LLf, t, w ha hb, w hb ha, U_dd, mir f23 ha, mir f23 hb, n3_neg]; refine congrArg _ (MA_sum fun A h => MA_sum fun B k => ?_)
    --> A : ℕ;  h : A < 7;  B : ℕ;  k : B < 7  ⊢ U_w2 (U_mi a) (U_mi b) (MA A) (MA B) = U_w2 a b A B
    let F (p q : ℝ) := exp (-(rm p q * ND A B)) * ov (U_pa a b) (p + q) (dd (U_px a b) (mid p q (NX A) (NX B)))
    have e := (mir_es f23 h 4 (by simp) fun p => ∑ u ∈ range (SN (7 * 1 + MA B) 4), SC (7 * 1 + MA B) 4 u * F p (SA (7 * 1 + MA B) 4 u)).trans
      (sum_congr rfl fun t _ => congrArg _ (mir_es f23 k 4 (by simp) (F _)))
    --> e : ∑ t ∈ range (SN (7 * 1 + MA A) 4), SC (7 * 1 + MA A) 4 t * ∑ u ∈ range (SN (7 * 1 + MA B) 4), SC (7 * 1 + MA B) 4 u * F (SA (7 * 1 + MA A) 4 t) (SA (7 * 1 + MA B) 4 u) = ∑ t ∈ range (SN (7 * 1 + A) 4), SC (7 * 1 + A) 4 t * ∑ t_1 ∈ range (SN (7 * 1 + B) 4), SC (7 * 1 + B) 4 t_1 * F (SA (7 * 1 + A) 4 t) (SA (7 * 1 + B) 4 t_1)
    simp only [F, dd, mid, U_w2, U_wc, U_wa, U_wx, ND, U_pk, U_dd, U_pa, U_px, mir f23 ha, mir f23 hb, MA_nx h, MA_nx k, md_neg, n3_neg, mul_assoc, ← mul_sum] at e ⊢
    rw [e]
  refine mir_sym f23 (F := U_LLq) (u := fun _ _ _ _ a b => HI.eq a b fun _ => rfl) (m := by rw [LLq_eq]; exact m) (P := fun a b w => IP (l a) (l b) w) (fun a b => ?_) (fun _ _ _ h => h.symm) a b
  --> ⊢ IP (l a) (l b) (U_LLq a b)
  rw [LLq_eq]
  --> ⊢ IP (l a) (l b) (U_LLf a b)
  have W := hLW f23
  --> W : ∀ (a b : ℕ), HI (fun x => Gp 1 4 x * (lg (U_ga a) (U_gx a) x * g b x)) (U_LW a b)
  have V := hw2 a b
  --> V : ∀ (A B : ℕ), HI (fun x => es (7 * 1 + A) 4 0 (sq3 x (Rn A)) * es (7 * 1 + B) 4 0 (sq3 x (Rn B)) * (g a x * g b x)) (U_w2 a b A B)
  refine (((hi_lg (ga_pos a) (ga_pos b) (U_gx a) (U_gx b) 0 (KAP 1 * KAP 1)).sub (((W a b).add (W b a)).mul (KAP 1))).add
    (HI.sum (range 7) fun A => (V A A).add ((HI.sum (range A) (V A)).mul 2))).cg (fun x => ?_) rfl
  --> x : Space  ⊢ (long)
  simp only [l, lk, g, Gp, sum_range_succ, sum_range_zero]; ring

def hf (s a : ℕ) (x : Space) : ℝ := qp (U_hx s a) 0 (U_hv s a) (U_hc s a) x * gs (U_ha s a) (U_hx s a) x
lemma ha_pos (s a) : 0 < U_ha s a := by unfold U_ha; split; /-> h✝ : s < 3  ⊢ 0 < U_ga a -/ exacts [ga_pos a, add_pos (wb_pos ..) (ga_pos a)]
lemma hf_eq (s a x) : hf s a x = osrc 1 U_sk U_sx s (g a) x := by
  unfold hf osrc qp U_hx U_hv U_hc U_ha
  by_cases h : s < 3
  --> h : s < 3  ⊢ (long)
  · simp only [h, if_true, dite_true, g, Dv_gs]; /-> ⊢ (0 * qd (fun k => U_gx a k) (fun k => U_gx a k) x + ((if s = 0 then -(LAM 1 * U_ga a) else 0) * (x.ofLp 0 - U_gx a 0) + (if s = 1 then -(LAM 1 * U_ga a) else 0) * (x.ofLp 1 - U_gx a 1) + (if s = 2 then -(LAM 1 * U_ga a) else 0) * (x.ofLp 2 - U_gx a 2)) + 0) * gs (U_ga a) (fun k => U_gx a k) x = LAM 1 / 2 * (-2 * U_ga a * (x.ofLp ⟨s, ⋯⟩ - (pt (U_gx a)).ofLp ⟨s, ⋯⟩) * gs (U_ga a) (U_gx a) x) -/ interval_cases s <;> simp only [Nat.reduceEqDiff, reduceIte, Fin.zero_eta, Fin.mk_one, Fin.reduceFinMk, pt0, pt1, pt2] <;> ring
  --> h : ¬s < 3  ⊢ (long)
  · simp only [h, if_false, dite_false, show s ≠ 0 by omega, show s ≠ 1 by omega, show s ≠ 2 by omega, ws, g, mul_assoc (wd ..), gs_mul (wb_pos ..) (ga_pos a), dd]; unfold mid; ring
def src (q : ℕ) (x : Space) : ℝ := ∑ s ∈ range (3 + U_ns), lin U_ne (U_FS q s) (hf s) x
lemma src_dc (q) : Dc (src q) := Dc.sum (range (3 + U_ns)) fun s => Dc.lin (g := hf s) (fun a => by
  --> ⊢ Dc (hf s a)
  have := Dc.gs (ha_pos s a) (U_hx s a); unfold hf qp qd; dcy) U_ne (U_FS q s)
lemma ip_src {f} {w : ℕ → ℕ → ℝ} (q) (h : ∀ s a, IP f (hf s a) (w s a)) : IP f (src q) (∑ s ∈ range (3 + U_ns), ∑ a ∈ range U_ne, U_FS q s a * w s a) :=
  IP.sumr (3 + U_ns) fun s => IP.r U_ne (U_FS q s) (h s)
lemma hSF (q b) : IP (g b) (src q) (U_SF q b) := ip_src (w := U_HF b) q fun s a =>
  (hi_lov (ha_pos s a) (ga_pos b) (U_hx s a) (U_gx b) (U_hv s a) (fun _ => 0) (U_hc s a) 1).cg (fun x => by simp only [hf, g, qp]; ring) rfl
def res2 (q : ℕ) (x : Space) : ℝ := src q x - lin U_n (U_Ft q) g x
lemma hN2 (q r) : IP (res2 q) (res2 r) (U_N2 q r) := by
  have a : IP (src r) (src q) _ := ip_src (w := U_HS r) q fun s a => (ip_src (w := U_HH s a) r fun t b =>
    hi_lov (ha_pos s a) (ha_pos t b) (U_hx s a) (U_hx t b) (U_hv s a) (U_hv t b) (U_hc s a) (U_hc t b)).symm
  --> a : IP (src r) (src q) (∑ s ∈ range (3 + U_ns), ∑ a ∈ range U_ne, U_FS q s a * U_HS r s a)
  have b (a) : IP (g a) (res2 r) (U_RG r a) := (hSF r a).subr (IP.r U_n (U_Ft r) fun b => (hGS b a).symm)
  exact ((a.symm.subr (IP.r U_n (U_Ft r) fun b => (hSF q b).symm)).symm.subr (IP.r U_n (U_Ft q) fun a => (b a).symm)).symm
def dg (a : ℕ) : Space → ℝ := lg (U_ga a) (U_gx a)
lemma hDG (a b) : IP (dg a) (g b) (U_DG a b) := hi_ovl (ga_pos a) (ga_pos b) (U_gx a) (U_gx b)
lemma hDD (a b) : IP (dg a) (dg b) (U_DD a b) := (hi_lg (ga_pos a) (ga_pos b) (U_gx a) (U_gx b) 0 1).cg (by simp [dg]) rfl
lemma hDL (f23 : Fa37) (a b) : IP (dg a) (l b) (U_DL a b) := ((hLW f23 a b).sub (HI.mul (hDD a b) (KAP 1))).cg (fun x => by simp only [dg, l, lk, g]; ring) rfl
def res1 (i : ℕ) (x : Space) : ℝ := lin U_nw (U_X i) l x + ∑ a ∈ range U_n, (U_FC i a * g a x + U_XL i a * dg a x)
lemma ip_res {f} {u v w : ℕ → ℝ} (i) (h : ∀ a, IP f (l a) (u a)) (k : ∀ a, IP f (g a) (v a)) (m : ∀ a, IP f (dg a) (w a)) :
    IP f (res1 i) (∑ a ∈ range U_nw, U_X i a * u a + ∑ a ∈ range U_n, (U_FC i a * v a + U_XL i a * w a)) :=
  (HI.add (IP.r U_nw (U_X i) h) (IP.sumr U_n fun a => IP.two (U_FC i a) (U_XL i a) (k a) (m a))).cg (fun _ => mul_add ..) rfl
lemma hN1 (f23 : Fa37) (i j) : IP (res1 i) (res1 j) (∑ a ∈ range U_nw, U_X i a * U_T1 j a + ∑ a ∈ range U_n, (U_FC i a * U_T2 j a + U_XL i a * U_T4 j a)) :=
  (ip_res (u := U_T1 j) (v := U_T2 j) (w := U_T4 j) i (fun a => (ip_res j (hLL f23 a) (hLG f23 a) fun b => (hDL f23 b a).symm).symm)
    (fun a => (ip_res j (fun b => (hLG f23 b a).symm) (hGS a) fun b => (hDG b a).symm).symm) fun a => (ip_res j (hDL f23 a) (hDG a) (hDD a)).symm).symm
def ζ (i : ℕ) : Space → ℝ := lin U_n (U_Xi i) g
lemma ζ_sd (p) : MS.SD (ζ p) := SD.lin g_sd ..
lemma ζ_green (i) (h : MS.SD φ) : HI (fun x => gd (ζ i) φ x + lin U_n (U_Xi i) dg x * φ x) 0 :=
  (HI.sum (range U_n) fun a => (green (ga_pos a) (U_gx a) h).mul (U_Xi i a)).cg (fun x => by
    --> ⊢ gd (ζ i) φ x + lin U_n (U_Xi i) dg x * φ x = ∑ i_1 ∈ range U_n, U_Xi i i_1 * (gd (gs (U_ga i_1) (U_gx i_1)) φ x + lg (U_ga i_1) (U_gx i_1) x * φ x)
    simp only [ζ, gd_lin g_sd, lin, mul_add, sum_add_distrib, sum_mul, mul_assoc]; rfl) (by simp)
lemma hT7 (f23 : Fa37) (i j) : HI (JD 1 (χ i) (ζ i) (ζ j)) (U_T7 i j) := by
  have t3 (a b A q) (h : q > 0) : HI (fun x => gs q (NX A) x * (qd (U_gx b) (NX A) x * (g a x * g b x))) (U_tv a b A q * U_t3 a b A q) :=
    hi_tri (ga_pos a) (ga_pos b) (hi_k1 (add_pos (ga_pos a) (ga_pos b)) h (mid (U_ga a) (U_ga b) (U_gx a) (U_gx b)) (NX A) (U_gx b) (NX A))
  have J (a b) : HI (fun x => ∑ A ∈ range 7, FX (7 * 1 + A) A x (g a x) (gr1 (g a) x) (gr1 (g b) x)) (U_JMf a b) := HI.sum (range 7) fun A => by
    --> a b A : ℕ  ⊢ (long)
    refine ((((hi_es (ht1 a b b A) (7 * 1 + A) 13).add (hi_es (ht2 a b A) (7 * 1 + A) 14)).mul (4 * U_ga a * U_ga b)).sub ((hi_es (t3 a b A) (7 * 1 + A) 15).mul (2 * U_ga b))).cg (fun x => ?_) rfl
    --> x : Space
    --> ⊢ FX (7 * 1 + A) A x (g a x) (gr1 (g a) x) (gr1 (g b) x) = 4 * U_ga a * U_ga b * (es (7 * 1 + A) 13 0 (sq3 x (Rn A)) * (qd (U_gx a) (U_gx b) x * (g a x * g b x)) + es (7 * 1 + A) 14 0 (sq3 x (Rn A)) * (qd (U_gx a) (NX A) x * qd (U_gx b) (NX A) x * (g a x * g b x))) - 2 * U_ga b * (es (7 * 1 + A) 15 0 (sq3 x (Rn A)) * (qd (U_gx b) (NX A) x * (g a x * g b x)))
    simp only [FX, dt, gr1, g, Dv_gs, rv, qd]; generalize sq3 x _ = ρ
    --> ρ : ℝ  ⊢ (long)
    simp only [show Rn A = pt (NX A) from rfl, pt0, pt1, pt2]; ring
  replace J (a b) : HI _ (U_JM a b) := mir_tab f23 (T := U_JMs) (F := U_JMf) (P := fun a b w => HI (fun x => ∑ A ∈ range 7, FX (7 * 1 + A) A x (g a x) (gr1 (g a) x) (gr1 (g b) x)) w)
    (fun _ _ n => if_neg n) (fun a ha b hb => MA_sum fun A h => by
      --> a : ℕ;  ha : a < U_n;  b : ℕ;  hb : b < U_n;  A : ℕ;  h : A < 7  ⊢ (long)
      simp only [mir_t f23 ha hb h, mir f23 ha, mir f23 hb]
      rw [mir_es f23 h 13 (by simp) fun q => U_tv a b A q * U_t1 a b b A q, mir_es f23 h 14 (by simp) fun q => U_tv a b A q * U_t2 a b A q, mir_es f23 h 15 (by simp) fun q => U_tv a b A q * U_t3 a b A q]) J a b
  --> J : ∀ (a b : ℕ), HI (fun x => ∑ A ∈ range 7, FX (7 * 1 + A) A x (g a x) (gr1 (g a) x) (gr1 (g b) x)) (U_JM a b)
  refine (((HI.sum (range U_nw) fun a => (HI.sum (range U_n) fun b => (J a b).mul (U_Xi j b)).mul (U_X i a)).mul 2).add
    ((HI.sub (IP.l U_n (U_Xi i) fun a => IP.r U_n (U_Xi j) (hDG a)) (ζ_green i (ζ_sd j))).mul (∑ A ∈ range 7, CC (7 * 1 + A) 6))).cg (fun x => ?_) (by rw [sub_zero]; /-> ⊢ U_T7 i j = 2 * ∑ i_1 ∈ range U_nw, U_X i i_1 * ∑ i ∈ range U_n, U_Xi j i * U_JM i_1 i + (∑ A ∈ range 7, CC (7 * 1 + A) 6) * ∑ a ∈ range U_n, U_Xi i a * ∑ a_1 ∈ range U_n, U_Xi j a_1 * U_DG a a_1 -/ rfl)
  --> x : Space
  --> ⊢ JD 1 (χ i) (ζ i) (ζ j) x = 2 * ∑ i_1 ∈ range U_nw, U_X i i_1 * ∑ i ∈ range U_n, U_Xi j i * ∑ A ∈ range 7, FX (7 * 1 + A) A x (g i_1 x) (gr1 (g i_1) x) (gr1 (g i) x) + (∑ A ∈ range 7, CC (7 * 1 + A) 6) * (lin U_n (U_Xi i) dg x * lin U_n (U_Xi j) g x - (gd (ζ i) (ζ j) x + lin U_n (U_Xi i) dg x * ζ j x))
  simp only [JD, χ, ζ, FX_lin g_sd g_sd, sum_comm (s := range 7) (t := range U_n), sum_comm (s := range 7) (t := range U_nw), ← mul_sum]; /-> ⊢ 2 * ∑ x_1 ∈ range U_nw, U_X i x_1 * ∑ x_2 ∈ range U_n, U_Xi j x_2 * ∑ i ∈ range 7, FX (7 * 1 + i) i x (g x_1 x) (gr1 (g x_1) x) (gr1 (g x_2) x) - (∑ A ∈ range 7, CC (7 * 1 + A) 6) * gd (lin U_n (U_Xi i) g) (lin U_n (U_Xi j) g) x = … + (∑ A ∈ range 7, CC (7 * 1 + A) 6) * (… - (gd (lin U_n (U_Xi i) g) (lin U_n (U_Xi j) g) x + lin U_n (U_Xi i) dg x * lin U_n (U_Xi j) g x)) -/ ring

def fb (q : ℕ) : Space → ℝ := lin (U_fn q) (U_fc q) fun t => g (U_fi q t)
lemma fi_lt (f23 : Fa37) (q t) : U_fi q t < U_ne := by have := f23.2.1; unfold U_fi; /-> this : 0 < U_ne  ⊢ min (U_dfi q t) (U_ne - 1) < U_ne -/ omega
lemma e_sparse (f23 : Fa37) {N} (h : U_ne ≤ N) (p) : lin N (U_Ep p) g = lin U_M (U_Xo p) fb := by
  ext x; simp only [lin, fb, U_Ep, U_Fc, sum_mul, mul_assoc]; rw [sum_comm]; refine sum_congr rfl fun q _ => ?_
  --> x : Space;  q : ℕ;  x✝ : q ∈ range U_M
  --> ⊢ ∑ x_1 ∈ range N, U_Xo p q * ∑ i ∈ range (U_fn q), (if U_fi q i = x_1 then U_fc q i else 0) * g x_1 x = U_Xo p q * ∑ x_1 ∈ range (U_fn q), U_fc q x_1 * g (U_fi q x_1) x
  rw [← mul_sum, sum_comm]; /-> ⊢ U_Xo p q * ∑ y ∈ range (U_fn q), ∑ x_1 ∈ range N, (if U_fi q y = x_1 then U_fc q y else 0) * g x_1 x = … -/ simp [fun t => (fi_lt f23 q t).trans_le h]
lemma e_lt (f23 : Fa37) {p} (h : p < U_M) : e p = lin U_M (U_Xo p) fb := by
  rw [← e_sparse f23 f23.2.2.1, e]; unfold U_Ec; /-> ⊢ lin U_n (fun a => if p < U_M then U_Ep p a else U_dE (p - U_M) a) g = lin U_n (U_Ep p) g -/ simp only [if_pos h]

lemma onebody (f2 : Fa2) (f3 : Fa3) (f4 : Fa4) (f8 : Fa8) (f10 : Fa10) (f11 : Fa11) (f12 : Fa12) (f23 : Fa37) (f26 : Fa40) (f27 : Fa41) (f28 : Fa42) (f29 : Fa43) (f30 : Fa44) (f31 : Fa45) (f32 : Fa46)
    (h0 : 0 < η) (hη : η ^ 2 ≤ 1e-20) (f : Space → ℝ) (t : Test f) :
    (S2 U_M fun p q => U_B p q * ((∫ x, e p x * f x) * ∫ x, e q x * f x)) ≤ (∫ x, Fd 1 η x (f x) fun k => Dv (ek k) f x) + U_par 0 * (∫ x, f x ^ 2) +
      2 * ∑ l ∈ range (3 + U_ns), S2 U_M fun p q => U_OP l p q * ((∫ x, osrc 1 U_sk U_sx l (e p) x * f x) * ∫ x, e q x * f x) := by
  obtain ⟨x, hx⟩ := solve f30 fun p => ∫ x, e p x * f x
  --> x : ℕ → ℝ;  hx : ∀ p < U_m, ∫ (x : Space), e p x * f x = ∑ i ∈ range U_m, x i * U_Z i p
  let z (p) := ∑ i ∈ range U_m, x i * U_Z i p
  have cs := SD.lin χ_sd U_m x
  --> cs : SD (lin U_m x χ)
  obtain ⟨φ, ps, ef⟩ : ∃ φ, MS.SD φ ∧ f = fun y => lin U_m x χ y + φ y := ⟨_, t.sd.sub cs, by simp⟩
  have sp {u} {w : ℕ → ℝ} (d : Dc u) (h : ∀ i, IP u (χ i) (w i)) : ∫ y, u y * f y = ∑ i ∈ range U_m, x i * w i + ∫ y, u y * φ y :=
    ((HI.add (IP.r U_m x h) (d.ip ps.d)).cg (fun y => by rw [ef, mul_add]) rfl).e
  have o (p) (m : p < U_m) : ∫ y, e p y * φ y = 0 := by
    linarith only [hx p m, sp (w := (U_Z · p)) (e_sd p).d fun i => (IP.l U_nw (U_X i) (hZE · p)).symm]
  have Z (a) := ((g_dc a).ip ps.d).symm
  --> Z : ∀ (a : ℕ), IP φ (g a) (∫ (x : Space), g a x * φ x)
  have Lz (a) : IP φ (l a) (∫ y, l a y * φ y) := ((Dc.lk (ga_pos a) 1 (U_gx a)).ip ps.d).symm
  obtain ⟨r1, hr1, W⟩ : ∃ r : ℕ → ℝ, (∀ i, IP (res1 i) φ (r i)) ∧ ∀ i, HI (fun y => KAP 1 * gd (χ i) φ y + (Gp 1 4 y + U_par 0) * (χ i y * φ y) + (∑ A ∈ range 7, CC (7 * 1 + A) 5) * gd (ζ i) φ y)
      (r i - ∑ q ∈ range U_M, U_Z i q * ∑ a ∈ range U_n, U_Ft q a * ∫ y, g a y * φ y) := by
    have Dz (a) : IP φ (dg a) (∫ y, dg a y * φ y) := ((Dc.lg (ga_pos a) (U_gx a)).ip ps.d).symm
    refine ⟨_, fun i => (ip_res i Lz Z Dz).symm, fun i => ((HI.sum (range U_nw) fun a => ((((green (ga_pos a) (U_gx a) ps).mul (KAP 1)).add (Lz a)).add (HI.mul (Z a) (U_par 0))).mul (U_X i a)).add
      (HI.sum (range U_n) fun a => (HI.sub (Dz a) (green (ga_pos a) (U_gx a) ps)).mul (U_XL i a))).cg (fun y => ?_) ?_⟩
    --> i : ℕ;  y : Space
    --> ⊢ … = ∑ i_1 ∈ range U_nw, U_X i i_1 * (KAP 1 * (gd (gs (U_ga i_1) (U_gx i_1)) φ y + lg (U_ga i_1) (U_gx i_1) y * φ y) + φ y * l i_1 y + U_par 0 * (φ y * g i_1 y)) + ∑ i_1 ∈ range U_n, U_XL i i_1 * (φ y * dg i_1 y - (gd (gs (U_ga i_1) (U_gx i_1)) φ y + lg (U_ga i_1) (U_gx i_1) y * φ y))
    · simp only [U_XL]; generalize ∑ A ∈ range 7, CC (7 * 1 + A) 5 = c
      --> c : ℝ  ⊢ … + c * gd (ζ i) φ y = … + ∑ i_1 ∈ range U_n, -c * U_Xi i i_1 * …
      simp only [χ, ζ, gd_lin g_sd, lin, sum_mul, mul_sum, ← sum_add_distrib]; /-> ⊢ ∑ x ∈ range U_nw, (KAP 1 * (U_X i x * gd (g x) φ y) + (Gp 1 4 y + U_par 0) * (U_X i x * g x y * φ y)) + ∑ i_1 ∈ range U_n, c * (U_Xi i i_1 * gd (g i_1) φ y) = … -/ refine congrArg₂ _ ?_ ?_ <;> exact sum_congr rfl fun a _ => by simp only [l, lk, g, dg]; ring
    --> i : ℕ
    --> ⊢ (∑ a ∈ range U_nw, U_X i a * ∫ (y : Space), l a y * φ y) + ∑ a ∈ range U_n, ((U_FC i a * ∫ (x : Space), g a x * φ x) + U_XL i a * ∫ (y : Space), dg a y * φ y) - … = ∑ i_1 ∈ range U_nw, U_X i i_1 * ((KAP 1 * 0 + ∫ (y : Space), l i_1 y * φ y) + U_par 0 * ∫ (x : Space), g i_1 x * φ x) + ∑ i_1 ∈ range U_n, U_XL i i_1 * ((∫ (y : Space), dg i_1 y * φ y) - 0)
    have n : ∑ p ∈ range U_m, U_Lm i p * ∑ a ∈ range U_n, U_Ec p a * ∫ y, g a y * φ y = 0 :=
      sum_eq_zero fun p m => mul_eq_zero_of_right _ ((IP.l U_n (U_Ec p) fun a => (g_dc a).ip ps.d).e.symm.trans (o p (mem_range.1 m)))
    have k : ∑ a ∈ range U_n, (if a < U_nw then U_par 0 * U_X i a else 0) * (∫ y, g a y * φ y) = ∑ a ∈ range U_nw, U_X i a * (U_par 0 * ∫ y, g a y * φ y) := by
      rw [← sum_subset (range_mono f31.2) (by simp +contextual)]; /-> ⊢ ∑ x ∈ range U_nw, (if x < U_nw then U_par 0 * U_X i x else 0) * ∫ (y : Space), g x y * φ y = … -/ exact sum_congr rfl fun a m => by rw [if_pos (mem_range.1 m)]; /-> a : ℕ;  m : a ∈ range U_nw  ⊢ U_par 0 * U_X i a * ∫ (y : Space), g a y * φ y = U_X i a * (U_par 0 * ∫ (y : Space), g a y * φ y) -/ ring
    simp only [mul_sum, sum_comm (t := range U_n)] at n
    --> n : ∑ y ∈ range U_n, ∑ x ∈ range U_m, U_Lm i x * (U_Ec x y * ∫ (y_1 : Space), g y y_1 * φ y_1) = 0
    simp only [mul_zero, zero_add, sub_zero, U_FC, add_mul, sub_mul, mul_add, sum_add_distrib, sum_sub_distrib, k, sum_mul, mul_sum, mul_assoc, sum_comm (t := range U_n), n]; ring
  have S := split (s := 1) f4 f8 f10 f11 f12 (by simp) f31.1 h0 hη t cs ps ef (ξ := lin U_m x ζ) (eps := U_par 0) (w := ∑ i ∈ range U_m, x i * ∑ j ∈ range U_m, x j * ∑ a ∈ range U_nw, U_X i a * U_T0 j a)
    (HD_lin χ_sd _ _ fun i => by
      --> i : ℕ
      --> ⊢ TL (HD 1 (U_par 0) (χ i) (lin U_m x χ)) (∑ j ∈ range U_m, x j * ∑ a ∈ range U_nw, U_X i a * U_T0 j a)
      rw [HD_comm]; refine HD_lin χ_sd _ _ fun j => ?_
      --> j : ℕ  ⊢ TL (HD 1 (U_par 0) (χ j) (χ i)) (∑ a ∈ range U_nw, U_X i a * U_T0 j a)
      rw [HD_comm]; refine HD_lin g_sd _ _ fun a => ?_
      --> a : ℕ  ⊢ TL (HD 1 (U_par 0) (g a) (χ j)) (U_T0 j a)
      rw [HD_comm]; refine HD_lin g_sd _ _ fun b => ?_
      --> b : ℕ  ⊢ TL (HD 1 (U_par 0) (g b) (g a)) (U_H a b)
      rw [HD_comm]; /-> ⊢ TL (HD 1 (U_par 0) (g a) (g b)) (U_H a b) -/ exact hH f23 a b)
    ((HI.sum (range U_m) fun i => (W i).mul (x i)).cg (fun y => by
      --> y : Space
      --> ⊢ KAP 1 * gd (lin U_m x χ) φ y + (Gp 1 4 y + U_par 0) * (lin U_m x χ y * φ y) + (∑ A ∈ range 7, CC (7 * 1 + A) 5) * gd (lin U_m x ζ) φ y = ∑ i ∈ range U_m, x i * (KAP 1 * gd (χ i) φ y + (Gp 1 4 y + U_par 0) * (χ i y * φ y) + (∑ A ∈ range 7, CC (7 * 1 + A) 5) * gd (ζ i) φ y)
      generalize ∑ A ∈ range 7, CC (7 * 1 + A) 5 = c
      --> c : ℝ  ⊢ … + c * gd (lin U_m x ζ) φ y = ∑ i ∈ range U_m, x i * (… + c * gd (ζ i) φ y)
      simp only [gd_lin χ_sd, gd_lin ζ_sd, lin, sum_mul, mul_sum, ← sum_add_distrib]; exact sum_congr rfl fun a _ => by ring) rfl)
    ((HI.sum (range U_m) fun i => (HI.sum (range U_m) fun j => (hT7 f23 i j).mul (x j)).mul (x i)).cg (JD_lin χ_sd ζ_sd 1 U_m x) rfl)
  have s1 := stage1 f2 f3 f26 f27 f28 f29 ps o
  --> s1 : ∫ (x : Space), Gp 1 6 x * gd φ φ x + Gp 1 5 x * φ x ^ 2 ≤ ((U_par 2 + U_par 3) * ∫ (x : Space), gd φ φ x) + (U_par 1 + U_par 4) * ∫ (x : Space), φ x ^ 2
  obtain ⟨-, -, p5, p6, b1, b2⟩ := f29
  --> p5 : 0 < U_par 5;  p6 : 0 < U_par 6
  --> b1 : U_par 1 + U_par 4 + U_par 5 + U_par 6 + ∑ A ∈ range 7, CC (7 * 1 + A) 2 ≤ U_par 0
  --> b2 : U_par 2 + U_par 3 + ∑ A ∈ range 7, CC (7 * 1 + A) 3 ≤ KAP 1
  have g1 := gram_le (hN1 f23) hr1 ps.d p5 U_m x
  --> g1 : 0 ≤ ((U_par 5)⁻¹ * S2 U_m fun i j => x i * x j * (∑ a ∈ range U_nw, U_X i a * U_T1 j a + ∑ a ∈ range U_n, (U_FC i a * U_T2 j a + U_XL i a * U_T4 j a))) + 2 * ∑ i ∈ range U_m, x i * r1 i + U_par 5 * ∫ (x : Space), φ x ^ 2
  have g2 := gram_le hN2 (fun q => (((src_dc q).ip ps.d).symm.subr (IP.r U_n (U_Ft q) Z)).symm) ps.d p6 U_M z
  --> g2 : 0 ≤ ((U_par 6)⁻¹ * S2 U_M fun i j => z i * z j * U_N2 i j) + 2 * ∑ i ∈ range U_M, z i * ((∫ (x : Space), src i x * φ x) - ∑ a ∈ range U_n, U_Ft i a * ∫ (x : Space), g a x * φ x) + U_par 6 * ∫ (x : Space), φ x ^ 2
  replace b1 := mul_le_mul_of_nonneg_right b1 (integral_nonneg (μ := volume) fun y => sq_nonneg (φ y))
  --> b1 : (… + ∑ A ∈ range 7, CC (7 * 1 + A) 2) * ∫ (x : Space), φ x ^ 2 ≤ U_par 0 * ∫ (x : Space), φ x ^ 2
  replace b2 := mul_le_mul_of_nonneg_right b2 (integral_nonneg (μ := volume) fun y => (dt_nn _).trans_eq (gd_dt φ φ y).symm)
  --> b2 : (U_par 2 + U_par 3 + ∑ A ∈ range 7, CC (7 * 1 + A) 3) * ∫ (x : Space), gd φ φ x ≤ KAP 1 * ∫ (x : Space), gd φ φ x
  have zz (F : ℕ → ℝ) : ∑ i ∈ range U_m, x i * ∑ q ∈ range U_M, U_Z i q * F q = ∑ q ∈ range U_M, z q * F q := by simp only [z, sum_mul, mul_sum, mul_assoc]; /-> ⊢ ∑ x_1 ∈ range U_m, ∑ i ∈ range U_M, x x_1 * (U_Z x_1 i * F i) = ∑ x_1 ∈ range U_M, ∑ x_2 ∈ range U_m, x x_2 * (U_Z x_2 x_1 * F x_1) -/ exact sum_comm
  have e1 : (∑ l ∈ range (3 + U_ns), S2 U_M fun p q => U_OP l p q * ((∫ x, osrc 1 U_sk U_sx l (e p) x * f x) * ∫ x, e q x * f x)) =
      ∑ q ∈ range U_M, z q * (∑ i ∈ range U_m, x i * ∑ b ∈ range U_nw, U_X i b * U_SF q b + ∫ y, src q y * φ y) := by
    rw [← S2_sum, S2_swap, S2]; refine sum_congr rfl fun q m => ?_
    --> q : ℕ;  m : q ∈ range U_M
    --> ⊢ ∑ q_1 ∈ range U_M, ∑ i ∈ range (3 + U_ns), U_OP i q_1 q * ((∫ (x : Space), osrc 1 U_sk U_sx i (e q_1) x * f x) * ∫ (x : Space), e q x * f x) = …
    rw [← sp (src_dc q) fun i => IP.r U_nw (U_X i) fun b => (hSF q b).symm, hx q ((mem_range.1 m).trans_le f23.2.2.2.1), sum_comm]
    --> ⊢ ∑ y ∈ range (3 + U_ns), ∑ x_1 ∈ range U_M, U_OP y x_1 q * ((∫ (x : Space), osrc 1 U_sk U_sx y (e x_1) x * f x) * ∑ i ∈ range U_m, x i * U_Z i q) = z q * ∫ (y : Space), src q y * f y
    simp only [← mul_assoc, ← sum_mul]; rw [mul_comm]; congr 1
    --> ⊢ ∑ i ∈ range (3 + U_ns), ∑ i_1 ∈ range U_M, U_OP i i_1 q * ∫ (x : Space), osrc 1 U_sk U_sx i (e i_1) x * f x = ∫ (y : Space), src q y * f y
    refine ((HI.sum _ fun s => IP.l U_M (U_OP s · q) fun p => Dc.ip (f := osrc 1 U_sk U_sx s (e p)) ?_ t.dc).cg (fun y => ?_) rfl).e.symm
    --> s p : ℕ  ⊢ Dc (osrc 1 U_sk U_sx s (e p))
    · unfold osrc; split_ifs; /-> h✝ : s < 3  ⊢ Dc fun x => LAM 1 / 2 * Dv (ek ⟨s, h✝⟩) (e p) x -/ exacts [((e_sd p).dv _).mulL (Ml.const _), ((e_sd p).d.mulL (Dc.ws ..).ml).mulL (Ml.const _)]
    --> y : Space
    --> ⊢ src q y * f y = ∑ i ∈ range (3 + U_ns), lin U_M (fun x => U_OP i x q) (fun p => osrc 1 U_sk U_sx i (e p)) y * f y
    rw [← sum_mul, src]; congr 1; refine sum_congr rfl fun s _ => ?_
    --> s : ℕ;  x✝ : s ∈ range (3 + U_ns)
    --> ⊢ lin U_ne (U_FS q s) (hf s) y = lin U_M (fun x => U_OP s x q) (fun p => osrc 1 U_sk U_sx s (e p)) y
    simp only [lin, U_FS, sum_mul, mul_assoc, hf_eq]; rw [sum_comm]; refine sum_congr rfl fun p m => ?_
    --> p : ℕ;  m : p ∈ range U_M
    --> ⊢ ∑ x ∈ range U_ne, U_OP s p q * (U_Ep p x * osrc 1 U_sk U_sx s (g x) y) = U_OP s p q * osrc 1 U_sk U_sx s (e p) y
    rw [← mul_sum, e_lt f23 (mem_range.1 m), ← e_sparse f23 le_rfl]; congr 1
    --> ⊢ ∑ i ∈ range U_ne, U_Ep p i * osrc 1 U_sk U_sx s (g i) y = osrc 1 U_sk U_sx s (lin U_ne (U_Ep p) g) y
    unfold osrc; /-> ⊢ (∑ i ∈ range U_ne, U_Ep p i * if h : s < 3 then LAM 1 / 2 * Dv (ek ⟨s, h⟩) (g i) y else -1 / 2 * (ws 1 U_sk U_sx (s - 3) y * g i y)) = if h : s < 3 then LAM 1 / 2 * Dv (ek ⟨s, h⟩) (lin U_ne (U_Ep p) g) y else -1 / 2 * (ws 1 U_sk U_sx (s - 3) y * lin U_ne (U_Ep p) g y) -/ split_ifs <;> simp only [Dv_lin g_sd, lin, mul_sum] <;> exact sum_congr rfl fun _ _ => by ring
  rw [e1, S2_congr (g := fun p q => z p * z q * U_B p q) fun p a q b => by rw [hx p (a.trans_le f23.2.2.2.1), hx q (b.trans_le f23.2.2.2.1), mul_comm]]
  --> ⊢ (S2 U_M fun p q => z p * z q * U_B p q) ≤ … + 2 * ∑ q ∈ range U_M, z q * (∑ i ∈ range U_m, x i * ∑ b ∈ range U_nw, U_X i b * U_SF q b + ∫ (y : Space), src q y * φ y)
  have P := f32 x
  have e2 : ∑ i ∈ range U_m, ∑ j ∈ range U_m, x i * (∑ q ∈ range U_M, U_Z j q * U_T3 i q) * x j =
      2 * ∑ q ∈ range U_M, z q * ∑ i ∈ range U_m, x i * ∑ b ∈ range U_nw, U_X i b * U_SF q b - ((U_par 6)⁻¹ * (S2 U_M fun p q => z p * z q * U_N2 p q) + S2 U_M fun p q => z p * z q * U_B p q) := by
    simp only [mul_right_comm (x _) _ (x _), mul_assoc (x _) (x _), ← mul_sum, zz]
    --> ⊢ ∑ x_1 ∈ range U_m, x x_1 * ∑ q ∈ range U_M, z q * U_T3 x_1 q = …
    rw [show ∑ i ∈ range U_m, x i * ∑ q ∈ range U_M, z q * U_T3 i q = ∑ q ∈ range U_M, z q * ∑ i ∈ range U_m, x i * U_T3 i q by simp only [mul_sum, mul_left_comm (x _)]; /-> ⊢ ∑ x_1 ∈ range U_m, ∑ x_2 ∈ range U_M, z x_2 * (x x_1 * U_T3 x_1 x_2) = ∑ x_1 ∈ range U_M, ∑ i ∈ range U_m, z x_1 * (x i * U_T3 i x_1) -/ exact sum_comm]
    --> ⊢ ∑ q ∈ range U_M, z q * ∑ i ∈ range U_m, x i * U_T3 i q = …
    simp only [U_T3, mul_sub, sum_sub_distrib, zz, mul_left_comm _ (2:ℝ), ← mul_sum]; congr 1
    --> ⊢ ∑ x ∈ range U_M, z x * ∑ q ∈ range U_M, z q * (U_N2 q x / U_par 6 + U_B q x) = … + …
    rw [← S2_mul, ← S2_add, S2_swap]; simp only [S2, mul_sum]; /-> ⊢ ∑ x ∈ range U_M, ∑ i ∈ range U_M, z x * (z i * (U_N2 i x / U_par 6 + U_B i x)) = ∑ x ∈ range U_M, ∑ x_1 ∈ range U_M, ((U_par 6)⁻¹ * (z x_1 * z x * U_N2 x_1 x) + z x_1 * z x * U_B x_1 x) -/ exact sum_congr rfl fun _ _ => sum_congr rfl fun _ _ => by ring
  have e3 (A N T : ℕ → ℕ → ℝ) : ∑ i ∈ range U_m, ∑ j ∈ range U_m, x i * (A i j + U_T7 i j - N i j / U_par 5 + T i j) * x j =
      ∑ i ∈ range U_m, x i * ∑ j ∈ range U_m, x j * A i j + ∑ i ∈ range U_m, x i * ∑ j ∈ range U_m, x j * U_T7 i j - (U_par 5)⁻¹ * (S2 U_m fun i j => x i * x j * N i j) + ∑ i ∈ range U_m, ∑ j ∈ range U_m, x i * T i j * x j := by
    simp only [S2, mul_sum, ← sum_sub_distrib, ← sum_add_distrib]; /-> ⊢ … = ∑ x_1 ∈ range U_m, ∑ x_2 ∈ range U_m, (x x_1 * (x x_2 * A x_1 x_2) + x x_1 * (x x_2 * U_T7 x_1 x_2) - (U_par 5)⁻¹ * (x x_1 * x x_2 * N x_1 x_2) + x x_1 * T x_1 x_2 * x x_2) -/ exact sum_congr rfl fun _ _ => sum_congr rfl fun _ _ => by ring
  rw [e3, e2] at P
  --> P : 0 ≤ (∑ i ∈ range U_m, x i * ∑ j ∈ range U_m, x j * … + ∑ i ∈ range U_m, x i * ∑ j ∈ range U_m, x j * U_T7 i j - (U_par 5)⁻¹ * S2 U_m fun i j => x i * x j * …) + (2 * ∑ q ∈ range U_M, z q * ∑ i ∈ range U_m, x i * ∑ b ∈ range U_nw, U_X i b * U_SF q b - (((U_par 6)⁻¹ * S2 U_M fun p q => z p * z q * U_N2 p q) + S2 U_M fun p q => z p * z q * U_B p q))
  simp only [mul_sub (x _), mul_sub (z _), mul_add (z _), sum_sub_distrib, sum_add_distrib, zz] at S g2 ⊢
  --> g2 : 0 ≤ … + 2 * ((∑ x ∈ range U_M, z x * ∫ (x_1 : Space), src x x_1 * φ x_1) - ∑ x ∈ range U_M, z x * ∑ a ∈ range U_n, U_Ft x a * ∫ (x : Space), g a x * φ x) + U_par 6 * ∫ (x : Space), φ x ^ 2
  --> ⊢ … ≤ … + 2 * (∑ x_1 ∈ range U_M, z x_1 * ∑ i ∈ range U_m, x i * ∑ b ∈ range U_nw, U_X i b * U_SF x_1 b + ∑ x ∈ range U_M, z x * ∫ (y : Space), src x y * φ y)
  linarith only [P, S, s1, g1, g2, b1, b2]

lemma hU (f23 : Fa37) (p) (hp : p < U_M) (q) (hq : q < U_M) (r) (hr : r < U_M) (t) (ht : t < U_M) :
    JU 1 (fun x => e p x * e r x) (fun x => e q x * e t x) (U_v8 (pk p r) (pk q t)) := by
  have P : Pk U_ne U_h := f23.2.2.2.2.2
  have M {p} (h : p < U_M) : p < U_ne := h.trans_le f23.2.2.2.2.1
  have pr (a b c d) : JU 1 (fun x => g a x * g b x) (fun x => g c x * g d x) (U_u2 a b c d) := ju_prim (ga_pos a) (ga_pos b) (ga_pos c) (ga_pos d) 1 (U_gx a) (U_gx b) (U_gx c) (U_gx d)
  have hf {a b c d} (ha : a < U_ne) (hb : b < U_ne) (hc : c < U_ne) (hd : d < U_ne) : ¬U_mk (pk a b) + U_mk (pk c d) < pk a b + pk c d →
      JU 1 (fun x => g a x * g b x) (fun x => g c x * g d x) (U_u4 (Numerics.FI U_h (pk a b) (pk c d)) (FJ U_h (pk a b) (pk c d))) := by
    rw [← P.un ha hb, ← P.un hc hd]
    --> ⊢ … → JU 1 (fun x => g (UA (pk a b)) x * g (UB (pk a b)) x) (fun x => g (UA (pk c d)) x * g (UB (pk c d)) x) …
    exact fold (F := U_u3) (P := fun k l w => ¬U_mk k + U_mk l < k + l → JU 1 (fun x => g (UA k) x * g (UB k) x) (fun x => g (UA l) x * g (UB l) x) w)
      (fun k l n => by rw [U_u3, if_neg n]; exact pr ..) (fun _ _ _ h n => (h (by omega)).symm) (P a ha b hb).1 (P c hc d hd).1
  have h0 (a) (ha : a < U_ne) (b) (hb : b < U_ne) (c) (hc : c < U_ne) (d) (hd : d < U_ne) :
      JU 1 (fun x => g c x * g d x) (fun x => g a x * g b x) (U_u4 (U_fa (pk a b) (pk c d)) (U_fb (pk a b) (pk c d))) := by
    refine JU.symm ?_
    --> ⊢ JU 1 (fun x => g a x * g b x) (fun x => g c x * g d x) …
    simp only [U_fa, U_fb, U_se, add_comm (U_mk (pk c d)), add_comm (pk c d)]; split_ifs with n
    swap
    --> n : ¬U_mk (pk a b) + U_mk (pk c d) < pk a b + pk c d
    --> ⊢ JU 1 (fun x => g a x * g b x) (fun x => g c x * g d x) (U_u4 (FI U_h (pk a b) (pk c d)) (FJ U_h (pk a b) (pk c d)))
    · exact hf ha hb hc hd n
    --> n : U_mk (pk a b) + U_mk (pk c d) < pk a b + pk c d
    --> ⊢ JU 1 (fun x => g a x * g b x) (fun x => g c x * g d x) (U_u4 (FI U_h (U_mk (pk a b)) (U_mk (pk c d))) (FJ U_h (U_mk (pk a b)) (U_mk (pk c d))))
    have K := f23.1.2.2
    --> K : ∀ a < U_ne, ∀ b < U_ne, U_mk (pk a b) = pk (U_mi a) (U_mi b) ∧ U_mi a < U_ne
    have m {a} (h : a < U_ne) := (K a h a h).2
    --> m : ∀ {a : ℕ}, a < U_ne → U_mi a < U_ne
    have N {a} (h : a < U_ne) := h.trans_le f23.2.2.1
    --> N : ∀ {a : ℕ}, a < U_ne → a < U_n
    rw [(K a ha b hb).1, (K c hc d hd).1] at n ⊢
    --> n : pk (U_mi a) (U_mi b) + pk (U_mi c) (U_mi d) < pk a b + pk c d
    --> ⊢ JU 1 (fun x => g a x * g b x) (fun x => g c x * g d x) (U_u4 (FI U_h (pk (U_mi a) (U_mi b)) (pk (U_mi c) (U_mi d))) (FJ U_h (pk (U_mi a) (U_mi b)) (pk (U_mi c) (U_mi d))))
    refine HI.cg (pr a b c d) (fun _ => rfl) ((HI.eq (hf (m ha) (m hb) (m hc) (m hd) ?_) (pr (U_mi a) (U_mi b) (U_mi c) (U_mi d)) fun _ => rfl).trans ?_)
    --> ⊢ ¬U_mk (pk (U_mi a) (U_mi b)) + U_mk (pk (U_mi c) (U_mi d)) < pk (U_mi a) (U_mi b) + pk (U_mi c) (U_mi d)
    · rw [(K _ (m ha) _ (m hb)).1, (K _ (m hc) _ (m hd)).1, (f23.1.1 a (N ha)).1, (f23.1.1 b (N hb)).1, (f23.1.1 c (N hc)).1, (f23.1.1 d (N hd)).1]; /-> ⊢ ¬pk a b + pk c d < pk (U_mi a) (U_mi b) + pk (U_mi c) (U_mi d) -/ omega
    --> ⊢ U_u2 (U_mi a) (U_mi b) (U_mi c) (U_mi d) = U_u2 a b c d
    have C {a} (h : a < U_ne) := (f23.1.1 a (N h)).2.1
    --> C : ∀ {a : ℕ}, a < U_ne → U_cl (U_mi a) = U_cl a
    simp only [U_u2, U_GS, U_dd, U_px, C ha, C hb, C hc, C hd, mir f23 (N ha), mir f23 (N hb), mir f23 (N hc), mir f23 (N hd), md_neg, n3_neg]
  have h1 (p) (hp : p < U_M) (q) (hq : q < U_M) (a) (ha : a < U_ne) (b) (hb : b < U_ne) : JU 1 (fun x => g a x * g b x) (fun x => fb p x * fb q x) (U_v2 (pk a b) (pk p q)) := by
    simp only [U_v2, v1_eq]; /-> ⊢ JU 1 (fun x => g a x * g b x) (fun x => fb p x * fb q x) (∑ x ∈ range (U_fn (UA (pk p q))), U_fc (UA (pk p q)) x * ∑ t ∈ range (U_fn (UB (pk p q))), U_fc (UB (pk p q)) t * U_u4 (U_fa (pk a b) (pk (U_fi (UA (pk p q)) x) (U_fi (UB (pk p q)) t))) (U_fb (pk a b) (pk (U_fi (UA (pk p q)) x) (U_fi (UB (pk p q)) t)))) -/ exact (half P (M hp) (M hq) U_fn U_fc U_fi (fun p t _ => fi_lt f23 p t) (h0 a ha b hb)).symm
  have h2 (r) (hr : r < U_M) (t) (ht : t < U_M) (p) (hp : p < U_M) (q) (hq : q < U_M) : JU 1 (fun x => fb p x * fb q x) (fun x => fb r x * fb t x) (U_v4 (pk p q) (pk r t)) :=
    (half P (M hr) (M ht) U_fn U_fc U_fi (fun p t _ => fi_lt f23 p t) (h1 p hp q hq)).symm
  have h3 (p) (hp : p < U_M) (q) (hq : q < U_M) (r) (hr : r < U_M) (t) (ht : t < U_M) : JU 1 (fun x => fb r x * fb t x) (fun x => e p x * e q x) (U_v6 (pk r t) (pk p q)) := by
    rw [e_lt f23 hp, e_lt f23 hq]
    --> ⊢ JU 1 (fun x => fb r x * fb t x) (fun x => lin U_M (U_Xo p) fb x * lin U_M (U_Xo q) fb x) (U_v6 (pk r t) (pk p q))
    exact (half P (M hp) (M hq) (fun _ => U_M) U_Xo (fun _ t => t) (fun _ _ h => h) (h2 r hr t ht)).symm
  rw [e_lt f23 hq, e_lt f23 ht]
  --> ⊢ JU 1 (fun x => e p x * e r x) (fun x => lin U_M (U_Xo q) fb x * lin U_M (U_Xo t) fb x) (U_v8 (pk p r) (pk q t))
  exact (half P (M hq) (M ht) (fun _ => U_M) U_Xo (fun _ t => t) (fun _ _ h => h) (h3 p hp r hr)).symm

theorem bound (f0 : Fa0) (f1 : Fa1) (f2 : Fa2) (f3 : Fa3) (f4 : Fa4) (f8 : Fa8) (f9 : Fa9) (f10 : Fa10) (f11 : Fa11) (f12 : Fa12) (f23 : Fa37) (f24 : Fa38) (f26 : Fa40) (f27 : Fa41) (f28 : Fa42) (f29 : Fa43)
    (f30 : Fa44) (f31 : Fa45) (f32 : Fa46) (f33 : Fa47) (f34 : Fa48) (f35 : Fa49) (f36 : Fa50) : EB 1 U_E := by
  intro η h0 hη ψ st
  --> η : ℝ;  h0 : η > 0;  hη : η ^ 2 ≤ 1e-20;  ψ : Conf → ℝ;  st : St ψ
  --> ⊢ ∃ a, U_E ≤ a ∧ HI (fun X => KAP 1 * kin ψ X + ∑ i, ∑ A ∈ range 7, FL (7 * 1 + A) A η (X i) (ψ X) (gr ψ X i) + (Vr η X - (ps fun i j => es (14 + 1) 1 0 (sq3 (X i) (X j)) * rc η (X i) (X j)) / 2) * ψ X ^ 2 + LAM 1 / 2 * psq ψ X) a
  have C : Ctx e ψ U_S := ⟨st, e_sd, fun p q => (IP.l U_n (U_Ec p) (hZE · q)).e⟩
  have := Fact.mk h0
  --> this : Fact (η > 0)
  simp only [Fa50, UX_eq] at f36
  --> f36 : psd U_MM fun i j => (if U_bl i = U_bl j then 2 * U_XB (U_bl i) (U_bp i) (U_bp j) - ∑ x ∈ range (U_bn (U_bl i)), U_XB (U_bl i) (U_bp i) x * ∑ v ∈ range (U_bn (U_bl i)), U_UB (U_bl i) x v * U_XB (U_bl i) (U_bp j) v else 0) - U_N4 i j
  have H2 := C.pair (M := U_M) (V := Vs 1 η) (by unfold Vs; fun_prop) U_N0 (bazley (N := U_N1) f8 f9 (by simp) h0 hη C.d (hU f23)
    (blocks (n := U_MM) (X := U_XB) (V := U_UB) (U := U_U4) (N := U_N4) f33 f34 f35 f36))
  --> H2 : (2 * S4 U_M fun p q r s => U_N0 p q r s * r2 e ψ p q r s) ≤ ps fun i j => ∫ (X : Conf), Vs 1 η (X i) (X j) * ψ X ^ 2
  have H3 := C.sos f24 U_lb (fun _ _ => Nat.mod_lt _ two_pos) (U_dim 9) (U_dim 10) (U_dim 11) U_AG U_AT U_AQ U_A0 U_AN (fun _ _ _ => add_comm _ _) _ U_WG U_WT U_WQ U_WN
    (fun p q r s => U_WG.eq_1 p q r s) (fun _ _ _ _ => rfl) (fun _ _ _ _ => rfl) fun _ _ => rfl
  exact energy f0 f1 (s := 1) (by simp) h0 C U_ns U_sk U_sx U_OP (fun l h p q => by simp only [U_OP, if_pos h, add_comm]) (fun l p q => by simp [U_OP]) (cs := U_cs)
    (onebody f2 f3 f4 f8 f10 f11 f12 f23 f26 f27 f28 f29 f30 f31 f32 h0 hη) H2 H3

end MS.I1
end

noncomputable section
namespace MS
open Numerics

lemma finish {lo hi : ℝ} (f0 : Fa0) {EL EU : ℝ}
    (UB : ∀ Eu, AE < Eu → ∀ᶠ η in 𝓝[>] (0:ℝ), ∀ E, Below (Vr η) E → E ≤ Eu)
    (LB : ∀ᶠ η in 𝓝[>] (0:ℝ), ∀ ψ, St ψ → EL ≤ qf (Vr η) ψ + lam * momentumCorrelation ψ)
    (KB : ∀ᶠ η in 𝓝[>] (0:ℝ), ∀ E, Ground (Vr η) E → ∀ ε > 0, ∃ ψ, St ψ ∧ qf (Vr η) ψ ≤ E + ε ∧ mu * momentumCorrelation ψ ≤ E - EU + ε)
    (h1 : lo < (EL - AE) / lam) (h2 : (AE - EU) / mu < hi) : Claim lo ∧ ¬Claim hi := by
  rw [lt_div_iff₀' f0.1] at h1; rw [div_lt_iff₀' f0.2] at h2
  --> h1 : lam * lo < EL - AE;  h2 : AE - EU < mu * hi
  obtain ⟨Eu, a, b⟩ := exists_between (lt_min (show AE < EL - lam * lo by linarith) (show AE < EU + mu * hi by linarith))
  --> Eu : ℝ;  a : AE < Eu;  b : Eu < min (EL - lam * lo) (EU + mu * hi)
  rw [lt_min_iff] at b
  --> b : Eu < EL - lam * lo ∧ Eu < EU + mu * hi
  exact assemble f0.1 f0.2 (UB Eu a) LB KB (by linarith [b.1]) (by linarith [b.2])

end MS
end

theorem main : Facts → Claim (-5.066547) ∧ ¬Claim (9.525122) := by
  rintro ⟨f0, f1, f2, f3, f4, f5, f6, f7, f8, f9, f10, f11, f12, f13, f14, f15, f16, f17, f18, f19, f20, f21, f22,
    f23, f24, -, f26, f27, f28, f29, f30, f31, f32, f33, f34, f35, f36,
    f37, f38, -, f40, f41, f42, f43, f44, f45, f46, f47, f48, f49, f50, f51, f52, -⟩
  --> f0 : 0 < Numerics.lam ∧ 0 < Numerics.mu
  --> f1 : ∀ s < 2, Numerics.SN (14 + s) 2 = 4 ∧ ∀ k < 4, 0 ≤ Numerics.wd s k
  --> f2 : ∀ C < 14, ∀ t < Numerics.SN C 5, 0 ≤ Numerics.SC C 5 t
  --> f3 : ∀ C < 14, ∀ t < Numerics.SN C 6, 0 ≤ Numerics.SC C 6 t
  --> f4 : ∀ C < 14, ∀ t < Numerics.SN C 11, 0 ≤ Numerics.SC C 11 t
  --> f5 : ∀ C < 14, ∀ t < Numerics.SN C 12, 0 ≤ Numerics.SC C 12 t
  --> f6 : ∀ t < Numerics.SN 15 1, 0 ≤ Numerics.SC 15 1 t
  --> f7 : Numerics.SN 14 1 = 0 ∧ ∀ C < 7, Numerics.SN C 10 = 0 ∧ Numerics.SN C 11 = 0 ∧ Numerics.SN C 12 = 0
  --> f8 : ∀ C < 16, Numerics.RL (Numerics.OF C) ≤ 0 ∧ Numerics.RH (Numerics.OF C + Numerics.CT C) < 0 ∧ (∀ i < Numerics.CT C + 1, Numerics.CN (Numerics.OF C + i) = C ∧ 0 ≤ Numerics.RL (Numerics.OF C + i)) ∧ ∀ i < Numerics.CT C, Numerics.RL (Numerics.OF C + (i + 1)) ≤ Numerics.RH (Numerics.OF C + i)
  --> f9 : ∀ s < 2, ∀ i < Numerics.CT (14 + s) + 1, 0 < Numerics.kern (Numerics.ge (Numerics.OF (14 + s) + i) 1 1) (Numerics.CC (14 + s) 0 + Numerics.ge (Numerics.OF (14 + s) + i) 3 0) (Numerics.RI (Numerics.OF (14 + s) + i)) (Numerics.ge (Numerics.OF (14 + s) + i) 2 1 - Numerics.CC (14 + s) 1)
  --> f10 : ∀ C < 14, ∀ B < 7, B = C % 7 ∨ Numerics.R2 C < Numerics.ND (C % 7) B
  --> f11 : ∀ c < Numerics.NC, Numerics.psd 8 fun i j => (Numerics.RM c i j 0 + Numerics.RM c i j 1) / 2 - if i = j then ∑ l ∈ range 8, (Numerics.RM c i l 1 - Numerics.RM c i l 0) / 2 * (Numerics.RQ c i / Numerics.RQ c l) else 0
  --> f12 : ∀ C < 14, Numerics.OF C + Numerics.CT C < Numerics.NC
  --> f13 : Numerics.psd (Numerics.NJ + 1) fun i j => ∑ k ∈ range Numerics.NK, 2 * (Numerics.UC k i * Numerics.UC (16 + k) j) - if i + j = 0 then Numerics.mu / 2 else 0
  --> f14 : ∀ A < 7, 2 * Numerics.NZ A * ∑ k ∈ range Numerics.NK, (Numerics.U0 k + if A = 4 then ∑ t ∈ range (Numerics.SN 11 (16 + k)), Numerics.SC 11 (16 + k) t else 0) ^ 2 < ∑ t ∈ range (Numerics.SN (7 + A) 11), Numerics.SC (7 + A) 11 t
  --> f15 : ∀ A < 8, 0 ≤ Numerics.ZT A ∧ 0 ≤ Numerics.ZR A ∧ Numerics.ZR A ≤ 6
  --> f16 : ∀ A < 7, ∀ B < 7, A = B ∨ (Numerics.ZR A + Numerics.ZR B) ^ 2 ≤ Numerics.ND A B
  --> f17 : Numerics.ZT 7 ≤ 1 / 2 ∧ ∀ A < 7, Numerics.ZT A + Numerics.ZT 7 ≤ 1 / 2 ∨ Numerics.ZT A ≤ 1 / 2 ∧ (Numerics.ZR A + Numerics.ZR 7) ^ 2 ≤ Numerics.ND A 4
  --> f18 : ∀ A < 7, Numerics.R2 (7 + A) ≤ 36 ∧ Numerics.WP A 0 ≤ -6 ∧ 6 ≤ Numerics.WP A (Numerics.WN A 0 + 1) ∧ Numerics.WH A 0 ≤ 0 ∧ √(Numerics.R2 (7 + A)) ≤ Numerics.WH A (Numerics.WN A 1 + 1) ∧ ∀ i < Numerics.WN A 0 + 1, Numerics.WP A i ≤ Numerics.WP A (i + 1)
  --> f20 : ∀ q < 5 * Numerics.Am, 0 < Numerics.AN q
  --> f21 : ∀ i < 5, 0 < ∑ k ∈ range Numerics.Am, Numerics.Adw i k ^ 2
  --> f22 : ∀ a < Numerics.An, ∀ b < Numerics.An, Numerics.pk a b < 2 * Numerics.Ah ∧ Numerics.UA (Numerics.pk a b) = max a b ∧ Numerics.UB (Numerics.pk a b) = min a b
  --> f24 : Numerics.psd Numerics.L_M fun p q => (if p = q then 1 else 0) - Numerics.L_S p q
  --> f26 : ∀ k < 3, (∀ b < Numerics.L_nc, Numerics.L_xg k 0 ≤ Numerics.L_gx (Numerics.L_n + b) k ∧ Numerics.L_gx (Numerics.L_n + b) k ≤ Numerics.L_xg k (Numerics.L_gn k + 1)) ∧ ∀ A < 7, Numerics.L_xg k 0 ≤ Numerics.NX A k ∧ Numerics.NX A k ≤ Numerics.L_xg k (Numerics.L_gn k + 1)
  --> f28 : Numerics.psd Numerics.L_nc fun a b => (if a = b then Numerics.gv (Numerics.L_ga (Numerics.L_n + a)) / Numerics.L_cw a else 0) - (Numerics.L_RC b (Numerics.L_n + a) + ∑ p ∈ range Numerics.L_m, Numerics.L_Y a p * Numerics.L_RF b p)
  --> f29 : 0 < Numerics.L_par 3 ∧ 0 < Numerics.L_par 4 ∧ 0 < Numerics.L_par 5 ∧ 0 < Numerics.L_par 6 ∧ Numerics.L_par 1 + Numerics.L_par 4 + Numerics.L_par 5 + Numerics.L_par 6 + ∑ A ∈ range 7, Numerics.CC (7 * 0 + A) 2 ≤ Numerics.L_par 0 ∧ Numerics.L_par 2 + Numerics.L_par 3 + ∑ A ∈ range 7, Numerics.CC (7 * 0 + A) 3 ≤ Numerics.KAP 0
  --> f30 : Numerics.psd Numerics.L_m fun p q => Numerics.L_Z p q - if p = q then 1 / 2 else 0
  --> f31 : (∀ A < 7, 0 ≤ Numerics.NZ A + Numerics.CC (7 * 0 + A) 4) ∧ Numerics.L_nw ≤ Numerics.L_n
  --> f32 : Numerics.psd Numerics.L_m fun i j => ∑ a ∈ range Numerics.L_nw, Numerics.L_X i a * Numerics.L_T0 j a + Numerics.L_T7 i j - (∑ a ∈ range Numerics.L_nw, Numerics.L_X i a * Numerics.L_T1 j a + ∑ a ∈ range Numerics.L_n, (Numerics.L_FC i a * Numerics.L_T2 j a + Numerics.L_XL i a * Numerics.L_T4 j a)) / Numerics.L_par 5 + ∑ q ∈ range Numerics.L_M, Numerics.L_Z j q * Numerics.L_T3 i q
  --> f33 : ∀ i < Numerics.L_MM, Numerics.L_bl i < 4 ∧ Numerics.L_bp i < Numerics.L_bn (Numerics.L_bl i) ∧ Numerics.L_bi (Numerics.L_bl i) (Numerics.L_bp i) = i
  --> f34 : ∀ b < 4, ∀ t < Numerics.L_bn b, Numerics.L_bi b t < Numerics.L_MM ∧ Numerics.L_bl (Numerics.L_bi b t) = b ∧ Numerics.L_bp (Numerics.L_bi b t) = t
  --> f35 : Numerics.psd Numerics.L_MM fun i j => (if Numerics.L_bl i = Numerics.L_bl j then Numerics.L_UB (Numerics.L_bl i) (Numerics.L_bp i) (Numerics.L_bp j) else 0) - Numerics.L_U4 i j
  --> f36 : Numerics.psd Numerics.L_MM fun i j => (if Numerics.L_bl i = Numerics.L_bl j then 2 * Numerics.L_XB (Numerics.L_bl i) (Numerics.L_bp i) (Numerics.L_bp j) - ∑ u ∈ range (Numerics.L_bn (Numerics.L_bl i)), Numerics.L_XB (Numerics.L_bl i) (Numerics.L_bp i) u * Numerics.L_UX (Numerics.L_bl i) (Numerics.L_bp j) u else 0) - Numerics.L_N4 i j
  --> f38 : Numerics.psd Numerics.U_M fun p q => (if p = q then 1 else 0) - Numerics.U_S p q
  --> f40 : ∀ k < 3, (∀ b < Numerics.U_nc, Numerics.U_xg k 0 ≤ Numerics.U_gx (Numerics.U_n + b) k ∧ Numerics.U_gx (Numerics.U_n + b) k ≤ Numerics.U_xg k (Numerics.U_gn k + 1)) ∧ ∀ A < 7, Numerics.U_xg k 0 ≤ Numerics.NX A k ∧ Numerics.NX A k ≤ Numerics.U_xg k (Numerics.U_gn k + 1)
  --> f42 : Numerics.psd Numerics.U_nc fun a b => (if a = b then Numerics.gv (Numerics.U_ga (Numerics.U_n + a)) / Numerics.U_cw a else 0) - (Numerics.U_RC b (Numerics.U_n + a) + ∑ p ∈ range Numerics.U_m, Numerics.U_Y a p * Numerics.U_RF b p)
  --> f43 : 0 < Numerics.U_par 3 ∧ 0 < Numerics.U_par 4 ∧ 0 < Numerics.U_par 5 ∧ 0 < Numerics.U_par 6 ∧ Numerics.U_par 1 + Numerics.U_par 4 + Numerics.U_par 5 + Numerics.U_par 6 + ∑ A ∈ range 7, Numerics.CC (7 * 1 + A) 2 ≤ Numerics.U_par 0 ∧ Numerics.U_par 2 + Numerics.U_par 3 + ∑ A ∈ range 7, Numerics.CC (7 * 1 + A) 3 ≤ Numerics.KAP 1
  --> f44 : Numerics.psd Numerics.U_m fun p q => Numerics.U_Z p q - if p = q then 1 / 2 else 0
  --> f45 : (∀ A < 7, 0 ≤ Numerics.NZ A + Numerics.CC (7 * 1 + A) 4) ∧ Numerics.U_nw ≤ Numerics.U_n
  --> f46 : Numerics.psd Numerics.U_m fun i j => ∑ a ∈ range Numerics.U_nw, Numerics.U_X i a * Numerics.U_T0 j a + Numerics.U_T7 i j - (∑ a ∈ range Numerics.U_nw, Numerics.U_X i a * Numerics.U_T1 j a + ∑ a ∈ range Numerics.U_n, (Numerics.U_FC i a * Numerics.U_T2 j a + Numerics.U_XL i a * Numerics.U_T4 j a)) / Numerics.U_par 5 + ∑ q ∈ range Numerics.U_M, Numerics.U_Z j q * Numerics.U_T3 i q
  --> f47 : ∀ i < Numerics.U_MM, Numerics.U_bl i < 4 ∧ Numerics.U_bp i < Numerics.U_bn (Numerics.U_bl i) ∧ Numerics.U_bi (Numerics.U_bl i) (Numerics.U_bp i) = i
  --> f48 : ∀ b < 4, ∀ t < Numerics.U_bn b, Numerics.U_bi b t < Numerics.U_MM ∧ Numerics.U_bl (Numerics.U_bi b t) = b ∧ Numerics.U_bp (Numerics.U_bi b t) = t
  --> f49 : Numerics.psd Numerics.U_MM fun i j => (if Numerics.U_bl i = Numerics.U_bl j then Numerics.U_UB (Numerics.U_bl i) (Numerics.U_bp i) (Numerics.U_bp j) else 0) - Numerics.U_U4 i j
  --> f50 : Numerics.psd Numerics.U_MM fun i j => (if Numerics.U_bl i = Numerics.U_bl j then 2 * Numerics.U_XB (Numerics.U_bl i) (Numerics.U_bp i) (Numerics.U_bp j) - ∑ u ∈ range (Numerics.U_bn (Numerics.U_bl i)), Numerics.U_XB (Numerics.U_bl i) (Numerics.U_bp i) u * Numerics.U_UX (Numerics.U_bl i) (Numerics.U_bp j) u else 0) - Numerics.U_N4 i j
  --> f51 : -5.066547 < (Numerics.L_E - Numerics.AE) / Numerics.lam
  --> f52 : (Numerics.AE - Numerics.U_E + 1e-9 + 315 * Numerics.cW + 15 * ∑ k ∈ range Numerics.NK, Numerics.U0 (16 + k) ^ 2) / Numerics.mu < 9.525122
  exact MS.finish f0 (fun _ => MS.trial f20 f21 f22)
    (MS.lower f7 (MS.I0.bound f0 f1 f2 f3 f4 f8 f9 f10 f11 f12 f23 f24 f26 f27 f28 f29 f30 f31 f32 f33 f34 f35 f36))
    (MS.upper f4 f5 f6 f10 f13 f14 f15 f16 f17 f18 f19 (MS.I1.bound f0 f1 f2 f3 f4 f8 f9 f10 f11 f12 f37 f38 f40 f41 f42 f43 f44 f45 f46 f47 f48 f49 f50))
    f51 (lt_of_eq_of_lt (by ring) f52)
```
